# Alkane with thirty carbons: a lower bound proved in Lean

## Problem

I want a rigorous lower bound on the ground-state energy of the straight-chain alkane C₃₀H₆₂. The carbons form a flat zigzag (the all-trans form), and every bond lies along a diagonal of a cube, so all angles are tetrahedral. The C–C bonds are 2.893 bohr long and the C–H bonds 2.052. The Hamiltonian is the nonrelativistic Coulomb one, with fixed point nuclei, and the energy includes their repulsion. The known value, an estimate, is -1180.6 hartree.

## Result

The exact value is at least -1225.84. That is below the reference value by 3.8% of that value's size.

## The claim in Lean 4

```lean
import Mathlib

open MeasureTheory

abbrev Space := EuclideanSpace ℝ (Fin 3)

/-- The Coulomb energy of electrons at `x`, among nuclei given as (charge, position). -/
noncomputable def potential {N : ℕ} (nuclei : List (ℝ × Space)) (x : Fin N → Space) : ℝ :=
  ∑ i, ((∑ j ∈ Finset.Iio i, 1 / ‖x i - x j‖) - (nuclei.map fun n => n.1 / ‖x i - n.2‖).sum)

noncomputable def kinetic {N : ℕ} (ψ : (Fin N → Space) → ℝ) (x : Fin N → Space) : ℝ :=
  ∑ i, ∑ k, fderiv ℝ ψ x (Pi.single i (EuclideanSpace.single k 1)) ^ 2 / 2

/-- Every state of `N` electrons, of which the first `up` have spin up, has energy at least `E`. -/
def EnergyAtLeast (N up : ℕ) (nuclei : List (ℝ × Space)) (E : ℝ) : Prop :=
  ∀ ψ : (Fin N → Space) → ℝ, ContDiff ℝ (⊤ : ℕ∞) ψ → HasCompactSupport ψ →
    (∀ i j : Fin N, i ≠ j → (i.val < up ↔ j.val < up) → ∀ x, ψ (x ∘ Equiv.swap i j) = -ψ x) →
    E * ∫ x, ψ x ^ 2 ≤ ∫ x, (kinetic ψ x + potential nuclei x * ψ x ^ 2)

/-- The Coulomb repulsion of the nuclei, with each pair counted once. -/
noncomputable def nuclearRepulsion : List (ℝ × Space) → ℝ
  | [] => 0
  | n :: rest => (rest.map fun m => n.1 * m.1 / ‖n.2 - m.2‖).sum + nuclearRepulsion rest

/-- The electrons' energy plus the nuclei's repulsion is at least `E` in every state. -/
def TotalEnergyAtLeast (N up : ℕ) (nuclei : List (ℝ × Space)) (E : ℝ) : Prop :=
  EnergyAtLeast N up nuclei (E - nuclearRepulsion nuclei)

/-- The position of carbon `k` in the zigzag. -/
noncomputable def carbon (k : ℕ) : Space := !₂[1.67 * k, 1.67 * k, -0.835 * (-1) ^ k]

/-- A hydrogen on carbon `k`, along the cube diagonal `u`. -/
noncomputable def hydrogen (k : ℕ) (u : Space) : ℝ × Space := (1, carbon k + (1.1848 : ℝ) • u)

/-- The alkane with `n ≥ 1` carbons: a hydrogen at each end, and `n` CH₂ groups. -/
noncomputable def alkane (n : ℕ) : List (ℝ × Space) :=
  [hydrogen 0 !₂[-1, -1, 1], hydrogen (n - 1) !₂[1, 1, (-1) ^ (n - 1)]] ++
    (List.range n).flatMap fun k : ℕ =>
      [(6, carbon k), hydrogen k !₂[1, -1, -(-1) ^ k], hydrogen k !₂[-1, 1, -(-1) ^ k]]

def Claim (bound : ℝ) : Prop :=
  TotalEnergyAtLeast 242 121 (alkane 30) bound
```

## Numerical facts

These assertions were checked in ball arithmetic. The proof assumes them, as the proposition `Facts` about exact real numbers, with their definitions in the namespace `Numerics`. A body of `...` stands for an array in the certificate.

```python
# ---- One-dimensional Gaussian integrals ----
HSP = sqrt(pi) / 2
ELL = 1.67 * sqrt(2) / 2
def pos(x: Real) -> Real:
    return x if 0 < x else 1
def gs(a: Real, c: Real, x: Real) -> Real:
    return exp(-(a * (x - c) ** 2))
def mom0(a: Real, l: Real, h: Real) -> Real:
    s = sqrt(a)
    return HSP * (erf(s * h) - erf(s * l)) / s
def mom(k: Nat, a: Real, l: Real, h: Real) -> Real:
    return mom0(a, l, h) if k == 0 else ((real(k) - 1) * mom(k - 2, a, l, h) + l ** (k - 1) * exp(-(a * l ** 2)) - h ** (k - 1) * exp(-(a * h ** 2))) / (2 * a)
def pcf(o: Nat, r: Nat, a: Real, d: Real) -> Real:
    return 1 if o == 0 else (-2 * a * d if r == 0 else -2 * a) if o == 1 else 4 * a * a * d * d - 2 * a if r == 0 else 8 * a * a * d if r == 1 else 4 * a * a
# The integral over [lo, hi] of two differentiated Gaussians times exp(-p x^2 + 2 q x - r).
def qint(o1: Nat, a1: Real, c1: Real, o2: Nat, a2: Real, c2: Real, p: Real, q: Real, r: Real, lo: Real, hi: Real) -> Real:
    a = a1 + a2 + p
    m = (a1 * c1 + a2 * c2 + q) / a
    return exp(2 * q * m - r - p * m ** 2 - a1 * (m - c1) ** 2 - a2 * (m - c2) ** 2) * sum(pcf(o1, i, a1, m - c1) * pcf(o2, j, a2, m - c2) * mom(i + j, a, lo - m, hi - m) for i in range(o1 + 1) for j in range(o2 + 1))
def qint0(p: Real, q: Real, r: Real, lo: Real, hi: Real) -> Real:
    m = q / p
    return exp(q * m - r) * mom0(p, lo - m, hi - m)
def dmin(c: Real, lo: Real, hi: Real) -> Real:
    return max(0, max(lo - c, c - hi)) ** 2
def dmax(c: Real, lo: Real, hi: Real) -> Real:
    return max(c - lo, hi - c) ** 2
# The relative ripple of a lattice sum of Gaussians, and the bound on that sum.
def ripple(a: Real, h: Real) -> Real:
    q = exp(-(pi ** 2 / (a * h ** 2)))
    return 2 * q / (1 - q)
def theta(a: Real, h: Real) -> Real:
    return sqrt(pi / a) / h * (1 + ripple(a, h))
# ---- The certificate. The proof uses only what is asserted about it below. ----
NGEO = 2
R0 = 0.00000015
def ulo(i0: Nat, i1: Nat) -> Real: ...
def ulen(i0: Nat, i1: Nat) -> Real: ...
def ea0(i0: Nat, i1: Nat, i2: Nat) -> Real: ...
NE1 = 52
NEU = 40
def ec(i0: Nat, i1: Nat, i2: Nat) -> Real: ...
def eix(i0: Nat, i1: Nat, i2: Nat) -> Nat: ...
def ne1(i0: Nat, i1: Nat) -> Nat: ...
def npr(i0: Nat) -> Nat: ...
def nef(i0: Nat) -> Nat: ...
NEM = 252
NPM = 294
def eCnH(i0: Nat, i1: Nat, i2: Nat) -> Real: ...
def eCnRp(i0: Nat, i1: Nat) -> Nat: ...
def eCnCp(i0: Nat, i1: Nat) -> Nat: ...
def eCnRs(i0: Nat, i1: Nat) -> Nat: ...
def eCnCs(i0: Nat, i1: Nat) -> Nat: ...
@table(3, 252, 294)
def eCn(t: Nat, r: Nat, c: Nat) -> Real:
    p = eCnRp(t, r)
    q = eCnCp(t, c)
    return eCnH(t, r, c) if r < p or r == p and c <= q else eCnH(t, p, q) if eCnRs(t, r) == eCnCs(t, c) else -eCnH(t, p, q)
def eodd(i0: Nat, i1: Nat) -> Nat: ...
NVM = 380
def Gtest(i0: Nat, i1: Nat, i2: Nat) -> Real: ...
NAX = 11
NTY = 5
def ax(i0: Nat, i1: Nat) -> Nat: ...
def geo(i0: Nat) -> Nat: ...
def axg(i0: Nat) -> Nat: ...
def axd(i0: Nat) -> Nat: ...
def pb0(i0: Nat) -> Real: ...
def po(i0: Nat) -> Real: ...
def sigma0(i0: Nat, i1: Nat) -> Real: ...
def Eone(i0: Nat) -> Real: ...
NF1 = 94
NFL = 11
def fw0(i0: Nat, i1: Nat, i2: Nat) -> Real: ...
def fa0(i0: Nat, i1: Nat, i2: Nat) -> Real: ...
def fc2(i0: Nat, i1: Nat, i2: Nat, i3: Nat) -> Real: ...
@table(NAX, NF1, NFL)
def fc(x: Nat, f: Nat, l: Nat) -> Real:
    return fc2(x, f, l, 0) + fc2(x, f, l, 1)
def flen(i0: Nat, i1: Nat) -> Nat: ...
def fx(i0: Nat, i1: Nat, i2: Nat) -> Nat: ...
NMM = 100
def dV(i0: Nat, i1: Nat) -> Real: ...
def dE(i0: Nat, i1: Nat) -> Real: ...
def nterm(i0: Nat) -> Nat: ...
def nEterm(i0: Nat) -> Nat: ...
def tight(i0: Nat, i1: Nat) -> Nat: ...
def tcen(i0: Nat, i1: Nat, i2: Nat) -> Nat: ...
def ncen(i0: Nat) -> Nat: ...
def cenR2(i0: Nat, i1: Nat, i2: Nat, i3: Nat) -> Real: ...
def cenR(t: Nat, i: Nat, d: Nat) -> Real:
    return cenR2(t, i, d, 0) + cenR2(t, i, d, 1)
def cenP(i0: Nat, i1: Nat, i2: Nat) -> Real: ...
def bi(i0: Nat, i1: Nat, i2: Nat) -> Nat: ...
NCD = 27
def ncell(i0: Nat, i1: Nat) -> Nat: ...
def xs0(i0: Nat, i1: Nat, i2: Nat) -> Real: ...
NXS = 109
NXU = 55
NCM = 7020
CZERO = 0.7
def vfuse(t: Nat, i: Nat, j: Nat, k: Nat) -> Nat:
    g = geo(t)
    return 1 if i < bi(g, 0, ncell(g, 0)) and j < bi(g, 1, ncell(g, 1)) and k < bi(g, 2, ncell(g, 2)) else 0
def clam(i0: Nat, i1: Nat) -> Real: ...
def cve(i0: Nat, i1: Nat) -> Real: ...
def ctau(i0: Nat, i1: Nat, i2: Nat) -> Real: ...
def calpha(i0: Nat, i1: Nat, i2: Nat) -> Real: ...
@table(3, 3, 3, NCM)
def cnb(g: Nat, d: Nat, s: Nat, c: Nat) -> Nat:
    n = ncell(g, 0) * ncell(g, 1) * ncell(g, 2)
    h = ncell(g, 1) * ncell(g, 2) if d == 0 else ncell(g, 2) if d == 1 else 1
    return (c + n + s * h - h) % n
def crep(i0: Nat, i1: Nat, i2: Nat) -> Nat: ...
def chalf(i0: Nat, i1: Nat) -> Nat: ...
def csgn(i0: Nat, i1: Nat, i2: Nat) -> Real: ...
def nlow(i0: Nat, i1: Nat) -> Nat: ...
def Lpen(i0: Nat, i1: Nat, i2: Nat) -> Real: ...
NLM = 137
NT1 = 101
def ta0(i0: Nat, i1: Nat) -> Real: ...
def tc(i0: Nat, i1: Nat) -> Real: ...
def tix(i0: Nat, i1: Nat, i2: Nat) -> Nat: ...
NJM = 846
def ntrial(i0: Nat) -> Nat: ...
def nvar(i0: Nat) -> Nat: ...
NGM = 1434
def fside(i0: Nat, i1: Nat) -> Nat: ...
def fprim(i0: Nat, i1: Nat) -> Nat: ...
def DmulH(i0: Nat, i1: Nat, i2: Nat) -> Real: ...
def DmulRp(i0: Nat, i1: Nat) -> Nat: ...
def DmulCp(i0: Nat, i1: Nat) -> Nat: ...
def DmulRs(i0: Nat, i1: Nat) -> Nat: ...
def DmulCs(i0: Nat, i1: Nat) -> Nat: ...
@table(5, 380, 380)
def Dmul(t: Nat, r: Nat, c: Nat) -> Real:
    p = DmulRp(t, r)
    q = DmulCp(t, c)
    return DmulH(t, r, c) if r < p or r == p and c <= q else DmulH(t, p, q) if DmulRs(t, r) == DmulCs(t, c) else -DmulH(t, p, q)
def BsymH(i0: Nat, i1: Nat, i2: Nat) -> Real: ...
def BsymRp(i0: Nat, i1: Nat) -> Nat: ...
def BsymCp(i0: Nat, i1: Nat) -> Nat: ...
def BsymRs(i0: Nat, i1: Nat) -> Nat: ...
def BsymCs(i0: Nat, i1: Nat) -> Nat: ...
@table(5, 720, 380)
def Bsym(t: Nat, r: Nat, c: Nat) -> Real:
    p = BsymRp(t, r)
    q = BsymCp(t, c)
    return BsymH(t, r, c) if r < p or r == p and c <= q else BsymH(t, p, q) if BsymRs(t, r) == BsymCs(t, c) else -BsymH(t, p, q)
def Btrial(t: Nat, j: Nat, a: Nat) -> Real:
    return Bsym(t, j, a) if j < ntrial(t) else 0
def keyP(i0: Nat, i1: Nat, i2: Nat) -> Nat: ...
def nt1(i0: Nat) -> Nat: ...
def vpair(i: Nat, j: Nat) -> Nat:
    return max(i, j) * (max(i, j) + 1) // 2 + min(i, j)
def nta(i0: Nat) -> Nat: ...
def T2use(x: Nat, w: Nat, o: Nat, i: Nat, p: Nat, j: Nat) -> Nat:
    return 1 if max(i, j) < nta(x) and (o == p and o < 2 if w == 0 else o != 1 and p != 1) else 0
def gmir(i0: Nat, i1: Nat) -> Nat: ...
NKEY = 77441627
def keyo(i0: Nat) -> Nat: ...
def keyT(i0: Nat, i1: Nat, i2: Nat) -> Nat: ...
def keyF(i0: Nat, i1: Nat, i2: Nat) -> Nat: ...
def keyN(i0: Nat) -> Nat: ...
def keyQ(i0: Nat, i1: Nat, i2: Nat) -> Nat: ...
@table(NKEY)
def keyall(e: Nat) -> Nat:
    x = sum(1 if keyo(i + 1) <= e else 0 for i in range(NAX))
    p = (e - keyo(x)) // keyN(x)
    q = (e - keyo(x)) % keyN(x)
    return x + 256 * (keyT(x, p, 0) + 256 * (keyT(x, p, 1) + 256 * (keyF(x, q, 0) + 256 * keyF(x, q, 1))))
def keyd(k: Nat, i: Nat) -> Nat:
    return (k if i == 0 else k // 256 if i == 1 else k // 65536 if i == 2 else k // 16777216 if i == 3 else k // 4294967296) % 256
def keyat(x: Nat, i: Nat, j: Nat, f: Nat, h: Nat) -> Nat:
    return keyo(x) + keyP(x, i, j) * keyN(x) + keyQ(x, f, h)
NLONG = 33
NSC = 6
NSHORT = 12
def eeA0(i0: Nat) -> Real: ...
def eeC0(i0: Nat) -> Real: ...
EPSC = 0.0000001
NRG = 137000
ETA = 1.0000760028881097
def nuA(i0: Nat, i1: Nat) -> Real: ...
def nuC(i0: Nat, i1: Nat) -> Real: ...
def nuN(i0: Nat) -> Nat: ...
NFAM = 19
NFAML = 94
def famN0(i0: Nat, i1: Nat) -> Nat: ...
def famW0(i0: Nat, i1: Nat, i2: Nat) -> Real: ...
def famR0(i0: Nat, i1: Nat, i2: Nat) -> Real: ...
def gA0(i0: Nat) -> Real: ...
def gF(i0: Nat) -> Nat: ...
NGT = 184
def nucm(i0: Nat, i1: Nat) -> Nat: ...
MU = -0.32970306876993033
NCP = 36
def cpm(i0: Nat, i1: Nat, i2: Nat) -> Nat: ...
def cpc(i0: Nat, i1: Nat, i2: Nat) -> Real: ...
def cprho(i0: Nat, i1: Nat, i2: Nat) -> Real: ...
def cpn(i0: Nat, i1: Nat) -> Nat: ...
def cpfloor(i0: Nat, i1: Nat) -> Real: ...
def latq(i0: Nat, i1: Nat) -> Real: ...
def lato(i0: Nat, i1: Nat) -> Real: ...
def latn(i0: Nat, i1: Nat) -> Nat: ...
NLAT = 308
NSL = 32
def sty(i0: Nat) -> Nat: ...
def flip(i0: Nat, i1: Nat) -> Nat: ...
def shift(i0: Nat, i1: Nat) -> Real: ...
def bnd(i0: Nat) -> Real: ...
def gmap(i0: Nat, i1: Nat) -> Nat: ...
def grat(i0: Nat, i1: Nat) -> Real: ...
def wscale(i0: Nat, i1: Nat) -> Real: ...
def mlen(i0: Nat, i1: Nat, i2: Nat) -> Nat: ...
def mamp(i0: Nat) -> Real: ...
NBX = 20
def mmax(i0: Nat, i1: Nat) -> Nat: ...
def Fzig(i0: Nat, i1: Nat, i2: Nat, i3: Nat, i4: Nat) -> Nat: ...
@table(234, 6, 20, 13, 11)
def Fint0(t: Nat, c: Nat, i: Nat, j: Nat, l: Nat) -> Nat:
    z = Fzig(t, c, i, j, l)
    return 8192 + z // 2 if z % 2 == 0 else 8192 - z // 2
NJOB = 1380
def jtype(i0: Nat) -> Nat: ...
def jgeo(i0: Nat) -> Nat: ...
def jpos(i0: Nat, i1: Nat, i2: Nat, i3: Nat) -> Nat: ...
NPOS = 150
@table(3, NSC, 3, NPOS)
def posuse(g: Nat, c: Nat, d: Nat, m: Nat) -> Nat:
    return sum(1 if jgeo(b) == g and jpos(b, c, d, n) == m else 0 for b in range(NJOB) for n in range(mlen(jtype(b), c, d)))
def Wuse(g: Nat, c: Nat, d: Nat, i: Nat, j: Nat, m: Nat) -> Nat:
    return 1 if j <= i and 0 < posuse(g, c, d, m) else 0
def jvecH(i0: Nat, i1: Nat, i2: Nat) -> Real: ...
def jwitH(i0: Nat, i1: Nat, i2: Nat) -> Real: ...
@table(2, NJOB, NEM)
def jvec(s: Nat, b: Nat, a: Nat) -> Real:
    return -jvecH(b // 2, s, a) if b % 2 * eodd(jgeo(b), a) == 1 else jvecH(b // 2, s, a)
@table(2, NJOB, NEM)
def jwit(s: Nat, b: Nat, a: Nat) -> Real:
    return (-jwitH(b // 2, s, a) if b % 2 * eodd(jgeo(b), a) == 1 else jwitH(b // 2, s, a)) / 1073741824
NMODE = 3488
def mtype(i0: Nat) -> Nat: ...
def mhome(i0: Nat) -> Nat: ...
def msiteH(i0: Nat, i1: Nat, i2: Nat, i3: Nat, i4: Nat) -> Nat: ...
def minvH(i0: Nat, i1: Nat, i2: Nat, i3: Nat, i4: Nat) -> Nat: ...
def mstart(i0: Nat, i1: Nat, i2: Nat) -> Nat: ...
@table(NMODE, NSC, 3, NBX)
def msite(x: Nat, c: Nat, d: Nat, n: Nat) -> Nat:
    return msiteH(mhome(x), x % 2, c, d, mstart(mtype(x), c, d) + n) if n < mlen(mtype(x), c, d) else 0
@table(NMODE, NSC, 3, NLAT)
def minv(x: Nat, c: Nat, d: Nat, n: Nat) -> Nat:
    return (minvH(mhome(x), x % 2, c, d, n) + 256 - mstart(mtype(x), c, d)) % 256
def job(i0: Nat, i1: Nat) -> Nat: ...
NVAR = 9733
def vslab(i0: Nat) -> Nat: ...
def vloc(i0: Nat) -> Nat: ...
def vidx(i0: Nat, i1: Nat) -> Nat: ...
def vinv(i0: Nat, i1: Nat) -> Nat: ...
def vhalf(i0: Nat, i1: Nat) -> Nat: ...
def vsgn(i0: Nat, i1: Nat) -> Real: ...
def vrep(i0: Nat, i1: Nat, i2: Nat) -> Nat: ...
def vcomb(i0: Nat, i1: Nat, i2: Nat) -> Real: ...
def nhalf(i0: Nat) -> Nat: ...
NHM = 2881
def zhalf(x: Nat) -> Nat:
    return x // 2
def zrep(i: Nat, s: Nat) -> Nat:
    return 2 * i + s
def zsgn(s: Nat, x: Nat) -> Real:
    return -1 if s * (x % 2) == 1 else 1
def zband(i0: Nat, i1: Nat, i2: Nat) -> Real: ...
def zmat0(x: Nat, y: Nat) -> Real:
    l = x // 2 - y // 2
    return zband((x + y) % 2, x // 2, l) if l < 232 else 0
NCG = 33
def cgP0(i0: Nat) -> Real: ...
def cgR(i0: Nat, i1: Nat) -> Real: ...
NCV = 8
def cuc(i0: Nat) -> Real: ...
def cvc(i0: Nat, i1: Nat) -> Real: ...
CLAM = 1.3219027067259939
CTT = 0.6518515894584223
CLIFT = 12.140069282147865
CWIN = 1.0
def ctp(i0: Nat, i1: Nat, i2: Nat) -> Real: ...
NCT = 627
def ctn(i0: Nat) -> Nat: ...
def ctsc(i0: Nat, i1: Nat) -> Nat: ...
def csame(i0: Nat) -> Nat: ...
def cpar(i0: Nat, i1: Nat) -> Real: ...
def ceps(i0: Nat, i1: Nat) -> Real: ...
def vcoreH(i0: Nat, i1: Nat, i2: Nat, i3: Nat) -> Real: ...
def vcore0(n: Nat, m: Nat, i: Nat) -> Real:
    return vcoreH(n, m, vslab(i) - n, vloc(i))
NPEN = 120
def vpen0(i0: Nat, i1: Nat) -> Real: ...
def rlo(i0: Nat, i1: Nat) -> Nat: ...
def rhi(i0: Nat, i1: Nat) -> Nat: ...
NBAND2 = 348
NBAND = 812
# ---- The slab geometries: a box, and functions on it ----
TAU = 0.5 - 242 * pos(R0)
@table(NGEO, 3)
def blo(g: Nat, d: Nat) -> Real:
    return ulo(g, d) * ELL
@table(NGEO, 3)
def bhi(g: Nat, d: Nat) -> Real:
    return (ulo(g, d) + pos(ulen(g, d))) * ELL
@table(NGEO, 3, NE1)
def ea(g: Nat, d: Nat, i: Nat) -> Real:
    return pos(ea0(g, d, i))
def eov(g: Nat, d: Nat, i: Nat, j: Nat, lo: Real, hi: Real) -> Real:
    return qint(0, ea(g, d, i), ec(g, d, i), 0, ea(g, d, j), ec(g, d, j), 0, 0, 0, lo, hi)
@table(NGEO, 3, NE1, NE1)
def eS1(g: Nat, d: Nat, i: Nat, j: Nat) -> Real:
    return eov(g, d, i, j, blo(g, d), bhi(g, d))
@table(NGEO, 3, NE1)
def enrm(g: Nat, d: Nat, i: Nat) -> Real:
    return 1 / sqrt(eS1(g, d, i, i))
@table(NGEO, NEM, NPM)
def eC(g: Nat, a: Nat, j: Nat) -> Real:
    return eCn(g, a, j) * prod(enrm(g, d, eix(g, j, d)) for d in range(3))
@table(NGEO, NEM, NPM)
def eCS(g: Nat, a: Nat, l: Nat) -> Real:
    return sum(eC(g, a, j) * prod(eS1(g, d, eix(g, j, d), eix(g, l, d)) for d in range(3)) for j in range(npr(g)))
@table(NGEO, NEM, NEM)
def eG(g: Nat, a: Nat, b: Nat) -> Real:
    return sum(eC(g, b, l) * eCS(g, a, l) for l in range(npr(g)))
# ---- The slab types: potentials that are sums of products of Gaussian mixtures ----
@table(NAX)
def pb(x: Nat) -> Real:
    return pb0(x) if 0 <= pb0(x) and pb0(x) <= 0.125 else 0
@table(NAX, NF1, NFL)
def fw(x: Nat, f: Nat, l: Nat) -> Real:
    return abs(fw0(x, f, l))
@table(NAX, NF1, NFL)
def fa(x: Nat, f: Nat, l: Nat) -> Real:
    return abs(fa0(x, f, l))
def sigma(t: Nat, d: Nat) -> Real:
    return pos(sigma0(t, d))
# ---- Stage 1: a finite-volume count of the low states of a slab ----
def nfine(g: Nat, d: Nat) -> Nat:
    return bi(g, d, ncell(g, d))
@table(NGEO, 3, NXS + 1)
def xs(g: Nat, d: Nat, i: Nat) -> Real:
    return blo(g, d) if i == 0 else xs0(g, d, i) if i < nfine(g, d) else bhi(g, d)
assert all(bi(g, d, 0) == 0 and 0 < nfine(g, d) and all(bi(g, d, i) < bi(g, d, i + 1) and bi(g, d, i + 1) <= nfine(g, d) for i in range(ncell(g, d))) and all(xs(g, d, i) < xs(g, d, i + 1) for i in range(nfine(g, d))) for g in range(NGEO) for d in range(3))  # grid
def cx(g: Nat, d: Nat, i: Nat) -> Real:
    return xs(g, d, bi(g, d, i))
def ch(g: Nat, d: Nat, i: Nat) -> Real:
    return cx(g, d, i + 1) - cx(g, d, i)
def ncs(g: Nat) -> Nat:
    return ncell(g, 0) * ncell(g, 1) * ncell(g, 2)
@table(NGEO, NCM, 3)
def dg(g: Nat, c: Nat, d: Nat) -> Nat:
    return (c // ncell(g, 2) // ncell(g, 1) if d == 0 else c // ncell(g, 2) if d == 1 else c) % ncell(g, d)
@table(NGEO, NCM)
def cvol(g: Nat, c: Nat) -> Real:
    return prod(ch(g, d, dg(g, c, d)) for d in range(3))
@table(NGEO, NCM)
def crho(g: Nat, c: Nat) -> Real:
    return sum(ch(g, d, dg(g, c, d)) ** 2 for d in range(3)) / pos(CZERO)
def fbound(t: Nat, m: Nat, d: Nat, lo: Real, hi: Real) -> Real:
    x = ax(t, d)
    f = fx(t, m, d)
    return sum(fw(x, f, l) * exp(-(fa(x, f, l) * (dmin(fc(x, f, l), lo, hi) if dV(t, m) < 0 else dmax(fc(x, f, l), lo, hi)))) for l in range(flen(x, f)))
@table(NTY, NMM, 3, NXS)
def fcell(t: Nat, m: Nat, d: Nat, i: Nat) -> Real:
    return fbound(t, m, d, xs(geo(t), d, i), xs(geo(t), d, i + 1))
def texp(t: Nat, m: Nat) -> Real:
    return fa(ax(t, 0), fx(t, m, 0), 0)
assert all(tight(t, m) == 0 or dV(t, m) <= 0 and flen(ax(t, 0), fx(t, m, 0)) == 1 and flen(ax(t, 2), fx(t, m, 2)) == 1 and all(tcen(t, m, l) < ncen(t) and all(fw(ax(t, d), fx(t, m, d), l if d == 1 else 0) == 1 and fa(ax(t, d), fx(t, m, d), l if d == 1 else 0) == texp(t, m) and fc(ax(t, d), fx(t, m, d), l if d == 1 else 0) == cenR(t, tcen(t, m, l), d) for d in range(3)) for l in range(flen(ax(t, 1), fx(t, m, 1)))) for t in range(NTY) for m in range(nterm(t)))  # tight
def Utight(t: Nat, i: Nat, s: Real) -> Real:
    return sum(0 if tight(t, m) == 0 else sum(abs(dV(t, m)) * exp(-(texp(t, m) * s)) if tcen(t, m, l) == i else 0 for l in range(flen(ax(t, 1), fx(t, m, 1)))) for m in range(nterm(t)))
def xC(t: Nat, i: Nat) -> Real:
    return pos(cenP(t, i, 0))
def xh(t: Nat, i: Nat) -> Real:
    return pos(cenP(t, i, 1))
def xR(t: Nat, i: Nat) -> Real:
    return pos(cenP(t, i, 2))
def xk(t: Nat, i: Nat) -> Real:
    return pos(cenP(t, i, 3))
def xq(r: Real, s: Real) -> Real:
    return max(0, 1 - s / r ** 2)
def xrho(s: Real) -> Real:
    return sqrt(s + 0.000000001 ** 2)
def xloss(t: Nat, i: Nat, s: Real, r: Real) -> Real:
    return Utight(t, i, s) + xq(xR(t, i), s) ** 2 * xC(t, i) ** 2 / (4 * xk(t, i)) + xq(xR(t, i), s) * (2 * xC(t, i) * r + 4 * xh(t, i)) / xR(t, i) ** 2
def xgain(t: Nat, i: Nat, s: Real) -> Real:
    return xq(xR(t, i), s) ** 2 * (1 - xh(t, i) / xk(t, i)) * (xC(t, i) / xrho(s) + xh(t, i) / xrho(s) ** 2)
def xgrid(t: Nat, i: Nat, n: Nat) -> Real:
    return 0 if n == 0 else xR(t, i) ** 2 * exp((real(n) - 4000) / 100)
assert all(xh(t, i) <= xk(t, i) and Utight(t, i, xR(t, i) ** 2) <= cenP(t, i, 4) and all(blo(geo(t), d) + xR(t, i) <= cenR(t, i, d) and cenR(t, i, d) + xR(t, i) <= bhi(geo(t), d) for d in range(3)) and all(xloss(t, i, xgrid(t, i, n), xrho(xgrid(t, i, n + 1))) - xgain(t, i, xgrid(t, i, n + 1)) <= cenP(t, i, 4) for n in range(4000)) for t in range(NTY) for i in range(ncen(t)))  # centres
def sel(d: Nat, i: Nat, j: Nat, k: Nat) -> Nat:
    return i if d == 0 else j if d == 1 else k
def smin(t: Nat, n: Nat, i: Nat, j: Nat, k: Nat) -> Real:
    return sum(dmin(cenR(t, n, d), xs(geo(t), d, sel(d, i, j, k)), xs(geo(t), d, sel(d, i, j, k) + 1)) for d in range(3))
# Upper bounds on a fine interval of the residual's profile (e != d) and of the trace weight (e == d).
@table(NTY, 4, 3, NXS)
def wcell(t: Nat, e: Nat, d: Nat, i: Nat) -> Real:
    g = geo(t)
    return sigma(t, d) * ((exp(4 * (xs(g, d, i + 1) - bhi(g, d))) + exp(4 * (blo(g, d) - xs(g, d, i)))) / (1 - exp(4 * (blo(g, d) - bhi(g, d))))) if e == d else exp(-(pb(ax(t, d)) * dmin(po(ax(t, d)), xs(g, d, i), xs(g, d, i + 1))))
def wcell3(t: Nat, e: Nat, i: Nat, j: Nat, k: Nat) -> Real:
    return prod(wcell(t, e, d, sel(d, i, j, k)) for d in range(3))
def vfine0(t: Nat, i: Nat, j: Nat, k: Nat) -> Real:
    return sum(dV(t, m) * (fcell(t, m, 0, i) * fcell(t, m, 1, j) * fcell(t, m, 2, k)) if tight(t, m) == 0 else 0 for m in range(nterm(t))) - sum(min(cenP(t, n, 4), xloss(t, n, smin(t, n, i, j, k), xrho(xR(t, n) ** 2))) for n in range(ncen(t))) - pos(Eone(t)) * wcell3(t, 3, i, j, k) - sum((4 + 1 / 0.3) * wcell3(t, e, i, j, k) for e in range(3))
@table(NTY, NXU, NXS, NXS)
def vfine1(t: Nat, i: Nat, j: Nat, k: Nat) -> Real:
    return vfine0(t, i, j, k) if vfuse(t, i, j, k) == 1 else 0
def vfine(t: Nat, i: Nat, j: Nat, k: Nat) -> Real:
    return vfine1(t, i, j, k) if vfuse(t, i, j, k) == 1 else vfine0(t, i, j, k)
def kfine(t: Nat, d: Nat, i: Nat, j: Nat, k: Nat) -> Real:
    return TAU - sum(xk(t, n) * xq(xR(t, n), smin(t, n, i, j, k)) ** 2 for n in range(ncen(t))) - 0.3 * wcell3(t, d, i, j, k)
def c0(g: Nat, c: Nat, d: Nat) -> Nat:
    return bi(g, d, dg(g, c, d))
def cn(g: Nat, c: Nat, d: Nat) -> Nat:
    return bi(g, d, dg(g, c, d) + 1) - c0(g, c, d)
def charm(t: Nat, g: Nat, c: Nat) -> Real:
    return sum(prod(xs(g, d, c0(g, c, d) + sel(d, i, j, k) + 1) - xs(g, d, c0(g, c, d) + sel(d, i, j, k)) for d in range(3)) / (vfine(t, c0(g, c, 0) + i, c0(g, c, 1) + j, c0(g, c, 2) + k) + clam(g, c)) for i in range(cn(g, c, 0)) for j in range(cn(g, c, 1)) for k in range(cn(g, c, 2)))
def ckin(g: Nat, c: Nat, d: Nat) -> Real:
    return pos(ctau(g, c, d)) + max(0, clam(g, c) + 1 / crho(g, c)) * (ch(g, d, dg(g, c, d)) ** 2 / 9.8)
assert all(0 <= cve(geo(t), c) + clam(geo(t), c) and (cve(geo(t), c) + clam(geo(t), c)) * charm(t, geo(t), c) <= cvol(geo(t), c) and all(0 < vfine(t, c0(geo(t), c, 0) + i, c0(geo(t), c, 1) + j, c0(geo(t), c, 2) + k) + clam(geo(t), c) and all(ckin(geo(t), c, d) <= kfine(t, d, c0(geo(t), c, 0) + i, c0(geo(t), c, 1) + j, c0(geo(t), c, 2) + k) for d in range(3)) for i in range(cn(geo(t), c, 0)) for j in range(cn(geo(t), c, 1)) for k in range(cn(geo(t), c, 2))) for t in range(NTY) for c in range(ncs(geo(t))))  # cells
assert all(cnb(g, d, 1, c) == c and all(cnb(g, d, s, c) < ncs(g) and cnb(g, d, 2 - s, cnb(g, d, s, c)) == c for s in range(3)) and (calpha(g, c, d) == 0 or all(dg(g, cnb(g, d, 2, c), e) == dg(g, c, e) + (1 if e == d else 0) for e in range(3))) for g in range(NGEO) for d in range(3) for c in range(ncs(g)))  # nbrs
def fluxL(g: Nat, c: Nat, d: Nat, s: Nat) -> Real:
    return -calpha(g, cnb(g, d, 0, c), d) if s == 0 else calpha(g, cnb(g, d, 0, c), d) if s == 1 else 0
def fluxR(g: Nat, c: Nat, d: Nat, s: Nat) -> Real:
    return 0 if s == 0 else -calpha(g, c, d) if s == 1 else calpha(g, c, d)
def floc(g: Nat, d: Nat, c: Nat, s: Nat, r: Nat) -> Real:
    return cvol(g, c) * (((cve(g, c) / 3 if r == 1 else 0) - 2 * (fluxR(g, c, d, r) - fluxL(g, c, d, r)) / ch(g, d, dg(g, c, d)) if s == 1 else 0) - (fluxL(g, c, d, s) * fluxL(g, c, d, r) + (fluxL(g, c, d, s) * fluxR(g, c, d, r) + fluxR(g, c, d, s) * fluxL(g, c, d, r)) / 2 + fluxR(g, c, d, s) * fluxR(g, c, d, r)) / (3 * pos(ctau(g, c, d))))
def fdm(g: Nat, i: Nat, j: Nat) -> Real:
    return 0 if sum(1 if cnb(g, d, r, cnb(g, d, 2 - s, i)) == j else 0 for d in range(3) for s in range(3) for r in range(3)) == 0 else sum(floc(g, d, cnb(g, d, 2 - s, i), s, r) if cnb(g, d, r, cnb(g, d, 2 - s, i)) == j else 0 for d in range(3) for s in range(3) for r in range(3))
def npen(g: Nat) -> Nat:
    return nlow(g, 0) + nlow(g, 1)
@table(NGEO, NLM, NPM)
def LC(g: Nat, a: Nat, j: Nat) -> Real:
    return sum(Lpen(g, a, b) * eC(g, b, j) for b in range(nef(g)))
@table(NGEO, 3, NE1, NCD)
def ecell(g: Nat, d: Nat, i: Nat, n: Nat) -> Real:
    return qint(0, ea(g, d, i), ec(g, d, i), 0, 0, 0, 0, 0, 0, cx(g, d, n), cx(g, d, n + 1))
@table(NGEO, NCM, NPM)
def ecell3(g: Nat, c: Nat, j: Nat) -> Real:
    return prod(ecell(g, d, eix(g, j, d), dg(g, c, d)) for d in range(3))
@table(NGEO, NLM, NCM)
def gbar(g: Nat, a: Nat, c: Nat) -> Real:
    return sum(LC(g, a, j) * ecell3(g, c, j) for j in range(npr(g)))
@table(NGEO, 3, 3, NE1, NE1)
def eW1(g: Nat, e: Nat, d: Nat, i: Nat, j: Nat) -> Real:
    return sum((ch(g, d, n) ** 2 / pos(CZERO) if e == d else 1) * eov(g, d, i, j, cx(g, d, n), cx(g, d, n + 1)) for n in range(ncell(g, d)))
@table(NGEO, NPM, NPM)
def eW3(g: Nat, j: Nat, l: Nat) -> Real:
    return sum(prod(eW1(g, e, d, eix(g, j, d), eix(g, l, d)) for d in range(3)) for e in range(3))
@table(NGEO, NLM, NPM)
def LW(g: Nat, b: Nat, j: Nat) -> Real:
    return sum(LC(g, b, l) * eW3(g, j, l) for l in range(npr(g)))
@table(NGEO, NLM, NCM)
def gbarw(g: Nat, a: Nat, c: Nat) -> Real:
    return crho(g, c) / cvol(g, c) * gbar(g, a, c)
def varG(g: Nat, a: Nat, b: Nat) -> Real:
    return sum(LC(g, a, j) * LW(g, b, j) for j in range(npr(g))) - sum(gbarw(g, a, c) * gbar(g, b, c) for c in range(ncs(g)))
assert all(psd(npen(g), lambda a, b: (0.9 if a == b else 0) - varG(g, a, b)) for g in range(NGEO))  # varG
# The mirror symmetry halves the matrices. It is checked numerically.
@table(NGEO, 2, NCM // 2, NCM // 2)
def fdsym(g: Nat, s: Nat, i: Nat, j: Nat) -> Real:
    return (fdm(g, crep(g, i, 0), crep(g, j, 0)) + (fdm(g, crep(g, i, 0), crep(g, j, 1)) if s == 0 else -fdm(g, crep(g, i, 0), crep(g, j, 1))) - (0.000000001 if i == j else 0)) / 2 if max(i, j) < ncs(g) // 2 else 0
def gsym(g: Nat, s: Nat, a: Nat, i: Nat) -> Real:
    return gbar(g, s * nlow(g, 0) + a, crep(g, i, 0))
assert all(ncs(g) <= 100000 and npen(g) <= 1000 and all(chalf(g, i) < ncs(g) // 2 and all(abs(gbar(g, s * nlow(g, 0) + a, i) - csgn(g, s, i) * gsym(g, s, a, chalf(g, i))) <= 0.000000000000001 for s in range(2) for a in range(nlow(g, s))) and all(abs(fdm(g, i, j) - (0.000000001 if i == j else 0) - sum(csgn(g, s, i) * csgn(g, s, j) * fdsym(g, s, chalf(g, i), chalf(g, j)) for s in range(2))) <= 0.000000000000001 for j in range(ncs(g))) for i in range(ncs(g))) for g in range(NGEO))  # fdsym
assert all(psd(ncs(g) // 2, lambda i, j: fdsym(g, s, i, j) + 0.999 * (0 if i < j else (1 if i == j else 2) * sum(gsym(g, s, a, i) * gsym(g, s, a, j) for a in range(nlow(g, s))))) for g in range(NGEO) for s in range(2))  # fdpsd
# ---- Stage 2: trial solutions on a slab, and the norms of their residuals ----
@table(NAX, NT1)
def ta(x: Nat, i: Nat) -> Real:
    return ta0(x, i) if pb(x) < 2 * ta0(x, i) else 1
def alo(x: Nat) -> Real:
    return blo(axg(x), axd(x))
def ahi(x: Nat) -> Real:
    return bhi(axg(x), axd(x))
assert all(geo(t) < NGEO and all(ulo(axg(ax(t, d)), axd(ax(t, d))) == ulo(geo(t), d) and ulen(axg(ax(t, d)), axd(ax(t, d))) == ulen(geo(t), d) and flen(ax(t, d), fx(t, 0, d)) == 1 and fw(ax(t, d), fx(t, 0, d), 0) == 1 and fa(ax(t, d), fx(t, 0, d), 0) == 0 and all(ta(ax(t, d), tix(t, j, d)) == ea(geo(t), d, eix(geo(t), j, d)) and tc(ax(t, d), tix(t, j, d)) == ec(geo(t), d, eix(geo(t), j, d)) for j in range(npr(geo(t)))) for d in range(3)) and nef(geo(t)) <= nvar(t) for t in range(NTY))  # axes
# w = 1 divides by the profile.
def int3(x: Nat, w: Nat, o1: Nat, i: Nat, o2: Nat, j: Nat, a: Real, c: Real) -> Real:
    return qint(o1, ta(x, i), tc(x, i), o2, ta(x, j), tc(x, j), a - w * pb(x), a * c - w * pb(x) * po(x), a * c ** 2 - w * pb(x) * po(x) ** 2, alo(x), ahi(x))
@table(NAX, 2, 3, NT1, 3, NT1)
def T2b(x: Nat, w: Nat, o1: Nat, i: Nat, o2: Nat, j: Nat) -> Real:
    return int3(x, w, o1, i, o2, j, 0, 0) if T2use(x, w, o1, i, o2, j) == 1 else 0
def T2(x: Nat, w: Nat, o1: Nat, i: Nat, o2: Nat, j: Nat) -> Real:
    return T2b(x, w, o1, i, o2, j) if T2use(x, w, o1, i, o2, j) == 1 else int3(x, w, o1, i, o2, j, 0, 0)
def T3a(x: Nat, k: Nat, i: Nat, j: Nat, f: Nat) -> Real:
    return sum(fw(x, f, l) * int3(x, min(k, 1), k // 2 * 2, i, 0, j, fa(x, f, l), fc(x, f, l)) for l in range(flen(x, f)))
@table(NAX, 3, NT1, NT1, NF1)
def T3b(x: Nat, k: Nat, i: Nat, j: Nat, f: Nat) -> Real:
    return T3a(x, k, i, j, f) if max(i, j) < nt1(x) else 0
def T3(x: Nat, k: Nat, i: Nat, j: Nat, f: Nat) -> Real:
    return T3b(x, k, i, j, f) if max(i, j) < nt1(x) else T3a(x, k, i, j, f)
@table(NAX, NF1, NFL, 3)
def fpow(x: Nat, f: Nat, l: Nat, n: Nat) -> Real:
    return fa(x, f, l) * fc(x, f, l) ** n
@table(NAX, NT1, NT1, 3)
def tpow(x: Nat, i: Nat, j: Nat, n: Nat) -> Real:
    return ta(x, i) * tc(x, i) ** n + ta(x, j) * tc(x, j) ** n - pb(x) * po(x) ** n
def T4a(x: Nat, i: Nat, j: Nat, f: Nat, h: Nat) -> Real:
    return sum(fw(x, f, l) * fw(x, h, m) * qint0(tpow(x, i, j, 0) + fpow(x, f, l, 0) + fpow(x, h, m, 0), tpow(x, i, j, 1) + fpow(x, f, l, 1) + fpow(x, h, m, 1), tpow(x, i, j, 2) + fpow(x, f, l, 2) + fpow(x, h, m, 2), alo(x), ahi(x)) for l in range(flen(x, f)) for m in range(flen(x, h)))
def keyf(e: Nat, i: Nat) -> Nat:
    return keyd(keyall(e), i)
@table(NKEY)
def T4b(e: Nat) -> Real:
    return T4a(keyf(e, 0), keyf(e, 1), keyf(e, 2), keyf(e, 3), keyf(e, 4))
def T4c(x: Nat, i: Nat, j: Nat, f: Nat, h: Nat) -> Real:
    e = keyat(x, i, j, f, h)
    return T4b(e) if keyf(e, 0) == x and keyf(e, 1) == i and keyf(e, 2) == j and keyf(e, 3) == f and keyf(e, 4) == h else T4a(x, i, j, f, h)
def T4(x: Nat, i: Nat, j: Nat, f: Nat, h: Nat) -> Real:
    return T4c(x, max(i, j), min(i, j), max(f, h), min(f, h))
# A generator's kind is 0 for a trial function, 1 for the test function, 2 for a volume functional, 3 or 4 for a face's.
def plen(t: Nat, k: Nat) -> Nat:
    return nterm(t) if k == 0 else nEterm(t) if k == 1 else 1 if k == 2 else 0
@table(NTY, 3, NMM)
def pco(t: Nat, k: Nat, m: Nat) -> Real:
    return dV(t, m) if k == 0 else dE(t, m) if k == 1 else -1
def M3(t: Nat, k: Nat, w: Nat, e: Nat, j: Nat, l: Nat) -> Real:
    return sum(pco(t, k, m) * prod(T3(ax(t, d), 2 if d == e else w, tix(t, j, d), tix(t, l, d), fx(t, m, d)) for d in range(3)) for m in range(plen(t, k)))
def M2(t: Nat, w: Nat, o: Nat, e: Nat, f: Nat, j: Nat, l: Nat) -> Real:
    return prod(T2(ax(t, d), w, o if d == e else 0, tix(t, j, d), o if d == f else 0, tix(t, l, d)) for d in range(3))
def T4e(x: Nat, i: Nat, j: Nat, b: Nat, f: Nat, h: Nat) -> Nat:
    e = b + keyQ(x, max(f, h), min(f, h))
    k = keyall(e)
    return e if keyd(k, 0) == x and keyd(k, 1) == max(i, j) and keyd(k, 2) == min(i, j) and keyd(k, 3) == max(f, h) and keyd(k, 4) == min(f, h) else NKEY
def MVV(t: Nat, k: Nat, j: Nat, q: Nat, l: Nat) -> Real:
    x0 = ax(t, 0)
    j0 = tix(t, j, 0)
    l0 = tix(t, l, 0)
    b0 = keyat(x0, max(j0, l0), min(j0, l0), 0, 0) if max(k, q) < 3 else 0
    @table(nterm(t))
    def f0(m: Nat) -> Nat:
        return fx(t, m, 0)
    x1 = ax(t, 1)
    j1 = tix(t, j, 1)
    l1 = tix(t, l, 1)
    b1 = keyat(x1, max(j1, l1), min(j1, l1), 0, 0) if max(k, q) < 3 else 0
    @table(nterm(t))
    def f1(m: Nat) -> Nat:
        return fx(t, m, 1)
    x2 = ax(t, 2)
    j2 = tix(t, j, 2)
    l2 = tix(t, l, 2)
    b2 = keyat(x2, max(j2, l2), min(j2, l2), 0, 0) if max(k, q) < 3 else 0
    @table(nterm(t))
    def f2(m: Nat) -> Nat:
        return fx(t, m, 2)
    def m4(m: Nat, n: Nat) -> Real:
        a = T4e(x0, j0, l0, b0, f0(m), f0(n))
        b = T4e(x1, j1, l1, b1, f1(m), f1(n))
        c = T4e(x2, j2, l2, b2, f2(m), f2(n))
        return T4b(a) * T4b(b) * T4b(c) if a < NKEY and b < NKEY and c < NKEY else T4(x0, j0, l0, f0(m), f0(n)) * T4(x1, j1, l1, f1(m), f1(n)) * T4(x2, j2, l2, f2(m), f2(n))
    return sum(pco(t, k, m) * (pco(t, k, m) * m4(m, m) + 2 * sum(pco(t, k, n) * m4(m, n) for n in range(m))) for m in range(plen(t, k))) if k == q else sum(pco(t, k, m) * sum(pco(t, q, n) * m4(m, n) for n in range(plen(t, q))) for m in range(plen(t, k)))
def MRR(t: Nat, k: Nat, j: Nat, q: Nat, l: Nat) -> Real:
    return MVV(t, k, j, q, l) - (TAU * sum(M3(t, q, 1, e, j, l) for e in range(3)) if k == 0 else 0) - (TAU * sum(M3(t, k, 1, e, l, j) for e in range(3)) if q == 0 else 0) + (TAU ** 2 * sum(M2(t, 1, 2, e, f, j, l) for e in range(3) for f in range(3)) if k == 0 and q == 0 else 0)
def fpos(t: Nat, d: Nat, s: Nat) -> Real:
    return blo(geo(t), d) if s == 0 else bhi(geo(t), d)
@table(NTY, 3, 2, NJM)
def fval(t: Nat, d: Nat, s: Nat, j: Nat) -> Real:
    return gs(ta(ax(t, d), tix(t, j, d)), tc(ax(t, d), tix(t, j, d)), fpos(t, d, s))
def fy(d: Nat, s: Nat, k: Nat) -> Real:
    return 1 if d == 0 and k == 3 + s else 0
@table(NTY, 3, 2, 5, NJM)
def fflux(t: Nat, d: Nat, s: Nat, k: Nat, j: Nat) -> Real:
    return ((2 * real(s) - 1) * TAU * (-2 * ta(ax(t, d), tix(t, j, d)) * (fpos(t, d, s) - tc(ax(t, d), tix(t, j, d))) * fval(t, d, s, j)) if k == 0 else 0) - fy(d, s, k)
def MF(t: Nat, w: Nat, e: Nat, j: Nat, l: Nat) -> Real:
    return prod(1 if d == e else T2(ax(t, d), w, 0, tix(t, j, d), 0, tix(t, l, d)) for d in range(3))
def MA(t: Nat, k: Nat, j: Nat, q: Nat, l: Nat) -> Real:
    return (M3(t, k, 0, 3, j, l) * (1 if k == 0 else 2) + (TAU * sum(M2(t, 0, 1, e, e, j, l) for e in range(3)) if k == 0 else 0) if q == 0 else 0) - (M3(t, 1, 0, 3, j, l) if k == 1 and q == 1 else 0)
def MFace(t: Nat, k: Nat, j: Nat, q: Nat, l: Nat) -> Real:
    return sum(2 * (fy(d, s, k) * (fval(t, d, s, l) if q == 0 else 0) * MF(t, 0, d, j, l)) + fflux(t, d, s, k, j) * fflux(t, d, s, q, l) * MF(t, 1, d, j, l) / sigma(t, d) for d in range(3) for s in range(2))
def ngen(t: Nat) -> Nat:
    return npr(geo(t)) + npr(geo(t)) + (nvar(t) - nef(geo(t))) + ntrial(t)
@table(NTY, NGM)
def gk(t: Nat, g: Nat) -> Nat:
    n = npr(geo(t))
    return 2 if g < n else 1 if g < n + n else 3 + fside(t, g - (n + n)) % 2 if g < n + n + (nvar(t) - nef(geo(t))) else 0
@table(NTY, NGM)
def gj(t: Nat, g: Nat) -> Nat:
    n = npr(geo(t))
    return g if g < n else g - n if g < n + n else fprim(t, g - (n + n)) if g < n + n + (nvar(t) - nef(geo(t))) else g - (n + n + (nvar(t) - nef(geo(t))))
# A slab is symmetric in the chain's plane, so only half of the residuals' products are computed.
assert all(po(ax(t, 1)) == 0 and ulo(geo(t), 1) + pos(ulen(geo(t), 1)) == -ulo(geo(t), 1) and all(fw(ax(t, 1), fx(t, m, 1), flen(ax(t, 1), fx(t, m, 1)) - 1 - l) == fw(ax(t, 1), fx(t, m, 1), l) and fa(ax(t, 1), fx(t, m, 1), flen(ax(t, 1), fx(t, m, 1)) - 1 - l) == fa(ax(t, 1), fx(t, m, 1), l) and fc(ax(t, 1), fx(t, m, 1), flen(ax(t, 1), fx(t, m, 1)) - 1 - l) == -fc(ax(t, 1), fx(t, m, 1), l) for k in range(3) for m in range(plen(t, k)) for l in range(flen(ax(t, 1), fx(t, m, 1)))) for t in range(NTY))  # mirror
@table(NTY, NGM)
def gok(t: Nat, g: Nat) -> Nat:
    h = gmir(t, g)
    return 1 if gk(t, h) == gk(t, g) and tix(t, gj(t, h), 0) == tix(t, gj(t, g), 0) and tix(t, gj(t, h), 2) == tix(t, gj(t, g), 2) and ta(ax(t, 1), tix(t, gj(t, h), 1)) == ta(ax(t, 1), tix(t, gj(t, g), 1)) and tc(ax(t, 1), tix(t, gj(t, h), 1)) == -tc(ax(t, 1), tix(t, gj(t, g), 1)) else 0
def Rhalf(t: Nat, g: Nat, h: Nat) -> Nat:
    a = vpair(tix(t, gj(t, g), 1), tix(t, gj(t, h), 1))
    b = vpair(tix(t, gj(t, gmir(t, g)), 1), tix(t, gj(t, gmir(t, h)), 1))
    return 1 if a < b or a == b and g <= gmir(t, g) else 0
def Ruse(t: Nat, g: Nat, h: Nat) -> Nat:
    return Rhalf(t, g, h) if g < ngen(t) and h < ngen(t) and h <= g + 1 else 0
@table(NTY, NGM, NGM)
def MRR1(t: Nat, g: Nat, h: Nat) -> Real:
    return MRR(t, gk(t, g), gj(t, g), gk(t, h), gj(t, h)) if Ruse(t, g, h) == 1 else 0
def MRR2(t: Nat, g: Nat, h: Nat) -> Real:
    return MRR1(t, g, h) if Ruse(t, g, h) == 1 else MRR1(t, gmir(t, g), gmir(t, h)) if Ruse(t, gmir(t, g), gmir(t, h)) == 1 and gok(t, g) == 1 and gok(t, h) == 1 else MRR(t, gk(t, g), gj(t, g), gk(t, h), gj(t, h))
@table(NTY, NGM, NGM)
def MQ(t: Nat, g: Nat, h: Nat) -> Real:
    return MA(t, gk(t, g), gj(t, g), gk(t, h), gj(t, h)) - MFace(t, gk(t, g), gj(t, g), gk(t, h), gj(t, h)) - (0 if g < h else (1 if g == h else 2) * MRR2(t, g, h)) / pos(Eone(t)) if g < ngen(t) and h < ngen(t) else 0
@table(NTY, NVM, NGM)
def MB(t: Nat, a: Nat, g: Nat) -> Real:
    n = npr(geo(t))
    return sum(Dmul(t, b, a) * eC(geo(t), b, g) for b in range(nef(geo(t)))) if g < n else (sum(Gtest(geo(t), b, a) * eC(geo(t), b, g - n) for b in range(nef(geo(t)))) if a < nef(geo(t)) else 0) if g < n + n else Dmul(t, nef(geo(t)) + (g - (n + n)), a) if g < n + n + (nvar(t) - nef(geo(t))) else Btrial(t, g - (n + n + (nvar(t) - nef(geo(t)))), a)
@table(NTY, NVM, NGM)
def MQB(t: Nat, b: Nat, g: Nat) -> Real:
    return sum(MQ(t, g, h) * MB(t, b, h) for h in range(ngen(t)))
@table(NTY, NGM, NPM)
def MS(t: Nat, g: Nat, j: Nat) -> Real:
    return M2(t, 0, 0, 3, 3, j, gj(t, g)) if gk(t, g) == 0 and g < ngen(t) else 0
@table(NTY, NLM, NGM)
def MLS(t: Nat, c: Nat, g: Nat) -> Real:
    return sum(LC(geo(t), c, j) * MS(t, g, j) for j in range(npr(geo(t))))
@table(NTY, NVM, NLM)
def MP(t: Nat, a: Nat, c: Nat) -> Real:
    return (Lpen(geo(t), c, a) if a < nef(geo(t)) else 0) - sum(MB(t, a, g) * MLS(t, c, g) for g in range(ngen(t)))
@table(NTY, NVM, NVM)
def Hslab(t: Nat, a: Nat, b: Nat) -> Real:
    return 2 * Dmul(t, a, b) + sum(MB(t, a, g) * MQB(t, b, g) for g in range(ngen(t))) - 10 * sum(MP(t, a, c) * MP(t, b, c) for c in range(npen(geo(t))))
# ---- Gaussian bounds on the Coulomb potential ----
NEE = NLONG + NSC + NSHORT
@table(NEE)
def eeA(i: Nat) -> Real:
    return pos(eeA0(i))
@table(NEE)
def eeC(i: Nat) -> Real:
    return pos(eeC0(i))
def eeS(s: Real) -> Real:
    return sum(eeC(i) * exp(-(eeA(i) * s)) for i in range(NEE))
def rgrid(i: Nat) -> Real:
    return pos(R0) * exp(i / 4000)
def eetan(r: Real, s: Real) -> Real:
    return 3 / (2 * r) - s / (2 * r ** 3) + EPSC
assert eeS(0) <= 1 / rgrid(0) + EPSC and eeS(rgrid(NRG) ** 2) <= EPSC and 1 / rgrid(NRG) <= EPSC and all(eeS(rgrid(i) ** 2) <= eetan(rgrid(i), rgrid(i) ** 2) and eeS(rgrid(i + 1) ** 2) <= eetan(rgrid(i), rgrid(i + 1) ** 2) for i in range(NRG))  # ee
def neTan(z: Nat, s: Real, u: Real) -> Real:
    return pos(ETA) * sum(eeC(i) * (exp(-(eeA(i) * s)) * (1 - eeA(i) * (u - s))) for i in range(NLONG)) + sum(pos(nuC(z, i)) * (exp(-(pos(nuA(z, i)) * s)) * (1 - pos(nuA(z, i)) * (u - s))) for i in range(nuN(z))) + EPSC
assert all(1 / rgrid(0) <= neTan(z, rgrid(0) ** 2, rgrid(0) ** 2) and all(1 / rgrid(i) <= neTan(z, rgrid(i) ** 2, rgrid(i) ** 2) and 1 / rgrid(i + 1) <= neTan(z, rgrid(i) ** 2, rgrid(i + 1) ** 2) for i in range(NRG)) for z in range(2))  # ne
# The nuclei, along the chain's axes, as six product sets: even and odd carbons, their hydrogens, and the two end hydrogens.
def nucN(f: Nat, d: Nat) -> Nat:
    return 15 if d == 0 and f < 4 else 2 if d == 1 and (f == 2 or f == 3) else 1
def nucR(f: Nat, d: Nat, l: Nat) -> Real:
    return (1.67 * sqrt(2) * (2 * l + f % 2) if f < 4 else -(1.1848 * sqrt(2)) if f == 4 else (1.67 * 29 + 1.1848) * sqrt(2)) if d == 0 else (1.1848 * sqrt(2) * (1 - 2 * real(l)) if f == 2 or f == 3 else 0) if d == 1 else (1 - 2 * real(f % 2)) * (-0.835 if f < 2 else -2.0198 if f < 4 else 0.3498)
def nucZ(f: Nat) -> Real:
    return 6 if f < 2 else 1
def nucS(f: Nat, i: Nat, j: Nat, g: Nat, k: Nat, l: Nat) -> Real:
    return (nucR(f, 0, i) - nucR(g, 0, k)) ** 2 + (nucR(f, 1, j) - nucR(g, 1, l)) ** 2 + (nucR(f, 2, 0) - nucR(g, 2, 0)) ** 2
CNUC = sum(nucZ(f) * sum(nucZ(g) * ((0 if f == g and i == k and j == l else 1 / sqrt(nucS(f, i, j, g, k, l))) - pos(ETA) ** 2 * sum(eeC(n) * exp(-(eeA(n) * nucS(f, i, j, g, k, l))) for n in range(NLONG))) for g in range(6) for k in range(nucN(g, 0)) for l in range(nucN(g, 1))) for f in range(6) for i in range(nucN(f, 0)) for j in range(nucN(f, 1))) / 2
# ---- The windowed lattice kernel, its mean field, and the resulting potential ----
def famN(f: Nat, d: Nat) -> Nat:
    return nucN(f, d) if f < 6 else famN0(f, d)
@table(NFAM, 3, NFAML)
def famW(f: Nat, d: Nat, l: Nat) -> Real:
    return 1 if f < 6 else pos(famW0(f, d, l))
@table(NFAM, 3, NFAML)
def famR(f: Nat, d: Nat, l: Nat) -> Real:
    return nucR(f, d, l) if f < 6 else famR0(f, d, l)
def gA(m: Nat) -> Real:
    return pos(gA0(m))
def famS(f: Nat, d: Nat) -> Real:
    return sum(famW(f, d, l) for l in range(famN(f, d)))
def scA(c: Nat) -> Real:
    return eeA(NLONG + c)
@table(NSC, 3)
def lath(c: Nat, d: Nat) -> Real:
    return 2 * ELL / pos(latq(c, d))
@table(NSC, 3, NLAT + 1)
def site(c: Nat, d: Nat, n: Nat) -> Real:
    return (n - lato(c, d)) * lath(c, d)
@table(NSC)
def Theta3(c: Nat) -> Real:
    return prod(theta(4 * scA(c), lath(c, d)) for d in range(3))
# Kind 0 is the window, 1 the mean field and 2 the budget for what lies outside the slab functions.
def kP(c: Nat, k: Nat) -> Real:
    return (2 if k == 1 else 4) * scA(c)
def kB(c: Nat, k: Nat, m: Nat) -> Real:
    return gA(m) * kP(c, k) / (kP(c, k) - gA(m))
@table(NSC, 3, NCP, 3, NLAT)
def cparr(c: Nat, k: Nat, e: Nat, d: Nat, n: Nat) -> Real:
    m = cpm(c, k, e)
    return sum(famW(gF(m), d, l) * (lath(c, d) / sqrt(pi / (kP(c, k) + kB(c, k, m))) * gs(kB(c, k, m), famR(gF(m), d, l), site(c, d, n))) for l in range(famN(gF(m), d)))
assert all(cpm(c, k, e) < NGT and gA(cpm(c, k, e)) < kP(c, k) and cprho(c, k, e) <= 0.1 and all(ripple(kP(c, k) + kB(c, k, cpm(c, k, e)), lath(c, d)) <= cprho(c, k, e) and all(site(c, d, 0) <= famR(gF(cpm(c, k, e)), d, l) and famR(gF(cpm(c, k, e)), d, l) <= site(c, d, latn(c, d)) and lath(c, d) / sqrt(pi / (kP(c, k) + kB(c, k, cpm(c, k, e)))) * (exp(-(kB(c, k, cpm(c, k, e)) / 2 * min(famR(gF(cpm(c, k, e)), d, l) - site(c, d, 0), site(c, d, latn(c, d)) - famR(gF(cpm(c, k, e)), d, l)) ** 2)) * theta(kB(c, k, cpm(c, k, e)) / 2, lath(c, d))) <= 0.0000000001 for l in range(famN(gF(cpm(c, k, e)), d))) for d in range(3)) for c in range(NSC) for k in range(3) for e in range(cpn(c, k)))  # cp
def field0(c: Nat, k: Nat, i: Nat, j: Nat, l: Nat) -> Real:
    return (0 if k == 1 else pos(cpfloor(c, k))) + sum(cpc(c, k, e) * (cparr(c, k, e, 0, i) * cparr(c, k, e, 1, j) * cparr(c, k, e, 2, l)) for e in range(cpn(c, k)))
assert all(0 < field0(c, 0, i, j, l) and 2 * field0(c, 0, i, j, l) * Theta3(c) <= eeC(NLONG + c) and 0 < field0(c, 2, i, j, l) for c in range(NSC) for i in range(latn(c, 0)) for j in range(latn(c, 1)) for l in range(latn(c, 2)))  # window
CMEAN = sum(field0(c, 1, i, j, l) ** 2 / field0(c, 0, i, j, l) for c in range(NSC) for i in range(latn(c, 0)) for j in range(latn(c, 1)) for l in range(latn(c, 2)))
assert all(nucm(f, i) < NGT and gF(nucm(f, i)) == f and gA0(nucm(f, i)) == nuA(min(f // 2, 1), i) for f in range(6) for i in range(nuN(min(f // 2, 1))))  # nucm
# Potential 0 is the one-body potential, and potential 1 is minus the budget. These are lower bounds on both.
def ksgn(p: Nat, k: Nat) -> Real:
    return (-1 if k == 0 else 2 if k == 1 else 0) if p == 0 else -1 if k == 2 else 0
@table(2, NGT)
def gco(p: Nat, m: Nat) -> Real:
    return sum(ksgn(p, k) * cpc(c, k, e) - abs(ksgn(p, k) * cpc(c, k, e)) * ((1 + cprho(c, k, e)) ** 3 - 1) if cpm(c, k, e) == m else 0 for c in range(NSC) for k in range(3) for e in range(cpn(c, k))) - (sum(nucZ(f) * pos(nuC(min(f // 2, 1), i)) if nucm(f, i) == m else 0 for f in range(6) for i in range(nuN(min(f // 2, 1)))) if p == 0 else 0)
@table(2)
def gconst(p: Nat) -> Real:
    return -sum(pos(cpfloor(c, 2 * p)) * Theta3(c) + sum(abs(ksgn(p, k) * cpc(c, k, e)) * (0.0000000004 * prod(famS(gF(cpm(c, k, e)), d) for d in range(3))) for k in range(3) for e in range(cpn(c, k))) for c in range(NSC)) - (MU if p == 0 else 0)
def sgn(k: Nat, d: Nat) -> Real:
    return 1 if flip(k, d) == 0 else -1
def slo(k: Nat, d: Nat) -> Real:
    return bnd(k) if d == 0 else -60
def shi(k: Nat, d: Nat) -> Real:
    return bnd(k + 1) if d == 0 else 60
def sgeo(k: Nat) -> Nat:
    return geo(sty(k))
assert all(sty(k) < NTY and all(slo(k, d) == shift(k, d) + (ulo(sgeo(k), d) if flip(k, d) == 0 else -(ulo(sgeo(k), d) + pos(ulen(sgeo(k), d)))) and shi(k, d) == slo(k, d) + pos(ulen(sgeo(k), d)) for d in range(3)) for k in range(NSL))  # slabs
assert sum(abs(gco(0, m)) * (exp(-40) * prod(famS(gF(m), d) for d in range(3))) for m in range(NGT)) <= gconst(0) and all(slo(0, d) * ELL + sqrt(40 / gA(m)) <= famR(gF(m), d, l) and famR(gF(m), d, l) + sqrt(40 / gA(m)) <= (bnd(NSL) if d == 0 else 60) * ELL for m in range(NGT) for d in range(3) for l in range(famN(gF(m), d)))  # outside
# Agmon's bound on the difference, on slab k, between a factor of global term m and the slab type's factor.
@table(NSL, NGT, 3)
def agmon(k: Nat, m: Nat, d: Nat) -> Real:
    x = ax(sty(k), d)
    f = fx(sty(k), gmap(k, m), d)
    n = famN(gF(m), d)
    lo = blo(sgeo(k), d)
    hi = bhi(sgeo(k), d)
    @table(n + flen(x, f))
    def w(l: Nat) -> Real:
        return famW(gF(m), d, l) if l < n else -((grat(k, m) if d == 0 else 1) * fw(x, f, l - n))
    @table(n + flen(x, f))
    def a(l: Nat) -> Real:
        return gA(m) if l < n else fa(x, f, l - n)
    @table(n + flen(x, f))
    def c(l: Nat) -> Real:
        return sgn(k, d) * (famR(gF(m), d, l) - shift(k, d) * ELL) if l < n else fc(x, f, l - n)
    @table(2)
    def q(o: Nat) -> Real:
        return sum(w(i) * w(j) * qint(o, a(i), c(i), o, a(j), c(j), 0, 0, 0, lo, hi) for i in range(n + flen(x, f)) for j in range(n + flen(x, f)))
    return sqrt(q(0) / (hi - lo) + (2 * sqrt(gA(m))) * q(0) + q(1) / (2 * sqrt(gA(m))))
def fsum(t: Nat, m: Nat, d: Nat) -> Real:
    return sum(fw(ax(t, d), fx(t, m, d), l) for l in range(flen(ax(t, d), fx(t, m, d))))
def gerr(k: Nat, m: Nat) -> Real:
    return agmon(k, m, 0) * famS(gF(m), 1) * famS(gF(m), 2) + abs(grat(k, m)) * fsum(sty(k), gmap(k, m), 0) * (agmon(k, m, 1) * famS(gF(m), 2) + fsum(sty(k), gmap(k, m), 1) * agmon(k, m, 2))
def lco(p: Nat, t: Nat, j: Nat) -> Real:
    e = dE(t, j) if j < nEterm(t) else 0
    return dV(t, j) + e if p == 0 else -e
def ldiff(p: Nat, k: Nat, j: Nat) -> Real:
    return sum(gco(p, m) * grat(k, m) if gmap(k, m) == j else 0 for m in range(NGT)) - lco(p, sty(k), j)
def slack(p: Nat, k: Nat) -> Real:
    return gconst(p) + sum(ldiff(p, k, j) if j == 0 else min(0, ldiff(p, k, j)) * prod(fsum(sty(k), j, d) for d in range(3)) for j in range(nterm(sty(k)))) - sum(abs(gco(p, m)) * gerr(k, m) for m in range(NGT))
assert all(nEterm(sty(k)) <= nterm(sty(k)) and all(0 <= slack(p, k) for p in range(2)) and all(gmap(k, m) < nterm(sty(k)) and all(0 < fa(ax(sty(k), d), fx(sty(k), gmap(k, m), d), l) for d in range(3) for l in range(flen(ax(sty(k), d), fx(sty(k), gmap(k, m), d)))) for m in range(NGT)) for k in range(NSL))  # matching
# ---- Modes: a potential on the lattice, and two functions on the slabs ----
def Fint(t: Nat, c: Nat, i: Nat, j: Nat, l: Nat) -> Nat:
    return min(Fint0(t, c, i, j, l), 16384)
@table(NSC, 3)
def theta2(c: Nat, d: Nat) -> Real:
    return theta(2 * scA(c), lath(c, d))
# The three-index integrals use 56-bit fixed point, whose rounding the proof bounds.
def tofix(k: Nat, x: Real) -> Nat:
    return 0 if k == 0 else tofix(k - 1, x + x) if x + x < 1 else 2 ** (k - 1) + tofix(k - 1, x + x - 1)
@table(2, NSC, NLAT, 71, 73)
def wint(p: Nat, c: Nat, i: Nat, j: Nat, l: Nat) -> Nat:
    return tofix(30, (1 / (field0(c, 2 * p, i, j, l) * prod(theta2(c, d) for d in range(3)) ** 2 * wscale(p, c)) + 0.3) / 1073741824) + 1 if i < latn(c, 0) and j < latn(c, 1) and l < latn(c, 2) else 0
def mulfix(a: Nat, b: Nat) -> Nat:
    return a // 268435456 * (b // 268435456) + (a // 268435456 * (b % 268435456) + a % 268435456 * (b // 268435456)) // 268435456
def Wfix0(g: Nat, c: Nat, d: Nat, i: Nat, j: Nat, m: Nat) -> Nat:
    z = (real(m) - 100) / 2 * lath(c, d)
    return tofix(56, enrm(g, d, i) * enrm(g, d, j) / theta2(c, d) * qint(0, ea(g, d, i), ec(g, d, i), 0, ea(g, d, j), ec(g, d, j), 2 * scA(c), 2 * scA(c) * z, 2 * scA(c) * z ** 2, blo(g, d), bhi(g, d)))
@table(NGEO, NSC, 3, NE1, NE1, NPOS)
def Wfix1(g: Nat, c: Nat, d: Nat, i: Nat, j: Nat, m: Nat) -> Nat:
    return Wfix0(g, c, d, i, j, m) if Wuse(g, c, d, i, j, m) == 1 else 0
def Wfix(g: Nat, c: Nat, d: Nat, i: Nat, j: Nat, m: Nat) -> Nat:
    return Wfix1(g, c, d, i, j, m) if Wuse(g, c, d, i, j, m) == 1 else Wfix0(g, c, d, i, j, m)
@table(NGEO, NEM, NPM)
def GCn(g: Nat, a: Nat, l: Nat) -> Real:
    return sum(Gtest(g, b, a) * eCn(g, b, l) for b in range(nef(g)))
@table(NGEO, NEM)
def GCabs(g: Nat, a: Nat) -> Real:
    return sum(abs(GCn(g, a, l)) for l in range(npr(g)))
# How far the witnesses of job b, which is a mode on a slab, are from the integrals they stand for.
def joberr(b: Nat) -> Real:
    g = jgeo(b)
    t = jtype(b)
    @table(3, NE1, NE1, NSC, NBX)
    def w(d: Nat, i: Nat, j: Nat, c: Nat, n: Nat) -> Nat:
        return Wfix(g, c, d, max(i, j), min(i, j), jpos(b, c, d, n)) if n < mlen(t, c, d) else 0
    @table(3, NE1, NE1, NSC)
    def rest(d: Nat, i: Nat, j: Nat, c: Nat) -> Nat:
        return 72057594037927936 - sum(w(d, i, j, c, n) for n in range(mlen(t, c, d)))
    @table(NEU, NEU, NSC, mmax(t, 1), mmax(t, 2))
    def first(i: Nat, j: Nat, c: Nat, n1: Nat, n2: Nat) -> Nat:
        return rest(0, i, j, c) + sum(mulfix(Fint(t, c, n, n1, n2) * 8796093022208, w(0, i, j, c, n)) for n in range(mlen(t, c, 0))) if j <= i and n1 < mlen(t, c, 1) and n2 < mlen(t, c, 2) else 0
    def second(i0: Nat, j0: Nat, i1: Nat, j1: Nat, i2: Nat, j2: Nat) -> Nat:
        return sum(rest(1, i1, j1, c) + sum(mulfix(rest(2, i2, j2, c) + sum(mulfix(first(i0, j0, c, n1, n2), w(2, i2, j2, c, n2)) for n2 in range(mlen(t, c, 2))), w(1, i1, j1, c, n1)) for n1 in range(mlen(t, c, 1))) for c in range(NSC))
    @table(npr(g), npr(g))
    def mat(j: Nat, l: Nat) -> Real:
        return second(max(eix(g, j, 0), eix(g, l, 0)), min(eix(g, j, 0), eix(g, l, 0)), eix(g, j, 1), eix(g, l, 1), eix(g, j, 2), eix(g, l, 2)) / 72057594037927936 - NSC if l <= j else 0
    @table(2, npr(g))
    def vec(s: Nat, j: Nat) -> Real:
        return sum(jvec(s, b, a) * eCn(g, a, j) for a in range(nef(g)))
    @table(2, npr(g))
    def img(s: Nat, l: Nat) -> Real:
        return sum(vec(s, j) * mat(max(j, l), min(j, l)) for j in range(npr(g)))
    @table(2)
    def size(s: Nat) -> Real:
        return sum(abs(vec(s, j)) for j in range(npr(g))) * (sum(4 * (mlen(t, c, 0) + mlen(t, c, 2) + mlen(t, c, 1)) for c in range(NSC)) / 72057594037927936)
    return sum((abs(mamp(t) * sum(GCn(g, a, l) * img(s, l) for l in range(npr(g))) - jwit(s, b, a)) + abs(mamp(t)) * (GCabs(g, a) * size(s))) ** 2 for s in range(2) for a in range(nef(g)))
assert all(joberr(b) <= 0.0000001 ** 2 for b in range(NJOB))  # jobs
assert all(NJOB <= job(x, k) or jtype(job(x, k)) == mtype(x) and jgeo(job(x, k)) == sgeo(k) and all(real(jpos(job(x, k), c, d, n)) - 100 == sgn(k, d) * (2 * (msite(x, c, d, n) - lato(c, d)) - shift(k, d) * pos(latq(c, d))) for c in range(NSC) for d in range(3) for n in range(mlen(mtype(x), c, d))) for x in range(NMODE) for k in range(NSL))  # placed
assert all(all(msite(x, c, d, n) < latn(c, d) and minv(x, c, d, msite(x, c, d, n)) == n for n in range(mlen(mtype(x), c, d))) and all(mlen(mtype(x), c, d) <= minv(x, c, d, n) or msite(x, c, d, minv(x, c, d, n)) == n for n in range(latn(c, d))) for x in range(NMODE) for c in range(NSC) for d in range(3))  # sites
# wint bounds the reciprocal of the window (p = 0) or of the budget (p = 1).
@table(NSC)
def Theta2(c: Nat) -> Real:
    return prod(theta2(c, d) for d in range(3))
assert all(1 <= field0(c, 2 * p, i, j, l) * Theta2(c) ** 2 * (wscale(p, c) * wint(p, c, i, j, l)) for p in range(2) for c in range(NSC) for i in range(latn(c, 0)) for j in range(latn(c, 1)) for l in range(latn(c, 2)))  # weights
def Wterm(s: Nat, a: Nat, b: Nat) -> Nat:
    return a * b + 67108864 if s == 0 else 8192 * (a + b)
def Wsum(p: Nat, s: Nat, c: Nat, x: Nat, y: Nat, t: Nat, r: Nat) -> Nat:
    n = mlen(r, c, 2)
    def row(i: Nat, j: Nat, zi: Nat, zj: Nat, yi: Nat, yj: Nat) -> Nat:
        return sum(0 if Fint(t, c, i, j, l) == 8192 else Wterm(s, Fint(t, c, i, j, l), Fint(r, c, yi, yj, minv(y, c, 2, msite(x, c, 2, l)))) * wint(p, c, zi, zj, msite(x, c, 2, l)) if minv(y, c, 2, msite(x, c, 2, l)) < n else 0 for l in range(mlen(t, c, 2)))
    return sum(sum(row(i, j, msite(x, c, 0, i), msite(x, c, 1, j), minv(y, c, 0, msite(x, c, 0, i)), minv(y, c, 1, msite(x, c, 1, j))) if minv(y, c, 1, msite(x, c, 1, j)) < mlen(r, c, 1) else 0 for j in range(mlen(t, c, 1))) if minv(y, c, 0, msite(x, c, 0, i)) < mlen(r, c, 0) else 0 for i in range(mlen(t, c, 0)))
@table(2, NMODE, NMODE)
def Wmat1(p: Nat, x: Nat, y: Nat) -> Real:
    return mamp(mtype(x)) * mamp(mtype(y)) / 67108864 * sum(wscale(p, c) * (real(Wsum(p, 0, c, x, y, mtype(x), mtype(y))) - Wsum(p, 1, c, x, y, mtype(x), mtype(y))) for c in range(NSC)) if y <= x else 0
def Wmat(p: Nat, x: Nat, y: Nat) -> Real:
    return Wmat1(p, max(x, y), min(x, y))
# ---- The carbon cores: one orbital, and pair functions made of correlated Gaussians ----
def gint(p: Real, s: Real) -> Real:
    return sqrt(pi / p) ** 3 * exp(s / p)
def cgP(g: Nat) -> Real:
    return cgP0(g) if 1 < cgP0(g) else 1
# A one-particle term is w exp(-p x^2 + 2 a.x), with fields a, a, a, p, w.
@table(NCG, 5)
def cgT(g: Nat, f: Nat) -> Real:
    return cgP(g) * cgR(g, f) if f < 3 else cgP(g) if f == 3 else exp(-(cgP(g) * sum(cgR(g, d) ** 2 for d in range(3))))
@table(NCG, NCG)
def cgS(g: Nat, h: Nat) -> Real:
    return cgT(g, 4) * cgT(h, 4) * gint(cgT(g, 3) + cgT(h, 3), sum((cgT(g, d) + cgT(h, d)) ** 2 for d in range(3)))
CNORM = sum(cuc(g) * cuc(h) * cgS(g, h) for g in range(NCG) for h in range(NCG))
@table(NCG)
def cu(g: Nat) -> Real:
    return cuc(g) / sqrt(CNORM)
@table(NCV + 1, NCG)
def cv(m: Nat, g: Nat) -> Real:
    return cvc(m, g) - sum(cvc(m, i) * cu(j) * cgS(i, j) for i in range(NCG) for j in range(NCG)) * cu(g)
# A pair term is w exp(-p x^2 - q y^2 + 2 r x.y + 2 a.x + 2 b.y), with fields a, a, a, p, b, b, b, q, r, w. An odd s swaps x and y.
@table(NCV + 1, 2, NCT, 10)
def cphi(m: Nat, s: Nat, l: Nat, f: Nat) -> Real:
    return ctp(m, l, f if s == 0 or 8 <= f else (f + 4) % 8)
def ctA(m: Nat, l: Nat) -> Real:
    return eeA(NLONG + NSC + ctsc(m, l))
def ctC(m: Nat, l: Nat) -> Real:
    return eeC(NLONG + NSC + ctsc(m, l))
@table(NCV + 1, 2, NCT, 10)
def cxi(m: Nat, s: Nat, l: Nat, f: Nat) -> Real:
    return cphi(m, s, l, f) * ctC(m, l) if f == 9 else cphi(m, s, l, f) + (ctA(m, l) if f == 3 or f == 7 or f == 8 else 0)
def pairov(m: Nat, s: Nat, l: Nat, n: Nat, r: Nat, k: Nat, t: Real, b: Real) -> Real:
    p = cphi(m, s, l, 3) + cphi(n, r, k, 3) + t - b
    q = cphi(m, s, l, 7) + cphi(n, r, k, 7) + t - b
    u = cphi(m, s, l, 8) + cphi(n, r, k, 8) + t + b
    return cphi(m, s, l, 9) * cphi(n, r, k, 9) * gint(p, sum((cphi(m, s, l, d) + cphi(n, r, k, d)) ** 2 for d in range(3))) * gint(q - u ** 2 / p, sum((cphi(m, s, l, 4 + d) + cphi(n, r, k, 4 + d) + u / p * (cphi(m, s, l, d) + cphi(n, r, k, d))) ** 2 for d in range(3)))
assert 0 < CNORM and 0 <= CWIN and all(ctsc(m, l) < NSHORT and 0 <= ctp(m, l, 8) and ctp(m, l, 8) + 0.1 <= ctp(m, l, 3) and ctp(m, l, 8) + 0.1 <= ctp(m, l, 7) and 0 < 2 * ctp(m, l, 3) + ctA(m, l) - CWIN and (2 * ctp(m, l, 8) + ctA(m, l) + CWIN) ** 2 < (2 * ctp(m, l, 3) + ctA(m, l) - CWIN) * (2 * ctp(m, l, 7) + ctA(m, l) - CWIN) for m in range(NCV + 1) for l in range(ctn(m)))  # cterms
assert csame(NCV) == 0 and all(csame(m) == 0 or ctn(m) % 2 == 0 and all(ctsc(m, ctn(m) // 2 + l) == ctsc(m, l) and all(cphi(m, 0, ctn(m) // 2 + l, f) == (-1 if f == 9 else 1) * cphi(m, 1, l, f) for f in range(10)) for l in range(ctn(m) // 2)) for m in range(NCV))  # canti
# The pair function's first particle contracted with the core orbital, whose first NCU Gaussians alone are used.
NCU = 9
assert NCU <= NCG and all(g < NCU or cuc(g) == 0 for g in range(NCG))  # cufew
@table(NCV + 1, 2, NCT, NCU, 5)
def cy(m: Nat, s: Nat, l: Nat, g: Nat, f: Nat) -> Real:
    p = cgT(g, 3) + cxi(m, s, l, 3)
    return cxi(m, s, l, 4 + f) + cxi(m, s, l, 8) / p * (cgT(g, f) + cxi(m, s, l, f)) if f < 3 else cxi(m, s, l, 7) - cxi(m, s, l, 8) ** 2 / p if f == 3 else cu(g) * cgT(g, 4) * cxi(m, s, l, 9) * gint(p, sum((cgT(g, d) + cxi(m, s, l, d)) ** 2 for d in range(3)))
@table(NCV + 1, 2, NCT)
def cyy1(m: Nat, s: Nat, l: Nat) -> Real:
    return sum(cy(m, s, l, g, 4) * cy(m, s, k, h, 4) * gint(cy(m, s, l, g, 3) + cy(m, s, k, h, 3), sum((cy(m, s, l, g, d) + cy(m, s, k, h, d)) ** 2 for d in range(3))) for g in range(NCU) for k in range(ctn(m)) for h in range(NCU)) if l < ctn(m) else 0
def cyy(m: Nat, s: Nat) -> Real:
    return sum(cyy1(m, s, l) for l in range(ctn(m)))
@table(NCV + 1, 2, NCG)
def cyg(m: Nat, s: Nat, h: Nat) -> Real:
    return sum(cgT(h, 4) * cy(m, s, l, g, 4) * gint(cgT(h, 3) + cy(m, s, l, g, 3), sum((cgT(h, d) + cy(m, s, l, g, d)) ** 2 for d in range(3))) for l in range(ctn(m)) for g in range(NCU))
def cxx(m: Nat) -> Real:
    return sum(cu(h) * cyg(m, 0, h) for h in range(NCG))
@table(NCV + 1)
def cN(m: Nat) -> Real:
    return sum(ctC(m, l) * ctC(m, k) * pairov(m, 0, l, m, 0, k, ctA(m, l) + ctA(m, k), 0) for l in range(ctn(m)) for k in range(ctn(m))) - cyy(m, 0) - cyy(m, 1) + cxx(m) ** 2
def cvv(m: Nat) -> Real:
    return sum(cv(m, g) * cv(m, h) * cgS(g, h) for g in range(NCG) for h in range(NCG))
def cdelta(m: Nat, s: Nat, f: Real, u: Real) -> Real:
    return f ** 2 * (cyy(m, s) - cxx(m) ** 2) - 2 * f * u * sum(cv(m, h) * cyg(m, s, h) for h in range(NCG)) + u ** 2 * cvv(m)
def cf(m: Nat) -> Real:
    return 1 if csame(m) == 0 else 2
def ckap(m: Nat) -> Real:
    return 2 * cpar(m, 1) - 1 - cf(m) * cN(m) / cpar(m, 0) - cpar(m, 2)
CGAIN = 2 * CLAM * cxx(NCV) - CLAM ** 2 * (1 + cN(NCV) / cpar(NCV, 0))
CY = sum(2 * (ckap(m) / cf(m)) * cvv(m) for m in range(NCV))
assert all(0 < cpar(m, 0) and cvv(m) <= cpar(m, 0) and 0 < cpar(m, 2) and 0 <= ckap(m) for m in range(NCV)) and 0 < cpar(NCV, 0) and CLAM ** 2 <= cpar(NCV, 0) and 0 < cpar(NCV, 2) and CGAIN + CY + (CTT ** 2 + cvv(NCV)) + sum(cpar(m, 0) / cf(m) for m in range(NCV)) <= CLIFT and CGAIN + CY + 2 * (CTT ** 2 + cvv(NCV)) + cpar(NCV, 0) <= 2 * CLIFT  # cbudget
CCORE = CGAIN - 2 * CLIFT - 2 * cpar(NCV, 2) - cdelta(NCV, 0, CLAM, 2 * CTT) / cpar(NCV, 2) - cdelta(NCV, 1, CLAM, 2 * CTT) / cpar(NCV, 2) - sum(2 / cf(m) * (cdelta(m, 0, cf(m), cpar(m, 1)) / cpar(m, 2)) for m in range(NCV))
def coreR(k: Nat, d: Nat) -> Real:
    return nucR(k % 2, d, k // 2)
def cleak(k: Nat) -> Real:
    return sum(0 if j == k else exp(-(CWIN * sum((coreR(k, d) - coreR(j, d)) ** 2 for d in range(3)))) for j in range(30))
CLEAK = 1.0001 * cleak(15)
@table(NCV + 1, 2, NCV + 1, 2)
def cgram(m: Nat, s: Nat, n: Nat, r: Nat) -> Real:
    return sum(ctC(m, l) * (pairov(m, s, l, n, r, k, ctA(m, l), 0) + CLEAK * pairov(m, s, l, n, r, k, ctA(m, l), CWIN)) if ctsc(m, l) == ctsc(n, k) else 0 for l in range(ctn(m)) for k in range(ctn(n)))
# Whether opposite spins (c = 0) or equal spins (c = 1) use pair function m, swapped if s = 1.
def cact(c: Nat, m: Nat, s: Nat) -> Real:
    return (1 if csame(m) == 0 and (s == 0 or m < NCV) else 0) if c == 0 else 1 if csame(m) != 0 and s == 0 else 0
assert all(cleak(k) <= CLEAK for k in range(30)) and all(psd((NCV + 1) * 2, lambda i, j: (1 if i == j else 0) - cact(c, i // 2, i % 2) * cact(c, j // 2, j % 2) * cgram(i // 2, i % 2, j // 2, j % 2)) for c in range(2))  # cgram
# The one-body terms that a core leaves: cwt(i) times the projector on the orbital with coefficients cvec(i, .).
@table(NCV + 3, NCG)
def cvec(i: Nat, g: Nat) -> Real:
    return cv(i, g) if i < NCV else cu(g) if i == NCV else CTT * cu(g) + cv(NCV, g) if i == NCV + 1 else CTT * cu(g) - cv(NCV, g)
@table(NCV + 3)
def cwt(i: Nat) -> Real:
    return ckap(i) / cf(i) if i < NCV else CLIFT if i == NCV else 1 if i == NCV + 1 else -1
# ---- The final matrix, in the variables of all slabs ----
def fplane(k: Nat, b: Nat) -> Real:
    return shift(k, 0) + sgn(k, 0) * (ulo(sgeo(k), 0) + (0 if fside(sty(k), b) % 2 == 0 else pos(ulen(sgeo(k), 0))))
def fexp(k: Nat, b: Nat, d: Nat) -> Real:
    return ta(ax(sty(k), d), tix(sty(k), fprim(sty(k), b), d))
def fcen(k: Nat, b: Nat, d: Nat) -> Real:
    return shift(k, d) * ELL + sgn(k, d) * tc(ax(sty(k), d), tix(sty(k), fprim(sty(k), b), d))
def vne(k: Nat) -> Nat:
    return nef(sgeo(k))
assert all(vidx(k, a) < NVAR and vinv(k, vidx(k, a)) == a and (vslab(vidx(k, a)) == k and vloc(vidx(k, a)) == a or vne(k) <= a and vne(vslab(vidx(k, a))) <= vloc(vidx(k, a)) and fplane(k, a - vne(k)) == fplane(vslab(vidx(k, a)), vloc(vidx(k, a)) - vne(vslab(vidx(k, a)))) and all(d == 0 or fexp(k, a - vne(k), d) == fexp(vslab(vidx(k, a)), vloc(vidx(k, a)) - vne(vslab(vidx(k, a))), d) and fcen(k, a - vne(k), d) == fcen(vslab(vidx(k, a)), vloc(vidx(k, a)) - vne(vslab(vidx(k, a))), d) for d in range(3))) for k in range(NSL) for a in range(nvar(sty(k))))  # vars
assert all(vslab(i) < NSL and vloc(i) < nvar(sty(vslab(i))) and vidx(vslab(i), vloc(i)) == i and all(nvar(sty(k)) <= vinv(k, i) or vidx(k, vinv(k, i)) == i and rlo(7, i) <= k and k < rhi(7, i) for k in range(NSL)) for i in range(NVAR))  # varinv
@table(NVAR)
def isvol(i: Nat) -> Nat:
    return 1 if vloc(i) < vne(vslab(i)) else 0
# s = 0 is a mode's particle orbital, and s = 1 its hole orbital.
def mvec(s: Nat, x: Nat, i: Nat) -> Real:
    return jvec(s, job(x, vslab(i)), vloc(i)) if isvol(i) == 1 and job(x, vslab(i)) < NJOB else 0
def mwit(s: Nat, x: Nat, i: Nat) -> Real:
    return jwit(s, job(x, vslab(i)), vloc(i)) if isvol(i) == 1 and job(x, vslab(i)) < NJOB else 0
@table(2, NJOB, NEM)
def jvecG(s: Nat, b: Nat, a: Nat) -> Real:
    return sum(eG(jgeo(b), a, c) * jvec(s, b, c) for c in range(nef(jgeo(b))))
def jgram0(s: Nat, b: Nat, r: Nat, c: Nat) -> Real:
    return sum(jvec(s, b, a) * jvecG(r, c, a) for a in range(nef(jgeo(c))))
@table(2, NJOB, 2, NJOB)
def jgram1(s: Nat, b: Nat, r: Nat, c: Nat) -> Real:
    return jgram0(s, b, r, c) if s <= r and jgeo(b) == jgeo(c) else 0
def mgram(s: Nat, x: Nat, r: Nat, y: Nat) -> Real:
    return sum(jgram1(s, job(x, k), r, job(y, k)) if job(x, k) < NJOB and job(y, k) < NJOB else 0 for k in range(NSL))
@table(NMODE, NMODE)
def zmat(x: Nat, y: Nat) -> Real:
    return zmat0(max(x, y), min(x, y))
@table(3, NMODE, NMODE)
def Nmat(w: Nat, x: Nat, y: Nat) -> Real:
    e = 0.0000001 * NSL if x == y else 0
    return (zmat(x, y) + Wmat(1, x, y)) * mgram(0, x, 0, y) + e if w == 0 else -2 * Wmat(1, x, y) * mgram(0, y, 1, x) if w == 1 else (Wmat(1, x, y) - zmat(x, y) + (2 if x == y else 0)) * mgram(1, x, 1, y) + e
@table(2, NVAR, NBAND2)
def mband(s: Nat, i: Nat, l: Nat) -> Real:
    return mvec(s, rlo(s, i) + l, i) if rlo(s, i) + l < rhi(s, i) else 0
def NV(w: Nat, s: Nat, x: Nat, i: Nat) -> Real:
    lo = max(rlo(2, x), rlo(s, i))
    a = lo - rlo(s, i)
    return sum(Nmat(w, x, lo + k) * mband(s, i, a + k) for k in range(min(rhi(2, x), rhi(s, i)) - lo))
def Yvec0(s: Nat, i: Nat, x: Nat) -> Real:
    return -2 * mwit(1, x, i) - NV(1, 1, x, i) - NV(2, 0, x, i) if s == 0 else 2 * mwit(0, x, i) - NV(0, 1, x, i)
@table(2, NVAR, NBAND)
def Yvec1(s: Nat, i: Nat, l: Nat) -> Real:
    return Yvec0(s, i, rlo(3, i) + l) if rlo(3, i) + l < rhi(3, i) else 0
def Yvec(s: Nat, i: Nat, j: Nat) -> Real:
    return Yvec1(s, i, j - rlo(3, i)) if rlo(3, i) <= j and j < rhi(3, i) else Yvec0(s, i, j)
assert all(rhi(s, i) <= NMODE for s in range(2) for i in range(NVAR)) and all(rhi(2, x) <= NMODE and rhi(4, x) <= NMODE for x in range(NMODE))  # bandends
assert all((rlo(s, i) <= x and x < rhi(s, i) or mvec(s, x, i) == 0) and (rlo(3, i) <= x and x < rhi(3, i) or Yvec(s, i, x) == 0) for s in range(2) for i in range(NVAR) for x in range(NMODE)) and all((rlo(4, x) <= y and y < rhi(4, x) or zmat(x, y) == 0) and all(rlo(2, x) <= y and y < rhi(2, x) or Nmat(w, x, y) == 0 for w in range(3)) for x in range(NMODE) for y in range(NMODE))  # bands
def VY(s: Nat, i: Nat, j: Nat) -> Real:
    lo = max(rlo(s, i), rlo(3, j))
    a = lo - rlo(s, i)
    b = lo - rlo(3, j)
    return sum(mband(s, i, a + k) * Yvec1(s, j, b + k) for k in range(min(rhi(s, i), rhi(3, j)) - lo))
def zsq(x: Nat, y: Nat) -> Real:
    lo = max(rlo(4, x), rlo(4, y))
    return sum(zmat(x, lo + k) * zmat(y, lo + k) for k in range(min(rhi(4, x), rhi(4, y)) - lo))
@table(NMODE, NMODE)
def zcond1(x: Nat, y: Nat) -> Real:
    return zmat(x, y) - zsq(x, y) - Wmat(0, x, y) if y <= x else 0
def zcond(x: Nat, y: Nat) -> Real:
    return zcond1(max(x, y), min(x, y))
def zsym(s: Nat, i: Nat, j: Nat) -> Real:
    return (zcond(zrep(i, 0), zrep(j, 0)) + (1 - 2 * real(s)) * zcond(zrep(i, 0), zrep(j, 1)) - (0.000000001 if i == j else 0)) / 2
assert NMODE <= 100000 and all(zhalf(x) < NMODE // 2 and all(abs(zcond(x, y) - (0.000000001 if x == y else 0) - sum(zsgn(s, x) * zsgn(s, y) * zsym(s, zhalf(x), zhalf(y)) for s in range(2))) <= 0.000000000000001 for y in range(NMODE)) for x in range(NMODE)) and all(psd(NMODE // 2, lambda i, j: zsym(s, i, j)) for s in range(2))  # zcond
# Low-rank terms: NPEN orbitals for Pauli's principle, then each core's orbitals.
NLOW = NPEN + 30 * (NCV + 3)
def lvec(v: Nat, i: Nat) -> Real:
    return (vpen0(v, i) if v < NPEN else vcore0((v - NPEN) // (NCV + 3), (v - NPEN) % (NCV + 3), i)) if isvol(i) == 1 and rlo(8, v) <= vslab(i) and vslab(i) < rhi(8, v) else 0
@table(NLOW)
def lnorm(v: Nat) -> Real:
    return sum(sum(0 if lvec(v, vidx(k, a)) == 0 else lvec(v, vidx(k, a)) * sum(eG(sgeo(k), a, b) * lvec(v, vidx(k, b)) for b in range(vne(k))) for a in range(vne(k))) for k in range(NSL))
def coreov(n: Nat, i: Nat, k: Nat) -> Real:
    g = sgeo(k)
    @table(NCG, 3, NE1)
    def one(h: Nat, d: Nat, j: Nat) -> Real:
        return qint(0, cgP(h), sgn(k, d) * (coreR(n, d) + cgR(h, d) - shift(k, d) * ELL), 0, ea(g, d, j), ec(g, d, j), 0, 0, 0, blo(g, d), bhi(g, d))
    @table(npr(g))
    def prim(j: Nat) -> Real:
        return sum(cvec(i, h) * prod(one(h, d, eix(g, j, d)) for d in range(3)) for h in range(NCG))
    return sum(lvec(NPEN + (n * (NCV + 3) + i), vidx(k, a)) * sum(eC(g, a, j) * prim(j) for j in range(npr(g))) for a in range(vne(k)))
def coreres(n: Nat, i: Nat) -> Real:
    v = NPEN + (n * (NCV + 3) + i)
    return sum(cvec(i, g) * cvec(i, h) * cgS(g, h) for g in range(NCG) for h in range(NCG)) - 2 * sum(coreov(n, i, k) if rlo(8, v) <= k and k < rhi(8, v) else 0 for k in range(NSL)) + lnorm(v)
CFIT = sum(2 * (abs(cwt(i)) * (1 + 1 / pos(ceps(n, i)))) * coreres(n, i) for n in range(30) for i in range(NCV + 3))
@table(NLOW)
def lwt(v: Nat) -> Real:
    return 1 if v < NPEN else cwt((v - NPEN) % (NCV + 3)) - abs(cwt((v - NPEN) % (NCV + 3))) * pos(ceps((v - NPEN) // (NCV + 3), (v - NPEN) % (NCV + 3)))
@table(2, NVAR, NLOW)
def lpart(s: Nat, i: Nat, v: Nat) -> Real:
    return lvec(v, i) if (0 if v < NPEN else 1) == s else 0
assert all(rlo(5 + s, i) <= v and v < rhi(5 + s, i) or lpart(s, i, v) == 0 for s in range(2) for i in range(NVAR) for v in range(NLOW))  # lowbands
assert all(rhi(7, i) <= NSL and all(rhi(5 + s, i) <= NLOW for s in range(2)) for i in range(NVAR))  # lowends
def lowrank(s: Nat, i: Nat, j: Nat) -> Real:
    lo = max(rlo(5 + s, i), rlo(5 + s, j))
    return sum(lwt(lo + k) * lpart(s, i, lo + k) * lpart(s, j, lo + k) for k in range(min(rhi(5 + s, i), rhi(5 + s, j)) - lo))
def Hglobal(i: Nat, j: Nat) -> Real:
    lo = max(rlo(7, i), rlo(7, j))
    return sum(Hslab(sty(lo + k), vinv(lo + k, i), vinv(lo + k, j)) if vinv(lo + k, i) < nvar(sty(lo + k)) and vinv(lo + k, j) < nvar(sty(lo + k)) else 0 for k in range(min(rhi(7, i), rhi(7, j)) - lo))
# The witnesses' error costs this, times the square of each variable of slab k.
@table(NSL)
def werr(k: Nat) -> Real:
    return sum(0.0000002 if job(x, k) < NJOB else 0 for x in range(NMODE))
@table(NVAR, NVAR)
def final(i: Nat, j: Nat) -> Real:
    return Hglobal(i, j) + sum(VY(s, i, j) + lowrank(s, i, j) for s in range(2)) - (werr(vslab(i)) if i == j and isvol(i) == 1 else 0)
def fsym(s: Nat, i: Nat, j: Nat) -> Real:
    return sum(0 if vcomb(s, i, a) == 0 else sum(0 if vcomb(s, j, b) == 0 else vcomb(s, i, a) * vcomb(s, j, b) * (final(vrep(s, i, a), vrep(s, j, b)) - (0.00000001 if vrep(s, i, a) == vrep(s, j, b) else 0)) for b in range(4)) for a in range(4))
assert NVAR <= 20000 and all(all(vhalf(s, i) < nhalf(s) for s in range(4)) and all(abs(final(i, j) - (0.00000001 if i == j else 0) - sum(0 if vsgn(s, i) * vsgn(s, j) == 0 else vsgn(s, i) * vsgn(s, j) * fsym(s, vhalf(s, i), vhalf(s, j)) for s in range(4))) <= 0.0000000000005 for j in range(NVAR)) for i in range(NVAR))  # finalsym
assert all(psd(nhalf(s), lambda i, j: fsym(s, i, j)) for s in range(4))  # finalpsd
TOTAL = show(CNUC) - show(CMEAN) + 30 * show(CCORE) - show(CFIT) - 2 * show(sum(lnorm(v) for v in range(NPEN))) + 242 * MU - 121 * sum(eeC(i) for i in range(NLONG)) - 87725 * EPSC
assert 0 <= TAU  # tau
assert -1225.84 <= show(TOTAL)  # total
```

The certificate's arrays, by value or by size: ulo = [[-60, -60, -60], [-1, -60, -60], [-1, -60, -60]]; ulen = [[61, 120, 120], [2, 120, 120], [2, 120, 120]]; ea0: 3 × 3 × 52; ec: 3 × 3 × 52; eix: 3 × 294 × 3; ne1 = [[19, 30, 30], [40, 49, 52], [40, 49, 52]]; npr = [121, 294, 294]; nef = [108, 252, 252]; eCnH: 3 × 252 × 294; eCnRp: 3 × 252; eCnCp: 3 × 294; eCnRs: 3 × 252; eCnCs: 3 × 294; eodd: 3 × 252; Gtest: 3 × 252 × 252; ax = [[0, 1, 2], [3, 4, 5], [6, 7, 8], [9, 7, 8], [10, 7, 8]]; geo = [0, 1, 1, 1, 1]; axg = [0, 0, 0, 1, 1, 1, 1, 1, 1, 1, 1]; axd = [0, 1, 2, 0, 1, 2, 0, 1, 2, 0, 0]; pb0 = [0.06, 0.05, 0.04650000000000001, 0.0, 0.05, 0.04650000000000001, 0.0, 0.05, 0.04650000000000001, 0.0, 0.0]; po = [0.7, 0.0, 0.0, 0.0, 0.0, 0.0, 0.0, 0.0, 0.0, 0.0, 0.0]; sigma0 = [[0.11, 1e-12, 1e-12], [0.26, 1e-12, 1e-12], [0.26, 1e-12, 1e-12], [0.26, 1e-12, 1e-12], [0.26, 1e-12, 1e-12]]; Eone = [0.6, 1.0, 1.0, 1.0, 1.0]; fw0: 11 × 94 × 11; fa0: 11 × 94 × 11; fc2: 11 × 94 × 11 × 2; flen: 11 × 94; fx: 5 × 100 × 3; dV: 5 × 100; dE: 5 × 100; nterm = [67, 100, 97, 89, 83]; nEterm = [12, 12, 12, 11, 10]; tight: 5 × 100; tcen: 5 × 100 × 2; ncen = [1, 3, 3, 3, 3]; cenR2: 5 × 3 × 3 × 2; cenP: 5 × 3 × 5; bi: 3 × 3 × 28; ncell = [[12, 18, 17], [10, 26, 27], [10, 26, 27]]; xs0: 3 × 3 × 110; clam: 3 × 7020; cve: 3 × 7020; ctau: 3 × 7020 × 3; calpha: 3 × 7020 × 3; crep: 3 × 3510 × 2; chalf: 3 × 7020; csgn: 3 × 2 × 7020; nlow = [[26, 15], [79, 58], [79, 58]]; Lpen: 3 × 137 × 252; ta0: 11 × 101; tc: 11 × 101; tix: 5 × 846 × 3; ntrial = [300, 679, 610, 610, 720]; nvar = [173, 380, 378, 378, 378]; fside: 5 × 128; fprim: 5 × 128; DmulH: 5 × 380 × 380; DmulRp: 5 × 380; DmulCp: 5 × 380; DmulRs: 5 × 380; DmulCs: 5 × 380; BsymH: 5 × 720 × 380; BsymRp: 5 × 720; BsymCp: 5 × 380; BsymRs: 5 × 720; BsymCs: 5 × 380; keyP: 11 × 101 × 101; nt1 = [27, 40, 43, 75, 97, 91, 78, 101, 95, 78, 81]; nta = [27, 40, 43, 75, 97, 91, 81, 101, 95, 81, 81]; gmir: 5 × 1434; keyo = [0, 463050, 828870, 2858040, 10980540, 15673813, 34364303, 42020588, 46885367, 65918807, 72327287, 77441627]; keyT: 11 × 4560 × 2; keyF: 11 × 4465 × 2; keyN = [1225, 780, 2145, 2850, 1711, 4465, 2485, 1653, 4174, 2080, 1540]; keyQ: 11 × 94 × 94; eeA0: 51; eeC0: 51; nuA: 2 × 26; nuC: 2 × 26; nuN = [26, 20]; ….

The calls to `show` printed:

```text
[17.76294133102370938248421 +/- 3.83e-24]
[0.1150968661838847153419381 +/- 1.34e-23]
[-22.43731356936360079521899 +/- 3.86e-24]
[1101.205160902667623803815 +/- 1.58e-23]
[678.5212187134621524503908 +/- 4.41e-23]
[-1225.833101298344802421573 +/- 1.65e-22]
```

## Proof

Comments that start with `-->` or `/->` are Lean's own output: what is new in the first goal and its hypotheses before the next tactic, apart from very long entries. In them, … is a subterm that hasn't changed since that goal or hypothesis was last shown.

```lean
-- Left out here: 36 repetitive declarations (grid, tight, centres, …, finalpsd).
theorem Facts.tau (h : Facts) : ((0 : ℝ) ≤ Numerics.«TAU») :=
  h.2.2.2.2.2.2.2.2.2.2.2.2.2.2.2.2.2.2.2.2.2.2.2.2.2.2.2.2.2.2.2.2.2.2.2.2.1
theorem Facts.total (h : Facts) : ((-(1225.84 : ℝ)) ≤ (Numerics.«TOTAL»)) :=
  h.2.2.2.2.2.2.2.2.2.2.2.2.2.2.2.2.2.2.2.2.2.2.2.2.2.2.2.2.2.2.2.2.2.2.2.2.2.1
noncomputable section
open MeasureTheory Function Finset

namespace MB

/-! ## Replacing one coordinate of a product measure -/

theorem mp_update {ι X : Type*} [Fintype ι] [DecidableEq ι] [MeasurableSpace X]
    (μ ν : ι → Measure X) [∀ i, SigmaFinite (μ i)] [∀ i, SigmaFinite (ν i)] (i : ι)
    (h1 : μ i Set.univ = 1) (h : ∀ j, j ≠ i → μ j = ν j) :
    MeasurePreserving (fun p : (ι → X) × X => update p.1 i p.2) ((Measure.pi μ).prod (ν i))
      (Measure.pi ν) := by
  refine ⟨measurable_update', (Measure.pi_eq fun s hs => ?_).symm⟩
  --> s : ι → Set X;  hs : ∀ (i : ι), MeasurableSet (s i)
  --> ⊢ (Measure.map (fun p => update p.1 i p.2) ((Measure.pi μ).prod (ν i))) (Set.univ.pi s) = ∏ i, (ν i) (s i)
  rw [Measure.map_apply measurable_update' (MeasurableSet.univ_pi hs)]
  --> ⊢ ((Measure.pi μ).prod (ν i)) ((fun p => update p.1 i p.2) ⁻¹' Set.univ.pi s) = ∏ i, (ν i) (s i)
  have : (fun p : (ι → X) × X => update p.1 i p.2) ⁻¹' Set.univ.pi s =
      (Set.univ.pi (update s i Set.univ)) ×ˢ s i := by
    ext p
    --> p : (ι → X) × X
    --> ⊢ p ∈ (fun p => update p.1 i p.2) ⁻¹' Set.univ.pi s ↔ p ∈ Set.univ.pi (update s i Set.univ) ×ˢ s i
    simp only [Set.mem_preimage, Set.mem_univ_pi, Set.mem_prod]
    --> ⊢ (∀ (i_1 : ι), update p.1 i p.2 i_1 ∈ s i_1) ↔ (∀ (i_1 : ι), p.1 i_1 ∈ update s i Set.univ i_1) ∧ p.2 ∈ s i
    constructor
    --> ⊢ (∀ (i_1 : ι), update p.1 i p.2 i_1 ∈ s i_1) → (∀ (i_1 : ι), p.1 i_1 ∈ update s i Set.univ i_1) ∧ p.2 ∈ s i
    · intro H
      --> H : ∀ (i_1 : ι), update p.1 i p.2 i_1 ∈ s i_1
      refine ⟨fun j => ?_, by simpa using H i⟩
      --> j : ι  ⊢ p.1 j ∈ update s i Set.univ j
      by_cases hj : j = i
      --> hj : j = i
      · subst hj; /-> h1 : (μ j) Set.univ = 1;  h : ∀ (j_1 : ι), j_1 ≠ j → μ j_1 = ν j_1;  H : ∀ (i : ι), update p.1 j p.2 i ∈ s i  ⊢ p.1 j ∈ update s j Set.univ j -/ simp
      --> hj : ¬j = i
      · simpa [hj] using H j
    --> ⊢ (∀ (i_1 : ι), p.1 i_1 ∈ update s i Set.univ i_1) ∧ p.2 ∈ s i → ∀ (i_1 : ι), update p.1 i p.2 i_1 ∈ s i_1
    · rintro ⟨H, H'⟩ j
      --> H : ∀ (i_1 : ι), p.1 i_1 ∈ update s i Set.univ i_1;  H' : p.2 ∈ s i;  j : ι
      --> ⊢ update p.1 i p.2 j ∈ s j
      by_cases hj : j = i
      --> hj : j = i
      · subst hj; /-> h1 : (μ j) Set.univ = 1;  h : ∀ (j_1 : ι), j_1 ≠ j → μ j_1 = ν j_1;  H : ∀ (i : ι), p.1 i ∈ update s j Set.univ i;  H' : p.2 ∈ s j  ⊢ update p.1 j p.2 j ∈ s j -/ simpa
      --> hj : ¬j = i
      · simpa [hj] using H j
  rw [this, Measure.prod_prod, Measure.pi_pi, ← mul_prod_erase _ _ (mem_univ i),
    ← mul_prod_erase _ (fun j => ν j (s j)) (mem_univ i)]
  --> ⊢ ((μ i) (update s i Set.univ i) * ∏ x ∈ univ.erase i, (μ x) (update s i Set.univ x)) * (ν i) (s i) = (ν i) (s i) * ∏ x ∈ univ.erase i, (ν x) (s x)
  simp only [update_self, h1, one_mul]
  --> ⊢ (∏ x ∈ univ.erase i, (μ x) (update s i Set.univ x)) * (ν i) (s i) = …
  rw [mul_comm]; congr 1
  --> ⊢ ∏ x ∈ univ.erase i, (μ x) (update s i Set.univ x) = ∏ x ∈ univ.erase i, (ν x) (s x)
  exact prod_congr rfl fun j hj => by simp [ne_of_mem_erase hj, h j (ne_of_mem_erase hj)]

/-! ## The algebra of bounded measurable functions -/

def BMA (Z : Type) [MeasurableSpace Z] : Subalgebra ℝ (Z → ℝ) where
  carrier := {f | Measurable f ∧ ∃ C, ∀ x, |f x| ≤ C}
  mul_mem' := by
    --> ⊢ ∀ {a b : Z → ℝ}, a ∈ {f | Measurable f ∧ ∃ C, ∀ (x : Z), |f x| ≤ C} → b ∈ {f | Measurable f ∧ ∃ C, ∀ (x : Z), |f x| ≤ C} → a * b ∈ {f | Measurable f ∧ ∃ C, ∀ (x : Z), |f x| ≤ C}
    rintro f g ⟨hf, C, hC⟩ ⟨hg, D, hD⟩
    --> f g : Z → ℝ;  hf : Measurable f;  C : ℝ;  hC : ∀ (x : Z), |f x| ≤ C;  hg : Measurable g;  D : ℝ
    --> hD : ∀ (x : Z), |g x| ≤ D  ⊢ f * g ∈ {f | Measurable f ∧ ∃ C, ∀ (x : Z), |f x| ≤ C}
    exact ⟨hf.mul hg, C * D, fun x => by
      --> x : Z  ⊢ |(f * g) x| ≤ C * D
      simpa [abs_mul] using mul_le_mul (hC x) (hD x) (abs_nonneg _) ((abs_nonneg _).trans (hC x))⟩
  add_mem' := by
    --> ⊢ ∀ {a b : Z → ℝ}, a ∈ {f | Measurable f ∧ ∃ C, ∀ (x : Z), |f x| ≤ C} → b ∈ {f | Measurable f ∧ ∃ C, ∀ (x : Z), |f x| ≤ C} → a + b ∈ {f | Measurable f ∧ ∃ C, ∀ (x : Z), |f x| ≤ C}
    rintro f g ⟨hf, C, hC⟩ ⟨hg, D, hD⟩
    --> f g : Z → ℝ;  hf : Measurable f;  C : ℝ;  hC : ∀ (x : Z), |f x| ≤ C;  hg : Measurable g;  D : ℝ
    --> hD : ∀ (x : Z), |g x| ≤ D  ⊢ f + g ∈ {f | Measurable f ∧ ∃ C, ∀ (x : Z), |f x| ≤ C}
    exact ⟨hf.add hg, C + D, fun x => (abs_add_le _ _).trans (add_le_add (hC x) (hD x))⟩
  algebraMap_mem' r := ⟨measurable_const, |r|, fun _ => le_rfl⟩

def BM (Z : Type) [MeasurableSpace Z] : Type := BMA Z

section basic
variable {Z Y : Type} [MeasurableSpace Z] [MeasurableSpace Y]

instance : CommRing (BM Z) := inferInstanceAs (CommRing (BMA Z))
instance : Algebra ℝ (BM Z) := inferInstanceAs (Algebra ℝ (BMA Z))
instance : FunLike (BM Z) Z ℝ := ⟨fun f => f.1, fun _ _ h => Subtype.ext h⟩

def mk (f : Z → ℝ) (h : Measurable f) (b : ∃ C, ∀ x, |f x| ≤ C) : BM Z := ⟨f, h, b⟩
@[ext] theorem BM.ext {f g : BM Z} (h : ∀ x, f x = g x) : f = g := DFunLike.ext _ _ h
@[simp] theorem mk_ap (f : Z → ℝ) (h b x) : mk f h b x = f x := rfl
@[simp] theorem add_ap (f g : BM Z) (x) : (f + g) x = f x + g x := rfl
@[simp] theorem sub_ap (f g : BM Z) (x) : (f - g) x = f x - g x := rfl
@[simp] theorem neg_ap (f : BM Z) (x) : (-f) x = -f x := rfl
@[simp] theorem mul_ap (f g : BM Z) (x) : (f * g) x = f x * g x := rfl
@[simp] theorem smul_ap (c : ℝ) (f : BM Z) (x) : (c • f) x = c * f x := rfl
@[simp] theorem zero_ap (x : Z) : (0 : BM Z) x = 0 := rfl
@[simp] theorem one_ap (x : Z) : (1 : BM Z) x = 1 := rfl
@[simp] theorem sum_ap {κ : Type*} (s : Finset κ) (f : κ → BM Z) (x) :
    (∑ k ∈ s, f k) x = ∑ k ∈ s, f k x := by
  classical
  induction s using Finset.induction_on <;> simp [*]
@[fun_prop] theorem BM.meas (f : BM Z) : Measurable f := f.2.1
theorem BM.bdd (f : BM Z) : ∃ C, ∀ x, |f x| ≤ C := f.2.2
theorem BM.int (f : BM Z) (μ : Measure Z) [IsFiniteMeasure μ] : Integrable f μ := by
  obtain ⟨C, h⟩ := f.bdd
  --> C : ℝ;  h : ∀ (x : Z), |f x| ≤ C
  exact Integrable.of_bound f.meas.aestronglyMeasurable C (ae_of_all _ h)

def pull (φ : Y → Z) (h : Measurable φ) : BM Z →ₐ[ℝ] BM Y where
  toFun f := mk (fun y => f (φ y)) (f.meas.comp h) (f.bdd.imp fun _ h y => h _)
  map_one' := rfl
  map_mul' _ _ := rfl
  map_zero' := rfl
  map_add' _ _ := rfl
  commutes' _ := rfl
@[simp] theorem pull_ap (φ : Y → Z) (h f y) : pull φ h f y = f (φ y) := rfl
end basic

/-- A probability space. -/
class PS (X : Type) [MeasurableSpace X] where
  m : Measure X
  prob : IsProbabilityMeasure m
attribute [instance] PS.prob

variable {ι X : Type} [Fintype ι] [DecidableEq ι] [MeasurableSpace X] [PS X]

instance : PS (ι → X) := ⟨Measure.pi fun _ => PS.m, inferInstance⟩
instance : PS (X × X) := ⟨PS.m.prod PS.m, inferInstance⟩

def Ex : BM X →ₗ[ℝ] ℝ where
  toFun f := ∫ x, f x ∂PS.m
  map_add' f g := integral_add (f.int _) (g.int _)
  map_smul' c f := integral_const_mul _ _
theorem Ex_def (f : BM X) : Ex f = ∫ x, f x ∂PS.m := rfl
theorem Ex_mono {f g : BM X} (h : ∀ x, f x ≤ g x) : Ex f ≤ Ex g := integral_mono (f.int _) (g.int _) h
theorem Ex_sq (f : BM X) : 0 ≤ Ex (f * f) := integral_nonneg fun x => mul_self_nonneg _
theorem Ex_amgm (f g : BM X) {t : ℝ} (ht : 0 < t) : 2 * Ex (f * g) ≤ t * Ex (f * f) + Ex (g * g) / t := by
  have := Ex_sq (t • f - g)
  --> this : 0 ≤ Ex ((t • f - g) * (t • f - g))
  simp only [sub_mul, mul_sub, smul_mul_assoc, mul_smul_comm, map_sub, map_smul, smul_eq_mul, mul_comm g f] at this
  --> this : 0 ≤ t * (t * Ex (f * f)) - t * Ex (f * g) - (t * Ex (f * g) - Ex (g * g))
  rw [← sub_le_iff_le_add', le_div_iff₀ ht]; /-> ⊢ (2 * Ex (f * g) - t * Ex (f * f)) * t ≤ Ex (g * g) -/ linarith
theorem Ex_amgm' (f g : BM X) {t : ℝ} (ht : 0 < t) : -(2 * Ex (f * g)) ≤ t * Ex (f * f) + Ex (g * g) / t := by
  simpa using Ex_amgm f (-g) ht

def at1 (i : ι) : BM X →ₐ[ℝ] BM (ι → X) := pull (fun x => x i) (measurable_pi_apply i)
def at2 (i k : ι) : BM (X × X) →ₐ[ℝ] BM (ι → X) := pull (fun x => (x i, x k)) (by fun_prop)
def sw (i j : ι) : BM (ι → X) →ₐ[ℝ] BM (ι → X) :=
  pull (fun x => x ∘ Equiv.swap i j) (measurable_pi_lambda _ fun _ => measurable_pi_apply _)
def tens (a b : BM X) : BM (X × X) := pull Prod.fst measurable_fst a * pull Prod.snd measurable_snd b
@[simp] theorem at1_ap (i : ι) (a : BM X) (x) : at1 i a x = a (x i) := rfl
@[simp] theorem at2_ap (i k : ι) (a : BM (X × X)) (x) : at2 i k a x = a (x i, x k) := rfl
@[simp] theorem sw_ap (i k : ι) (F : BM (ι → X)) (x) : sw i k F x = F (x ∘ Equiv.swap i k) := rfl
@[simp] theorem tens_ap (a b : BM X) (p) : tens a b p = a p.1 * b p.2 := rfl
theorem at2_tens (i k : ι) (a b : BM X) : at2 i k (tens a b) = at1 i a * at1 k b := rfl

def slice (i : ι) (x : ι → X) : BM (ι → X) →ₐ[ℝ] BM X := pull (update x i) (measurable_update x)
@[simp] theorem slice_ap (i : ι) (x) (F : BM (ι → X)) (y) : slice i x F y = F (update x i y) := rfl

/-- Integrating out one particle. -/
def II (i : ι) : BM (ι → X) →ₗ[ℝ] BM (ι → X) where
  toFun F := mk (fun x => Ex (slice i x F))
    (((F.meas.comp measurable_update').stronglyMeasurable.integral_prod_right').measurable)
    (F.bdd.imp fun C h x => by
      --> ⊢ |Ex ((slice i x) F)| ≤ C
      simpa [Ex_def] using norm_integral_le_of_norm_le_const (μ := (PS.m : Measure X))
        (f := fun y => F (update x i y)) (ae_of_all _ fun y => h _))
  map_add' F G := BM.ext fun x => Ex.map_add (slice i x F) (slice i x G)
  map_smul' c F := BM.ext fun x => Ex.map_smul c (slice i x F)
theorem II_ap (i : ι) (F : BM (ι → X)) (x) : II i F x = ∫ y, F (update x i y) ∂PS.m := rfl

def Ind (i : ι) (F : BM (ι → X)) : Prop := ∀ x y, F (update x i y) = F x

variable {i j k l : ι} {F G : BM (ι → X)}

theorem ind_II : Ind i (II i F) := fun x y => by simp [II_ap]
theorem Ind.II (h : Ind j F) : Ind j (II i F) := by
  by_cases e : j = i
  --> e : j = i
  · subst e; /-> ⊢ Ind j ((MB.II j) F) -/ exact ind_II
  --> e : ¬j = i
  · intro x y; /-> x : ι → X;  y : X  ⊢ ((MB.II i) F) (update x j y) = ((MB.II i) F) x -/ simp only [II_ap, update_comm e, h _ y]
theorem ind_at1 (h : j ≠ i) (a : BM X) : Ind i (at1 j a) := fun x y => by simp [h]
theorem ind_at2 (h : j ≠ i) (h' : k ≠ i) (a : BM (X × X)) : Ind i (at2 j k a) := fun x y => by simp [h, h']
theorem Ind.mul (h : Ind i F) (h' : Ind i G) : Ind i (F * G) := fun x y => by simp [h x y, h' x y]
theorem Ind.out (h : Ind i G) (F) : MB.II i (G * F) = G * MB.II i F := by
  ext x; /-> x : ι → X  ⊢ ((MB.II i) (G * F)) x = (G * (MB.II i) F) x -/ simp [II_ap, h x, integral_const_mul]
theorem Ind.out' (h : Ind i G) (F) : MB.II i (F * G) = MB.II i F * G := by
  rw [mul_comm, h.out, mul_comm]
theorem II_at1 (a : BM X) : II i (at1 i a) = Ex a • 1 := by ext x; /-> x : ι → X  ⊢ ((II i) ((at1 i) a)) x = (Ex a • 1) x -/ simp [II_ap, Ex_def]
theorem Ex_II (i : ι) (F : BM (ι → X)) : Ex (II i F) = Ex F := by
  have h := mp_update (fun _ : ι => (PS.m : Measure X)) (fun _ => PS.m) i (by simp) (by simp)
  --> h : MeasurePreserving (fun p => update p.1 i p.2) ((Measure.pi fun x => PS.m).prod PS.m) (Measure.pi fun x => PS.m)
  have := integral_prod _ ((pull _ h.measurable F).int ((Measure.pi fun _ : ι => (PS.m : Measure X)).prod PS.m))
  --> this : ∫ (z : (ι → X) × X), ((pull (fun p => update p.1 i p.2) ⋯) F) z ∂(Measure.pi fun x => PS.m).prod PS.m = ∫ (x : ι → X), ∫ (y : X), ((pull (fun p => update p.1 i p.2) ⋯) F) (x, y) ∂PS.m ∂Measure.pi fun x => PS.m
  refine this.symm.trans ?_
  --> ⊢ ∫ (z : (ι → X) × X), ((pull (fun p => update p.1 i p.2) ⋯) F) z ∂(Measure.pi fun x => PS.m).prod PS.m = Ex F
  change _ = ∫ x, F x ∂Measure.pi fun _ : ι => (PS.m : Measure X)
  --> ⊢ … = ∫ (x : ι → X), F x ∂Measure.pi fun x => PS.m
  conv_rhs => rw [← h.map_eq, integral_map h.measurable.aemeasurable F.meas.aestronglyMeasurable]
  --> ⊢ … = ∫ (x : (ι → X) × X), F (update x.1 i x.2) ∂(Measure.pi fun x => PS.m).prod PS.m
  rfl

def slice2 (i k : ι) (x : ι → X) : BM (ι → X) →ₐ[ℝ] BM (X × X) :=
  pull (fun p => update (update x i p.1) k p.2)
    (measurable_update'.comp (((measurable_update x).comp measurable_fst).prodMk measurable_snd))
@[simp] theorem slice2_ap (i k : ι) (x) (F : BM (ι → X)) (p) :
    slice2 i k x F p = F (update (update x i p.1) k p.2) := rfl
theorem Ex2 (f : BM (X × X)) : Ex f = ∫ x, ∫ y, f (x, y) ∂PS.m ∂PS.m := integral_prod _ (f.int _)
theorem Ex2' (f : BM (X × X)) : Ex f = ∫ y, ∫ x, f (x, y) ∂PS.m ∂PS.m := integral_prod_symm _ (f.int _)
theorem II_II_ap (x) : II i (II k F) x = Ex (slice2 i k x F) := (Ex2 (slice2 i k x F)).symm
theorem II_comm (i k : ι) (F : BM (ι → X)) : II i (II k F) = II k (II i F) := by
  by_cases e : i = k
  --> e : i = k
  · rw [e]
  --> e : ¬i = k
  ext x; rw [II_II_ap, Ex2']; /-> x : ι → X  ⊢ ∫ (y : X), ∫ (x_1 : X), ((slice2 i k x) F) (x_1, y) ∂PS.m ∂PS.m = ((II k) ((II i) F)) x -/ simp [II_ap, update_comm e]
theorem II_at2 (h : i ≠ k) (a : BM (X × X)) : II i (II k (at2 i k a)) = Ex a • 1 := by
  ext x; /-> x : ι → X  ⊢ ((II i) ((II k) ((at2 i k) a))) x = (Ex a • 1) x -/ simp [II_ap, Ex2, h]

theorem Ex_sw (i j : ι) (F : BM (ι → X)) : Ex (sw i j F) = Ex F := by
  have := (measurePreserving_arrowCongr' (fun _ : ι => (PS.m : Measure X)) (fun _ : ι => PS.m)
    (Equiv.swap i j) (MeasurableEquiv.refl X) fun _ => MeasurePreserving.id _).integral_comp' F
  --> this : (∫ (x : ι → X), F ((MeasurableEquiv.arrowCongr' (Equiv.swap i j) (MeasurableEquiv.refl X)) x) ∂Measure.pi fun i => PS.m) = ∫ (y : ι → X), F y ∂Measure.pi fun i => PS.m
  exact this
theorem sw_II : sw i j (II k F) = II (Equiv.swap i j k) (sw i j F) := by
  ext x; simp only [sw_ap, II_ap]; congr; ext y
  --> x : ι → X;  y : X
  --> ⊢ F (update (x ∘ ⇑(Equiv.swap i j)) k y) = F (update x ((Equiv.swap i j) k) y ∘ ⇑(Equiv.swap i j))
  rw [update_comp_equiv]; /-> ⊢ … = F (update (x ∘ ⇑(Equiv.swap i j)) ((Equiv.symm (Equiv.swap i j)) ((Equiv.swap i j) k)) y) -/ simp
theorem sw_at1 (a : BM X) : sw i j (at1 k a) = at1 (Equiv.swap i j k) a := rfl
theorem sw_at2 (a : BM (X × X)) : sw i j (at2 k l a) = at2 (Equiv.swap i j k) (Equiv.swap i j l) a := rfl
theorem sw_ind (h : Ind i F) (h' : Ind j F) : sw i j F = F := by
  ext x; /-> x : ι → X  ⊢ ((sw i j) F) x = F x -/ rw [sw_ap, Equiv.comp_swap_eq_update, h, h']

/-- Contracting particle `i` with an orbital. -/
def an (i : ι) : BM X →ₗ[ℝ] BM (ι → X) →ₗ[ℝ] BM (ι → X) :=
  ((LinearMap.mul ℝ _).comp (at1 i).toLinearMap).compr₂ (II i)
theorem an_def (a : BM X) : an i a F = II i (at1 i a * F) := rfl
/-- Contracting two particles with a pair function. -/
def con (i k : ι) : BM (X × X) →ₗ[ℝ] BM (ι → X) →ₗ[ℝ] BM (ι → X) :=
  ((LinearMap.mul ℝ _).comp (at2 i k).toLinearMap).compr₂ ((II i).comp (II k))
theorem con_def (a : BM (X × X)) : con i k a F = II i (II k (at2 i k a * F)) := rfl

variable {a b : BM X}

theorem ind_an : Ind i (an i a F) := ind_II
theorem Ind.an (h : Ind j F) : Ind j (an i a F) := by
  by_cases e : i = j
  --> e : i = j
  · subst e; /-> h : Ind i F  ⊢ Ind i (((MB.an i) a) F) -/ exact ind_II
  --> e : ¬i = j
  · exact ((ind_at1 e a).mul h).II
theorem Ind.an_out (h : Ind i G) (a F) : MB.an i a (G * F) = G * MB.an i a F := by
  rw [an_def, mul_left_comm, h.out, an_def]
theorem Ind.an_at1 (h : Ind i G) (a b : BM X) : MB.an i a (at1 i b * G) = Ex (a * b) • G := by
  rw [an_def, ← mul_assoc, h.out', ← map_mul, II_at1]; /-> ⊢ Ex (a * b) • 1 * G = Ex (a * b) • G -/ simp
theorem Ind.adj (h : Ind i G) (a F) : Ex (at1 i a * G * F) = Ex (G * MB.an i a F) := by
  rw [← h.an_out, an_def, Ex_II, mul_assoc]
theorem adj2 (h : Ind i G) (h' : Ind k G) (a F) : Ex (at2 i k a * G * F) = Ex (G * con i k a F) := by
  rw [con_def, ← h.out, ← h'.out, Ex_II, Ex_II]; congr 1; /-> ⊢ (at2 i k) a * G * F = G * ((at2 i k) a * F) -/ ring
theorem con_tens (h : i ≠ k) : con i k (tens a b) F = an i a (an k b F) := by
  rw [con_def, at2_tens, mul_assoc, (ind_at1 h a).out]; /-> ⊢ (II i) ((at1 i) a * (II k) ((at1 k) b * F)) = ((an i) a) (((an k) b) F) -/ rfl
theorem an_comm (h : i ≠ k) : an i a (an k b F) = an k b (an i a F) := by
  rw [← con_tens h, ← con_tens h.symm, con_def, con_def, II_comm, at2_tens, at2_tens, mul_comm (at1 i a)]
theorem sw_an : sw i j (an k a F) = an (Equiv.swap i j k) a (sw i j F) := by
  rw [an_def, sw_II, map_mul, sw_at1, an_def]

def Anti (S : Finset ι) (F : BM (ι → X)) : Prop := ∀ i ∈ S, ∀ j ∈ S, i ≠ j → sw i j F = -F

variable {S T : Finset ι}

theorem Anti.mono (h : Anti S F) (hs : T ⊆ S) : Anti T F := fun i hi j hj => h i (hs hi) j (hs hj)
theorem Anti.add (h : Anti S F) (h' : Anti S G) : Anti S (F + G) := fun i hi j hj e => by
  --> ⊢ (sw i j) (F + G) = -(F + G)
  rw [map_add, h i hi j hj e, h' i hi j hj e]; /-> ⊢ -F + -G = -(F + G) -/ ring
theorem Anti.sub (h : Anti S F) (h' : Anti S G) : Anti S (F - G) := fun i hi j hj e => by
  --> ⊢ (sw i j) (F - G) = -(F - G)
  rw [map_sub, h i hi j hj e, h' i hi j hj e]; /-> ⊢ -F - -G = -(F - G) -/ ring
theorem Anti.an (h : Anti S F) (k : ι) (a : BM X) : Anti (S.erase k) (an k a F) := fun i hi j hj e => by
  --> ⊢ (sw i j) (((MB.an k) a) F) = -((MB.an k) a) F
  rw [sw_an, h i (mem_of_mem_erase hi) j (mem_of_mem_erase hj) e, map_neg,
    Equiv.swap_apply_of_ne_of_ne (ne_of_mem_erase hi).symm (ne_of_mem_erase hj).symm]
theorem Anti.swap (h : Anti S F) (hi : i ∈ S) (hj : j ∈ S) (e : i ≠ j) (a b : BM X) :
    MB.an i a (MB.an j b F) = -MB.an j a (MB.an i b F) := by
  rw [← sw_ind (F := MB.an i a (MB.an j b F)) (ind_an (i := i)) (ind_an (i := j)).an, sw_an, sw_an, h i hi j hj e]
  --> ⊢ ((MB.an ((Equiv.swap i j) i)) a) (((MB.an ((Equiv.swap i j) j)) b) (-F)) = -((MB.an j) a) (((MB.an i) b) F)
  simp
theorem Anti.pauli (h : Anti S F) (hi : i ∈ S) (hj : j ∈ S) (e : i ≠ j) (a : BM X) :
    MB.an i a (MB.an j a F) = 0 := by
  have := h.swap hi hj e a a
  --> this : ((MB.an i) a) (((MB.an j) a) F) = -((MB.an j) a) (((MB.an i) a) F)
  rw [← an_comm e] at this
  --> this : ((MB.an i) a) (((MB.an j) a) F) = -((MB.an i) a) (((MB.an j) a) F)
  ext x; have := DFunLike.congr_fun this x; simp at this ⊢; /-> x : ι → X;  this : (((MB.an i) a) (((MB.an j) a) F)) x = -(((MB.an i) a) (((MB.an j) a) F)) x  ⊢ (((MB.an i) a) (((MB.an j) a) F)) x = 0 -/ linarith

/-- The one-body operator `|a⟩⟨b|` on the particles in `S`. -/
def Op (S : Finset ι) (a b : BM X) (F : BM (ι → X)) : BM (ι → X) := ∑ i ∈ S, at1 i a * an i b F
/-- The one-body density matrix. -/
def DM (S : Finset ι) (F : BM (ι → X)) (a b : BM X) : ℝ := ∑ i ∈ S, Ex (an i a F * an i b F)

theorem DM_symm (S : Finset ι) (F : BM (ι → X)) (a b) : DM S F a b = DM S F b a := by simp only [DM, mul_comm]
theorem DM_nonneg (S : Finset ι) (F : BM (ι → X)) (a) : 0 ≤ DM S F a a := sum_nonneg fun _ _ => Ex_sq _
theorem Ex_Op (S : Finset ι) (a b : BM X) (F G) : Ex (Op S a b F * G) = ∑ i ∈ S, Ex (an i b F * an i a G) := by
  simp only [Op, sum_mul, map_sum, ind_an.adj]

theorem Ex_Op_Op (S : Finset ι) (a b c d : BM X) (F : BM (ι → X)) :
    Ex (Op S a b F * Op S c d F) = Ex (a * c) * DM S F b d +
      ∑ i ∈ S, ∑ j ∈ S.erase i, Ex (an i a (an j d F) * an j c (an i b F)) := by
  rw [Ex_Op, DM, mul_sum, ← sum_add_distrib]
  --> ⊢ ∑ i ∈ S, Ex (((an i) b) F * ((an i) a) (Op S c d F)) = ∑ x ∈ S, (Ex (a * c) * Ex (((an x) b) F * ((an x) d) F) + ∑ j ∈ S.erase x, Ex (((an x) a) (((an j) d) F) * ((an j) c) (((an x) b) F)))
  refine sum_congr rfl fun i hi => ?_
  --> i : ι;  hi : i ∈ S
  --> ⊢ … = Ex (a * c) * Ex (((an i) b) F * ((an i) d) F) + ∑ j ∈ S.erase i, Ex (((an i) a) (((an j) d) F) * ((an j) c) (((an i) b) F))
  rw [Op, ← add_sum_erase _ _ hi, map_add, ind_an.an_at1]
  --> ⊢ Ex (((an i) b) F * (Ex (a * c) • ((an i) d) F + ((an i) a) (∑ x ∈ S.erase i, (at1 x) c * ((an x) d) F))) = …
  simp only [mul_add, map_add, map_sum, mul_sum, mul_smul_comm, map_smul, smul_eq_mul]
  --> ⊢ … + ∑ x ∈ S.erase i, Ex (((an i) b) F * ((an i) a) ((at1 x) c * ((an x) d) F)) = Ex (a * c) * Ex (((an i) b) F * ((an i) d) F) + …
  congr 1
  --> ⊢ ∑ x ∈ S.erase i, Ex (((an i) b) F * ((an i) a) ((at1 x) c * ((an x) d) F)) = ∑ j ∈ S.erase i, Ex (((an i) a) (((an j) d) F) * ((an j) c) (((an i) b) F))
  refine sum_congr rfl fun j hj => ?_
  --> j : ι;  hj : j ∈ S.erase i  ⊢ Ex (((an i) b) F * ((an i) a) ((at1 j) c * ((an j) d) F)) = …
  rw [(ind_at1 (ne_of_mem_erase hj) c).an_out, mul_comm, ind_an.an.adj]

theorem Anti.rank_one (h : Anti S F) (u p : BM X) : Ex (Op S u p F * Op S u p F) ≤ Ex (u * u) * DM S F p p := by
  rw [Ex_Op_Op, add_le_iff_nonpos_right]
  --> ⊢ ∑ i ∈ S, ∑ j ∈ S.erase i, Ex (((MB.an i) u) (((MB.an j) p) F) * ((MB.an j) u) (((MB.an i) p) F)) ≤ 0
  refine sum_nonpos fun i hi => sum_nonpos fun j hj => ?_
  --> i : ι;  hi : i ∈ S;  j : ι;  hj : j ∈ S.erase i
  rw [h.swap hi (mem_of_mem_erase hj) (ne_of_mem_erase hj).symm, neg_mul, map_neg]
  --> ⊢ -Ex (((MB.an j) u) (((MB.an i) p) F) * ((MB.an j) u) (((MB.an i) p) F)) ≤ 0
  exact neg_nonpos.2 (Ex_sq _)

theorem Anti.DM_le (h : Anti S F) (u : BM X) : DM S F u u ≤ Ex (u * u) * Ex (F * F) := by
  have h1 := h.rank_one u u
  --> h1 : Ex (Op S u u F * Op S u u F) ≤ Ex (u * u) * DM S F u u
  have h2 : Ex (Op S u u F * F) = DM S F u u := Ex_Op ..
  have h3 := DM_nonneg S F u
  --> h3 : 0 ≤ DM S F u u
  have key : ∀ t, Ex (u * u) < t → DM S F u u ≤ t * Ex (F * F) := fun t ht => by
    --> t : ℝ;  ht : Ex (u * u) < t  ⊢ DM S F u u ≤ t * Ex (F * F)
    have t0 := (Ex_sq u).trans_lt ht
    --> t0 : 0 < t
    have := Ex_amgm F (Op S u u F) t0
    --> this : 2 * Ex (F * Op S u u F) ≤ t * Ex (F * F) + Ex (Op S u u F * Op S u u F) / t
    rw [mul_comm F, h2] at this
    --> this : 2 * DM S F u u ≤ t * Ex (F * F) + Ex (Op S u u F * Op S u u F) / t
    have : Ex (Op S u u F * Op S u u F) / t ≤ DM S F u u := by rw [div_le_iff₀ t0]; /-> ⊢ Ex (Op S u u F * Op S u u F) ≤ DM S F u u * t -/ nlinarith
    linarith
  have : Filter.Tendsto (fun t => t * Ex (F * F)) (nhdsWithin (Ex (u * u)) (Set.Ioi (Ex (u * u)))) (nhds (Ex (u * u) * Ex (F * F))) :=
    ((continuous_id.mul continuous_const).tendsto _).mono_left nhdsWithin_le_nhds
  exact ge_of_tendsto this (eventually_nhdsWithin_of_forall key)

theorem DM_compl (S : Finset ι) (F : BM (ι → X)) (a b) : DM univ F a b = DM S F a b + DM Sᶜ F a b :=
  (sum_add_sum_compl ..).symm

theorem rank_one2 (h : Anti S F) (h' : Anti Sᶜ F) (u p : BM X) :
    Ex (Op univ u p F * Op univ u p F) ≤ 2 * Ex (u * u) * DM univ F p p := by
  have e : Op univ u p F = Op S u p F + Op Sᶜ u p F := (sum_add_sum_compl ..).symm
  have := Ex_amgm (Op S u p F) (Op Sᶜ u p F) one_pos
  --> this : 2 * Ex (Op S u p F * Op Sᶜ u p F) ≤ 1 * Ex (Op S u p F * Op S u p F) + Ex (Op Sᶜ u p F * Op Sᶜ u p F) / 1
  rw [e, DM_compl S]
  --> ⊢ Ex ((Op S u p F + Op Sᶜ u p F) * (Op S u p F + Op Sᶜ u p F)) ≤ 2 * Ex (u * u) * (DM S F p p + DM Sᶜ F p p)
  simp only [add_mul, mul_add, map_add, mul_comm (Op Sᶜ u p F) (Op S u p F)]
  --> ⊢ Ex (Op S u p F * Op S u p F) + Ex (Op S u p F * Op Sᶜ u p F) + (Ex (Op S u p F * Op Sᶜ u p F) + Ex (Op Sᶜ u p F * Op Sᶜ u p F)) ≤ 2 * Ex (u * u) * DM S F p p + 2 * Ex (u * u) * DM Sᶜ F p p
  linarith [h.rank_one u p, h'.rank_one u p]

theorem Op_comm (a b c d : BM X) (F : BM (ι → X)) :
    Ex (Op univ a b F * Op univ c d F) - Ex (Op univ b a F * Op univ d c F) =
      Ex (a * c) * DM univ F b d - Ex (b * d) * DM univ F a c := by
  rw [Ex_Op_Op, Ex_Op_Op]
  --> ⊢ Ex (a * c) * DM univ F b d + ∑ i, ∑ j ∈ univ.erase i, Ex (((an i) a) (((an j) d) F) * ((an j) c) (((an i) b) F)) - (Ex (b * d) * DM univ F a c + ∑ i, ∑ j ∈ univ.erase i, Ex (((an i) b) (((an j) c) F) * ((an j) d) (((an i) a) F))) = …
  have : ∑ i, ∑ j ∈ univ.erase i, Ex (an i a (an j d F) * an j c (an i b F)) =
      ∑ i, ∑ j ∈ univ.erase i, Ex (an i b (an j c F) * an j d (an i a F)) :=
    sum_congr rfl fun i _ => sum_congr rfl fun j hj => by
      --> i : ι;  x✝ : i ∈ univ;  j : ι;  hj : j ∈ univ.erase i
      --> ⊢ Ex (((an i) a) (((an j) d) F) * ((an j) c) (((an i) b) F)) = Ex (((an i) b) (((an j) c) F) * ((an j) d) (((an i) a) F))
      rw [an_comm (ne_of_mem_erase hj), an_comm (ne_of_mem_erase hj), mul_comm]
  linarith

theorem mult_comm (f a b : BM X) (F : BM (ι → X)) :
    Ex ((Op univ a b F - Op univ b a F) * ((∑ i, at1 i f) * F)) = DM univ F b (f * a) - DM univ F a (f * b) := by
  have : ∀ (i : ι) (a : BM X), an i a ((∑ i, at1 i f) * F) = an i (f * a) F + (∑ j ∈ univ.erase i, at1 j f) * an i a F := by
    intro i a
    --> i : ι
    rw [← add_sum_erase _ _ (mem_univ i), add_mul, map_add, sum_mul, sum_mul, map_sum]
    --> ⊢ ((an i) a) ((at1 i) f * F) + ∑ x ∈ univ.erase i, ((an i) a) ((at1 x) f * F) = ((an i) (f * a)) F + ∑ i_1 ∈ univ.erase i, (at1 i_1) f * ((an i) a) F
    congr 1
    --> ⊢ ((an i) a) ((at1 i) f * F) = ((an i) (f * a)) F
    · simp only [an_def, map_mul]; congr 1; /-> ⊢ (at1 i) a * ((at1 i) f * F) = (at1 i) f * (at1 i) a * F -/ ring
    --> ⊢ ∑ x ∈ univ.erase i, ((an i) a) ((at1 x) f * F) = ∑ i_1 ∈ univ.erase i, (at1 i_1) f * ((an i) a) F
    · exact sum_congr rfl fun j hj => (ind_at1 (ne_of_mem_erase hj) f).an_out _ _
  rw [sub_mul, map_sub, Ex_Op, Ex_Op, DM, DM, ← sum_sub_distrib, ← sum_sub_distrib]
  --> ⊢ ∑ x, (Ex (((an x) b) F * ((an x) a) ((∑ i, (at1 i) f) * F)) - Ex (((an x) a) F * ((an x) b) ((∑ i, (at1 i) f) * F))) = ∑ x, (Ex (((an x) b) F * ((an x) (f * a)) F) - Ex (((an x) a) F * ((an x) (f * b)) F))
  refine sum_congr rfl fun i _ => ?_
  --> i : ι;  x✝ : i ∈ univ
  --> ⊢ Ex (((an i) b) F * ((an i) a) ((∑ i, (at1 i) f) * F)) - Ex (((an i) a) F * ((an i) b) ((∑ i, (at1 i) f) * F)) = Ex (((an i) b) F * ((an i) (f * a)) F) - Ex (((an i) a) F * ((an i) (f * b)) F)
  rw [this, this, ← map_sub, ← map_sub]; congr 1; /-> ⊢ ((an i) b) F * (((an i) (f * a)) F + (∑ j ∈ univ.erase i, (at1 j) f) * ((an i) a) F) - ((an i) a) F * (((an i) (f * b)) F + (∑ j ∈ univ.erase i, (at1 j) f) * ((an i) b) F) = ((an i) b) F * ((an i) (f * a)) F - ((an i) a) F * ((an i) (f * b)) F -/ ring

/-- The quasi-bosonic square: the currents `K` are controlled by one-body terms. -/
theorem boson (h : Anti S F) (h' : Anti Sᶜ F) (M : Finset ℕ) (u p : ℕ → BM X) (z : ℕ → ℕ → ℝ)
    (hz : ∀ x y, z x y = z y x) :
    ∑ x ∈ M, ∑ y ∈ M, (z x y - ∑ m ∈ M, z x m * z y m) *
        Ex ((Op univ (p x) (u x) F - Op univ (u x) (p x) F) * (Op univ (p y) (u y) F - Op univ (u y) (p y) F)) ≤
      ∑ x ∈ M, 2 * Ex (u x * u x) * DM univ F (p x) (p x) +
      ∑ x ∈ M, ∑ y ∈ M, z x y * (Ex (p x * p y) * DM univ F (u x) (u y) - Ex (u x * u y) * DM univ F (p x) (p y)) := by
  have h1 := sum_le_sum (s := M) fun x _ => rank_one2 h h' (u x) (p x)
  --> h1 : ∑ i ∈ M, Ex (Op univ (u i) (p i) F * Op univ (u i) (p i) F) ≤ ∑ i ∈ M, 2 * Ex (u i * u i) * DM univ F (p i) (p i)
  simp only [← Op_comm]
  --> ⊢ … ≤ … + ∑ x ∈ M, ∑ x_1 ∈ M, z x x_1 * (Ex (Op univ (p x) (u x) F * Op univ (p x_1) (u x_1) F) - Ex (Op univ (u x) (p x) F * Op univ (u x_1) (p x_1) F))
  set b := fun x => Op univ (u x) (p x) F
  set c := fun x => Op univ (p x) (u x) F
  set K := fun x => c x - b x with hK
  change ∑ x ∈ M, ∑ y ∈ M, _ * Ex (K x * K y) ≤ _ + ∑ x ∈ M, ∑ y ∈ M, z x y * (Ex (c x * c y) - Ex (b x * b y))
  --> ⊢ ∑ x ∈ M, ∑ y ∈ M, (z x y - ∑ m ∈ M, z x m * z y m) * Ex (K x * K y) ≤ … + ∑ x ∈ M, ∑ y ∈ M, z x y * (Ex (c x * c y) - Ex (b x * b y))
  change ∑ x ∈ M, Ex (b x * b x) ≤ _ at h1
  --> h1 : ∑ x ∈ M, Ex (b x * b x) ≤ ∑ i ∈ M, 2 * Ex (u i * u i) * DM univ F (p i) (p i)
  have h2 := sum_nonneg (s := M) fun m _ => Ex_sq (b m + ∑ y ∈ M, z m y • K y)
  --> h2 : 0 ≤ ∑ i ∈ M, Ex ((b i + ∑ y ∈ M, z i y • K y) * (b i + ∑ y ∈ M, z i y • K y))
  have e1 : ∀ m, Ex ((b m + ∑ y ∈ M, z m y • K y) * (b m + ∑ y ∈ M, z m y • K y)) =
      Ex (b m * b m) + 2 * ∑ y ∈ M, z m y * Ex (b m * K y) + ∑ x ∈ M, ∑ y ∈ M, z x m * z y m * Ex (K x * K y) := by
    intro m
    --> m : ℕ
    rw [add_mul, mul_add, mul_add, mul_comm (∑ y ∈ M, _) (b m), sum_mul_sum, mul_sum]
    --> ⊢ Ex (b m * b m + ∑ i ∈ M, b m * z m i • K i + (∑ i ∈ M, b m * z m i • K i + ∑ i ∈ M, ∑ j ∈ M, z m i • K i * z m j • K j)) = …
    simp only [map_add, map_sum, smul_mul_smul_comm, map_smul, smul_eq_mul]
    --> ⊢ Ex (b m * b m) + ∑ x ∈ M, Ex (b m * z m x • K x) + (∑ x ∈ M, Ex (b m * z m x • K x) + ∑ x ∈ M, ∑ x_1 ∈ M, z m x * z m x_1 * Ex (K x * K x_1)) = …
    simp only [mul_smul_comm, map_smul, smul_eq_mul, hz _ m]
    --> ⊢ Ex (b m * b m) + ∑ x ∈ M, z m x * Ex (b m * K x) + (∑ x ∈ M, z m x * Ex (b m * K x) + …) = … + ∑ x ∈ M, ∑ x_1 ∈ M, z m x * z m x_1 * Ex (K x * K x_1)
    ring
  simp only [e1, sum_add_distrib, ← mul_sum] at h2
  --> h2 : 0 ≤ ∑ x ∈ M, Ex (b x * b x) + 2 * ∑ i ∈ M, ∑ y ∈ M, z i y * Ex (b i * K y) + ∑ x ∈ M, ∑ x_1 ∈ M, ∑ y ∈ M, z x_1 x * z y x * Ex (K x_1 * K y)
  have e2 : ∑ m ∈ M, ∑ x ∈ M, ∑ y ∈ M, z x m * z y m * Ex (K x * K y) =
      ∑ x ∈ M, ∑ y ∈ M, (∑ m ∈ M, z x m * z y m) * Ex (K x * K y) := by
    rw [sum_comm]; refine sum_congr rfl fun x _ => ?_; rw [sum_comm]; /-> x : ℕ;  x✝ : x ∈ M  ⊢ ∑ y ∈ M, ∑ x_1 ∈ M, z x x_1 * z y x_1 * Ex (K x * K y) = ∑ y ∈ M, (∑ m ∈ M, z x m * z y m) * Ex (K x * K y) -/ simp only [sum_mul]
  have e3 : ∑ x ∈ M, ∑ y ∈ M, z x y * Ex (b y * K x) = ∑ x ∈ M, ∑ y ∈ M, z x y * Ex (b x * K y) := by
    rw [sum_comm]; /-> ⊢ ∑ y ∈ M, ∑ x ∈ M, z x y * Ex (b y * K x) = ∑ x ∈ M, ∑ y ∈ M, z x y * Ex (b x * K y) -/ simp only [hz]
  have e4 : ∀ x y, Ex (c x * c y) - Ex (b x * b y) = Ex (K x * K y) + Ex (b x * K y) + Ex (b y * K x) := by
    intro x y; simp only [← map_add, ← map_sub, hK]; congr 1; /-> x y : ℕ  ⊢ c x * c y - b x * b y = (c x - b x) * (c y - b y) + b x * (c y - b y) + b y * (c x - b x) -/ ring
  simp only [e4, mul_add, sub_mul, sum_add_distrib, sum_sub_distrib]
  --> ⊢ ∑ x ∈ M, ∑ x_1 ∈ M, z x x_1 * Ex (K x * K x_1) - ∑ x ∈ M, ∑ x_1 ∈ M, (∑ m ∈ M, z x m * z x_1 m) * Ex (K x * K x_1) ≤ … + (∑ x ∈ M, ∑ x_1 ∈ M, z x x_1 * Ex (K x * K x_1) + ∑ x ∈ M, ∑ x_1 ∈ M, z x x_1 * Ex (b x * K x_1) + ∑ x ∈ M, ∑ x_1 ∈ M, z x x_1 * Ex (b x_1 * K x))
  linarith

end MB
end

noncomputable section
open MeasureTheory Function Finset

/-! ## Short-range repulsion near a doubly occupied core orbital -/
namespace MB
variable {ι X : Type} [Fintype ι] [DecidableEq ι] [MeasurableSpace X] [PS X]
variable {i j k l : ι} {F G : BM (ι → X)} {S T : Finset ι} {c v : BM X}

theorem an_Op (h : k ∉ S) (a b d : BM X) : an k a (Op S b d F) = Op S b d (an k a F) := by
  rw [Op, Op, map_sum]
  --> ⊢ ∑ x ∈ S, ((an k) a) ((at1 x) b * ((an x) d) F) = ∑ i ∈ S, (at1 i) b * ((an i) d) (((an k) a) F)
  refine sum_congr rfl fun i hi => ?_
  --> i : ι;  hi : i ∈ S  ⊢ ((an k) a) ((at1 i) b * ((an i) d) F) = (at1 i) b * ((an i) d) (((an k) a) F)
  have e : i ≠ k := fun e => h (e ▸ hi)
  rw [(ind_at1 e b).an_out, an_comm e]
theorem an_Op' (h : k ∈ S) (a b d : BM X) :
    an k a (Op S b d F) = Ex (a * b) • an k d F + Op (S.erase k) b d (an k a F) := by
  rw [← an_Op (notMem_erase k S), Op, ← add_sum_erase _ _ h, map_add, ind_an.an_at1]; /-> ⊢ Ex (a * b) • ((an k) d) F + ((an k) a) (∑ x ∈ S.erase k, (at1 x) b * ((an x) d) F) = Ex (a * b) • ((an k) d) F + ((an k) a) (Op (S.erase k) b d F) -/ rfl
theorem an_Op_orth {a : BM X} (h : k ∉ S ∨ Ex (a * c) = 0) : an k a (Op S c c F) = Op (S.erase k) c c (an k a F) := by
  by_cases e : k ∈ S
  --> e : k ∈ S
  · rw [an_Op' e, h.resolve_left (not_not.2 e)]; /-> ⊢ 0 • ((an k) c) F + Op (S.erase k) c c (((an k) a) F) = Op (S.erase k) c c (((an k) a) F) -/ simp
  --> e : k ∉ S
  · rw [an_Op e, erase_eq_of_notMem e]

theorem Anti.Op (h : Anti T F) (hT : T = S ∨ Disjoint S T) (a b : BM X) : Anti T (MB.Op S a b F) := by
  intro i hi j hj e
  --> i : ι;  hi : i ∈ T;  j : ι;  hj : j ∈ T;  e : i ≠ j  ⊢ (sw i j) (MB.Op S a b F) = -MB.Op S a b F
  rw [MB.Op, map_sum, ← sum_neg_distrib]
  --> ⊢ ∑ x ∈ S, (sw i j) ((at1 x) a * ((MB.an x) b) F) = ∑ x ∈ S, -((at1 x) a * ((MB.an x) b) F)
  refine sum_equiv (Equiv.swap i j) (fun k => ?_) fun k _ => ?_
  --> k : ι  ⊢ k ∈ S ↔ (Equiv.swap i j) k ∈ S
  · have : i ∈ S ↔ j ∈ S := by
      rcases hT with rfl | hT
      --> ⊢ i ∈ T ↔ j ∈ T
      · simp [hi, hj]
      --> hT : Disjoint S T
      · simp [disjoint_right.1 hT hi, disjoint_right.1 hT hj]
    rw [Equiv.swap_apply_def]; /-> ⊢ k ∈ S ↔ (if k = i then j else if k = j then i else k) ∈ S -/ split_ifs <;> simp_all
  --> k : ι;  x✝ : k ∈ S
  --> ⊢ (sw i j) ((at1 k) a * ((MB.an k) b) F) = -((at1 ((Equiv.swap i j) k)) a * ((MB.an ((Equiv.swap i j) k)) b) F)
  · rw [map_mul, sw_at1, sw_an, h i hi j hj e]; /-> ⊢ (at1 ((Equiv.swap i j) k)) a * ((MB.an ((Equiv.swap i j) k)) b) (-F) = … -/ simp

theorem Anti.an_n (h : Anti S F) (hc : Ex (c * c) = 1) (hi : i ∈ S) : MB.an i c (MB.Op S c c F) = MB.an i c F := by
  rw [an_Op' hi, hc, MB.Op, sum_eq_zero fun j hj => ?_]; /-> ⊢ 1 • ((MB.an i) c) F + 0 = ((MB.an i) c) F -/ simp
  --> j : ι;  hj : j ∈ S.erase i  ⊢ (at1 j) c * ((MB.an j) c) (((MB.an i) c) F) = 0
  rw [h.pauli (mem_of_mem_erase hj) hi (ne_of_mem_erase hj), mul_zero]
theorem Anti.Ex_nn (h : Anti S G) (hc : Ex (c * c) = 1) :
    Ex (MB.Op S c c F * MB.Op S c c G) = ∑ i ∈ S, Ex (MB.an i c F * MB.an i c G) := by
  rw [Ex_Op]; /-> ⊢ ∑ i ∈ S, Ex (((MB.an i) c) F * ((MB.an i) c) (MB.Op S c c G)) = … -/ exact sum_congr rfl fun i hi => by rw [h.an_n hc hi]
theorem Anti.Ex_hole (h : Anti S F) (hc : Ex (c * c) = 1) :
    Ex ((F - MB.Op S c c F) * (F - MB.Op S c c F)) = Ex (F * F) - Ex (MB.Op S c c F * MB.Op S c c F) := by
  simp only [sub_mul, mul_sub, map_sub, mul_comm F (MB.Op S c c F)]
  --> ⊢ Ex (F * F) - Ex (MB.Op S c c F * F) - (Ex (MB.Op S c c F * F) - Ex (MB.Op S c c F * MB.Op S c c F)) = …
  rw [h.Ex_nn hc, Ex_Op]; /-> ⊢ Ex (F * F) - ∑ i ∈ S, Ex (((MB.an i) c) F * ((MB.an i) c) F) - (∑ i ∈ S, Ex (((MB.an i) c) F * ((MB.an i) c) F) - ∑ i ∈ S, Ex (((MB.an i) c) F * ((MB.an i) c) F)) = Ex (F * F) - ∑ i ∈ S, Ex (((MB.an i) c) F * ((MB.an i) c) F) -/ ring
theorem Anti.n_le (h : Anti S F) (hc : Ex (c * c) = 1) : Ex (MB.Op S c c F * MB.Op S c c F) ≤ Ex (F * F) := by
  linarith [h.Ex_hole hc, Ex_sq (F - MB.Op S c c F)]
theorem Op_swap (h : Disjoint S T) : Op S c c (Op T c c F) = Op T c c (Op S c c F) := by
  rw [Op, sum_congr rfl fun i hi => by rw [an_Op (disjoint_left.1 h hi)]]
  --> ⊢ ∑ i ∈ S, (at1 i) c * Op T c c (((an i) c) F) = Op T c c (Op S c c F)
  conv_rhs => rw [Op, sum_congr rfl fun i hi => by rw [an_Op (disjoint_right.1 h hi)]]
  --> ⊢ ∑ i ∈ S, (at1 i) c * Op T c c (((an i) c) F) = ∑ i ∈ T, (at1 i) c * Op S c c (((an i) c) F)
  simp only [Op, mul_sum]; rw [sum_comm]
  --> ⊢ ∑ y ∈ T, ∑ x ∈ S, (at1 x) c * ((at1 y) c * ((an y) c) (((an x) c) F)) = ∑ i ∈ T, ∑ i_1 ∈ S, (at1 i) c * ((at1 i_1) c * ((an i_1) c) (((an i) c) F))
  refine sum_congr rfl fun i hi => sum_congr rfl fun j hj => ?_
  --> i : ι;  hi : i ∈ T;  j : ι;  hj : j ∈ S
  --> ⊢ (at1 j) c * ((at1 i) c * ((an i) c) (((an j) c) F)) = (at1 i) c * ((at1 j) c * ((an j) c) (((an i) c) F))
  rw [an_comm (h.forall_ne_finset hj hi)]; /-> ⊢ (at1 j) c * ((at1 i) c * ((an i) c) (((an j) c) F)) = (at1 i) c * ((at1 j) c * ((an i) c) (((an j) c) F)) -/ ring

theorem DM_drop (hS : Anti S F) (hT : Anti T F) (hST : T = S ∨ Disjoint S T) (hc : Ex (c * c) = 1)
    (hv : Disjoint S T ∨ Ex (v * c) = 0) :
    DM T F v v - Ex (v * v) * (Ex (F * F) - Ex (Op S c c F * Op S c c F)) ≤ DM T (Op S c c F) v v ∧
      DM T (Op S c c F) v v ≤ DM T F v v := by
  have e : DM T (F - Op S c c F) v v = DM T F v v - DM T (Op S c c F) v v := by
    simp only [DM, ← sum_sub_distrib]
    --> ⊢ ∑ i ∈ T, Ex (((an i) v) (F - Op S c c F) * ((an i) v) (F - Op S c c F)) = ∑ x ∈ T, (Ex (((an x) v) F * ((an x) v) F) - Ex (((an x) v) (Op S c c F) * ((an x) v) (Op S c c F)))
    refine sum_congr rfl fun k hk => ?_
    --> k : ι;  hk : k ∈ T
    --> ⊢ Ex (((an k) v) (F - Op S c c F) * ((an k) v) (F - Op S c c F)) = Ex (((an k) v) F * ((an k) v) F) - Ex (((an k) v) (Op S c c F) * ((an k) v) (Op S c c F))
    rw [map_sub (an k v), an_Op_orth (hv.imp_left fun h => disjoint_right.1 h hk), (hS.an k v).Ex_hole hc]
  have := (hT.sub (hT.Op hST c c)).DM_le v
  --> this : DM T (F - Op S c c F) v v ≤ Ex (v * v) * Ex ((F - Op S c c F) * (F - Op S c c F))
  rw [hS.Ex_hole hc] at this
  --> this : DM T (F - Op S c c F) v v ≤ Ex (v * v) * (Ex (F * F) - Ex (Op S c c F * Op S c c F))
  constructor <;> linarith [DM_nonneg T (F - Op S c c F) v]

def prs (S T : Finset ι) : Finset (ι × ι) := (S ×ˢ T).filter fun p => p.1 ≠ p.2
theorem mem_prs {p : ι × ι} : p ∈ prs S T ↔ p.1 ∈ S ∧ p.2 ∈ T ∧ p.1 ≠ p.2 := by simp [prs, and_assoc]
theorem sum_prs (f : ι × ι → ℝ) : ∑ p ∈ prs S T, f p = ∑ k ∈ T, ∑ i ∈ S.erase k, f (i, k) := by
  rw [prs, sum_filter, sum_product_right]
  --> ⊢ (∑ y ∈ T, ∑ x ∈ S, if (x, y).1 ≠ (x, y).2 then f (x, y) else 0) = ∑ k ∈ T, ∑ i ∈ S.erase k, f (i, k)
  exact sum_congr rfl fun k _ => by rw [← filter_ne', sum_filter]
theorem sum_prs_swap (f : ι × ι → ℝ) : ∑ p ∈ prs S T, f p = ∑ p ∈ prs T S, f p.swap :=
  sum_equiv (Equiv.prodComm _ _) (fun p => by simp [mem_prs]; tauto) (by simp)

theorem prs_DM (hS : Anti S F) (hc : Ex (c * c) = 1) {a b : BM X}
    (ha : Disjoint S T ∨ Ex (a * c) = 0) (hb : Disjoint S T ∨ Ex (b * c) = 0) :
    ∑ p ∈ prs S T, Ex (an p.1 c (an p.2 a F) * an p.1 c (an p.2 b F)) = DM T (Op S c c F) a b := by
  rw [sum_prs]
  --> ⊢ ∑ k ∈ T, ∑ i ∈ S.erase k, Ex (((an (i, k).1) c) (((an (i, k).2) a) F) * ((an (i, k).1) c) (((an (i, k).2) b) F)) = DM T (Op S c c F) a b
  refine sum_congr rfl fun k hk => ?_
  --> k : ι;  hk : k ∈ T  ⊢ … = Ex (((an k) a) (Op S c c F) * ((an k) b) (Op S c c F))
  rw [an_Op_orth (ha.imp_left fun h => disjoint_right.1 h hk),
    an_Op_orth (hb.imp_left fun h => disjoint_right.1 h hk), (hS.an k b).Ex_nn hc]

theorem prs_le (hS : Anti S F) (hT : Anti T F) (hc : Ex (c * c) = 1) (v : BM X) :
    ∑ p ∈ prs S T, Ex (an p.1 c (an p.2 v F) * an p.1 c (an p.2 v F)) ≤ Ex (v * v) * Ex (F * F) := by
  rw [sum_prs]
  --> ⊢ ∑ k ∈ T, ∑ i ∈ S.erase k, Ex (((an (i, k).1) c) (((an (i, k).2) v) F) * ((an (i, k).1) c) (((an (i, k).2) v) F)) ≤ Ex (v * v) * Ex (F * F)
  refine le_trans (sum_le_sum fun k _ => ?_) (hT.DM_le v)
  --> k : ι;  x✝ : k ∈ T  ⊢ … ≤ Ex (((an k) v) F * ((an k) v) F)
  simpa [hc, DM] using (hS.an k v).DM_le c

theorem Ind.sw_pos (h : Ind k F) (l : ι) : 0 ≤ Ex (F * sw k l F) := by
  have h1 : Ind l (sw k l F) := fun x y => by simp [update_comp_equiv, h _ y]
  rw [← Ex_II l, h1.out', ← sw_ind (h.II (i := l)) ind_II, ← map_mul, Ex_sw, ← Ex_II l, ind_II.out]
  --> ⊢ 0 ≤ Ex ((MB.II l) F * (MB.II l) F)
  exact Ex_sq _

theorem an_con (h : j ≠ i) (h' : j ≠ k) (a : BM X) (Ξ) : an j a (con i k Ξ F) = con i k Ξ (an j a F) := by
  rw [an_def, con_def, ← (ind_at1 h a).out, ← (ind_at1 h' a).out, II_comm j i, II_comm j k,
    mul_left_comm, (ind_at2 h.symm h'.symm Ξ).out]; /-> ⊢ (II i) ((II k) ((at2 i k) Ξ * (II j) ((at1 j) a * F))) = ((con i k) Ξ) (((an j) a) F) -/ rfl
theorem Anti.con (h : Anti S F) (i k : ι) (Ξ) : Anti ((S.erase k).erase i) (MB.con i k Ξ F) := by
  intro a ha b hb e
  --> a : ι;  ha : a ∈ (S.erase k).erase i;  b : ι;  hb : b ∈ (S.erase k).erase i;  e : a ≠ b
  --> ⊢ (sw a b) (((MB.con i k) Ξ) F) = -((MB.con i k) Ξ) F
  simp only [mem_erase] at ha hb
  --> ha : a ≠ i ∧ a ≠ k ∧ a ∈ S;  hb : b ≠ i ∧ b ≠ k ∧ b ∈ S
  rw [con_def, sw_II, sw_II, map_mul, sw_at2, h a ha.2.2 b hb.2.2 e,
    Equiv.swap_apply_of_ne_of_ne ha.1.symm hb.1.symm, Equiv.swap_apply_of_ne_of_ne ha.2.1.symm hb.2.1.symm]
  --> ⊢ (II i) ((II k) ((at2 i k) Ξ * -F)) = -(II i) ((II k) ((at2 i k) Ξ * F))
  simp

/-- Two spin classes, and a pair function that is antisymmetric when they coincide. -/
def Kind (S T : Finset ι) (Ξ : BM (X × X)) (f : ℝ) : Prop :=
  (Disjoint S T ∧ f = 1) ∨ (T = S ∧ f = 2 ∧ ∀ x y, Ξ (y, x) = -Ξ (x, y))

theorem create_le (hS : Anti S F) (hT : Anti T F) {Ξ f} (hk : Kind S T Ξ f) (c v : BM X) :
    Ex ((∑ p ∈ prs S T, at2 p.1 p.2 Ξ * an p.1 c (an p.2 v F)) * ∑ p ∈ prs S T, at2 p.1 p.2 Ξ * an p.1 c (an p.2 v F)) ≤
      ∑ p ∈ prs S T, (f * Ex (Ξ * Ξ) * Ex (an p.1 c (an p.2 v F) * an p.1 c (an p.2 v F)) +
        ∑ q ∈ prs ((S.erase p.2).erase p.1) ((T.erase p.2).erase p.1),
          Ex (con p.1 p.2 Ξ (an q.1 c (an q.2 v F)) * con p.1 p.2 Ξ (an q.1 c (an q.2 v F)))) := by
  obtain ⟨φ, hφ⟩ : ∃ φ : ι → ι → BM (ι → X), ∀ i k, an i c (an k v F) = φ i k := ⟨_, fun _ _ => rfl⟩
  simp only [hφ]
  --> ⊢ Ex ((∑ x ∈ prs S T, (at2 x.1 x.2) Ξ * φ x.1 x.2) * ∑ x ∈ prs S T, (at2 x.1 x.2) Ξ * φ x.1 x.2) ≤ ∑ x ∈ prs S T, (f * Ex (Ξ * Ξ) * Ex (φ x.1 x.2 * φ x.1 x.2) + ∑ x_1 ∈ prs ((S.erase x.2).erase x.1) ((T.erase x.2).erase x.1), Ex (((con x.1 x.2) Ξ) (φ x_1.1 x_1.2) * ((con x.1 x.2) Ξ) (φ x_1.1 x_1.2)))
  have i1 : ∀ i k, Ind i (φ i k) := fun i k => hφ i k ▸ ind_an
  have i2 : ∀ i k, Ind k (φ i k) := fun i k => hφ i k ▸ ind_an.an
  have cov : ∀ a b i k, sw a b F = -F → sw a b (φ i k) = -φ (Equiv.swap a b i) (Equiv.swap a b k) := by
    intro a b i k h; rw [← hφ, ← hφ, sw_an, sw_an, h]; /-> a b i k : ι;  h : (sw a b) F = -F  ⊢ ((an ((Equiv.swap a b) i)) c) (((an ((Equiv.swap a b) k)) v) (-F)) = -((an ((Equiv.swap a b) i)) c) (((an ((Equiv.swap a b) k)) v) F) -/ simp
  have s0 : ∀ i k, i ≠ k → Ex (at2 i k Ξ * φ i k * (at2 i k Ξ * φ i k)) = Ex (Ξ * Ξ) * Ex (φ i k * φ i k) := by
    intro i k e
    --> i k : ι;  e : i ≠ k
    rw [adj2 (i1 i k) (i2 i k), con_def, ← mul_assoc, (i2 i k).out', (i1 i k).out', ← map_mul, II_at2 e]; /-> ⊢ Ex (φ i k * (Ex (Ξ * Ξ) • 1 * φ i k)) = Ex (Ξ * Ξ) * Ex (φ i k * φ i k) -/ simp
  have s1 : ∀ i k l, k ∈ T → l ∈ T → k ≠ l → i ≠ k → i ≠ l → Ex (at2 i k Ξ * φ i k * (at2 i l Ξ * φ i l)) ≤ 0 := by
    intro i k l hk hl e e1 e2
    --> i k l : ι;  hk : k ∈ T;  hl : l ∈ T;  e : k ≠ l;  e1 : i ≠ k;  e2 : i ≠ l
    have := ((ind_at2 e1 e.symm Ξ).mul (i2 i k)).sw_pos l
    --> this : 0 ≤ Ex ((at2 i l) Ξ * φ i k * (sw k l) ((at2 i l) Ξ * φ i k))
    rw [map_mul (sw k l), cov _ _ _ _ (hT k hk l hl e), sw_at2, Equiv.swap_apply_of_ne_of_ne e1 e2] at this
    --> this : 0 ≤ Ex ((at2 i l) Ξ * φ i k * ((at2 i ((Equiv.swap k l) l)) Ξ * -φ i ((Equiv.swap k l) k)))
    rw [← neg_nonneg, ← map_neg]; convert this using 2; simp; /-> ⊢ (at2 i k) Ξ * φ i k * ((at2 i l) Ξ * φ i l) = (at2 i l) Ξ * φ i k * ((at2 i k) Ξ * φ i l) -/ ring
  have s2 : ∀ i k l, k ∈ S → l ∈ S → k ≠ l → k ≠ i → l ≠ i → Ex (at2 k i Ξ * φ k i * (at2 l i Ξ * φ l i)) ≤ 0 := by
    intro i k l hk hl e e1 e2
    --> i k l : ι;  hk : k ∈ S;  hl : l ∈ S;  e : k ≠ l;  e1 : k ≠ i;  e2 : l ≠ i
    have := ((ind_at2 e.symm e1.symm Ξ).mul (i1 k i)).sw_pos l
    --> this : 0 ≤ Ex ((at2 l i) Ξ * φ k i * (sw k l) ((at2 l i) Ξ * φ k i))
    rw [map_mul (sw k l), cov _ _ _ _ (hS k hk l hl e), sw_at2, Equiv.swap_apply_of_ne_of_ne e1.symm e2.symm] at this
    --> this : 0 ≤ Ex ((at2 l i) Ξ * φ k i * ((at2 ((Equiv.swap k l) l) i) Ξ * -φ ((Equiv.swap k l) k) i))
    rw [← neg_nonneg, ← map_neg]; convert this using 2; simp; /-> ⊢ (at2 k i) Ξ * φ k i * ((at2 l i) Ξ * φ l i) = (at2 l i) Ξ * φ k i * ((at2 k i) Ξ * φ l i) -/ ring
  have rev : ∀ i k, i ∈ S → k ∈ T → i ≠ k → (k ∈ S ∨ i ∈ T) → T = S ∧ at2 i k Ξ * φ i k = at2 k i Ξ * φ k i := by
    intro i k hi hk' e h
    --> i k : ι;  hi : i ∈ S;  hk' : k ∈ T;  e : i ≠ k;  h : k ∈ S ∨ i ∈ T
    rcases hk with ⟨d, -⟩ | ⟨rfl, -, ha⟩
    --> d : Disjoint S T
    · rcases h with h | h
      --> h : k ∈ S
      exacts [(disjoint_left.1 d h hk').elim, (disjoint_left.1 d hi h).elim]
    --> hS : Anti T F
    --> s2 : ∀ (i k l : ι), k ∈ T → l ∈ T → k ≠ l → k ≠ i → l ≠ i → Ex ((at2 k i) Ξ * φ k i * ((at2 l i) Ξ * φ l i)) ≤ 0
    --> hi : i ∈ T;  h : k ∈ T ∨ i ∈ T;  ha : ∀ (x y : X), Ξ (y, x) = -Ξ (x, y)
    --> ⊢ T = T ∧ (at2 i k) Ξ * φ i k = (at2 k i) Ξ * φ k i
    · refine ⟨rfl, ?_⟩
      --> ⊢ (at2 i k) Ξ * φ i k = (at2 k i) Ξ * φ k i
      rw [← hφ, ← hφ, hS.swap hi hk' e]; ext x; /-> x : ι → X  ⊢ ((at2 i k) Ξ * -((an k) c) (((an i) v) F)) x = ((at2 k i) Ξ * ((an k) c) (((an i) v) F)) x -/ simp [ha (x i) (x k)]
  let r : ι × ι → ι × ι → ℝ := fun p q => if q.1 ≠ p.1 ∧ q.1 ≠ p.2 ∧ q.2 ≠ p.1 ∧ q.2 ≠ p.2 then
    Ex (con p.1 p.2 Ξ (φ q.1 q.2) * con p.1 p.2 Ξ (φ q.1 q.2)) else 0
  have key : ∀ p ∈ prs S T, ∀ q ∈ prs S T, Ex (at2 p.1 p.2 Ξ * φ p.1 p.2 * (at2 q.1 q.2 Ξ * φ q.1 q.2)) ≤
      ((if q = p then 1 else 0) + (if q = p.swap then 1 else 0)) * (Ex (Ξ * Ξ) * Ex (φ p.1 p.2 * φ p.1 p.2)) +
        (r p q / 2 + r q p / 2) := by
    clear hk
    rintro ⟨i, k⟩ hp ⟨j, l⟩ hq
    --> i k : ι;  hp : (i, k) ∈ prs S T;  j l : ι;  hq : (j, l) ∈ prs S T
    --> ⊢ Ex ((at2 (i, k).1 (i, k).2) Ξ * φ (i, k).1 (i, k).2 * ((at2 (j, l).1 (j, l).2) Ξ * φ (j, l).1 (j, l).2)) ≤ ((if (j, l) = (i, k) then 1 else 0) + if (j, l) = (i, k).swap then 1 else 0) * (Ex (Ξ * Ξ) * Ex (φ (i, k).1 (i, k).2 * φ (i, k).1 (i, k).2)) + (r (i, k) (j, l) / 2 + r (j, l) (i, k) / 2)
    obtain ⟨hi, hk, e⟩ : i ∈ S ∧ k ∈ T ∧ i ≠ k := mem_prs.1 hp
    obtain ⟨hj, hl, e'⟩ : j ∈ S ∧ l ∈ T ∧ j ≠ l := mem_prs.1 hq
    by_cases a1 : j = i
    --> a1 : j = i
    · subst a1
      --> hp : (j, k) ∈ prs S T;  hi : j ∈ S;  e : j ≠ k
      --> ⊢ Ex ((at2 (j, k).1 (j, k).2) Ξ * φ (j, k).1 (j, k).2 * …) ≤ ((if (j, l) = (j, k) then 1 else 0) + if (j, l) = (j, k).swap then 1 else 0) * (Ex (Ξ * Ξ) * Ex (φ (j, k).1 (j, k).2 * φ (j, k).1 (j, k).2)) + (r (j, k) (j, l) / 2 + r (j, l) (j, k) / 2)
      by_cases a2 : l = k
      --> a2 : l = k
      · subst a2; /-> hk : l ∈ T;  hp : (j, l) ∈ prs S T;  e : j ≠ l  ⊢ Ex ((at2 (j, l).1 (j, l).2) Ξ * φ (j, l).1 (j, l).2 * …) ≤ ((if (j, l) = (j, l) then 1 else 0) + if (j, l) = (j, l).swap then 1 else 0) * (Ex (Ξ * Ξ) * Ex (φ (j, l).1 (j, l).2 * φ (j, l).1 (j, l).2)) + (r (j, l) (j, l) / 2 + r (j, l) (j, l) / 2) -/ simp [r, e, s0 _ _ e]
      --> a2 : ¬l = k
      · simpa [r, a2, e] using s1 j k l hk hl (Ne.symm a2) e e'
    --> a1 : ¬j = i
    by_cases a2 : l = k
    --> a2 : l = k
    · subst a2; /-> hp : (i, l) ∈ prs S T;  hk : l ∈ T;  e : i ≠ l  ⊢ Ex ((at2 (i, l).1 (i, l).2) Ξ * φ (i, l).1 (i, l).2 * …) ≤ ((if (j, l) = (i, l) then 1 else 0) + if (j, l) = (i, l).swap then 1 else 0) * (Ex (Ξ * Ξ) * Ex (φ (i, l).1 (i, l).2 * φ (i, l).1 (i, l).2)) + (r (i, l) (j, l) / 2 + r (j, l) (i, l) / 2) -/ simpa [r, a1, e'] using s2 l i j hi hj (Ne.symm a1) e e'
    --> a2 : ¬l = k
    by_cases a3 : j = k
    --> a3 : j = k
    · subst a3
      --> hp : (i, j) ∈ prs S T;  hk : j ∈ T;  e : i ≠ j;  a2 : ¬l = j
      --> ⊢ Ex ((at2 (i, j).1 (i, j).2) Ξ * φ (i, j).1 (i, j).2 * …) ≤ ((if (j, l) = (i, j) then 1 else 0) + if (j, l) = (i, j).swap then 1 else 0) * (Ex (Ξ * Ξ) * Ex (φ (i, j).1 (i, j).2 * φ (i, j).1 (i, j).2)) + (r (i, j) (j, l) / 2 + r (j, l) (i, j) / 2)
      obtain ⟨rfl, h⟩ := rev i j hi hk e (.inl hj)
      --> h : (at2 i j) Ξ * φ i j = (at2 j i) Ξ * φ j i;  hS : Anti T F
      --> s2 : ∀ (i k l : ι), k ∈ T → l ∈ T → k ≠ l → k ≠ i → l ≠ i → Ex ((at2 k i) Ξ * φ k i * ((at2 l i) Ξ * φ l i)) ≤ 0
      --> rev : ∀ (i k : ι), i ∈ T → k ∈ T → i ≠ k → k ∈ T ∨ i ∈ T → T = T ∧ (at2 i k) Ξ * φ i k = (at2 k i) Ξ * φ k i
      --> hq : (j, l) ∈ prs T T;  hi : i ∈ T;  hj : j ∈ T;  hp : (i, j) ∈ prs T T
      by_cases a4 : l = i
      --> a4 : l = i
      · subst a4; /-> a1 : ¬j = l;  e : l ≠ j;  h : (at2 l j) Ξ * φ l j = (at2 j l) Ξ * φ j l;  hi : l ∈ T;  hp : (l, j) ∈ prs T T  ⊢ Ex ((at2 (l, j).1 (l, j).2) Ξ * φ (l, j).1 (l, j).2 * …) ≤ ((if (j, l) = (l, j) then 1 else 0) + if (j, l) = (l, j).swap then 1 else 0) * (Ex (Ξ * Ξ) * Ex (φ (l, j).1 (l, j).2 * φ (l, j).1 (l, j).2)) + (r (l, j) (j, l) / 2 + r (j, l) (l, j) / 2) -/ simp [r, a1, ← h, s0 _ _ e]
      --> a4 : ¬l = i
      · simpa [r, a1, a4, h] using s1 j i l hi hl (Ne.symm a4) a1 e'
    --> a3 : ¬j = k
    by_cases a4 : l = i
    --> a4 : l = i
    · subst a4
      --> hp : (l, k) ∈ prs S T;  hi : l ∈ S;  e : l ≠ k;  a1 : ¬j = l
      --> ⊢ Ex ((at2 (l, k).1 (l, k).2) Ξ * φ (l, k).1 (l, k).2 * …) ≤ ((if (j, l) = (l, k) then 1 else 0) + if (j, l) = (l, k).swap then 1 else 0) * (Ex (Ξ * Ξ) * Ex (φ (l, k).1 (l, k).2 * φ (l, k).1 (l, k).2)) + (r (l, k) (j, l) / 2 + r (j, l) (l, k) / 2)
      obtain ⟨rfl, h⟩ := rev l k hi hk e (.inr hl)
      --> h : (at2 l k) Ξ * φ l k = (at2 k l) Ξ * φ k l;  hS : Anti T F
      --> s2 : ∀ (i k l : ι), k ∈ T → l ∈ T → k ≠ l → k ≠ i → l ≠ i → Ex ((at2 k i) Ξ * φ k i * ((at2 l i) Ξ * φ l i)) ≤ 0
      --> rev : ∀ (i k : ι), i ∈ T → k ∈ T → i ≠ k → k ∈ T ∨ i ∈ T → T = T ∧ (at2 i k) Ξ * φ i k = (at2 k i) Ξ * φ k i
      --> hq : (j, l) ∈ prs T T;  hj : j ∈ T;  hp : (l, k) ∈ prs T T;  hi : l ∈ T
      simpa [r, a1, a3, h] using s2 l k j hk hj (Ne.symm a3) e.symm e'
    --> a4 : ¬l = i
    have b1 := (ind_at2 a1 a4 Ξ).mul (i1 i k)
    --> b1 : Ind i ((at2 j l) Ξ * φ i k)
    have b2 := (ind_at2 a3 a2 Ξ).mul (i2 i k)
    --> b2 : Ind k ((at2 j l) Ξ * φ i k)
    have b3 : Ind j (con i k Ξ (φ j l)) := ((ind_at2 (Ne.symm a1) (Ne.symm a3) Ξ).mul (i1 j l)).II.II
    have b4 : Ind l (con i k Ξ (φ j l)) := ((ind_at2 (Ne.symm a4) (Ne.symm a2) Ξ).mul (i2 j l)).II.II
    have : Ex (at2 i k Ξ * φ i k * (at2 j l Ξ * φ j l)) = Ex (con i k Ξ (φ j l) * con j l Ξ (φ i k)) := by
      rw [← adj2 b3 b4, mul_right_comm _ _ (φ i k), ← adj2 b1 b2]; congr 1; /-> ⊢ (at2 i k) Ξ * φ i k * ((at2 j l) Ξ * φ j l) = (at2 i k) Ξ * ((at2 j l) Ξ * φ i k) * φ j l -/ ring
    have h := Ex_amgm (con i k Ξ (φ j l)) (con j l Ξ (φ i k)) one_pos
    --> h : 2 * Ex (((con i k) Ξ) (φ j l) * ((con j l) Ξ) (φ i k)) ≤ 1 * Ex (((con i k) Ξ) (φ j l) * ((con i k) Ξ) (φ j l)) + Ex (((con j l) Ξ) (φ i k) * ((con j l) Ξ) (φ i k)) / 1
    simp [r, a1, a2, a3, a4, Ne.symm a1, Ne.symm a2, Ne.symm a3, Ne.symm a4, this]
    --> ⊢ Ex (((con i k) Ξ) (φ j l) * ((con j l) Ξ) (φ i k)) ≤ Ex (((con i k) Ξ) (φ j l) * ((con i k) Ξ) (φ j l)) / 2 + Ex (((con j l) Ξ) (φ i k) * ((con j l) Ξ) (φ i k)) / 2
    linarith
  rw [sum_mul_sum]; simp only [map_sum]
  --> ⊢ ∑ x ∈ prs S T, ∑ x_1 ∈ prs S T, Ex ((at2 x.1 x.2) Ξ * φ x.1 x.2 * ((at2 x_1.1 x_1.2) Ξ * φ x_1.1 x_1.2)) ≤ …
  refine (sum_le_sum fun p hp => sum_le_sum (key p hp)).trans ?_
  --> ⊢ ∑ i ∈ prs S T, ∑ i_1 ∈ prs S T, (((if i_1 = i then 1 else 0) + if i_1 = i.swap then 1 else 0) * (Ex (Ξ * Ξ) * Ex (φ i.1 i.2 * φ i.1 i.2)) + (r i i_1 / 2 + r i_1 i / 2)) ≤ …
  simp only [sum_add_distrib (f := fun q => r _ q / 2), sum_add_distrib (g := fun q => r _ q / 2 + r q _ / 2)]
  --> ⊢ ∑ x ∈ prs S T, (∑ x_1 ∈ prs S T, ((if x_1 = x then 1 else 0) + if x_1 = x.swap then 1 else 0) * (Ex (Ξ * Ξ) * Ex (φ x.1 x.2 * φ x.1 x.2)) + (∑ x_1 ∈ prs S T, r x x_1 / 2 + ∑ x_1 ∈ prs S T, r x_1 x / 2)) ≤ …
  rw [sum_add_distrib, sum_add_distrib, sum_comm (f := fun p q => r q p / 2), ← sum_add_distrib, ← sum_add_distrib]
  --> ⊢ ∑ x ∈ prs S T, (… + (∑ x_1 ∈ prs S T, r x x_1 / 2 + ∑ x_1 ∈ prs S T, r x x_1 / 2)) ≤ …
  refine sum_le_sum fun p hp => add_le_add ?_ (le_of_eq ?_)
  --> p : ι × ι;  hp : p ∈ prs S T
  --> ⊢ ∑ x ∈ prs S T, ((if x = p then 1 else 0) + if x = p.swap then 1 else 0) * (Ex (Ξ * Ξ) * Ex (φ p.1 p.2 * φ p.1 p.2)) ≤ f * Ex (Ξ * Ξ) * Ex (φ p.1 p.2 * φ p.1 p.2)
  · rw [← sum_mul, mul_assoc]
    --> ⊢ (∑ i ∈ prs S T, ((if i = p then 1 else 0) + if i = p.swap then 1 else 0)) * … ≤ f * (Ex (Ξ * Ξ) * Ex (φ p.1 p.2 * φ p.1 p.2))
    refine mul_le_mul_of_nonneg_right ?_ (mul_nonneg (Ex_sq _) (Ex_sq _))
    --> ⊢ ∑ i ∈ prs S T, ((if i = p then 1 else 0) + if i = p.swap then 1 else 0) ≤ f
    simp only [sum_add_distrib, sum_ite_eq', hp, if_true]
    --> ⊢ (1 + if p.swap ∈ prs S T then 1 else 0) ≤ f
    rcases hk with ⟨d, rfl⟩ | ⟨-, rfl, -⟩
    --> d : Disjoint S T  ⊢ (1 + if p.swap ∈ prs S T then 1 else 0) ≤ 1
    · rw [if_neg fun h => disjoint_left.1 d (mem_prs.1 hp).1 (mem_prs.1 h).2.1]; /-> ⊢ 1 + 0 ≤ 1 -/ simp
    --> ⊢ (1 + if p.swap ∈ prs S T then 1 else 0) ≤ 2
    · split_ifs <;> norm_num
  --> p : ι × ι;  hp : p ∈ prs S T
  --> ⊢ ∑ x ∈ prs S T, r p x / 2 + ∑ x ∈ prs S T, r p x / 2 = ∑ x ∈ prs ((S.erase p.2).erase p.1) ((T.erase p.2).erase p.1), Ex (((con p.1 p.2) Ξ) (φ x.1 x.2) * ((con p.1 p.2) Ξ) (φ x.1 x.2))
  · simp only [← sum_add_distrib, add_halves, r]
    --> ⊢ (∑ x ∈ prs S T, if x.1 ≠ p.1 ∧ x.1 ≠ p.2 ∧ x.2 ≠ p.1 ∧ x.2 ≠ p.2 then … else 0) = ∑ x ∈ prs ((S.erase p.2).erase p.1) ((T.erase p.2).erase p.1), Ex (((con p.1 p.2) Ξ) (φ x.1 x.2) * ((con p.1 p.2) Ξ) (φ x.1 x.2))
    rw [← sum_filter]; congr 1; ext q; simp [mem_prs]; /-> q : ι × ι  ⊢ (q.1 ∈ S ∧ q.2 ∈ T ∧ ¬q.1 = q.2) ∧ ¬q.1 = p.1 ∧ ¬q.1 = p.2 ∧ ¬q.2 = p.1 ∧ ¬q.2 = p.2 ↔ (¬q.1 = p.1 ∧ ¬q.1 = p.2 ∧ q.1 ∈ S) ∧ (¬q.2 = p.1 ∧ ¬q.2 = p.2 ∧ q.2 ∈ T) ∧ ¬q.1 = q.2 -/ tauto

/-- The weight of a pair function in a state. -/
def QF (S T : Finset ι) (Ξ : BM (X × X)) (F : BM (ι → X)) : ℝ :=
  ∑ p ∈ prs S T, Ex (con p.1 p.2 Ξ F * con p.1 p.2 Ξ F)

theorem pair_bound (hS : Anti S F) (hT : Anti T F) {Ξ f} (hk : Kind S T Ξ f) (hc : Ex (c * c) = 1)
    (o1 : ∀ i k : ι, i ≠ k → an i c (at2 i k Ξ) = 0) (o2 : ∀ i k : ι, i ≠ k → an k c (at2 i k Ξ) = 0)
    (y y' : BM X) (G1 G2 : BM (ι → X)) (hy : (G2 = 0 ∧ (T = S ∨ y' = 0)) ∨ ∃ t : ℝ, v = t • c)
    {Δ : ℝ} (h0 : 0 < Δ) (hv : Ex (v * v) ≤ Δ) :
    2 * ∑ p ∈ prs S T, Ex ((an p.1 c (an p.2 y F) + an p.1 y' (an p.2 c F)) * an p.1 c (an p.2 v F)) -
      (1 + f * Ex (Ξ * Ξ) / Δ) * ∑ p ∈ prs S T, Ex (an p.1 c (an p.2 v F) * an p.1 c (an p.2 v F)) -
      Δ * Ex ((F - Op S c c G1 - Op T c c G2) * (F - Op S c c G1 - Op T c c G2)) ≤
      QF S T (Ξ + tens c y + tens y' c) F := by
  have h1 := create_le hS hT hk c v
  --> h1 : Ex ((∑ p ∈ prs S T, (at2 p.1 p.2) Ξ * ((an p.1) c) (((an p.2) v) F)) * ∑ p ∈ prs S T, (at2 p.1 p.2) Ξ * ((an p.1) c) (((an p.2) v) F)) ≤ ∑ p ∈ prs S T, (f * Ex (Ξ * Ξ) * Ex (((an p.1) c) (((an p.2) v) F) * ((an p.1) c) (((an p.2) v) F)) + ∑ q ∈ prs ((S.erase p.2).erase p.1) ((T.erase p.2).erase p.1), Ex (((con p.1 p.2) Ξ) (((an q.1) c) (((an q.2) v) F)) * ((con p.1 p.2) Ξ) (((an q.1) c) (((an q.2) v) F))))
  clear hk
  set Y := ∑ p ∈ prs S T, at2 p.1 p.2 Ξ * an p.1 c (an p.2 v F) with hY
  have z : ∀ j, (j ∈ S ∨ j ∈ T ∧ ∃ t : ℝ, v = t • c) → an j c Y = 0 := by
    intro j hj
    --> j : ι;  hj : j ∈ S ∨ j ∈ T ∧ ∃ t, v = t • c
    rw [map_sum]; refine sum_eq_zero fun p hp => ?_
    --> p : ι × ι;  hp : p ∈ prs S T  ⊢ ((an j) c) ((at2 p.1 p.2) Ξ * ((an p.1) c) (((an p.2) v) F)) = 0
    obtain ⟨hi, hk, e⟩ := mem_prs.1 hp
    --> hi : p.1 ∈ S;  hk : p.2 ∈ T;  e : p.1 ≠ p.2
    by_cases a1 : j = p.1
    --> a1 : j = p.1
    · rw [a1, mul_comm, ind_an.an_out, o1 _ _ e, mul_zero]
    --> a1 : ¬j = p.1
    by_cases a2 : j = p.2
    --> a2 : j = p.2
    · rw [a2, mul_comm, ind_an.an.an_out, o2 _ _ e, mul_zero]
    --> a2 : ¬j = p.2
    rw [(ind_at2 (Ne.symm a1) (Ne.symm a2) Ξ).an_out]
    --> ⊢ (at2 p.1 p.2) Ξ * ((an j) c) (((an p.1) c) (((an p.2) v) F)) = 0
    rcases hj with hj | ⟨hj, t, rfl⟩
    --> hj : j ∈ S
    · rw [an_comm e, an_comm a2, hS.pauli hj hi a1]; /-> ⊢ (at2 p.1 p.2) Ξ * ((an p.2) v) 0 = 0 -/ simp
    --> hj : j ∈ T;  t : ℝ;  hy : G2 = 0 ∧ (T = S ∨ y' = 0) ∨ ∃ t_1, t • c = t_1 • c
    --> hv : Ex (t • c * t • c) ≤ Δ
    --> h1 : Ex (Y * Y) ≤ ∑ p ∈ prs S T, (f * Ex (Ξ * Ξ) * Ex (((an p.1) c) (((an p.2) (t • c)) F) * ((an p.1) c) (((an p.2) (t • c)) F)) + ∑ q ∈ …, Ex (((con p.1 p.2) Ξ) (((an q.1) c) (((an q.2) (t • c)) F)) * ((con p.1 p.2) Ξ) (((an q.1) c) (((an q.2) (t • c)) F))))
    --> hY : Y = ∑ p ∈ prs S T, (at2 p.1 p.2) Ξ * ((an p.1) c) (((an p.2) (t • c)) F)
    --> ⊢ (at2 p.1 p.2) Ξ * ((an j) c) (((an p.1) c) (((an p.2) (t • c)) F)) = 0
    · simp [an_comm a1, hT.pauli hj hk a2]
  have h2 : Ex ((F - Op S c c G1 - Op T c c G2) * Y) = ∑ p ∈ prs S T, Ex (con p.1 p.2 Ξ F * an p.1 c (an p.2 v F)) := by
    have a : Ex (Op S c c G1 * Y) = 0 := by
      rw [Ex_Op]; /-> ⊢ ∑ i ∈ S, Ex (((an i) c) G1 * ((an i) c) Y) = 0 -/ exact sum_eq_zero fun j hj => by simp [z j (.inl hj)]
    have b : Ex (Op T c c G2 * Y) = 0 := by
      rw [Ex_Op]; refine sum_eq_zero fun j hj => ?_
      --> j : ι;  hj : j ∈ T  ⊢ Ex (((an j) c) G2 * ((an j) c) Y) = 0
      rcases hy with ⟨rfl, -⟩ | h
      --> ⊢ Ex (((an j) c) 0 * ((an j) c) Y) = 0
      · simp
      --> h : ∃ t, v = t • c
      · simp [z j (.inr ⟨hj, h⟩)]
    rw [sub_mul, sub_mul, map_sub, map_sub, a, b, sub_zero, sub_zero, mul_comm, sum_mul, map_sum]
    --> ⊢ ∑ x ∈ prs S T, Ex ((at2 x.1 x.2) Ξ * ((an x.1) c) (((an x.2) v) F) * F) = …
    exact sum_congr rfl fun p _ => by rw [adj2 ind_an ind_an.an, mul_comm]
  have h3 := Ex_amgm' (F - Op S c c G1 - Op T c c G2) Y h0
  --> h3 : -(2 * Ex ((F - Op S c c G1 - Op T c c G2) * Y)) ≤ Δ * Ex ((F - Op S c c G1 - Op T c c G2) * (F - Op S c c G1 - Op T c c G2)) + Ex (Y * Y) / Δ
  have h4 : Ex (Y * Y) / Δ ≤ ∑ p ∈ prs S T, ((1 + f * Ex (Ξ * Ξ) / Δ) * Ex (an p.1 c (an p.2 v F) * an p.1 c (an p.2 v F)) +
      Ex (con p.1 p.2 (Ξ + tens c y + tens y' c) F * con p.1 p.2 (Ξ + tens c y + tens y' c) F) -
      2 * Ex (con p.1 p.2 Ξ F * an p.1 c (an p.2 v F)) -
      2 * Ex ((an p.1 c (an p.2 y F) + an p.1 y' (an p.2 c F)) * an p.1 c (an p.2 v F))) := by
    rw [div_le_iff₀ h0, sum_mul (prs S T) _ Δ]
    --> ⊢ Ex (Y * Y) ≤ ∑ i ∈ prs S T, ((1 + f * Ex (Ξ * Ξ) / Δ) * Ex (((an i.1) c) (((an i.2) v) F) * ((an i.1) c) (((an i.2) v) F)) + Ex (((con i.1 i.2) (Ξ + tens c y + tens y' c)) F * ((con i.1 i.2) (Ξ + tens c y + tens y' c)) F) - 2 * Ex (((con i.1 i.2) Ξ) F * ((an i.1) c) (((an i.2) v) F)) - 2 * Ex ((((an i.1) c) (((an i.2) y) F) + ((an i.1) y') (((an i.2) c) F)) * ((an i.1) c) (((an i.2) v) F))) * Δ
    refine h1.trans (sum_le_sum fun p hp => ?_)
    --> p : ι × ι;  hp : p ∈ prs S T  ⊢ (long)
    obtain ⟨hi, hk, e⟩ := mem_prs.1 hp
    --> hi : p.1 ∈ S;  hk : p.2 ∈ T;  e : p.1 ≠ p.2  ⊢ (long)
    have g := (prs_le ((hS.con p.1 p.2 (Ξ + tens c y + tens y' c)).sub ((hS.an p.2 v).an p.1 c))
      ((hT.con p.1 p.2 (Ξ + tens c y + tens y' c)).sub ((hT.an p.2 v).an p.1 c)) hc v).trans
      (mul_le_mul_of_nonneg_right hv (Ex_sq _))
    refine (add_le_add le_rfl (le_trans (le_of_eq (sum_congr rfl fun q hq => ?_)) g)).trans (le_of_eq ?_)
    --> q : ι × ι;  hq : q ∈ prs ((S.erase p.2).erase p.1) ((T.erase p.2).erase p.1)
    --> ⊢ Ex (((con p.1 p.2) Ξ) (((an q.1) c) (((an q.2) v) F)) * ((con p.1 p.2) Ξ) (((an q.1) c) (((an q.2) v) F))) = Ex (((an q.1) c) (((an q.2) v) (((con p.1 p.2) (Ξ + tens c y + tens y' c)) F - ((an p.1) c) (((an p.2) v) F))) * ((an q.1) c) (((an q.2) v) (((con p.1 p.2) (Ξ + tens c y + tens y' c)) F - ((an p.1) c) (((an p.2) v) F))))
    · simp only [mem_prs, mem_erase] at hq
      --> hq : (q.1 ≠ p.1 ∧ q.1 ≠ p.2 ∧ q.1 ∈ S) ∧ (q.2 ≠ p.1 ∧ q.2 ≠ p.2 ∧ q.2 ∈ T) ∧ q.1 ≠ q.2
      obtain ⟨⟨a1, a2, hj⟩, ⟨a3, a4, hl⟩, e'⟩ := hq
      --> a1 : q.1 ≠ p.1;  a2 : q.1 ≠ p.2;  hj : q.1 ∈ S;  e' : q.1 ≠ q.2;  a3 : q.2 ≠ p.1;  a4 : q.2 ≠ p.2
      --> hl : q.2 ∈ T
      have z1 : ∀ a, an q.1 c (an q.2 v (an p.1 c (an p.2 a F))) = 0 := fun a => by
        --> a : BM X  ⊢ ((an q.1) c) (((an q.2) v) (((an p.1) c) (((an p.2) a) F))) = 0
        rw [an_comm e', an_comm e, an_comm a2, hS.pauli hj hi a1]; /-> ⊢ ((an q.2) v) (((an p.2) a) 0) = 0 -/ simp
      have z2 : an q.1 c (an q.2 v (an p.1 y' (an p.2 c F))) = 0 := by
        rcases hy with ⟨-, rfl | rfl⟩ | ⟨t, rfl⟩
        --> hS : Anti T F
        --> h1 : Ex (Y * Y) ≤ ∑ p ∈ prs T T, (… + ∑ q ∈ prs ((T.erase p.2).erase p.1) ((T.erase p.2).erase p.1), …)
        --> hY : Y = ∑ p ∈ prs T T, (at2 p.1 p.2) Ξ * ((an p.1) c) (((an p.2) v) F)
        --> z : ∀ (j : ι), (j ∈ T ∨ j ∈ T ∧ ∃ t, v = t • c) → ((an j) c) Y = 0
        --> h2 : Ex ((F - Op T c c G1 - Op T c c G2) * Y) = ∑ p ∈ prs T T, …
        --> h3 : -(2 * Ex ((F - Op T c c G1 - Op T c c G2) * Y)) ≤ Δ * Ex ((F - Op T c c G1 - Op T c c G2) * (F - Op T c c G1 - Op T c c G2)) + Ex (Y * Y) / Δ
        --> hp : p ∈ prs T T;  hi : p.1 ∈ T;  hj : q.1 ∈ T
        · rw [an_comm e', an_comm a1, hS.pauli hj hk a2]; /-> ⊢ ((an q.2) v) (((an p.1) y') 0) = 0 -/ simp
        --> ⊢ ((an q.1) c) (((an q.2) v) (((an p.1) 0) (((an p.2) c) F))) = 0
        · simp
        --> t : ℝ;  hv : Ex (t • c * t • c) ≤ Δ
        --> h1 : Ex (Y * Y) ≤ ∑ p ∈ prs S T, (f * Ex (Ξ * Ξ) * Ex (((an p.1) c) (((an p.2) (t • c)) F) * ((an p.1) c) (((an p.2) (t • c)) F)) + ∑ q ∈ …, Ex (((con p.1 p.2) Ξ) (((an q.1) c) (((an q.2) (t • c)) F)) * ((con p.1 p.2) Ξ) (((an q.1) c) (((an q.2) (t • c)) F))))
        --> hY : Y = ∑ p ∈ prs S T, (at2 p.1 p.2) Ξ * ((an p.1) c) (((an p.2) (t • c)) F)
        --> z : ∀ (j : ι), (j ∈ S ∨ j ∈ T ∧ ∃ t_1, t • c = t_1 • c) → ((an j) c) Y = 0
        --> h2 : … = ∑ p ∈ prs S T, Ex (((con p.1 p.2) Ξ) F * ((an p.1) c) (((an p.2) (t • c)) F))
        --> z1 : ∀ (a : BM X), ((an q.1) c) (((an q.2) (t • c)) (((an p.1) c) (((an p.2) a) F))) = 0
        --> ⊢ ((an q.1) c) (((an q.2) (t • c)) (((an p.1) y') (((an p.2) c) F))) = 0
        · simp [an_comm a3, hT.pauli hl hk a4]
      simp only [map_add, map_sub, LinearMap.add_apply, con_tens e, z1, z2, add_zero, sub_zero,
        an_con a3 a4, an_con a1 a2]
    · have : con p.1 p.2 (Ξ + tens c y + tens y' c) F = con p.1 p.2 Ξ F + (an p.1 c (an p.2 y F) + an p.1 y' (an p.2 c F)) := by
        simp only [map_add, LinearMap.add_apply, con_tens e, add_assoc]
      rw [← sub_eq_iff_eq_add] at this
      --> this : … - … = ((con p.1 p.2) Ξ) F  ⊢ (long)
      rw [← this]
      generalize con p.1 p.2 (Ξ + tens c y + tens y' c) F = A
      --> A : BM (ι → X)  ⊢ (long)
      simp only [sub_mul, mul_sub, map_sub, mul_comm _ A]
      field_simp; ring
  simp only [sum_sub_distrib, sum_add_distrib, ← mul_sum] at h4
  unfold QF; /-> ⊢ … ≤ ∑ p ∈ prs S T, Ex (((con p.1 p.2) (Ξ + tens c y + tens y' c)) F * ((con p.1 p.2) (Ξ + tens c y + tens y' c)) F) -/ linarith

/-- A pair function together with its two contractions with the core orbital. -/
structure PF (c : BM X) where
  Ξ : BM (X × X)
  y1 : BM X
  y2 : BM X
  h1 : ∀ y, ∫ x, c x * Ξ (x, y) ∂PS.m = y1 y
  h2 : ∀ x, ∫ y, c y * Ξ (x, y) ∂PS.m = y2 x

namespace PF
variable (P : PF c)
def ξ : ℝ := Ex (c * P.y1)
def N : ℝ := Ex (P.Ξ * P.Ξ) - Ex (P.y1 * P.y1) - Ex (P.y2 * P.y2) + P.ξ ^ 2
def R : BM (X × X) := P.Ξ - tens c P.y1 - tens P.y2 c + P.ξ • tens c c
theorem e1 (a : BM X) : Ex (tens c a * P.Ξ) = Ex (a * P.y1) := by
  rw [Ex2', Ex_def]; congr; ext y
  --> y : X  ⊢ ∫ (x : X), (tens c a * P.Ξ) (x, y) ∂PS.m = (a * P.y1) y
  simp only [mul_ap, tens_ap, ← P.h1, ← integral_const_mul]; congr; ext x; /-> x : X  ⊢ c x * a y * P.Ξ (x, y) = a y * (c x * P.Ξ (x, y)) -/ ring
theorem e2 (a : BM X) : Ex (tens a c * P.Ξ) = Ex (a * P.y2) := by
  rw [Ex2, Ex_def]; congr; ext y
  --> y : X  ⊢ ∫ (y_1 : X), (tens a c * P.Ξ) (y, y_1) ∂PS.m = (a * P.y2) y
  simp only [mul_ap, tens_ap, ← P.h2, ← integral_const_mul]; congr; ext x; /-> x : X  ⊢ a y * c x * P.Ξ (y, x) = a y * (c x * P.Ξ (y, x)) -/ ring
theorem ξ2 : Ex (c * P.y2) = P.ξ := by rw [← P.e2, P.e1, ξ]
theorem R_sq (hc : Ex (c * c) = 1) : Ex (P.R * P.R) = P.N := by
  have t : ∀ a b a' b' : BM X, Ex (tens a b * tens a' b') = Ex (a * a') * Ex (b * b') := by
    intro a b a' b'
    --> a b a' b' : BM X
    refine Eq.trans ?_ (integral_prod_mul (μ := PS.m) (ν := PS.m) (fun x => (a * a') x) (fun x => (b * b') x))
    --> ⊢ Ex (tens a b * tens a' b') = ∫ (z : X × X), (a * a') z.1 * (b * b') z.2 ∂PS.m.prod PS.m
    rw [Ex_def]; congr; ext p; simp; /-> p : X × X  ⊢ a p.1 * b p.2 * (a' p.1 * b' p.2) = a p.1 * a' p.1 * (b p.2 * b' p.2) -/ ring
  simp only [R, N, add_mul, mul_add, sub_mul, mul_sub, smul_mul_assoc, mul_smul_comm, map_add, map_sub, map_smul, t,
    mul_comm P.Ξ (tens _ _), P.e1, P.e2, smul_eq_mul, hc, mul_comm _ c, P.ξ2, ξ]
  ring
theorem o1 (hc : Ex (c * c) = 1) (i k : ι) (e : i ≠ k) : an i c (at2 i k P.R) = 0 := by
  have : an i c (at2 i k P.Ξ) = at1 k P.y1 := by ext x; /-> x : ι → X  ⊢ (((an i) c) ((at2 i k) P.Ξ)) x = ((at1 k) P.y1) x -/ simp [an_def, II_ap, e.symm, P.h1]
  simp only [R, map_add, map_sub, map_smul, at2_tens, (ind_at1 e.symm _).an_at1, this, hc, P.ξ2]; /-> ⊢ (at1 k) P.y1 - 1 • (at1 k) P.y1 - P.ξ • (at1 k) c + P.ξ • 1 • (at1 k) c = 0 -/ simp
theorem o2 (hc : Ex (c * c) = 1) (i k : ι) (e : i ≠ k) : an k c (at2 i k P.R) = 0 := by
  have : an k c (at2 i k P.Ξ) = at1 i P.y2 := by ext x; /-> x : ι → X  ⊢ (((an k) c) ((at2 i k) P.Ξ)) x = ((at1 i) P.y2) x -/ simp [an_def, II_ap, e, P.h2]
  simp only [R, map_add, map_sub, map_smul, at2_tens, mul_comm (at1 i _), (ind_at1 e _).an_at1, this, hc, ξ]; /-> ⊢ (at1 i) P.y2 - Ex (c * P.y1) • (at1 i) c - 1 • (at1 i) P.y2 + Ex (c * P.y1) • 1 • (at1 i) c = 0 -/ simp

theorem anti (h : ∀ x y, P.Ξ (y, x) = -P.Ξ (x, y)) : P.y2 = -P.y1 ∧ P.ξ = 0 := by
  have : P.y2 = -P.y1 := by ext x; /-> x : X  ⊢ P.y2 x = (-P.y1) x -/ simp [← P.h1, ← P.h2, h x, integral_neg]
  refine ⟨this, ?_⟩
  --> ⊢ P.ξ = 0
  have h := P.ξ2
  --> h : Ex (c * P.y2) = P.ξ
  rw [this, mul_neg, map_neg, ← ξ] at h; /-> h : -P.ξ = P.ξ -/ linarith

/-- Core–valence repulsion. -/
theorem cv (hS : Anti S F) (hC : Anti Sᶜ F) (hc : Ex (c * c) = 1) {f Δ ν ε κ : ℝ}
    (hk : (T = Sᶜ ∧ f = 1) ∨ (T = S ∧ f = 2 ∧ ∀ x y, P.Ξ (y, x) = -P.Ξ (x, y)))
    (hvc : Ex (v * c) = 0) (h0 : 0 < Δ) (hv : Ex (v * v) ≤ Δ) (hε : 0 < ε)
    (hκ : κ = 2 * ν - 1 - f * P.N / Δ - ε) (κ0 : 0 ≤ κ) :
    κ * (DM T F v v - Ex (v * v) * (Ex (F * F) - Ex (Op S c c (Op Sᶜ c c F) * Op S c c (Op Sᶜ c c F)))) -
      Ex ((f • (P.y1 - P.ξ • c) - ν • v) * (f • (P.y1 - P.ξ • c) - ν • v)) / ε * Ex (F * F) -
      Δ * (Ex (Op Sᶜ c c F * Op Sᶜ c c F) - Ex (Op S c c (Op Sᶜ c c F) * Op S c c (Op Sᶜ c c F))) ≤ QF S T P.Ξ F := by
  have d1 : Disjoint S Sᶜ := disjoint_compl_right
  have t1 : T = S ∨ Disjoint S T := by rcases hk with ⟨rfl, -⟩ | ⟨h, -⟩; /-> ⊢ Sᶜ = S ∨ Disjoint S Sᶜ -/ exacts [.inr d1, .inl h]
  have t2 : T = Sᶜ ∨ Disjoint Sᶜ T := by rcases hk with ⟨h, -⟩ | ⟨rfl, -⟩; /-> h : T = Sᶜ -/ exacts [.inl h, .inr d1.symm]
  have hT : Anti T F := by rcases hk with ⟨rfl, -⟩ | ⟨rfl, -⟩ <;> assumption
  have gS := hS.Op (.inr d1.symm) c c
  --> gS : Anti S (Op Sᶜ c c F)
  have gT := hT.Op t2 c c
  --> gT : Anti T (Op Sᶜ c c F)
  have b1 := (DM_drop hC hT t2 hc (.inr hvc)).1
  --> b1 : DM T F v v - Ex (v * v) * (Ex (F * F) - Ex (Op Sᶜ c c F * Op Sᶜ c c F)) ≤ DM T (Op Sᶜ c c F) v v
  have b2 := (DM_drop gS gT t1 hc (.inr hvc)).1
  --> b2 : DM T (Op Sᶜ c c F) v v - Ex (v * v) * (Ex (Op Sᶜ c c F * Op Sᶜ c c F) - Ex (Op S c c (Op Sᶜ c c F) * Op S c c (Op Sᶜ c c F))) ≤ DM T (Op S c c (Op Sᶜ c c F)) v v
  have b3 := hC.n_le hc
  --> b3 : Ex (Op Sᶜ c c F * Op Sᶜ c c F) ≤ Ex (F * F)
  have b4 := prs_DM (T := T) gS hc (.inr hvc) (.inr hvc)
  --> b4 : ∑ p ∈ prs S T, Ex (((an p.1) c) (((an p.2) v) (Op Sᶜ c c F)) * ((an p.1) c) (((an p.2) v) (Op Sᶜ c c F))) = DM T (Op S c c (Op Sᶜ c c F)) v v
  have main : 2 * ∑ p ∈ prs S T, Ex (an p.1 c (an p.2 (f • (P.y1 - P.ξ • c)) (Op Sᶜ c c F)) * an p.1 c (an p.2 v (Op Sᶜ c c F))) -
      (1 + f * P.N / Δ) * DM T (Op S c c (Op Sᶜ c c F)) v v -
      Δ * (Ex (Op Sᶜ c c F * Op Sᶜ c c F) - Ex (Op S c c (Op Sᶜ c c F) * Op S c c (Op Sᶜ c c F))) ≤ QF S T P.Ξ F := by
    have z : Op T c c (0 : BM (ι → X)) = 0 := by simp [Op]
    have cm : ∀ (U : Finset ι) (i k : ι) Ξ, i ∉ U → k ∉ U → con i k Ξ (Op U c c F) = Op U c c (con i k Ξ F) := by
      intro U i k Ξ hi hk
      --> U : Finset ι;  i k : ι;  Ξ : BM (X × X);  hi : i ∉ U;  hk : k ∉ U
      rw [Op, Op, map_sum]; refine sum_congr rfl fun j hj => ?_
      --> j : ι;  hj : j ∈ U
      --> ⊢ ((con i k) Ξ) ((at1 j) c * ((an j) c) F) = (at1 j) c * ((an j) c) (((con i k) Ξ) F)
      have a1 : j ≠ i := fun e => hi (e ▸ hj)
      have a2 : j ≠ k := fun e => hk (e ▸ hj)
      rw [an_con a1 a2, con_def, mul_left_comm, (ind_at1 a2 c).out, (ind_at1 a1 c).out, con_def]
    rcases hk with ⟨rfl, rfl⟩ | ⟨rfl, rfl, ha⟩
    --> t1 : Sᶜ = S ∨ Disjoint S Sᶜ;  t2 : Sᶜ = Sᶜ ∨ Disjoint Sᶜ Sᶜ;  hT : Anti Sᶜ F
    --> gT : Anti Sᶜ (Op Sᶜ c c F)
    --> b1 : DM Sᶜ F v v - Ex (v * v) * (Ex (F * F) - Ex (Op Sᶜ c c F * Op Sᶜ c c F)) ≤ DM Sᶜ (Op Sᶜ c c F) v v
    --> b2 : DM Sᶜ (Op Sᶜ c c F) v v - … ≤ DM Sᶜ (Op S c c (Op Sᶜ c c F)) v v
    --> b4 : ∑ p ∈ prs S Sᶜ, … = DM Sᶜ (Op S c c (Op Sᶜ c c F)) v v;  z : Op Sᶜ c c 0 = 0
    --> hκ : κ = 2 * ν - 1 - 1 * P.N / Δ - ε
    --> ⊢ 2 * ∑ p ∈ prs S Sᶜ, Ex (((an p.1) c) (((an p.2) (1 • (P.y1 - P.ξ • c))) (Op Sᶜ c c F)) * …) - (1 + 1 * P.N / Δ) * DM Sᶜ (Op S c c (Op Sᶜ c c F)) v v - … ≤ QF S Sᶜ P.Ξ F
    · have := pair_bound gS gT (.inl ⟨d1, rfl⟩) hc (P.o1 hc) (P.o2 hc) (P.y1 - P.ξ • c) 0 (Op Sᶜ c c F) 0
        (.inl ⟨rfl, .inr rfl⟩) h0 hv
      rw [z, sub_zero, gS.Ex_hole hc, P.R_sq hc, b4] at this
      --> this : 2 * ∑ p ∈ prs S Sᶜ, Ex ((((an p.1) c) (((an p.2) (P.y1 - P.ξ • c)) (Op Sᶜ c c F)) + ((an p.1) 0) (((an p.2) c) (Op Sᶜ c c F))) * ((an p.1) c) (((an p.2) v) (Op Sᶜ c c F))) - (1 + 1 * P.N / Δ) * DM Sᶜ (Op S c c (Op Sᶜ c c F)) v v - Δ * (Ex (Op Sᶜ c c F * Op Sᶜ c c F) - Ex (Op S c c (Op Sᶜ c c F) * Op S c c (Op Sᶜ c c F))) ≤ QF S Sᶜ (P.R + tens c (P.y1 - P.ξ • c) + tens 0 c) (Op Sᶜ c c F)
      simp only [map_zero, LinearMap.zero_apply, add_zero] at this
      --> this : 2 * ∑ x ∈ prs S Sᶜ, Ex (((an x.1) c) (((an x.2) (P.y1 - P.ξ • c)) (Op Sᶜ c c F)) * ((an x.1) c) (((an x.2) v) (Op Sᶜ c c F))) - … - … ≤ …
      rw [one_smul]
      --> ⊢ 2 * ∑ p ∈ prs S Sᶜ, Ex (((an p.1) c) (((an p.2) (P.y1 - P.ξ • c)) (Op Sᶜ c c F)) * …) - … - … ≤ QF S Sᶜ P.Ξ F
      refine this.trans (sum_le_sum fun p hp => ?_)
      --> p : ι × ι;  hp : p ∈ prs S Sᶜ
      --> ⊢ Ex (((con p.1 p.2) (P.R + tens c (P.y1 - P.ξ • c) + tens 0 c)) (Op Sᶜ c c F) * ((con p.1 p.2) (P.R + tens c (P.y1 - P.ξ • c) + tens 0 c)) (Op Sᶜ c c F)) ≤ Ex (((con p.1 p.2) P.Ξ) F * ((con p.1 p.2) P.Ξ) F)
      obtain ⟨hi, hk, e⟩ := mem_prs.1 hp
      --> hi : p.1 ∈ S;  hk : p.2 ∈ Sᶜ;  e : p.1 ≠ p.2
      have e1 : P.R + tens c (P.y1 - P.ξ • c) + tens 0 c = P.Ξ - tens P.y2 c := by ext q; simp [R]; /-> q : X × X  ⊢ P.Ξ q - c q.1 * P.y1 q.2 - P.y2 q.1 * c q.2 + P.ξ * (c q.1 * c q.2) + c q.1 * (P.y1 q.2 - P.ξ * c q.2) = P.Ξ q - P.y2 q.1 * c q.2 -/ ring
      have hi' : p.1 ∉ Sᶜ.erase p.2 := by simp [hi]
      have e2 : con p.1 p.2 (P.Ξ - tens P.y2 c) (Op Sᶜ c c F) = Op (Sᶜ.erase p.2) c c (con p.1 p.2 P.Ξ F) := by
        rw [Op, ← add_sum_erase _ _ hk, map_add, ← Op, cm _ _ _ _ hi' (notMem_erase _ _)]
        --> ⊢ ((con p.1 p.2) (P.Ξ - tens P.y2 c)) ((at1 p.2) c * ((an p.2) c) F) + Op (Sᶜ.erase p.2) c c (((con p.1 p.2) (P.Ξ - tens P.y2 c)) F) = …
        have : con p.1 p.2 (P.Ξ - tens P.y2 c) (at1 p.2 c * an p.2 c F) = 0 := by
          have : an p.2 c (at2 p.1 p.2 P.Ξ) = at1 p.1 P.y2 := by ext x; /-> x : ι → X  ⊢ (((an p.2) c) ((at2 p.1 p.2) P.Ξ)) x = ((at1 p.1) P.y2) x -/ simp [an_def, II_ap, e, P.h2]
          rw [con_def, ← mul_assoc, ind_an.out', mul_comm _ (at1 p.2 c), ← an_def, map_sub, map_sub, this, at2_tens,
            mul_comm (at1 p.1 _), (ind_at1 e _).an_at1, hc]; /-> ⊢ (II p.1) (((at1 p.1) P.y2 - 1 • (at1 p.1) P.y2) * ((an p.2) c) F) = 0 -/ simp
        rw [this, zero_add]
        --> ⊢ Op (Sᶜ.erase p.2) c c (((con p.1 p.2) (P.Ξ - tens P.y2 c)) F) = Op (Sᶜ.erase p.2) c c (((con p.1 p.2) P.Ξ) F)
        refine sum_congr rfl fun j hj => ?_
        --> j : ι;  hj : j ∈ Sᶜ.erase p.2
        --> ⊢ (at1 j) c * ((an j) c) … = (at1 j) c * ((an j) c) (((con p.1 p.2) P.Ξ) F)
        rw [map_sub, LinearMap.sub_apply, map_sub, con_tens e, an_comm (i := j) (k := p.1) fun e => hi' (e ▸ hj),
          hC.pauli (mem_of_mem_erase hj) hk (ne_of_mem_erase hj)]; /-> ⊢ (at1 j) c * (((an j) c) (((con p.1 p.2) P.Ξ) F) - ((an p.1) P.y2) 0) = … -/ simp
      rw [e1, e2]
      --> ⊢ Ex (Op (Sᶜ.erase p.2) c c (((con p.1 p.2) P.Ξ) F) * Op (Sᶜ.erase p.2) c c (((con p.1 p.2) P.Ξ) F)) ≤ …
      exact ((hC.con p.1 p.2 P.Ξ).mono (by rw [erase_eq_of_notMem hi'])).n_le hc
    --> hS : Anti T F;  hC : Anti Tᶜ F;  d1 : Disjoint T Tᶜ;  t1 : T = T ∨ Disjoint T T
    --> t2 : T = Tᶜ ∨ Disjoint Tᶜ T;  gS gT : Anti T (Op Tᶜ c c F)
    --> b1 : DM T F v v - Ex (v * v) * (Ex (F * F) - Ex (Op Tᶜ c c F * Op Tᶜ c c F)) ≤ DM T (Op Tᶜ c c F) v v
    --> b2 : DM T (Op Tᶜ c c F) v v - Ex (v * v) * (Ex (Op Tᶜ c c F * Op Tᶜ c c F) - Ex (Op T c c (Op Tᶜ c c F) * Op T c c (Op Tᶜ c c F))) ≤ DM T (Op T c c (Op Tᶜ c c F)) v v
    --> b3 : Ex (Op Tᶜ c c F * Op Tᶜ c c F) ≤ Ex (F * F)
    --> b4 : ∑ p ∈ prs T T, Ex (((an p.1) c) (((an p.2) v) (Op Tᶜ c c F)) * ((an p.1) c) (((an p.2) v) (Op Tᶜ c c F))) = DM T (Op T c c (Op Tᶜ c c F)) v v
    --> ha : ∀ (x y : X), P.Ξ (y, x) = -P.Ξ (x, y);  hκ : κ = 2 * ν - 1 - 2 * P.N / Δ - ε
    --> ⊢ 2 * ∑ p ∈ prs T T, Ex (((an p.1) c) (((an p.2) (2 • (P.y1 - P.ξ • c))) (Op Tᶜ c c F)) * ((an p.1) c) (((an p.2) v) (Op Tᶜ c c F))) - (1 + 2 * P.N / Δ) * DM T (Op T c c (Op Tᶜ c c F)) v v - Δ * (Ex (Op Tᶜ c c F * Op Tᶜ c c F) - Ex (Op T c c (Op Tᶜ c c F) * Op T c c (Op Tᶜ c c F))) ≤ QF T T P.Ξ F
    · obtain ⟨a1, a2⟩ := P.anti ha
      --> a1 : P.y2 = -P.y1;  a2 : P.ξ = 0
      have := pair_bound gS gT (.inr ⟨rfl, rfl, fun x y => by simp [R, a1, a2, ha x y]; ring⟩) hc (P.o1 hc) (P.o2 hc)
        P.y1 (-P.y1) (Op Tᶜ c c F) 0 (.inl ⟨rfl, .inl rfl⟩) h0 hv
      rw [z, sub_zero, gS.Ex_hole hc, P.R_sq hc, b4] at this
      --> this : 2 * ∑ p ∈ prs T T, Ex ((((an p.1) c) (((an p.2) P.y1) (Op Tᶜ c c F)) + ((an p.1) (-P.y1)) (((an p.2) c) (Op Tᶜ c c F))) * ((an p.1) c) (((an p.2) v) (Op Tᶜ c c F))) - (1 + 2 * P.N / Δ) * DM T (Op T c c (Op Tᶜ c c F)) v v - Δ * (Ex (Op Tᶜ c c F * Op Tᶜ c c F) - Ex (Op T c c (Op Tᶜ c c F) * Op T c c (Op Tᶜ c c F))) ≤ QF T T (P.R + tens c P.y1 + tens (-P.y1) c) (Op Tᶜ c c F)
      refine le_trans (le_of_eq ?_) (this.trans (sum_le_sum fun p hp => ?_))
      --> ⊢ … = 2 * ∑ p ∈ prs T T, Ex ((((an p.1) c) (((an p.2) P.y1) (Op Tᶜ c c F)) + ((an p.1) (-P.y1)) (((an p.2) c) (Op Tᶜ c c F))) * ((an p.1) c) (((an p.2) v) (Op Tᶜ c c F))) - (1 + 2 * P.N / Δ) * DM T (Op T c c (Op Tᶜ c c F)) v v - Δ * (Ex (Op Tᶜ c c F * Op Tᶜ c c F) - Ex (Op T c c (Op Tᶜ c c F) * Op T c c (Op Tᶜ c c F)))
      · congr 3; refine sum_congr rfl fun p hp => ?_
        --> p : ι × ι;  hp : p ∈ prs T T
        --> ⊢ Ex (((an p.1) c) (((an p.2) (2 • (P.y1 - P.ξ • c))) (Op Tᶜ c c F)) * ((an p.1) c) (((an p.2) v) (Op Tᶜ c c F))) = Ex ((((an p.1) c) (((an p.2) P.y1) (Op Tᶜ c c F)) + ((an p.1) (-P.y1)) (((an p.2) c) (Op Tᶜ c c F))) * ((an p.1) c) (((an p.2) v) (Op Tᶜ c c F)))
        obtain ⟨hi, hk, e⟩ := mem_prs.1 hp
        --> hi : p.1 ∈ T;  hk : p.2 ∈ T;  e : p.1 ≠ p.2
        rw [gS.swap hi hk e (-P.y1), ← an_comm e]; /-> ⊢ … = Ex ((… + -((an p.1) c) (((an p.2) (-P.y1)) (Op Tᶜ c c F))) * …) -/ simp [a2, two_smul]
      --> p : ι × ι;  hp : p ∈ prs T T
      --> ⊢ Ex (((con p.1 p.2) (P.R + tens c P.y1 + tens (-P.y1) c)) (Op Tᶜ c c F) * ((con p.1 p.2) (P.R + tens c P.y1 + tens (-P.y1) c)) (Op Tᶜ c c F)) ≤ Ex (((con p.1 p.2) P.Ξ) F * ((con p.1 p.2) P.Ξ) F)
      obtain ⟨hi, hk, e⟩ := mem_prs.1 hp
      --> hi : p.1 ∈ T;  hk : p.2 ∈ T;  e : p.1 ≠ p.2
      have e1 : P.R + tens c P.y1 + tens (-P.y1) c = P.Ξ := by ext q; simp [R, a1, a2]; /-> q : X × X  ⊢ P.Ξ q - c q.1 * P.y1 q.2 + P.y1 q.1 * c q.2 + c q.1 * P.y1 q.2 + -(P.y1 q.1 * c q.2) = P.Ξ q -/ ring
      rw [e1, cm _ _ _ _ (by simpa) (by simpa)]
      --> ⊢ Ex (Op Tᶜ c c (((con p.1 p.2) P.Ξ) F) * Op Tᶜ c c (((con p.1 p.2) P.Ξ) F)) ≤ …
      exact ((hC.con p.1 p.2 P.Ξ).mono (by simp [subset_erase, hi, hk])).n_le hc
  obtain ⟨δ, hδ⟩ : ∃ δ, f • (P.y1 - P.ξ • c) = δ + ν • v := ⟨_, (sub_add_cancel _ _).symm⟩
  rw [hδ] at main ⊢
  --> main : 2 * ∑ p ∈ prs S T, Ex (((an p.1) c) (((an p.2) (δ + ν • v)) (Op Sᶜ c c F)) * …) - … - … ≤ QF S T P.Ξ F
  --> ⊢ … - Ex ((δ + ν • v - ν • v) * (δ + ν • v - ν • v)) / ε * Ex (F * F) - … ≤ QF S T P.Ξ F
  rw [add_sub_cancel_right]
  --> ⊢ … - Ex (δ * δ) / ε * Ex (F * F) - … ≤ QF S T P.Ξ F
  simp only [map_add, map_smul, LinearMap.add_apply, LinearMap.smul_apply, add_mul _ (ν • _), smul_mul_assoc,
    sum_add_distrib, smul_eq_mul, ← mul_sum, b4] at main
  --> main : 2 * (∑ x ∈ prs S T, Ex (((an x.1) c) (((an x.2) δ) (Op Sᶜ c c F)) * ((an x.1) c) (((an x.2) v) (Op Sᶜ c c F))) + ν * DM T (Op S c c (Op Sᶜ c c F)) v v) - … - … ≤ QF S T P.Ξ F
  have b5 := sum_le_sum (s := prs S T) fun p _ =>
    Ex_amgm' (an p.1 c (an p.2 v (Op Sᶜ c c F))) (an p.1 c (an p.2 δ (Op Sᶜ c c F))) hε
  --> b5 : ∑ i ∈ prs S T, -(2 * Ex (((an i.1) c) (((an i.2) v) (Op Sᶜ c c F)) * ((an i.1) c) (((an i.2) δ) (Op Sᶜ c c F)))) ≤ ∑ i ∈ prs S T, (ε * Ex (((an i.1) c) (((an i.2) v) (Op Sᶜ c c F)) * ((an i.1) c) (((an i.2) v) (Op Sᶜ c c F))) + Ex (((an i.1) c) (((an i.2) δ) (Op Sᶜ c c F)) * ((an i.1) c) (((an i.2) δ) (Op Sᶜ c c F))) / ε)
  simp only [sum_neg_distrib, sum_add_distrib, ← mul_sum, ← sum_div, b4, mul_comm (an _ c (an _ v _)) (an _ c (an _ δ _))] at b5
  --> b5 : -(2 * ∑ i ∈ prs S T, Ex (… * …)) ≤ ε * DM T (Op S c c (Op Sᶜ c c F)) v v + (∑ i ∈ prs S T, …) / ε
  have b6 := div_le_div_of_nonneg_right ((prs_le gS gT hc δ).trans (mul_le_mul_of_nonneg_left b3 (Ex_sq δ))) hε.le
  --> b6 : (∑ p ∈ prs S T, Ex (((an p.1) c) (((an p.2) δ) (Op Sᶜ c c F)) * ((an p.1) c) (((an p.2) δ) (Op Sᶜ c c F)))) / ε ≤ Ex (δ * δ) * Ex (F * F) / ε
  have b7 := mul_le_mul_of_nonneg_left (add_le_add b1 b2) κ0
  --> b7 : κ * (DM T F v v - Ex (v * v) * (Ex (F * F) - Ex (Op Sᶜ c c F * Op Sᶜ c c F)) + (DM T (Op Sᶜ c c F) v v - Ex (v * v) * (Ex (Op Sᶜ c c F * Op Sᶜ c c F) - Ex (Op S c c (Op Sᶜ c c F) * Op S c c (Op Sᶜ c c F))))) ≤ κ * (DM T (Op Sᶜ c c F) v v + DM T (Op S c c (Op Sᶜ c c F)) v v)
  rw [mul_div_right_comm] at b6
  --> b6 : … ≤ Ex (δ * δ) / ε * Ex (F * F)
  generalize DM T (Op S c c (Op Sᶜ c c F)) v v = D at *
  --> D : ℝ
  --> b2 : DM T (Op Sᶜ c c F) v v - Ex (v * v) * (Ex (Op Sᶜ c c F * Op Sᶜ c c F) - Ex (Op S c c (Op Sᶜ c c F) * Op S c c (Op Sᶜ c c F))) ≤ D
  --> b4 : ∑ p ∈ prs S T, Ex (((an p.1) c) (((an p.2) v) (Op Sᶜ c c F)) * ((an p.1) c) (((an p.2) v) (Op Sᶜ c c F))) = D
  --> main : 2 * (… + ν * D) - (1 + f * P.N / Δ) * D - … ≤ QF S T P.Ξ F
  --> b5 : -(2 * ∑ i ∈ prs S T, Ex (((an i.1) c) (((an i.2) δ) (Op Sᶜ c c F)) * ((an i.1) c) (((an i.2) v) (Op Sᶜ c c F)))) ≤ ε * D + (∑ i ∈ prs S T, Ex (((an i.1) c) (((an i.2) δ) (Op Sᶜ c c F)) * ((an i.1) c) (((an i.2) δ) (Op Sᶜ c c F)))) / ε
  --> b7 : … ≤ κ * (DM T (Op Sᶜ c c F) v v + D)
  have : κ * D = (2 * ν - 1 - f * P.N / Δ - ε) * D := by rw [hκ]
  linarith

theorem single (hS : Anti S F) (hC : Anti T F) (d : Disjoint S T) (hc : Ex (c * c) = 1) (y v : BM X) (t : ℝ) {ε : ℝ} (hε : 0 < ε) :
    DM T F (t • c + v) (t • c + v) - DM T F (t • c - v) (t • c - v) -
      Ex ((t • c + v) * (t • c + v)) * (Ex (F * F) - Ex (Op S c c F * Op S c c F)) -
      (ε + Ex ((y - (2 * t) • v) * (y - (2 * t) • v)) / ε) * Ex (F * F) ≤ 2 * DM T (Op S c c F) y c := by
  obtain ⟨δ, rfl⟩ : ∃ δ, y = δ + (2 * t) • v := ⟨_, (sub_add_cancel _ _).symm⟩
  --> ⊢ … - (ε + Ex ((δ + (2 * t) • v - (2 * t) • v) * (δ + (2 * t) • v - (2 * t) • v)) / ε) * Ex (F * F) ≤ 2 * DM T (Op S c c F) (δ + (2 * t) • v) c
  rw [add_sub_cancel_right]
  --> ⊢ … - (ε + Ex (δ * δ) / ε) * Ex (F * F) ≤ …
  have b1 := (DM_drop (v := t • c + v) hS hC (.inr d) hc (.inl d)).1
  --> b1 : DM T F (t • c + v) (t • c + v) - Ex ((t • c + v) * (t • c + v)) * (Ex (F * F) - Ex (Op S c c F * Op S c c F)) ≤ DM T (Op S c c F) (t • c + v) (t • c + v)
  have b2 := (DM_drop (v := t • c - v) hS hC (.inr d) hc (.inl d)).2
  --> b2 : DM T (Op S c c F) (t • c - v) (t • c - v) ≤ DM T F (t • c - v) (t • c - v)
  have b3 := hS.n_le hc
  --> b3 : Ex (Op S c c F * Op S c c F) ≤ Ex (F * F)
  have g := hC.Op (.inr d) c c
  --> g : Anti T (Op S c c F)
  generalize Op S c c F = G at *
  --> G : BM (ι → X)
  --> b1 : DM T F (t • c + v) (t • c + v) - Ex ((t • c + v) * (t • c + v)) * (Ex (F * F) - Ex (G * G)) ≤ DM T G (t • c + v) (t • c + v)
  --> b2 : DM T G (t • c - v) (t • c - v) ≤ DM T F (t • c - v) (t • c - v);  b3 : Ex (G * G) ≤ Ex (F * F)
  --> g : Anti T G
  --> ⊢ … - Ex ((t • c + v) * (t • c + v)) * (Ex (F * F) - Ex (G * G)) - (ε + Ex (δ * δ) / ε) * Ex (F * F) ≤ 2 * DM T G (δ + (2 * t) • v) c
  have b4 := g.DM_le c
  --> b4 : DM T G c c ≤ Ex (c * c) * Ex (G * G)
  rw [hc, one_mul] at b4
  --> b4 : DM T G c c ≤ Ex (G * G)
  have b5 := div_le_div_of_nonneg_right ((g.DM_le δ).trans (mul_le_mul_of_nonneg_left b3 (Ex_sq δ))) hε.le
  --> b5 : DM T G δ δ / ε ≤ Ex (δ * δ) * Ex (F * F) / ε
  have b6 : -(2 * DM T G c δ) ≤ ε * DM T G c c + DM T G δ δ / ε := by
    simpa only [sum_neg_distrib, sum_add_distrib, ← mul_sum, ← sum_div, DM] using
      sum_le_sum (s := T) fun i _ => Ex_amgm' (an i c G) (an i δ G) hε
  have e : 2 * DM T G (δ + (2 * t) • v) c = 2 * DM T G c δ + DM T G (t • c + v) (t • c + v) - DM T G (t • c - v) (t • c - v) := by
    simp only [DM, mul_sum, ← sum_add_distrib, ← sum_sub_distrib]
    --> ⊢ ∑ i ∈ T, 2 * Ex (((an i) (δ + (2 * t) • v)) G * ((an i) c) G) = ∑ x ∈ T, (2 * Ex (((an x) c) G * ((an x) δ) G) + Ex (((an x) (t • c + v)) G * ((an x) (t • c + v)) G) - Ex (((an x) (t • c - v)) G * ((an x) (t • c - v)) G))
    refine sum_congr rfl fun i _ => ?_
    --> i : ι;  x✝ : i ∈ T
    --> ⊢ … = 2 * Ex (((an i) c) G * ((an i) δ) G) + Ex (((an i) (t • c + v)) G * ((an i) (t • c + v)) G) - Ex (((an i) (t • c - v)) G * ((an i) (t • c - v)) G)
    simp only [map_add, map_sub, map_smul, LinearMap.add_apply, LinearMap.sub_apply, LinearMap.smul_apply, add_mul, mul_add,
      sub_mul, mul_sub, smul_mul_assoc, mul_smul_comm, smul_eq_mul, mul_comm (an i δ G), mul_comm (an i v G) (an i c G)]
    --> ⊢ … + 2 * (2 * t * Ex (((an i) c) G * ((an i) v) G)) = 2 * Ex (((an i) c) G * ((an i) δ) G) + (t * (t * Ex (((an i) c) G * ((an i) c) G)) + t * Ex (((an i) c) G * ((an i) v) G) + (t * Ex (((an i) c) G * ((an i) v) G) + Ex (((an i) v) G * ((an i) v) G))) - (t * (t * Ex (((an i) c) G * ((an i) c) G)) - t * Ex (((an i) c) G * ((an i) v) G) - (t * Ex (((an i) c) G * ((an i) v) G) - Ex (((an i) v) G * ((an i) v) G)))
    ring
  rw [mul_div_right_comm] at b5
  --> b5 : DM T G δ δ / ε ≤ Ex (δ * δ) / ε * Ex (F * F)
  have := mul_le_mul_of_nonneg_left (b4.trans b3) hε.le
  --> this : ε * DM T G c c ≤ ε * Ex (F * F)
  linarith

/-- Core–core repulsion. -/
theorem cc (hS : Anti S F) (hC : Anti Sᶜ F) (hc : Ex (c * c) = 1) {Δ l : ℝ} (h0 : 0 < Δ) (hl : l ^ 2 ≤ Δ) :
    2 * DM Sᶜ (Op S c c F) (l • (P.y1 - P.ξ • c)) c + 2 * DM S (Op Sᶜ c c F) (l • (P.y2 - P.ξ • c)) c +
      (2 * l * P.ξ - l ^ 2 * (1 + P.N / Δ)) * Ex (Op S c c (Op Sᶜ c c F) * Op S c c (Op Sᶜ c c F)) -
      Δ * Ex ((F - Op S c c F - Op Sᶜ c c (F - Op S c c F)) * (F - Op S c c F - Op Sᶜ c c (F - Op S c c F))) ≤
      QF S Sᶜ P.Ξ F := by
  have d : Disjoint S Sᶜ := disjoint_compl_right
  have := pair_bound (v := l • c) hS hC (.inl ⟨d, rfl⟩) hc (P.o1 hc) (P.o2 hc) P.y1 (P.y2 - P.ξ • c) F (F - Op S c c F)
    (.inr ⟨l, rfl⟩) h0 (by simpa [hc, sq] using hl)
  have e1 : P.R + tens c P.y1 + tens (P.y2 - P.ξ • c) c = P.Ξ := by ext q; simp [R]; /-> q : X × X  ⊢ P.Ξ q - c q.1 * P.y1 q.2 - P.y2 q.1 * c q.2 + P.ξ * (c q.1 * c q.2) + c q.1 * P.y1 q.2 + (P.y2 q.1 - P.ξ * c q.1) * c q.2 = P.Ξ q -/ ring
  rw [e1, P.R_sq hc] at this
  --> this : 2 * ∑ p ∈ prs S Sᶜ, Ex ((((an p.1) c) (((an p.2) P.y1) F) + ((an p.1) (P.y2 - P.ξ • c)) (((an p.2) c) F)) * ((an p.1) c) (((an p.2) (l • c)) F)) - (1 + 1 * P.N / Δ) * ∑ p ∈ prs S Sᶜ, Ex (((an p.1) c) (((an p.2) (l • c)) F) * ((an p.1) c) (((an p.2) (l • c)) F)) - Δ * Ex ((F - Op S c c F - Op Sᶜ c c (F - Op S c c F)) * (F - Op S c c F - Op Sᶜ c c (F - Op S c c F))) ≤ QF S Sᶜ P.Ξ F
  refine le_trans (le_of_eq ?_) this
  --> ⊢ … = 2 * ∑ p ∈ prs S Sᶜ, Ex ((((an p.1) c) (((an p.2) P.y1) F) + ((an p.1) (P.y2 - P.ξ • c)) (((an p.2) c) F)) * ((an p.1) c) (((an p.2) (l • c)) F)) - (1 + 1 * P.N / Δ) * ∑ p ∈ prs S Sᶜ, Ex (((an p.1) c) (((an p.2) (l • c)) F) * ((an p.1) c) (((an p.2) (l • c)) F)) - Δ * Ex ((F - Op S c c F - Op Sᶜ c c (F - Op S c c F)) * (F - Op S c c F - Op Sᶜ c c (F - Op S c c F)))
  congr 1
  rw [Op_swap d, (hC.Op (.inr d) c c).Ex_nn hc, ← DM, ← prs_DM hS hc (.inl d) (.inl d), ← prs_DM hS hc (.inl d) (.inl d),
    ← prs_DM hC hc (.inl d.symm) (.inl d.symm), sum_prs_swap (S := Sᶜ)]
  --> ⊢ 2 * ∑ p ∈ prs S Sᶜ, Ex (((an p.1) c) (((an p.2) (l • (P.y1 - P.ξ • c))) F) * ((an p.1) c) (((an p.2) c) F)) + 2 * ∑ p ∈ prs S Sᶜ, Ex (((an p.swap.1) c) (((an p.swap.2) (l • (P.y2 - P.ξ • c))) F) * ((an p.swap.1) c) (((an p.swap.2) c) F)) + … * ∑ p ∈ prs S Sᶜ, Ex (((an p.1) c) (((an p.2) c) F) * ((an p.1) c) (((an p.2) c) F)) = …
  simp only [mul_sum, ← sum_add_distrib, ← sum_sub_distrib]
  refine sum_congr rfl fun p hp => ?_
  --> p : ι × ι;  hp : p ∈ prs S Sᶜ  ⊢ 2 * … + 2 * … + … * … = 2 * … - (1 + 1 * P.N / Δ) * …
  simp only [Prod.fst_swap, Prod.snd_swap, an_comm (mem_prs.1 hp).2.2.symm]
  --> ⊢ … + 2 * Ex (((an p.1) (l • (P.y2 - P.ξ • c))) (((an p.2) c) F) * ((an p.1) c) (((an p.2) c) F)) + … = …
  simp only [map_add, map_sub, map_smul, LinearMap.add_apply, LinearMap.sub_apply, LinearMap.smul_apply, add_mul, mul_add,
      sub_mul, mul_sub, smul_mul_assoc, mul_smul_comm, smul_eq_mul]
  ring
end PF

/-- The part of the pair repulsion that one core uses. -/
def coreQ (S : Finset ι) (n : ℕ) (Ξ : ℕ → BM (X × X)) (same : ℕ → ℕ) (F : BM (ι → X)) : ℝ :=
  QF S Sᶜ (Ξ n) F + ∑ m ∈ range n,
    if same m = 0 then QF S Sᶜ (Ξ m) F + QF Sᶜ S (Ξ m) F else (QF S S (Ξ m) F + QF Sᶜ Sᶜ (Ξ m) F) / 2

theorem core_bound (hS : Anti S F) (hC : Anti Sᶜ F) (hc : Ex (c * c) = 1) (n : ℕ) (P : ℕ → PF c) (same : ℕ → ℕ)
    (v : ℕ → BM X) (f Δ ν ε κ : ℕ → ℝ) (l t lift g0 Y s : ℝ)
    (hf : ∀ m, f m = if same m = 0 then 1 else 2)
    (ha : ∀ m < n, same m ≠ 0 → ∀ x y, (P m).Ξ (y, x) = -(P m).Ξ (x, y))
    (hκ : ∀ m < n, κ m = 2 * ν m - 1 - f m * (P m).N / Δ m - ε m)
    (hm : ∀ m < n, Ex (v m * c) = 0 ∧ 0 < Δ m ∧ Ex (v m * v m) ≤ Δ m ∧ 0 < ε m ∧ 0 ≤ κ m)
    (hn : 0 < Δ n ∧ l ^ 2 ≤ Δ n ∧ 0 < ε n)
    (hg : g0 = 2 * l * (P n).ξ - l ^ 2 * (1 + (P n).N / Δ n))
    (hY : Y = ∑ m ∈ range n, 2 * (κ m / f m) * Ex (v m * v m))
    (hs : s = Ex ((t • c + v n) * (t • c + v n)))
    (h1 : g0 + Y + s + ∑ m ∈ range n, Δ m / f m ≤ lift) (h2 : g0 + Y + 2 * s + Δ n ≤ 2 * lift) :
    ∑ m ∈ range n, κ m / f m * DM univ F (v m) (v m) + lift * DM univ F c c +
      DM univ F (t • c + v n) (t • c + v n) - DM univ F (t • c - v n) (t • c - v n) +
      (g0 - 2 * lift - 2 * ε n -
        Ex ((l • ((P n).y1 - (P n).ξ • c) - (2 * t) • v n) * (l • ((P n).y1 - (P n).ξ • c) - (2 * t) • v n)) / ε n -
        Ex ((l • ((P n).y2 - (P n).ξ • c) - (2 * t) • v n) * (l • ((P n).y2 - (P n).ξ • c) - (2 * t) • v n)) / ε n -
        ∑ m ∈ range n, 2 / f m * (Ex ((f m • ((P m).y1 - (P m).ξ • c) - ν m • v m) * (f m • ((P m).y1 - (P m).ξ • c) - ν m • v m)) / ε m)) *
        Ex (F * F) ≤ coreQ S n (fun m => (P m).Ξ) same F := by
  have d : Disjoint S Sᶜ := disjoint_compl_right
  have c1 := (P n).cc hS hC hc hn.1 hn.2.1
  --> c1 : 2 * DM Sᶜ (Op S c c F) (l • ((P n).y1 - (P n).ξ • c)) c + 2 * DM S (Op Sᶜ c c F) (l • ((P n).y2 - (P n).ξ • c)) c + (2 * l * (P n).ξ - l ^ 2 * (1 + (P n).N / Δ n)) * Ex (Op S c c (Op Sᶜ c c F) * Op S c c (Op Sᶜ c c F)) - Δ n * Ex ((F - Op S c c F - Op Sᶜ c c (F - Op S c c F)) * (F - Op S c c F - Op Sᶜ c c (F - Op S c c F))) ≤ QF S Sᶜ (P n).Ξ F
  have c2 := PF.single hS hC d hc (l • ((P n).y1 - (P n).ξ • c)) (v n) t hn.2.2
  --> c2 : DM Sᶜ F (t • c + v n) (t • c + v n) - DM Sᶜ F (t • c - v n) (t • c - v n) - Ex ((t • c + v n) * (t • c + v n)) * (Ex (F * F) - Ex (Op S c c F * Op S c c F)) - (ε n + Ex ((l • ((P n).y1 - (P n).ξ • c) - (2 * t) • v n) * (l • ((P n).y1 - (P n).ξ • c) - (2 * t) • v n)) / ε n) * Ex (F * F) ≤ 2 * DM Sᶜ (Op S c c F) (l • ((P n).y1 - (P n).ξ • c)) c
  have c3 := PF.single hC hS d.symm hc (l • ((P n).y2 - (P n).ξ • c)) (v n) t hn.2.2
  --> c3 : DM S F (t • c + v n) (t • c + v n) - DM S F (t • c - v n) (t • c - v n) - Ex ((t • c + v n) * (t • c + v n)) * (Ex (F * F) - Ex (Op Sᶜ c c F * Op Sᶜ c c F)) - (ε n + Ex ((l • ((P n).y2 - (P n).ξ • c) - (2 * t) • v n) * (l • ((P n).y2 - (P n).ξ • c) - (2 * t) • v n)) / ε n) * Ex (F * F) ≤ 2 * DM S (Op Sᶜ c c F) (l • ((P n).y2 - (P n).ξ • c)) c
  have p0 := Ex_sq (F - Op S c c F - Op Sᶜ c c (F - Op S c c F))
  --> p0 : 0 ≤ Ex ((F - Op S c c F - Op Sᶜ c c (F - Op S c c F)) * (F - Op S c c F - Op Sᶜ c c (F - Op S c c F)))
  have p1 := (hS.Op (.inr d.symm) c c).n_le hc
  --> p1 : Ex (Op S c c (Op Sᶜ c c F) * Op S c c (Op Sᶜ c c F)) ≤ Ex (Op Sᶜ c c F * Op Sᶜ c c F)
  have p2 := (hC.Op (.inr d) c c).n_le hc
  --> p2 : Ex (Op Sᶜ c c (Op S c c F) * Op Sᶜ c c (Op S c c F)) ≤ Ex (Op S c c F * Op S c c F)
  have e0 : Op Sᶜ c c (F - Op S c c F) = Op Sᶜ c c F - Op S c c (Op Sᶜ c c F) := by
    rw [Op_swap d]; generalize Op S c c F = G; /-> G : BM (ι → X)  ⊢ Op Sᶜ c c (F - G) = Op Sᶜ c c F - Op Sᶜ c c G -/ simp [Op, mul_sub]
  rw [(hC.sub (hC.Op (.inr d) c c)).Ex_hole hc, hS.Ex_hole hc, e0, (hS.Op (.inr d.symm) c c).Ex_hole hc] at p0 c1
  --> c1 : … - Δ n * (Ex (F * F) - Ex (Op S c c F * Op S c c F) - (Ex (Op Sᶜ c c F * Op Sᶜ c c F) - Ex (Op S c c (Op Sᶜ c c F) * Op S c c (Op Sᶜ c c F)))) ≤ QF S Sᶜ (P n).Ξ F
  --> p0 : 0 ≤ Ex (F * F) - Ex (Op S c c F * Op S c c F) - (Ex (Op Sᶜ c c F * Op Sᶜ c c F) - Ex (Op S c c (Op Sᶜ c c F) * Op S c c (Op Sᶜ c c F)))
  rw [← Op_swap d] at p2
  --> p2 : Ex (Op S c c (Op Sᶜ c c F) * Op S c c (Op Sᶜ c c F)) ≤ Ex (Op S c c F * Op S c c F)
  have e1 : DM univ F c c = Ex (Op S c c F * Op S c c F) + Ex (Op Sᶜ c c F * Op Sᶜ c c F) := by
    rw [DM_compl S, hS.Ex_nn hc, hC.Ex_nn hc]; /-> ⊢ DM S F c c + DM Sᶜ F c c = ∑ i ∈ S, Ex (((an i) c) F * ((an i) c) F) + ∑ i ∈ Sᶜ, Ex (((an i) c) F * ((an i) c) F) -/ rfl
  have c4 : ∑ m ∈ range n, (κ m / f m * DM univ F (v m) (v m) -
      2 * (κ m / f m) * Ex (v m * v m) * (Ex (F * F) - Ex (Op S c c (Op Sᶜ c c F) * Op S c c (Op Sᶜ c c F))) -
      2 / f m * (Ex ((f m • ((P m).y1 - (P m).ξ • c) - ν m • v m) * (f m • ((P m).y1 - (P m).ξ • c) - ν m • v m)) / ε m) * Ex (F * F) -
      Δ m / f m * (DM univ F c c - 2 * Ex (Op S c c (Op Sᶜ c c F) * Op S c c (Op Sᶜ c c F)))) ≤
      ∑ m ∈ range n, if same m = 0 then QF S Sᶜ (P m).Ξ F + QF Sᶜ S (P m).Ξ F else (QF S S (P m).Ξ F + QF Sᶜ Sᶜ (P m).Ξ F) / 2 := by
    refine sum_le_sum fun m h => ?_
    --> m : ℕ;  h : m ∈ range n  ⊢ (long)
    rw [mem_range] at h
    --> h : m < n  ⊢ (long)
    obtain ⟨a1, a2, a3, a4, a5⟩ := hm m h
    --> a1 : Ex (v m * c) = 0;  a2 : 0 < Δ m;  a3 : Ex (v m * v m) ≤ Δ m;  a4 : 0 < ε m;  a5 : 0 ≤ κ m
    --> ⊢ (long)
    have A := fun T k => (P m).cv (T := T) hS hC hc k a1 a2 a3 a4 (hκ m h) a5
    have B := fun T k => (P m).cv (T := T) hC (by rwa [compl_compl]) hc k a1 a2 a3 a4 (hκ m h) a5
    simp only [compl_compl, ← Op_swap d] at B
    rw [e1, DM_compl S]
    --> ⊢ κ m / f m * (DM S F (v m) (v m) + DM Sᶜ F (v m) (v m)) - … - … - Δ m / f m * (Ex (Op S c c F * Op S c c F) + Ex (Op Sᶜ c c F * Op Sᶜ c c F) - …) ≤ …
    have := hf m
    --> this : f m = if same m = 0 then 1 else 2
    split_ifs at this ⊢ with e
    --> e : same m = 0;  this : f m = 1  ⊢ (long)
    · have A := A _ (.inl ⟨rfl, this⟩); have B := B _ (.inl ⟨rfl, this⟩)
      --> A : κ m * (DM Sᶜ F (v m) (v m) - Ex (v m * v m) * (Ex (F * F) - Ex (Op S c c (Op Sᶜ c c F) * Op S c c (Op Sᶜ c c F)))) - Ex ((f m • ((P m).y1 - (P m).ξ • c) - ν m • v m) * (f m • ((P m).y1 - (P m).ξ • c) - ν m • v m)) / ε m * Ex (F * F) - Δ m * (Ex (Op Sᶜ c c F * Op Sᶜ c c F) - Ex (Op S c c (Op Sᶜ c c F) * Op S c c (Op Sᶜ c c F))) ≤ QF S Sᶜ (P m).Ξ F
      --> B : κ m * (DM S F (v m) (v m) - Ex (v m * v m) * (Ex (F * F) - Ex (Op S c c (Op Sᶜ c c F) * Op S c c (Op Sᶜ c c F)))) - Ex ((f m • ((P m).y1 - (P m).ξ • c) - ν m • v m) * (f m • ((P m).y1 - (P m).ξ • c) - ν m • v m)) / ε m * Ex (F * F) - Δ m * (Ex (Op S c c F * Op S c c F) - Ex (Op S c c (Op Sᶜ c c F) * Op S c c (Op Sᶜ c c F))) ≤ QF Sᶜ S (P m).Ξ F
      --> ⊢ (long)
      rw [this] at A B ⊢; linarith
    --> e : ¬same m = 0;  this : f m = 2  ⊢ (long)
    · have A := A _ (.inr ⟨rfl, this, ha m h e⟩); have B := B _ (.inr ⟨rfl, this, ha m h e⟩)
      --> A : κ m * (DM S F (v m) (v m) - Ex (v m * v m) * (Ex (F * F) - Ex (Op S c c (Op Sᶜ c c F) * Op S c c (Op Sᶜ c c F)))) - Ex ((f m • ((P m).y1 - (P m).ξ • c) - ν m • v m) * (f m • ((P m).y1 - (P m).ξ • c) - ν m • v m)) / ε m * Ex (F * F) - Δ m * (Ex (Op Sᶜ c c F * Op Sᶜ c c F) - Ex (Op S c c (Op Sᶜ c c F) * Op S c c (Op Sᶜ c c F))) ≤ QF S S (P m).Ξ F
      --> B : κ m * (DM Sᶜ F (v m) (v m) - Ex (v m * v m) * (Ex (F * F) - Ex (Op S c c (Op Sᶜ c c F) * Op S c c (Op Sᶜ c c F)))) - Ex ((f m • ((P m).y1 - (P m).ξ • c) - ν m • v m) * (f m • ((P m).y1 - (P m).ξ • c) - ν m • v m)) / ε m * Ex (F * F) - Δ m * (Ex (Op S c c F * Op S c c F) - Ex (Op S c c (Op Sᶜ c c F) * Op S c c (Op Sᶜ c c F))) ≤ QF Sᶜ Sᶜ (P m).Ξ F
      --> ⊢ (long)
      rw [this] at A B ⊢; linarith
  simp only [sum_sub_distrib, ← sum_mul, ← hY] at c4
  --> c4 : ∑ x ∈ range n, κ x / f x * DM univ F (v x) (v x) - Y * … - (∑ i ∈ range n, 2 / f i * (Ex ((f i • ((P i).y1 - (P i).ξ • c) - ν i • v i) * (f i • ((P i).y1 - (P i).ξ • c) - ν i • v i)) / ε i)) * Ex (F * F) - (∑ i ∈ range n, Δ i / f i) * … ≤ …
  rw [← hs] at c2 c3; rw [← hg] at c1
  --> c1 : … + g0 * … - … ≤ QF S Sᶜ (P n).Ξ F
  --> c2 : DM Sᶜ F (t • c + v n) (t • c + v n) - DM Sᶜ F (t • c - v n) (t • c - v n) - s * (Ex (F * F) - Ex (Op S c c F * Op S c c F)) - (ε n + Ex ((l • ((P n).y1 - (P n).ξ • c) - (2 * t) • v n) * (l • ((P n).y1 - (P n).ξ • c) - (2 * t) • v n)) / ε n) * Ex (F * F) ≤ 2 * DM Sᶜ (Op S c c F) (l • ((P n).y1 - (P n).ξ • c)) c
  --> c3 : DM S F (t • c + v n) (t • c + v n) - DM S F (t • c - v n) (t • c - v n) - s * (Ex (F * F) - Ex (Op Sᶜ c c F * Op Sᶜ c c F)) - (ε n + Ex ((l • ((P n).y2 - (P n).ξ • c) - (2 * t) • v n) * (l • ((P n).y2 - (P n).ξ • c) - (2 * t) • v n)) / ε n) * Ex (F * F) ≤ 2 * DM S (Op Sᶜ c c F) (l • ((P n).y2 - (P n).ξ • c)) c
  rw [coreQ, DM_compl S F (t • c + v n), DM_compl S F (t • c - v n)]
  --> ⊢ … + (DM S F (t • c + v n) (t • c + v n) + DM Sᶜ F (t • c + v n) (t • c + v n)) - (DM S F (t • c - v n) (t • c - v n) + DM Sᶜ F (t • c - v n) (t • c - v n)) + … ≤ QF S Sᶜ (P n).Ξ F + ∑ m ∈ range n, if same m = 0 then QF S Sᶜ (P m).Ξ F + QF Sᶜ S (P m).Ξ F else (QF S S (P m).Ξ F + QF Sᶜ Sᶜ (P m).Ξ F) / 2
  rw [e1] at c4 ⊢
  --> c4 : … - (∑ i ∈ range n, Δ i / f i) * (Ex (Op S c c F * Op S c c F) + Ex (Op Sᶜ c c F * Op Sᶜ c c F) - …) ≤ …
  --> ⊢ … + lift * (Ex (Op S c c F * Op S c c F) + Ex (Op Sᶜ c c F * Op Sᶜ c c F)) + … - … + … ≤ …
  have q1 := mul_le_mul_of_nonneg_right h1 (add_nonneg (sub_nonneg.2 p1) (sub_nonneg.2 p2))
  --> q1 : (g0 + Y + s + ∑ m ∈ range n, Δ m / f m) * (Ex (Op Sᶜ c c F * Op Sᶜ c c F) - Ex (Op S c c (Op Sᶜ c c F) * Op S c c (Op Sᶜ c c F)) + (Ex (Op S c c F * Op S c c F) - Ex (Op S c c (Op Sᶜ c c F) * Op S c c (Op Sᶜ c c F)))) ≤ lift * (Ex (Op Sᶜ c c F * Op Sᶜ c c F) - Ex (Op S c c (Op Sᶜ c c F) * Op S c c (Op Sᶜ c c F)) + (Ex (Op S c c F * Op S c c F) - Ex (Op S c c (Op Sᶜ c c F) * Op S c c (Op Sᶜ c c F))))
  have q2 := mul_le_mul_of_nonneg_right h2 p0
  --> q2 : (g0 + Y + 2 * s + Δ n) * (Ex (F * F) - Ex (Op S c c F * Op S c c F) - (Ex (Op Sᶜ c c F * Op Sᶜ c c F) - Ex (Op S c c (Op Sᶜ c c F) * Op S c c (Op Sᶜ c c F)))) ≤ 2 * lift * (Ex (F * F) - Ex (Op S c c F * Op S c c F) - (Ex (Op Sᶜ c c F * Op Sᶜ c c F) - Ex (Op S c c (Op Sᶜ c c F) * Op S c c (Op Sᶜ c c F))))
  linarith

end MB
end

noncomputable section
open Finset

/-! ## Finite sums -/
namespace LB

theorem sum_mul_range (m n : ℕ) (f : ℕ → ℝ) :
    ∑ c ∈ range (m * n), f c = ∑ i ∈ range m, ∑ j ∈ range n, f (i * n + j) := by
  induction m with
  | zero => simp
  | succ m ih => rw [Nat.succ_mul, sum_range_add, ih, sum_range_succ]

theorem sum_divmod (m n : ℕ) (f : ℕ → ℕ → ℝ) :
    ∑ c ∈ range (m * n), f (c / n) (c % n) = ∑ i ∈ range m, ∑ j ∈ range n, f i j := by
  rw [sum_mul_range]
  refine sum_congr rfl fun i _ => sum_congr rfl fun j hj => ?_
  rw [mem_range] at hj
  rw [add_comm, Nat.add_mul_div_right _ _ (by omega), Nat.add_mul_mod_self_right, Nat.div_eq_of_lt hj,
    Nat.mod_eq_of_lt hj, zero_add]

theorem sum_tri (n : ℕ) (f : ℕ → ℕ → ℝ) (h : ∀ i j, f i j = f j i) :
    ∑ i ∈ range n, ∑ j ∈ range n, f i j = ∑ i ∈ range n, (f i i + 2 * ∑ j ∈ range i, f i j) := by
  induction n with
  | zero => simp
  | succ n ih => rw [sum_range_succ, sum_range_succ (fun i => f i i + _), ← ih]; simp only [sum_range_succ, sum_add_distrib, h _ n]; ring

theorem sum_tri' (n : ℕ) (f : ℕ → ℕ → ℝ) (x : ℕ → ℝ) (h : ∀ i j, f i j = f j i) :
    ∑ i ∈ range n, ∑ j ∈ range n, x i * x j * (if i < j then 0 else ((if i = j then 1 else 2 : ℕ) : ℝ) * f i j) =
      ∑ i ∈ range n, ∑ j ∈ range n, x i * x j * f i j := by
  rw [← mul_right_inj' (two_ne_zero' ℝ), two_mul]
  --> ⊢ (… + ∑ i ∈ range n, ∑ j ∈ range n, x i * x j * if i < j then 0 else ↑(if i = j then 1 else 2) * f i j) = 2 * …
  conv_lhs => arg 1; rw [sum_comm]
  --> ⊢ ((∑ y ∈ range n, ∑ x_1 ∈ range n, x x_1 * x y * if x_1 < y then 0 else ↑(if x_1 = y then 1 else 2) * f x_1 y) + …) = …
  simp only [← sum_add_distrib, mul_sum]
  --> ⊢ ∑ x_1 ∈ range n, ∑ x_2 ∈ range n, ((x x_2 * x x_1 * if x_2 < x_1 then 0 else ↑(if x_2 = x_1 then 1 else 2) * f x_2 x_1) + x x_1 * x x_2 * if x_1 < x_2 then 0 else ↑(if x_1 = x_2 then 1 else 2) * f x_1 x_2) = ∑ x_1 ∈ range n, ∑ i ∈ range n, 2 * (x x_1 * x i * f x_1 i)
  refine sum_congr rfl fun i _ => sum_congr rfl fun j _ => ?_
  --> i : ℕ;  x✝¹ : i ∈ range n;  j : ℕ;  x✝ : j ∈ range n
  --> ⊢ ((x j * x i * if j < i then 0 else ↑(if j = i then 1 else 2) * f j i) + x i * x j * if i < j then 0 else ↑(if i = j then 1 else 2) * f i j) = 2 * (x i * x j * f i j)
  rw [h j i]; /-> ⊢ ((x j * x i * if j < i then 0 else ↑(if j = i then 1 else 2) * f i j) + …) = 2 * (x i * x j * f i j) -/ split_ifs <;> first | omega | (push_cast; ring)

theorem sum_fiber {κ : Type*} (s : Finset κ) (n : ℕ) (g : κ → ℕ) (h : ∀ k ∈ s, g k < n) (a : κ → ℝ) (T : ℕ → ℝ) :
    ∑ m ∈ range n, (∑ k ∈ s, if g k = m then a k else 0) * T m = ∑ k ∈ s, a k * T (g k) := by
  simp only [sum_mul]; rw [sum_comm]
  --> ⊢ ∑ y ∈ s, ∑ x ∈ range n, (if g y = x then a y else 0) * T x = ∑ k ∈ s, a k * T (g k)
  exact sum_congr rfl fun k hk => by simp [h k hk]

theorem scatter {n N : ℕ} {idx inv : ℕ → ℕ} (h1 : ∀ a < n, idx a < N ∧ inv (idx a) = a)
    (h2 : ∀ i < N, n ≤ inv i ∨ idx (inv i) = i) (f : ℕ → ℕ → ℝ) :
    ∑ i ∈ range N, (if inv i < n then f i (inv i) else 0) = ∑ a ∈ range n, f (idx a) a := by
  rw [← sum_filter]
  --> ⊢ ∑ a ∈ range N with inv a < n, f a (inv a) = ∑ a ∈ range n, f (idx a) a
  refine sum_bij' (fun i _ => inv i) (fun a _ => idx a) ?_ ?_ ?_ ?_ ?_ <;> simp only [mem_filter, mem_range]
  --> ⊢ ∀ (a : ℕ), a < N ∧ inv a < n → inv a < n
  · exact fun _ h => h.2
  --> ⊢ ∀ a < n, idx a < N ∧ inv (idx a) < n
  · intro a h; /-> a : ℕ;  h : a < n -/ simp [h1 a h, h]
  --> ⊢ ∀ (a : ℕ), a < N ∧ inv a < n → idx (inv a) = a
  · exact fun i h => (h2 i h.1).resolve_left (not_le.2 h.2)
  --> ⊢ ∀ a < n, inv (idx a) = a
  · exact fun a h => (h1 a h).2
  --> ⊢ ∀ (a : ℕ), a < N ∧ inv a < n → f a (inv a) = f (idx (inv a)) (inv a)
  · intro i h; /-> i : ℕ;  h : i < N ∧ inv i < n  ⊢ f i (inv i) = f (idx (inv i)) (inv i) -/ rw [(h2 i h.1).resolve_left (not_le.2 h.2)]

theorem band_sum {l1 h1 l2 h2 N : ℕ} (f : ℕ → ℝ) (hN : h1 ≤ N)
    (h : ∀ k < N, (l1 ≤ k ∧ k < h1) ∧ (l2 ≤ k ∧ k < h2) ∨ f k = 0) :
    ∑ k ∈ range (min h1 h2 - max l1 l2), f (max l1 l2 + k) = ∑ k ∈ range N, f k := by
  rw [← sum_Ico_eq_sum_range]
  --> ⊢ ∑ k ∈ Ico (max l1 l2) (min h1 h2), f k = ∑ k ∈ range N, f k
  refine sum_subset (fun k hk => ?_) fun k hk hn => (h k (mem_range.1 hk)).resolve_left ?_
  --> k : ℕ;  hk : k ∈ Ico (max l1 l2) (min h1 h2)  ⊢ k ∈ range N
  · simp only [mem_Ico, mem_range] at *; /-> hk : max l1 l2 ≤ k ∧ k < min h1 h2  ⊢ k < N -/ omega
  --> k : ℕ;  hk : k ∈ range N;  hn : k ∉ Ico (max l1 l2) (min h1 h2)
  --> ⊢ ¬((l1 ≤ k ∧ k < h1) ∧ l2 ≤ k ∧ k < h2)
  · simp only [mem_Ico] at hn; /-> hn : ¬(max l1 l2 ≤ k ∧ k < min h1 h2) -/ omega

/-- A bilinear form. -/
def bil (m n : ℕ) (M : ℕ → ℕ → ℝ) (x y : ℕ → ℝ) : ℝ := ∑ i ∈ range m, ∑ j ∈ range n, x i * y j * M i j

theorem bil_add (m n M M' x y) : bil m n (fun i j => M i j + M' i j) x y = bil m n M x y + bil m n M' x y := by
  simp only [bil, mul_add, sum_add_distrib]
theorem bil_sub (m n M M' x y) : bil m n (fun i j => M i j - M' i j) x y = bil m n M x y - bil m n M' x y := by
  simp only [bil, mul_sub, sum_sub_distrib]
theorem bil_smul (m n c M x y) : bil m n (fun i j => c * M i j) x y = c * bil m n M x y := by
  simp only [bil, mul_sum, mul_left_comm c]
theorem bil_div (m n c M x y) : bil m n (fun i j => M i j / c) x y = bil m n M x y / c := by
  simp only [bil, sum_div, mul_div_assoc]
theorem bil_sum {κ : Type*} (m n) (s : Finset κ) (M : κ → ℕ → ℕ → ℝ) (x y) :
    bil m n (fun i j => ∑ k ∈ s, M k i j) x y = ∑ k ∈ s, bil m n (M k) x y := by
  simp only [bil, mul_sum]; symm; rw [sum_comm]; /-> ⊢ ∑ y_1 ∈ range m, ∑ x_1 ∈ s, ∑ j ∈ range n, x y_1 * y j * M x_1 y_1 j = ∑ x_1 ∈ range m, ∑ x_2 ∈ range n, ∑ i ∈ s, x x_1 * y x_2 * M i x_1 x_2 -/ exact sum_congr rfl fun _ _ => sum_comm
theorem bil_mul (m n) (a b x y : ℕ → ℝ) :
    bil m n (fun i j => a i * b j) x y = (∑ i ∈ range m, x i * a i) * ∑ j ∈ range n, y j * b j := by
  rw [sum_mul_sum]; /-> ⊢ bil m n (fun i j => a i * b j) x y = ∑ i ∈ range m, ∑ j ∈ range n, x i * a i * (y j * b j) -/ exact sum_congr rfl fun _ _ => sum_congr rfl fun _ _ => by ring
theorem bil_diag (n) (d x : ℕ → ℝ) : bil n n (fun i j => if i = j then d i else 0) x x = ∑ i ∈ range n, d i * x i ^ 2 :=
  sum_congr rfl fun i hi => by simp [mem_range.1 hi]; /-> ⊢ x i * x i * d i = d i * x i ^ 2 -/ ring
theorem bil_congr {m n M M'} (x y) (h : ∀ i < m, ∀ j < n, M i j = M' i j) : bil m n M x y = bil m n M' x y :=
  sum_congr rfl fun i hi => sum_congr rfl fun j hj => by rw [h i (mem_range.1 hi) j (mem_range.1 hj)]
theorem bil_psd {n : ℕ} {M : ℕ → ℕ → ℝ} (h : ∀ x : ℕ → ℝ, 0 ≤ ∑ i ∈ range n, ∑ j ∈ range n, x i * M i j * x j) (x) :
    0 ≤ bil n n M x x := by simpa only [bil, mul_right_comm] using h x
theorem lin_comp (m n : ℕ) (x : ℕ → ℝ) (B : ℕ → ℕ → ℝ) (f : ℕ → ℝ) :
    ∑ a ∈ range m, x a * ∑ g ∈ range n, B a g * f g = ∑ g ∈ range n, (∑ a ∈ range m, x a * B a g) * f g := by
  simp only [mul_sum, sum_mul, mul_assoc]; /-> ⊢ ∑ x_1 ∈ range m, ∑ i ∈ range n, x x_1 * (B x_1 i * f i) = ∑ x_1 ∈ range n, ∑ x_2 ∈ range m, x x_2 * (B x_2 x_1 * f x_1) -/ exact sum_comm

theorem bil_small {m n : ℕ} {M : ℕ → ℕ → ℝ} {ε : ℝ} (h : ∀ i < m, ∀ j < n, |M i j| ≤ ε) (x y : ℕ → ℝ) :
    -(ε / 2 * (n * ∑ i ∈ range m, x i ^ 2 + m * ∑ j ∈ range n, y j ^ 2)) ≤ bil m n M x y := by
  refine le_trans (le_of_eq ?_) (sum_le_sum (f := fun i => ∑ j ∈ range n, -(ε / 2 * (x i ^ 2 + y j ^ 2)))
    fun i hi => sum_le_sum fun j hj => ?_)
  --> ⊢ … = ∑ i ∈ range m, ∑ j ∈ range n, -(ε / 2 * (x i ^ 2 + y j ^ 2))
  · simp [← mul_sum, sum_add_distrib]
  --> i : ℕ;  hi : i ∈ range m;  j : ℕ;  hj : j ∈ range n
  --> ⊢ -(ε / 2 * (x i ^ 2 + y j ^ 2)) ≤ x i * y j * M i j
  · obtain ⟨a, b⟩ := abs_le.1 (h i (mem_range.1 hi) j (mem_range.1 hj))
    --> a : -ε ≤ M i j;  b : M i j ≤ ε
    nlinarith [mul_nonneg (sub_nonneg.2 a) (sq_nonneg (x i + y j)), mul_nonneg (sub_nonneg.2 b) (sq_nonneg (x i - y j))]

theorem bil_fiber {n k : ℕ} {e : ℕ → ℕ} (h : ∀ i < n, e i < k) (s x : ℕ → ℝ) (A : ℕ → ℕ → ℝ) :
    bil n n (fun i j => s i * s j * A (e i) (e j)) x x =
      bil k k A (fun m => ∑ i ∈ range n, if e i = m then x i * s i else 0) (fun m => ∑ i ∈ range n, if e i = m then x i * s i else 0) := by
  have := sum_fiber (range n) k e (by simpa using h) (fun i => x i * s i)
  --> this : ∀ (T : ℕ → ℝ), ∑ m ∈ range k, (∑ k ∈ range n, if e k = m then x k * s k else 0) * T m = ∑ k ∈ range n, x k * s k * T (e k)
  simp only [bil, mul_assoc, ← mul_sum, this]
  --> ⊢ ∑ x_1 ∈ range n, x x_1 * ∑ i ∈ range n, x i * (s x_1 * (s i * A (e x_1) (e i))) = ∑ x_1 ∈ range n, x x_1 * (s x_1 * ∑ x_2 ∈ range n, x x_2 * (s x_2 * A (e x_1) (e x_2)))
  simp only [mul_sum]
  --> ⊢ ∑ x_1 ∈ range n, ∑ i ∈ range n, x x_1 * (x i * (s x_1 * (s i * A (e x_1) (e i)))) = ∑ x_1 ∈ range n, ∑ i ∈ range n, x x_1 * (s x_1 * (x i * (s i * A (e x_1) (e i))))
  exact sum_congr rfl fun _ _ => sum_congr rfl fun _ _ => by ring

theorem cover (N : ℕ) (g : ℕ → ℝ) {s : ℝ} (h0 : g 0 ≤ s) (h1 : s < g N) : ∃ i < N, g i ≤ s ∧ s ≤ g (i + 1) := by
  induction N with
  --> h1 : s < g 0  ⊢ ∃ i < 0, g i ≤ s ∧ s ≤ g (i + 1)
  | zero => linarith
  | succ N ih =>
    --> ih : s < g N → ∃ i < N, g i ≤ s ∧ s ≤ g (i + 1);  h1 : s < g (N + 1)
    --> ⊢ ∃ i < N + 1, g i ≤ s ∧ s ≤ g (i + 1)
    by_cases h : s < g N
    --> h : s < g N
    · obtain ⟨i, a, b⟩ := ih h; /-> i : ℕ;  a : i < N;  b : g i ≤ s ∧ s ≤ g (i + 1) -/ exact ⟨i, by omega, b⟩
    --> h : ¬s < g N
    · exact ⟨N, by omega, not_lt.1 h, h1.le⟩

theorem prod3 (f : ℕ → ℝ) : ∏ d ∈ range 3, f d = f 0 * f 1 * f 2 := by simp [prod_range_succ]
theorem sum3 (f : ℕ → ℝ) : ∑ d ∈ range 3, f d = f 0 + f 1 + f 2 := by simp [sum_range_succ]
theorem sum2 (f : ℕ → ℝ) : ∑ d ∈ range 2, f d = f 0 + f 1 := by simp [sum_range_succ]
theorem maxmin {α : Type*} (f : ℕ → ℕ → α) (h : ∀ i j, f i j = f j i) (i j : ℕ) : f (max i j) (min i j) = f i j := by
  rcases le_total i j with e | e <;> simp [e, h j i]
theorem amgm (a b : ℝ) {t : ℝ} (ht : 0 < t) : -(t * a ^ 2) - b ^ 2 / t ≤ 2 * (b * a) := by
  have : 2 * (b * a) - (-(t * a ^ 2) - b ^ 2 / t) = (t * a + b) ^ 2 / t := by field_simp; /-> ⊢ 2 * b * a * t - (-(a ^ 2 * t ^ 2) - b ^ 2) = (a * t + b) ^ 2 -/ ring
  rw [← sub_nonneg, this]; /-> ⊢ 0 ≤ (t * a + b) ^ 2 / t -/ positivity

end LB
end

noncomputable section
open MeasureTheory Function Finset

/-! ## Calculus on boxes -/
namespace LB

abbrev P3 := Fin 3 → ℝ

def J (lo hi : P3) (F : P3 → ℝ) : ℝ := ∫ x, F x ∂Measure.pi fun d => volume.restrict (Set.Ioc (lo d) (hi d))

variable {lo hi : P3} {F G : P3 → ℝ} {d : Fin 3}

theorem J_set (lo hi : P3) (F : P3 → ℝ) : J lo hi F = ∫ x in Set.univ.pi fun d => Set.Ioc (lo d) (hi d), F x := by
  rw [J, ← Measure.restrict_pi_pi]; /-> ⊢ (∫ (x : Fin 3 → ℝ) in Set.univ.pi fun i => Set.Ioc (lo i) (hi i), F x ∂Measure.pi fun d => volume) = … -/ rfl
theorem J_int (h : Continuous F) : Integrable F (Measure.pi fun d => volume.restrict (Set.Ioc (lo d) (hi d))) := by
  rw [← Measure.restrict_pi_pi]
  --> ⊢ Integrable F ((Measure.pi fun d => volume).restrict (Set.univ.pi fun i => Set.Ioc (lo i) (hi i)))
  exact (h.integrableOn_Icc (μ := volume) (a := lo) (b := hi)).mono_set fun x hx =>
    ⟨fun d => (hx d trivial).1.le, fun d => (hx d trivial).2⟩
theorem J_add (h : Continuous F) (h' : Continuous G) : J lo hi (fun x => F x + G x) = J lo hi F + J lo hi G :=
  integral_add (J_int h) (J_int h')
theorem J_sub (h : Continuous F) (h' : Continuous G) : J lo hi (fun x => F x - G x) = J lo hi F - J lo hi G :=
  integral_sub (J_int h) (J_int h')
theorem J_smul (c : ℝ) : J lo hi (fun x => c * F x) = c * J lo hi F := integral_const_mul _ _
theorem J_div (c : ℝ) : J lo hi (fun x => F x / c) = J lo hi F / c := integral_div _ _
theorem J_neg : J lo hi (fun x => -F x) = -J lo hi F := integral_neg _
@[simp] theorem J_zero : J lo hi (fun _ => 0) = 0 := integral_zero _ _
theorem J_sum {κ : Type*} (s : Finset κ) {F : κ → P3 → ℝ} (h : ∀ k, Continuous (F k)) :
    J lo hi (fun x => ∑ k ∈ s, F k x) = ∑ k ∈ s, J lo hi (F k) := integral_finsetSum _ fun k _ => J_int (h k)
theorem J_congr (h : ∀ x, F x = G x) : J lo hi F = J lo hi G := congrArg _ (funext h)
theorem J_mono (h : Continuous F) (h' : Continuous G) (H : ∀ x : P3, (∀ d, lo d ≤ x d ∧ x d ≤ hi d) → F x ≤ G x) :
    J lo hi F ≤ J lo hi G := by
  refine integral_mono_ae (J_int h) (J_int h') ?_
  --> ⊢ F ≤ᵐ[Measure.pi fun d => volume.restrict (Set.Ioc (lo d) (hi d))] G
  rw [← Measure.restrict_pi_pi]
  --> ⊢ F ≤ᵐ[(Measure.pi fun d => volume).restrict (Set.univ.pi fun i => Set.Ioc (lo i) (hi i))] G
  filter_upwards [ae_restrict_mem (MeasurableSet.univ_pi fun d => measurableSet_Ioc)] with x hx
  --> x : Fin 3 → ℝ;  hx : x ∈ Set.univ.pi fun i => Set.Ioc (lo i) (hi i)  ⊢ F x ≤ G x
  exact H x fun d => ⟨(hx d trivial).1.le, (hx d trivial).2⟩
theorem J_sq : 0 ≤ J lo hi fun x => F x ^ 2 := integral_nonneg fun _ => sq_nonneg _
theorem J_prod (h : lo ≤ hi) (f : Fin 3 → ℝ → ℝ) : J lo hi (fun x => ∏ d, f d (x d)) = ∏ d, ∫ t in lo d..hi d, f d t := by
  rw [J, integral_fintype_prod_eq_prod]; /-> ⊢ ∏ i, ∫ (x : ℝ) in Set.Ioc (lo i) (hi i), f i x = ∏ d, ∫ (t : ℝ) in lo d..hi d, f d t -/ simp only [intervalIntegral.integral_of_le (h _)]
theorem J_const (h : lo ≤ hi) (c : ℝ) : J lo hi (fun _ => c) = c * ∏ d, (hi d - lo d) := by
  have := J_prod h fun _ _ => 1
  --> this : (J lo hi fun x => ∏ d, 1) = ∏ d, ∫ (t : ℝ) in lo d..hi d, 1
  simp only [prod_const_one, intervalIntegral.integral_const, smul_eq_mul, mul_one] at this
  --> this : (J lo hi fun x => 1) = ∏ x, (hi x - lo x)
  rw [← this, ← J_smul, mul_one]

/-- Linearity of box integrals. -/
macro "jlin" loc:(Lean.Parser.Tactic.location)? : tactic =>
  `(tactic| simp (disch := fun_prop) only [J_add, J_sub, J_smul, J_div, J_neg, J_sum] $[$loc]?)

theorem J_bil (m n : ℕ) (a b : ℕ → ℝ) (f g : ℕ → P3 → ℝ) (w : P3 → ℝ) (hf : ∀ i, Continuous (f i))
    (hg : ∀ i, Continuous (g i)) (hw : Continuous w) :
    J lo hi (fun x => (∑ i ∈ range m, a i * f i x) * (∑ j ∈ range n, b j * g j x) * w x) =
      ∑ i ∈ range m, ∑ j ∈ range n, a i * b j * J lo hi fun x => f i x * g j x * w x := by
  rw [J_congr (G := fun x => ∑ i ∈ range m, ∑ j ∈ range n, a i * b j * (f i x * g j x * w x))]
  --> ⊢ (J lo hi fun x => ∑ i ∈ range m, ∑ j ∈ range n, a i * b j * (f i x * g j x * w x)) = …
  · jlin
  --> ⊢ ∀ (x : P3), … = ∑ i ∈ range m, ∑ j ∈ range n, a i * b j * (f i x * g j x * w x)
  · intro x; rw [sum_mul_sum]; simp only [sum_mul]
    --> x : P3  ⊢ ∑ x_1 ∈ range m, ∑ i ∈ range n, a x_1 * f x_1 x * (b i * g i x) * w x = …
    exact sum_congr rfl fun _ _ => sum_congr rfl fun _ _ => by ring

/-- The integral over the plane `x d = p`. -/
def JF (lo hi : P3) (d : Fin 3) (p : ℝ) (F : P3 → ℝ) : ℝ := J (update lo d 0) (update hi d 1) fun x => F (update x d p)

@[fun_prop] theorem cont_update {α : Type*} [TopologicalSpace α] {f : α → P3} {g : α → ℝ} (d : Fin 3)
    (hf : Continuous f) (hg : Continuous g) : Continuous fun a => update (f a) d (g a) := hf.update d hg

theorem J_fiber (d : Fin 3) (h : lo d ≤ hi d) (hF : Continuous F) :
    J lo hi F = J (update lo d 0) (update hi d 1) fun x => ∫ t in lo d..hi d, F (update x d t) := by
  have m := MB.mp_update (fun e => volume.restrict (Set.Ioc (update lo d 0 e) (update hi d 1 e)))
    (fun e => volume.restrict (Set.Ioc (lo e) (hi e))) d (by simp) (fun j hj => by simp [hj])
  --> m : MeasurePreserving (fun p => update p.1 d p.2) ((Measure.pi fun e => volume.restrict (Set.Ioc (update lo d 0 e) (update hi d 1 e))).prod (volume.restrict (Set.Ioc (lo d) (hi d)))) (Measure.pi fun e => volume.restrict (Set.Ioc (lo e) (hi e)))
  simp only [intervalIntegral.integral_of_le h, J]
  --> ⊢ (∫ (x : Fin 3 → ℝ), F x ∂Measure.pi fun d => volume.restrict (Set.Ioc (lo d) (hi d))) = ∫ (x : Fin 3 → ℝ), ∫ (t : ℝ) in Set.Ioc (lo d) (hi d), F (update x d t) ∂volume ∂Measure.pi fun d_1 => volume.restrict (Set.Ioc (update lo d 0 d_1) (update hi d 1 d_1))
  rw [← m.map_eq, integral_map m.measurable.aemeasurable hF.aestronglyMeasurable]
  --> ⊢ ∫ (x : (Fin 3 → ℝ) × ℝ), F (update x.1 d x.2) ∂(Measure.pi fun e => volume.restrict (Set.Ioc (update lo d 0 e) (update hi d 1 e))).prod (volume.restrict (Set.Ioc (lo d) (hi d))) = …
  exact integral_prod _ ((m.integrable_comp hF.aestronglyMeasurable).2 (J_int hF))

theorem cont_fiber (d : Fin 3) (a b : ℝ) (hF : Continuous F) : Continuous fun x : P3 => ∫ t in a..b, F (update x d t) :=
  intervalIntegral.continuous_parametric_intervalIntegral_of_continuous' (f := fun x t => F (update x d t))
    (hF.comp (continuous_update d)) a b

theorem J_fiber_le (d : Fin 3) (h : lo d ≤ hi d) (hF : Continuous F) (hG : Continuous G)
    (H : ∀ x : P3, ∫ t in lo d..hi d, F (update x d t) ≤ ∫ t in lo d..hi d, G (update x d t)) : J lo hi F ≤ J lo hi G := by
  rw [J_fiber d h hF, J_fiber d h hG]
  --> ⊢ (J (update lo d 0) (update hi d 1) fun x => ∫ (t : ℝ) in lo d..hi d, F (update x d t)) ≤ J (update lo d 0) (update hi d 1) fun x => ∫ (t : ℝ) in lo d..hi d, G (update x d t)
  exact J_mono (cont_fiber _ _ _ hF) (cont_fiber _ _ _ hG) fun x _ => H x

theorem J_split (lo hi : P3) (d : Fin 3) (n : ℕ) (g : ℕ → ℝ) (h : ∀ i < n, g i ≤ g (i + 1)) (hF : Continuous F) :
    J (update lo d (g 0)) (update hi d (g n)) F = ∑ i ∈ range n, J (update lo d (g i)) (update hi d (g (i + 1))) F := by
  have h0 : g 0 ≤ g n := by
    rw [← sub_nonneg, ← sum_range_sub]; /-> ⊢ 0 ≤ ∑ i ∈ range n, (g (i + 1) - g i) -/ exact sum_nonneg fun i hi => sub_nonneg.2 (h i (mem_range.1 hi))
  rw [J_fiber d (by simpa) hF, sum_congr rfl fun i hi => J_fiber d (by simpa using h i (mem_range.1 hi)) hF]
  --> ⊢ (J (update (update lo d (g 0)) d 0) (update (update hi d (g n)) d 1) fun x => ∫ (t : ℝ) in update lo d (g 0) d..update hi d (g n) d, F (update x d t)) = ∑ i ∈ range n, J (update (update lo d (g i)) d 0) (update (update hi d (g (i + 1))) d 1) fun x => ∫ (t : ℝ) in update lo d (g i) d..update hi d (g (i + 1)) d, F (update x d t)
  simp only [update_idem, update_self]
  --> ⊢ (J (update lo d 0) (update hi d 1) fun x => ∫ (t : ℝ) in g 0..g n, F (update x d t)) = ∑ x ∈ range n, J (update lo d 0) (update hi d 1) fun x_1 => ∫ (t : ℝ) in g x..g (x + 1), F (update x_1 d t)
  rw [← J_sum _ fun _ => cont_fiber _ _ _ hF]
  --> ⊢ … = J (update lo d 0) (update hi d 1) fun x => ∑ k ∈ range n, ∫ (t : ℝ) in g k..g (k + 1), F (update x d t)
  exact J_congr fun x => (intervalIntegral.sum_integral_adjacent_intervals fun _ _ =>
    (by fun_prop : Continuous fun t => F (update x d t)).intervalIntegrable _ _).symm

theorem J_split3 (n : Fin 3 → ℕ) (g : Fin 3 → ℕ → ℝ) (h : ∀ d, ∀ i < n d, g d i ≤ g d (i + 1)) (hF : Continuous F) :
    J (fun d => g d 0) (fun d => g d (n d)) F = ∑ i ∈ range (n 0), ∑ j ∈ range (n 1), ∑ k ∈ range (n 2),
      J (fun d => g d (![i, j, k] d)) (fun d => g d (![i, j, k] d + 1)) F := by
  have v : ∀ x : P3, x = ![x 0, x 1, x 2] := fun x => by ext d; /-> x : P3;  d : Fin 3  ⊢ x d = ![x 0, x 1, x 2] d -/ fin_cases d <;> rfl
  have u0 : ∀ a b c t : ℝ, update ![a, b, c] 0 t = ![t, b, c] := fun _ _ _ _ => v _
  have u1 : ∀ a b c t : ℝ, update ![a, b, c] 1 t = ![a, t, c] := fun _ _ _ _ => v _
  have u2 : ∀ a b c t : ℝ, update ![a, b, c] 2 t = ![a, b, t] := fun _ _ _ _ => v _
  have s0 := fun b c b' c' => J_split ![0, b, c] ![0, b', c'] 0 _ _ (h 0) hF
  --> s0 : ∀ (b c b' c' : ℝ), J (update ![0, b, c] 0 (g 0 0)) (update ![0, b', c'] 0 (g 0 (n 0))) F = ∑ i ∈ range (n 0), J (update ![0, b, c] 0 (g 0 i)) (update ![0, b', c'] 0 (g 0 (i + 1))) F
  have s1 := fun b c b' c' => J_split ![b, 0, c] ![b', 0, c'] 1 _ _ (h 1) hF
  --> s1 : ∀ (b c b' c' : ℝ), J (update ![b, 0, c] 1 (g 1 0)) (update ![b', 0, c'] 1 (g 1 (n 1))) F = ∑ i ∈ range (n 1), J (update ![b, 0, c] 1 (g 1 i)) (update ![b', 0, c'] 1 (g 1 (i + 1))) F
  have s2 := fun b c b' c' => J_split ![b, c, 0] ![b', c', 0] 2 _ _ (h 2) hF
  --> s2 : ∀ (b c b' c' : ℝ), J (update ![b, c, 0] 2 (g 2 0)) (update ![b', c', 0] 2 (g 2 (n 2))) F = ∑ i ∈ range (n 2), J (update ![b, c, 0] 2 (g 2 i)) (update ![b', c', 0] 2 (g 2 (i + 1))) F
  simp only [u0, u1, u2] at s0 s1 s2
  --> s0 : ∀ (b c b' c' : ℝ), J ![g 0 0, b, c] ![g 0 (n 0), b', c'] F = ∑ x ∈ range (n 0), J ![g 0 x, b, c] ![g 0 (x + 1), b', c'] F
  --> s1 : ∀ (b c b' c' : ℝ), J ![b, g 1 0, c] ![b', g 1 (n 1), c'] F = ∑ x ∈ range (n 1), J ![b, g 1 x, c] ![b', g 1 (x + 1), c'] F
  --> s2 : ∀ (b c b' c' : ℝ), J ![b, c, g 2 0] ![b', c', g 2 (n 2)] F = ∑ x ∈ range (n 2), J ![b, c, g 2 x] ![b', c', g 2 (x + 1)] F
  rw [v fun d => g d 0, v fun d => g d (n d), s0]
  --> ⊢ ∑ x ∈ range (n 0), J ![g 0 x, g 1 0, g 2 0] ![g 0 (x + 1), g 1 (n 1), g 2 (n 2)] F = …
  refine sum_congr rfl fun i _ => (s1 ..).trans (sum_congr rfl fun j _ => (s2 ..).trans (sum_congr rfl fun k _ => ?_))
  --> i : ℕ;  x✝² : i ∈ range (n 0);  j : ℕ;  x✝¹ : j ∈ range (n 1);  k : ℕ;  x✝ : k ∈ range (n 2)
  --> ⊢ J ![g 0 i, g 1 j, g 2 k] ![g 0 (i + 1), g 1 (j + 1), g 2 (k + 1)] F = …
  congr 1 <;> ext d <;> fin_cases d <;> rfl

/-- `f'` is the partial derivative of `f` in direction `d`. -/
def PD (d : Fin 3) (f f' : P3 → ℝ) : Prop := ∀ x t, HasDerivAt (fun t => f (update x d t)) (f' (update x d t)) t

variable {f g f' g' : P3 → ℝ}
theorem PD.mul (h : PD d f f') (k : PD d g g') : PD d (fun x => f x * g x) fun x => f' x * g x + f x * g' x :=
  fun x t => (h x t).mul (k x t)
theorem PD.sub (h : PD d f f') (k : PD d g g') : PD d (fun x => f x - g x) fun x => f' x - g' x :=
  fun x t => (h x t).sub (k x t)
theorem PD.sq (h : PD d f f') : PD d (fun x => f x ^ 2) fun x => 2 * f x * f' x :=
  fun x t => by simpa using (h x t).fun_pow 2
theorem PD.coord {u u' : ℝ → ℝ} (h : ∀ t, HasDerivAt u (u' t) t) : PD d (fun x => u (x d)) fun x => u' (x d) :=
  fun x t => by simpa using h t
theorem PD.sum (n : ℕ) (c : ℕ → ℝ) {f f' : ℕ → P3 → ℝ} (h : ∀ i, PD d (f i) (f' i)) :
    PD d (fun x => ∑ i ∈ range n, c i * f i x) fun x => ∑ i ∈ range n, c i * f' i x :=
  fun x t => HasDerivAt.fun_sum fun i _ => (h i x t).const_mul _

theorem J_ftc (h : lo d ≤ hi d) (p : PD d f f') (hf : Continuous f) (hf' : Continuous f') :
    J lo hi f' = JF lo hi d (hi d) f - JF lo hi d (lo d) f := by
  rw [J_fiber d h hf', JF, JF, ← J_sub (by fun_prop) (by fun_prop)]
  --> ⊢ (J (update lo d 0) (update hi d 1) fun x => ∫ (t : ℝ) in lo d..hi d, f' (update x d t)) = J (update lo d 0) (update hi d 1) fun x => f (update x d (hi d)) - f (update x d (lo d))
  exact J_congr fun x => intervalIntegral.integral_eq_sub_of_hasDerivAt (fun t _ => p x t)
    (Continuous.intervalIntegrable (by fun_prop) _ _)

structure C1 (r : P3 → ℝ) (r' : Fin 3 → P3 → ℝ) : Prop where
  c : Continuous r
  c' : ∀ d, Continuous (r' d)
  p : ∀ d, PD d r (r' d)

theorem I_add {u v : ℝ → ℝ} {a b : ℝ} (h : Continuous u) (k : Continuous v) :
    ∫ t in a..b, u t + v t = (∫ t in a..b, u t) + ∫ t in a..b, v t :=
  intervalIntegral.integral_add (h.intervalIntegrable _ _) (k.intervalIntegrable _ _)
theorem I_sub {u v : ℝ → ℝ} {a b : ℝ} (h : Continuous u) (k : Continuous v) :
    ∫ t in a..b, u t - v t = (∫ t in a..b, u t) - ∫ t in a..b, v t :=
  intervalIntegral.integral_sub (h.intervalIntegrable _ _) (k.intervalIntegrable _ _)
theorem I_mono {u v : ℝ → ℝ} {a b : ℝ} (hab : a ≤ b) (h : Continuous u) (k : Continuous v) (H : ∀ t, u t ≤ v t) :
    ∫ t in a..b, u t ≤ ∫ t in a..b, v t :=
  intervalIntegral.integral_mono hab (h.intervalIntegrable _ _) (k.intervalIntegrable _ _) H

theorem wirtinger {a b : ℝ} (hab : a < b) {u u' : ℝ → ℝ} (hu : ∀ t, HasDerivAt u (u' t) t) (hc : Continuous u')
    (h0 : ∫ t in a..b, u t = 0) : ∫ t in a..b, u t ^ 2 ≤ (b - a) ^ 2 / 9.8 * ∫ t in a..b, u' t ^ 2 := by
  have cu : Continuous u := continuous_iff_continuousAt.2 fun t => (hu t).continuousAt
  have hl := sub_pos.2 hab
  --> hl : 0 < b - a
  obtain ⟨k, hk⟩ : ∃ k, k = 3.14 / (b - a) := ⟨_, rfl⟩
  have k0 : 0 < k := by rw [hk]; /-> ⊢ 0 < 3.14 / (b - a) -/ positivity
  have k1 : k * (b - a) = 3.14 := by rw [hk]; /-> ⊢ 3.14 / (b - a) * (b - a) = 3.14 -/ field_simp
  obtain ⟨U, hU, Ua, Ub⟩ : ∃ U : ℝ → ℝ, (∀ t, HasDerivAt U (u t) t) ∧ U a = 0 ∧ U b = 0 :=
    ⟨fun t => ∫ s in a..t, u s, fun t => (cu.integral_hasStrictDerivAt a t).hasDerivAt, by simp, h0⟩
  obtain ⟨w, hw⟩ : ∃ w : ℝ → ℝ, ∀ t ∈ Set.Icc a b, HasDerivAt w (k ^ 2 + w t ^ 2) t := by
    refine ⟨fun t => k * Real.tan (k * (t - (a + b) / 2)), fun t ht => ?_⟩
    --> t : ℝ;  ht : t ∈ Set.Icc a b
    --> ⊢ HasDerivAt (fun t => k * Real.tan (k * (t - (a + b) / 2))) (k ^ 2 + (fun t => k * Real.tan (k * (t - (a + b) / 2))) t ^ 2) t
    have c : Real.cos (k * (t - (a + b) / 2)) ≠ 0 := (Real.cos_pos_of_mem_Ioo
      ⟨by nlinarith [Real.pi_gt_d2, ht.1], by nlinarith [Real.pi_gt_d2, ht.2]⟩).ne'
    refine (((Real.hasDerivAt_tan c).comp t (((hasDerivAt_id' t).sub_const _).const_mul k)).const_mul k).congr_deriv ?_
    --> ⊢ k * (1 / Real.cos (k * (t - (a + b) / 2)) ^ 2 * (k * 1)) = k ^ 2 + …
    rw [← Real.inv_one_add_tan_sq c]; simp; /-> ⊢ k * ((1 + Real.tan (k * (t - (a + b) / 2)) ^ 2) * k) = k ^ 2 + (k * Real.tan (k * (t - (a + b) / 2))) ^ 2 -/ ring
  have D := fun t ht => ((hw t ht).mul ((hU t).mul (hU t))).add (((hU t).mul (hu t)).const_mul 2)
  --> D : ∀ t ∈ Set.Icc a b, HasDerivAt (w * (U * U) + fun y => 2 * (U * u) y) ((k ^ 2 + w t ^ 2) * (U * U) t + w t * (u t * U t + U t * u t) + 2 * (u t * u t + U t * u' t)) t
  have := intervalIntegral.integral_le_sub_of_hasDeriv_right_of_le (φ := fun t => u t ^ 2 - 1 / k ^ 2 * u' t ^ 2) hab.le
    (fun t ht => (D t ht).continuousAt.continuousWithinAt) (fun t ht => (D t (Set.Ioo_subset_Icc_self ht)).hasDerivWithinAt)
    (Continuous.integrableOn_Icc (by fun_prop)) (fun t _ => by
      --> t : ℝ;  x✝ : t ∈ Set.Ioo a b
      --> ⊢ u t ^ 2 - 1 / k ^ 2 * u' t ^ 2 ≤ (k ^ 2 + w t ^ 2) * (U * U) t + w t * (u t * U t + U t * u t) + 2 * (u t * u t + U t * u' t)
      have : (k * U t + u' t / k) ^ 2 = k ^ 2 * U t ^ 2 + 2 * U t * u' t + 1 / k ^ 2 * u' t ^ 2 := by field_simp; /-> ⊢ (k ^ 2 * U t + u' t) ^ 2 = k ^ 2 * U t * (k ^ 2 * U t + u' t * 2) + u' t ^ 2 -/ ring
      simp only [Pi.mul_apply]
      --> ⊢ u t ^ 2 - 1 / k ^ 2 * u' t ^ 2 ≤ (k ^ 2 + w t ^ 2) * (U t * U t) + w t * (u t * U t + U t * u t) + 2 * (u t * u t + U t * u' t)
      nlinarith [sq_nonneg (k * U t + u' t / k), sq_nonneg (w t * U t + u t)])
  --> this : ∫ (y : ℝ) in a..b, u y ^ 2 - 1 / k ^ 2 * u' y ^ 2 ≤ (w * (U * U) + fun y => 2 * (U * u) y) b - (w * (U * U) + fun y => 2 * (U * u) y) a
  rw [I_sub (by fun_prop) (by fun_prop), intervalIntegral.integral_const_mul] at this
  --> this : (∫ (t : ℝ) in a..b, u t ^ 2) - 1 / k ^ 2 * ∫ (x : ℝ) in a..b, u' x ^ 2 ≤ …
  simp only [Pi.mul_apply, Pi.add_apply, Ua, Ub, mul_zero, zero_mul, sub_self, sub_nonpos] at this
  --> this : ∫ (t : ℝ) in a..b, u t ^ 2 ≤ 1 / k ^ 2 * ∫ (x : ℝ) in a..b, u' x ^ 2
  refine this.trans (mul_le_mul_of_nonneg_right ?_ (intervalIntegral.integral_nonneg hab.le fun _ _ => sq_nonneg _))
  --> ⊢ 1 / k ^ 2 ≤ (b - a) ^ 2 / 9.8
  rw [div_le_div_iff₀ (by positivity) (by norm_num), ← mul_pow, mul_comm _ k, k1]; /-> ⊢ 1 * 9.8 ≤ 3.14 ^ 2 -/ norm_num

theorem poincare (h : ∀ d, lo d < hi d) {r r'} (hr : C1 r r') :
    J lo hi (fun x => r x ^ 2) - J lo hi r ^ 2 / ∏ d, (hi d - lo d) ≤ ∑ d, (hi d - lo d) ^ 2 / 9.8 * J lo hi fun x => r' d x ^ 2 := by
  obtain ⟨c, c', p⟩ := hr
  --> c : Continuous r;  c' : ∀ (d : Fin 3), Continuous (r' d);  p : ∀ (d : Fin 3), PD d r (r' d)
  have key : ∀ S : Finset (Fin 3), ∃ g : P3 → ℝ, Continuous g ∧ (∀ d ∈ S, ∀ x t, g (update x d t) = g x) ∧
      J lo hi (fun x => (r x - g x) ^ 2) ≤ ∑ d ∈ S, (hi d - lo d) ^ 2 / 9.8 * J lo hi fun x => r' d x ^ 2 := by
    intro S
    --> S : Finset (Fin 3)
    induction S using Finset.induction_on with
    --> ⊢ ∃ g, Continuous g ∧ (∀ d ∈ ∅, …) ∧ (J lo hi fun x => (r x - g x) ^ 2) ≤ ∑ d ∈ ∅, …
    | empty => exact ⟨r, c, by simp, by simp⟩
    | insert d S hd ih =>
      --> d : Fin 3;  hd : d ∉ S
      --> ih : ∃ g, Continuous g ∧ (∀ d ∈ S, ∀ (x : Fin 3 → ℝ) (t : ℝ), g (update x d t) = g x) ∧ (J lo hi fun x => (r x - g x) ^ 2) ≤ ∑ d ∈ S, (hi d - lo d) ^ 2 / 9.8 * J lo hi fun x => r' d x ^ 2
      --> ⊢ ∃ g, Continuous g ∧ (∀ d_1 ∈ insert d S, ∀ (x : Fin 3 → ℝ) (t : ℝ), g (update x d_1 t) = g x) ∧ (J lo hi fun x => (r x - g x) ^ 2) ≤ ∑ d ∈ insert d S, …
      obtain ⟨g, cg, ig, hg⟩ := ih
      --> g : P3 → ℝ;  cg : Continuous g;  ig : ∀ d ∈ S, ∀ (x : Fin 3 → ℝ) (t : ℝ), g (update x d t) = g x
      --> hg : (J lo hi fun x => (r x - g x) ^ 2) ≤ ∑ d ∈ S, (hi d - lo d) ^ 2 / 9.8 * J lo hi fun x => r' d x ^ 2
      have cm := (cont_fiber d (lo d) (hi d) cg).div_const (hi d - lo d)
      --> cm : Continuous fun x => (∫ (t : ℝ) in lo d..hi d, g (update x d t)) / (hi d - lo d)
      refine ⟨_, cm, fun e he x t => ?_, ?_⟩
      --> e : Fin 3;  he : e ∈ insert d S;  x : Fin 3 → ℝ;  t : ℝ
      --> ⊢ (∫ (t_1 : ℝ) in lo d..hi d, g (update (update x e t) d t_1)) / (hi d - lo d) = (∫ (t : ℝ) in lo d..hi d, g (update x d t)) / (hi d - lo d)
      · rcases mem_insert.1 he with rfl | he
        --> hd : e ∉ S;  cm : Continuous fun x => (∫ (t : ℝ) in lo e..hi e, g (update x e t)) / (hi e - lo e)
        --> he : e ∈ insert e S
        --> ⊢ (∫ (t_1 : ℝ) in lo e..hi e, g (update (update x e t) e t_1)) / (hi e - lo e) = (∫ (t : ℝ) in lo e..hi e, g (update x e t)) / (hi e - lo e)
        · simp
        --> he : e ∈ S
        · simp only [update_comm (fun h : e = d => hd (h ▸ he)), ig e he]
      --> ⊢ (J lo hi fun x => (r x - (∫ (t : ℝ) in lo d..hi d, g (update x d t)) / (hi d - lo d)) ^ 2) ≤ …
      rw [sum_insert hd]
      --> ⊢ … ≤ ((hi d - lo d) ^ 2 / 9.8 * J lo hi fun x => r' d x ^ 2) + ∑ x ∈ S, (hi x - lo x) ^ 2 / 9.8 * J lo hi fun x_1 => r' x x_1 ^ 2
      refine le_trans ?_ (add_le_add le_rfl hg)
      --> ⊢ … ≤ … + J lo hi fun x => (r x - g x) ^ 2
      rw [← J_smul, ← J_add (by fun_prop) (by fun_prop)]
      --> ⊢ … ≤ J lo hi fun x => (hi d - lo d) ^ 2 / 9.8 * r' d x ^ 2 + (r x - g x) ^ 2
      refine J_fiber_le d (h d).le ((c.sub cm).pow 2) (by fun_prop) fun x => ?_
      --> x : P3
      --> ⊢ ∫ (t : ℝ) in lo d..hi d, (r (update x d t) - (∫ (t_1 : ℝ) in lo d..hi d, g (update (update x d t) d t_1)) / (hi d - lo d)) ^ 2 ≤ ∫ (t : ℝ) in lo d..hi d, (hi d - lo d) ^ 2 / 9.8 * r' d (update x d t) ^ 2 + (r (update x d t) - g (update x d t)) ^ 2
      simp only [update_idem]
      --> ⊢ ∫ (t : ℝ) in lo d..hi d, (r (update x d t) - (∫ (t : ℝ) in lo d..hi d, g (update x d t)) / (hi d - lo d)) ^ 2 ≤ …
      have hl := (sub_pos.2 (h d)).ne'
      --> hl : hi d - lo d ≠ 0
      have z : ∀ f : P3 → ℝ, Continuous f → ∫ t in lo d..hi d, (f (update x d t) - (∫ t in lo d..hi d, f (update x d t)) / (hi d - lo d)) = 0 := by
        intro f hf; /-> f : P3 → ℝ;  hf : Continuous f -/ rw [I_sub (by fun_prop) (by fun_prop), intervalIntegral.integral_const, smul_eq_mul, mul_div_cancel₀ _ hl, sub_self]
      have z1 := z r c
      --> z1 : ∫ (t : ℝ) in lo d..hi d, r (update x d t) - (∫ (t : ℝ) in lo d..hi d, r (update x d t)) / (hi d - lo d) = 0
      have z2 := z g cg
      --> z2 : ∫ (t : ℝ) in lo d..hi d, g (update x d t) - (∫ (t : ℝ) in lo d..hi d, g (update x d t)) / (hi d - lo d) = 0
      generalize (∫ t in lo d..hi d, r (update x d t)) / (hi d - lo d) = A at z1
      --> A : ℝ;  z1 : ∫ (t : ℝ) in lo d..hi d, r (update x d t) - A = 0
      generalize (∫ t in lo d..hi d, g (update x d t)) / (hi d - lo d) = B at z2 ⊢
      --> B : ℝ;  z2 : ∫ (t : ℝ) in lo d..hi d, g (update x d t) - B = 0
      --> ⊢ ∫ (t : ℝ) in lo d..hi d, (r (update x d t) - B) ^ 2 ≤ …
      have w := wirtinger (h d) (fun t => (p d x t).sub_const A) (by fun_prop) z1
      --> w : ∫ (t : ℝ) in lo d..hi d, (r (update x d t) - A) ^ 2 ≤ (hi d - lo d) ^ 2 / 9.8 * ∫ (t : ℝ) in lo d..hi d, r' d (update x d t) ^ 2
      have := I_mono (u := fun t => (r (update x d t) - B) ^ 2) (v := fun t => (r (update x d t) - A) ^ 2 +
        (r (update x d t) - g (update x d t)) ^ 2 + 2 * (A - B) * (g (update x d t) - B)) (h d).le (by fun_prop) (by fun_prop)
        fun t => by nlinarith [sq_nonneg (r (update x d t) - g (update x d t) - (A - B))]
      --> this : ∫ (t : ℝ) in lo d..hi d, (r (update x d t) - B) ^ 2 ≤ ∫ (t : ℝ) in lo d..hi d, (r (update x d t) - A) ^ 2 + (r (update x d t) - g (update x d t)) ^ 2 + 2 * (A - B) * (g (update x d t) - B)
      rw [I_add (by fun_prop) (by fun_prop), I_add (by fun_prop) (by fun_prop), intervalIntegral.integral_const_mul, z2] at this
      --> this : … ≤ ((∫ (t : ℝ) in lo d..hi d, (r (update x d t) - A) ^ 2) + ∫ (t : ℝ) in lo d..hi d, …) + 2 * (A - B) * 0
      rw [I_add (by fun_prop) (by fun_prop), intervalIntegral.integral_const_mul]
      --> ⊢ … ≤ ((hi d - lo d) ^ 2 / 9.8 * ∫ (x_1 : ℝ) in lo d..hi d, r' d (update x d x_1) ^ 2) + ∫ (t : ℝ) in lo d..hi d, …
      linarith
  obtain ⟨g, -, ig, hg⟩ := key univ
  --> g : P3 → ℝ;  ig : ∀ d ∈ univ, ∀ (x : Fin 3 → ℝ) (t : ℝ), g (update x d t) = g x
  --> hg : (J lo hi fun x => (r x - g x) ^ 2) ≤ ∑ d, (hi d - lo d) ^ 2 / 9.8 * J lo hi fun x => r' d x ^ 2
  have e : ∀ x, g x = g 0 := fun x => by
    --> x : P3  ⊢ g x = g 0
    rw [← ig 0 (mem_univ _) x 0, ← ig 1 (mem_univ _) (update _ _ _) 0, ← ig 2 (mem_univ _) (update _ _ _) 0]
    --> ⊢ g (update (update (update x 0 0) 1 0) 2 0) = g 0
    congr 1; ext d; /-> d : Fin 3  ⊢ update (update (update x 0 0) 1 0) 2 0 d = 0 d -/ fin_cases d <;> rfl
  refine le_trans ?_ hg
  --> ⊢ (J lo hi fun x => r x ^ 2) - J lo hi r ^ 2 / ∏ d, (hi d - lo d) ≤ J lo hi fun x => (r x - g x) ^ 2
  rw [J_congr (F := fun x => (r x - g x) ^ 2) (G := fun x => r x ^ 2 - 2 * g 0 * r x + g 0 ^ 2) fun x => by rw [e x]; /-> x : P3  ⊢ (r x - g 0) ^ 2 = r x ^ 2 - 2 * g 0 * r x + g 0 ^ 2 -/ ring]
  --> ⊢ … ≤ J lo hi fun x => r x ^ 2 - 2 * g 0 * r x + g 0 ^ 2
  jlin
  --> ⊢ … ≤ (J lo hi fun x => r x ^ 2) - 2 * g 0 * J lo hi r + J lo hi fun x => g 0 ^ 2
  rw [J_const fun d => (h d).le]
  --> ⊢ … ≤ … + g 0 ^ 2 * ∏ d, (hi d - lo d)
  have v : 0 < ∏ d, (hi d - lo d) := prod_pos fun d _ => sub_pos.2 (h d)
  generalize ∏ d, (hi d - lo d) = V at v
  --> V : ℝ;  v : 0 < V  ⊢ (J lo hi fun x => r x ^ 2) - J lo hi r ^ 2 / V ≤ … + g 0 ^ 2 * V
  have : 2 * g 0 * J lo hi r - g 0 ^ 2 * V ≤ J lo hi r ^ 2 / V := by
    rw [le_div_iff₀ v]; /-> ⊢ (2 * g 0 * J lo hi r - g 0 ^ 2 * V) * V ≤ J lo hi r ^ 2 -/ nlinarith [sq_nonneg (J lo hi r - g 0 * V)]
  linarith

theorem var_nonneg (h : ∀ d, lo d < hi d) {r : P3 → ℝ} (c : Continuous r) :
    J lo hi r ^ 2 / ∏ d, (hi d - lo d) ≤ J lo hi fun x => r x ^ 2 := by
  have v : 0 < ∏ d, (hi d - lo d) := prod_pos fun d _ => sub_pos.2 (h d)
  obtain ⟨a, ha⟩ : ∃ a, J lo hi r = a * ∏ d, (hi d - lo d) := ⟨_, (div_mul_cancel₀ _ v.ne').symm⟩
  have := J_mono (lo := lo) (hi := hi) (F := fun x => 2 * a * r x - a ^ 2) (G := fun x => r x ^ 2) (by fun_prop) (by fun_prop)
    fun x _ => by nlinarith [sq_nonneg (r x - a)]
  --> this : (J lo hi fun x => 2 * a * r x - a ^ 2) ≤ J lo hi fun x => r x ^ 2
  jlin at this
  --> this : (2 * a * J lo hi r - J lo hi fun x => a ^ 2) ≤ J lo hi fun x => r x ^ 2
  rw [J_const fun d => (h d).le] at this
  --> this : 2 * a * J lo hi r - a ^ 2 * ∏ d, (hi d - lo d) ≤ J lo hi fun x => r x ^ 2
  refine le_trans (le_of_eq ?_) this
  --> ⊢ J lo hi r ^ 2 / ∏ d, (hi d - lo d) = 2 * a * J lo hi r - a ^ 2 * ∏ d, (hi d - lo d)
  rw [ha]; field_simp; /-> ⊢ a ^ 2 = a ^ 2 * (2 - 1) -/ ring

/-- A flux that is linear across the box bounds the kinetic energy from below. -/
theorem flux (h : ∀ d, lo d < hi d) {r r'} (hr : C1 r r') (d : Fin 3) (A B : ℝ) {τ : ℝ} (ht : 0 < τ) :
    2 * (B * JF lo hi d (hi d) r - A * JF lo hi d (lo d) r) - 2 * (B - A) / (hi d - lo d) * J lo hi r -
      (A ^ 2 + A * B + B ^ 2) / (3 * τ) * ∏ d, (hi d - lo d) ≤ τ * J lo hi fun x => r' d x ^ 2 := by
  obtain ⟨c, c', p⟩ := hr
  --> c : Continuous r;  c' : ∀ (d : Fin 3), Continuous (r' d);  p : ∀ (d : Fin 3), PD d r (r' d)
  have hl := (sub_pos.2 (h d)).ne'
  --> hl : hi d - lo d ≠ 0
  obtain ⟨k, rfl⟩ : ∃ k, B = A + k * (hi d - lo d) := ⟨(B - A) / (hi d - lo d), by field_simp; /-> ⊢ B = A + (B - A) -/ ring⟩
  --> ⊢ 2 * ((A + k * (hi d - lo d)) * JF lo hi d (hi d) r - A * JF lo hi d (lo d) r) - 2 * (A + k * (hi d - lo d) - A) / (hi d - lo d) * J lo hi r - (A ^ 2 + A * (A + k * (hi d - lo d)) + (A + k * (hi d - lo d)) ^ 2) / (3 * τ) * ∏ d, (hi d - lo d) ≤ τ * J lo hi fun x => r' d x ^ 2
  have e1 := J_ftc (lo := lo) (hi := hi) (h d).le ((PD.coord (u := fun t => A + k * (t - lo d)) (u' := fun _ => k)
    fun t => by simpa using (((hasDerivAt_id' t).sub_const (lo d)).const_mul k).const_add A).mul (p d)) (by fun_prop) (by fun_prop)
  --> e1 : (J lo hi fun x => k * r x + (A + k * (x d - lo d)) * r' d x) = (JF lo hi d (hi d) fun x => (A + k * (x d - lo d)) * r x) - JF lo hi d (lo d) fun x => (A + k * (x d - lo d)) * r x
  simp only [JF, update_self, J_smul] at e1
  --> e1 : … = ((A + k * (hi d - lo d)) * J (update lo d 0) (update hi d 1) fun x => r (update x d (hi d))) - (A + k * (lo d - lo d)) * J (update lo d 0) (update hi d 1) fun x => r (update x d (lo d))
  rw [J_add (by fun_prop) (by fun_prop), J_smul] at e1
  --> e1 : (k * J lo hi r + J lo hi fun x => (A + k * (x d - lo d)) * r' d x) = …
  have e2 : J lo hi (fun x => (A + k * (x d - lo d)) ^ 2) ≤
      J lo hi fun _ => (A ^ 2 + A * (A + k * (hi d - lo d)) + (A + k * (hi d - lo d)) ^ 2) / 3 := by
    refine J_fiber_le d (h d).le (by fun_prop) (by fun_prop) fun x => le_of_eq ?_
    --> x : P3  ⊢ ∫ (t : ℝ) in lo d..hi d, (A + k * (update x d t d - lo d)) ^ 2 = ∫ (t : ℝ) in lo d..hi d, …
    simp only [update_self]
    --> ⊢ ∫ (t : ℝ) in lo d..hi d, (A + k * (t - lo d)) ^ 2 = …
    rw [intervalIntegral.integral_comp_sub_right (fun t => (A + k * t) ^ 2)]
    --> ⊢ ∫ (x : ℝ) in lo d - lo d..hi d - lo d, (A + k * x) ^ 2 = …
    have : ∀ t, (A + k * t) ^ 2 = A ^ 2 + 2 * A * k * t + k ^ 2 * t ^ 2 := fun t => by ring
    simp only [this]
    --> ⊢ ∫ (x : ℝ) in lo d - lo d..hi d - lo d, A ^ 2 + 2 * A * k * x + k ^ 2 * x ^ 2 = ∫ (t : ℝ) in lo d..hi d, (A ^ 2 + A * (A + k * (hi d - lo d)) + (A ^ 2 + 2 * A * k * (hi d - lo d) + k ^ 2 * (hi d - lo d) ^ 2)) / 3
    rw [I_add (by fun_prop) (by fun_prop), I_add (by fun_prop) (by fun_prop), intervalIntegral.integral_const_mul, intervalIntegral.integral_const_mul]
    --> ⊢ ((∫ (t : ℝ) in lo d - lo d..hi d - lo d, A ^ 2) + 2 * A * k * ∫ (x : ℝ) in lo d - lo d..hi d - lo d, x) + k ^ 2 * ∫ (x : ℝ) in lo d - lo d..hi d - lo d, x ^ 2 = …
    simp; /-> ⊢ (hi d - lo d) * A ^ 2 + 2 * A * k * ((hi d - lo d) ^ 2 / 2) + k ^ 2 * ((hi d - lo d) ^ 3 / (2 + 1)) = ((hi d - lo d) * A ^ 2 + A * ((hi d - lo d) * A + k * ((hi d - lo d) * hi d - (hi d - lo d) * lo d)) + ((hi d - lo d) * A ^ 2 + 2 * A * k * ((hi d - lo d) * hi d - (hi d - lo d) * lo d) + k ^ 2 * ((hi d - lo d) * (hi d - lo d) ^ 2))) / 3 -/ ring
  --> e2 : (J lo hi fun x => (A + k * (x d - lo d)) ^ 2) ≤ J lo hi fun x => (A ^ 2 + A * (A + k * (hi d - lo d)) + (A + k * (hi d - lo d)) ^ 2) / 3
  rw [J_const fun d => (h d).le] at e2
  --> e2 : … ≤ … * ∏ d, (hi d - lo d)
  have := J_mono (lo := lo) (hi := hi) (F := fun x => 2 * τ * ((A + k * (x d - lo d)) * r' d x) - (A + k * (x d - lo d)) ^ 2)
    (G := fun x => τ ^ 2 * r' d x ^ 2) (by fun_prop) (by fun_prop) fun x _ => by nlinarith [sq_nonneg (τ * r' d x - (A + k * (x d - lo d)))]
  --> this : (J lo hi fun x => 2 * τ * ((A + k * (x d - lo d)) * r' d x) - (A + k * (x d - lo d)) ^ 2) ≤ J lo hi fun x => τ ^ 2 * r' d x ^ 2
  jlin at this
  --> this : ((2 * τ * J lo hi fun x => (A + k * (x d - lo d)) * r' d x) - J lo hi fun x => (A + k * (x d - lo d)) ^ 2) ≤ τ ^ 2 * J lo hi fun x => r' d x ^ 2
  refine le_of_mul_le_mul_left ?_ ht
  --> ⊢ τ * (… - …) ≤ τ * (τ * J lo hi fun x => r' d x ^ 2)
  simp only [JF]
  --> ⊢ τ * (2 * (((A + k * (hi d - lo d)) * J (update lo d 0) (update hi d 1) fun x => r (update x d (hi d))) - A * J (update lo d 0) (update hi d 1) fun x => r (update x d (lo d))) - … - …) ≤ …
  have a1 : 2 * (A + k * (hi d - lo d) - A) / (hi d - lo d) = 2 * k := by field_simp; /-> ⊢ A + k * (hi d - lo d) - A = k * (hi d - lo d) -/ ring
  have a2 : ∀ X V : ℝ, τ * (X / (3 * τ) * V) = X / 3 * V := fun _ _ => by field_simp
  rw [a1, mul_sub τ, a2]
  --> ⊢ τ * (… - 2 * k * J lo hi r) - … / 3 * ∏ d, (hi d - lo d) ≤ …
  have := congrArg (τ * ·) e1
  --> this : τ * (k * J lo hi r + …) = τ * (((A + k * (hi d - lo d)) * J (update lo d 0) (update hi d 1) fun x => r (update x d (hi d))) - (A + k * (lo d - lo d)) * J (update lo d 0) (update hi d 1) fun x => r (update x d (lo d)))
  linarith

def traceW (lo hi t : ℝ) : ℝ := (Real.exp (4 * (t - hi)) + Real.exp (4 * (lo - t))) / (1 - Real.exp (4 * (lo - hi)))
@[fun_prop] theorem traceW_cont (lo hi : ℝ) : Continuous (traceW lo hi) := by unfold traceW; /-> ⊢ Continuous fun t => (Real.exp (4 * (t - hi)) + Real.exp (4 * (lo - t))) / (1 - Real.exp (4 * (lo - hi))) -/ fun_prop
theorem trace_den {a b : ℝ} (h : a < b) : 0 < 1 - Real.exp (4 * (a - b)) := sub_pos.2 (Real.exp_lt_one_iff.2 (by linarith))

theorem trace (h : lo d < hi d) {r r'} (hr : C1 r r') {w : P3 → ℝ} (cw : Continuous w) (w0 : ∀ x, 0 ≤ w x)
    (iw : ∀ x t, w (update x d t) = w x) :
    JF lo hi d (lo d) (fun x => w x * r x ^ 2) + JF lo hi d (hi d) (fun x => w x * r x ^ 2) ≤
      J lo hi fun x => traceW (lo d) (hi d) (x d) * w x * ((4 + 1 / 0.3) * r x ^ 2 + 0.3 * r' d x ^ 2) := by
  obtain ⟨c, c', p⟩ := hr
  --> c : Continuous r;  c' : ∀ (d : Fin 3), Continuous (r' d);  p : ∀ (d : Fin 3), PD d r (r' d)
  have q := trace_den h
  --> q : 0 < 1 - Real.exp (4 * (lo d - hi d))
  have pw : PD d w fun _ => 0 := fun x t => by simpa only [iw] using hasDerivAt_const t _
  --> pw : PD d w fun x => 0
  have e1 := J_ftc (lo := lo) (hi := hi) h.le ((PD.coord fun t => (((((hasDerivAt_id' t).sub_const (hi d)).const_mul 4).exp.fun_sub
    (((hasDerivAt_id' t).const_sub (lo d)).const_mul 4).exp).div_const (1 - Real.exp (4 * (lo d - hi d))))).mul (pw.mul (p d).sq))
    (by fun_prop) (by fun_prop)
  simp only [JF, update_self, J_smul, sub_self, mul_zero, Real.exp_zero, div_self q.ne'] at e1
  rw [← neg_sub 1 (Real.exp _), neg_div, div_self q.ne'] at e1
  refine le_trans (le_of_eq ?_) (e1.symm.le.trans (J_mono (by fun_prop) (by fun_prop) fun x _ => ?_))
  --> ⊢ … = (1 * J (update lo d 0) (update hi d 1) fun x => w (update x d (hi d)) * r (update x d (hi d)) ^ 2) - -1 * J (update lo d 0) (update hi d 1) fun x => w (update x d (lo d)) * r (update x d (lo d)) ^ 2
  · simp only [JF]; /-> ⊢ ((J (update lo d 0) (update hi d 1) …) + J (update lo d 0) (update hi d 1) fun x => w (update x d (hi d)) * r (update x d (hi d)) ^ 2) = (1 * J (update lo d 0) (update hi d 1) fun x => w (update x d (hi d)) * r (update x d (hi d)) ^ 2) - -1 * J (update lo d 0) (update hi d 1) fun x => w (update x d (lo d)) * r (update x d (lo d)) ^ 2 -/ ring
  --> x : P3;  x✝ : ∀ (d : Fin 3), lo d ≤ x d ∧ x d ≤ hi d
  --> ⊢ (Real.exp (4 * (x d - hi d)) * (4 * 1) - Real.exp (4 * (lo d - x d)) * (4 * -1)) / (1 - Real.exp (4 * (lo d - hi d))) * (w x * r x ^ 2) + (Real.exp (4 * (x d - hi d)) - Real.exp (4 * (lo d - x d))) / (1 - Real.exp (4 * (lo d - hi d))) * (0 * r x ^ 2 + w x * (2 * r x * r' d x)) ≤ …
  · simp only [traceW, div_mul_eq_mul_div, ← add_div]
    --> ⊢ (… * (w x * r x ^ 2) + … * …) / (1 - Real.exp (4 * (lo d - hi d))) ≤ (Real.exp (4 * (x d - hi d)) + Real.exp (4 * (lo d - x d))) * w x * … / (1 - Real.exp (4 * (lo d - hi d)))
    refine div_le_div_of_nonneg_right ?_ q.le
    --> ⊢ (Real.exp (4 * (x d - hi d)) * (4 * 1) - Real.exp (4 * (lo d - x d)) * (4 * -1)) * (w x * r x ^ 2) + (Real.exp (4 * (x d - hi d)) - Real.exp (4 * (lo d - x d))) * (0 * r x ^ 2 + w x * (2 * r x * r' d x)) ≤ (Real.exp (4 * (x d - hi d)) + Real.exp (4 * (lo d - x d))) * w x * ((4 + 1 / 0.3) * r x ^ 2 + 0.3 * r' d x ^ 2)
    have a := mul_nonneg (Real.exp_pos (4 * (x d - hi d))).le (w0 x)
    --> a : 0 ≤ Real.exp (4 * (x d - hi d)) * w x
    have b := mul_nonneg (Real.exp_pos (4 * (lo d - x d))).le (w0 x)
    --> b : 0 ≤ Real.exp (4 * (lo d - x d)) * w x
    have a1 := mul_nonneg a (sq_nonneg (r x - 0.3 * r' d x))
    --> a1 : 0 ≤ Real.exp (4 * (x d - hi d)) * w x * (r x - 0.3 * r' d x) ^ 2
    have b1 := mul_nonneg b (sq_nonneg (r x + 0.3 * r' d x))
    --> b1 : 0 ≤ Real.exp (4 * (lo d - x d)) * w x * (r x + 0.3 * r' d x) ^ 2
    norm_num at a1 b1 ⊢
    --> a1 : 0 ≤ Real.exp (4 * (x d - hi d)) * w x * (r x - 3 / 10 * r' d x) ^ 2
    --> b1 : 0 ≤ Real.exp (4 * (lo d - x d)) * w x * (r x + 3 / 10 * r' d x) ^ 2
    --> ⊢ (Real.exp (4 * (x d - hi d)) * 4 + Real.exp (4 * (lo d - x d)) * 4) * (w x * r x ^ 2) + … * (w x * (2 * r x * r' d x)) ≤ … * (22 / 3 * r x ^ 2 + 3 / 10 * r' d x ^ 2)
    linarith

theorem agmon1 {a b k : ℝ} (hab : a < b) (k0 : 0 < k) {u u' : ℝ → ℝ} (hu : ∀ t, HasDerivAt u (u' t) t) (hc : Continuous u')
    {x : ℝ} (h1 : a ≤ x) (h2 : x ≤ b) :
    u x ^ 2 ≤ (∫ t in a..b, u t ^ 2) / (b - a) + k * (∫ t in a..b, u t ^ 2) + (∫ t in a..b, u' t ^ 2) / k := by
  have cu : Continuous u := continuous_iff_continuousAt.2 fun t => (hu t).continuousAt
  have hl := sub_pos.2 hab
  --> hl : 0 < b - a
  have key : ∀ c p q, p ≤ q → (∀ t ∈ Set.Ioo p q, |t - c| ≤ b - a) →
      (q - c) * u q ^ 2 - (p - c) * u p ^ 2 ≤ ∫ t in p..q, u t ^ 2 + (b - a) * (k * u t ^ 2 + u' t ^ 2 / k) := by
    intro c p q hpq H
    --> c p q : ℝ;  hpq : p ≤ q;  H : ∀ t ∈ Set.Ioo p q, |t - c| ≤ b - a
    refine intervalIntegral.sub_le_integral_of_hasDeriv_right_of_le (g := fun t => (t - c) * u t ^ 2) hpq (by fun_prop)
      (fun t _ => (((hasDerivAt_id' t).sub_const c).mul ((hu t).fun_pow 2)).hasDerivWithinAt)
      (Continuous.integrableOn_Icc (by fun_prop)) fun t ht => ?_
    --> t : ℝ;  ht : t ∈ Set.Ioo p q
    --> ⊢ 1 * u t ^ 2 + (t - c) * (↑2 * u t ^ (2 - 1) * u' t) ≤ u t ^ 2 + (b - a) * (k * u t ^ 2 + u' t ^ 2 / k)
    have e : ∀ s : ℝ, s ^ 2 = 1 → 0 ≤ k * u t ^ 2 + u' t ^ 2 / k + 2 * s * u t * u' t := fun s hs => by
      --> s : ℝ;  hs : s ^ 2 = 1  ⊢ 0 ≤ k * u t ^ 2 + u' t ^ 2 / k + 2 * s * u t * u' t
      have : k * u t ^ 2 + u' t ^ 2 / k + 2 * s * u t * u' t = (k * u t + s * u' t) ^ 2 / k := by
        field_simp; /-> ⊢ k ^ 2 * u t ^ 2 + u' t ^ 2 + k * u t * u' t * 2 * s = (k * u t + u' t * s) ^ 2 -/ linear_combination (-u' t ^ 2) * hs
      rw [this]; /-> ⊢ 0 ≤ (k * u t + s * u' t) ^ 2 / k -/ positivity
    obtain ⟨l1, l2⟩ := abs_le.1 (H t ht)
    --> l1 : -(b - a) ≤ t - c;  l2 : t - c ≤ b - a
    have a1 := mul_nonneg (sub_nonneg.2 l2) (e 1 (by simp))
    --> a1 : 0 ≤ (b - a - (t - c)) * (k * u t ^ 2 + u' t ^ 2 / k + 2 * 1 * u t * u' t)
    have a2 := mul_nonneg (sub_nonneg.2 l1) (e (-1) (by simp))
    --> a2 : 0 ≤ (t - c - -(b - a)) * (k * u t ^ 2 + u' t ^ 2 / k + 2 * -1 * u t * u' t)
    norm_num; /-> ⊢ (t - c) * (2 * u t * u' t) ≤ (b - a) * (k * u t ^ 2 + u' t ^ 2 / k) -/ linarith
  have := add_le_add (key a a x h1 fun t ht => abs_le.2 ⟨by linarith [ht.1], by linarith [ht.2]⟩)
    (key b x b h2 fun t ht => abs_le.2 ⟨by linarith [ht.1], by linarith [ht.2]⟩)
  --> this : (x - a) * u x ^ 2 - (a - a) * u a ^ 2 + ((b - b) * u b ^ 2 - (x - b) * u x ^ 2) ≤ (∫ (t : ℝ) in a..x, u t ^ 2 + (b - a) * (k * u t ^ 2 + u' t ^ 2 / k)) + ∫ (t : ℝ) in x..b, u t ^ 2 + (b - a) * (k * u t ^ 2 + u' t ^ 2 / k)
  rw [intervalIntegral.integral_add_adjacent_intervals (Continuous.intervalIntegrable (by fun_prop) _ _)
    (Continuous.intervalIntegrable (by fun_prop) _ _), I_add (by fun_prop) (by fun_prop), intervalIntegral.integral_const_mul,
    I_add (by fun_prop) (by fun_prop), intervalIntegral.integral_const_mul, intervalIntegral.integral_div] at this
  --> this : … ≤ (∫ (t : ℝ) in a..b, u t ^ 2) + (b - a) * ((k * ∫ (x : ℝ) in a..b, u x ^ 2) + (∫ (x : ℝ) in a..b, u' x ^ 2) / k)
  refine le_of_mul_le_mul_left ?_ hl
  --> ⊢ (b - a) * u x ^ 2 ≤ (b - a) * (… + (∫ (t : ℝ) in a..b, u' t ^ 2) / k)
  rw [mul_add, mul_add, mul_div_cancel₀ _ hl.ne']; /-> ⊢ (b - a) * u x ^ 2 ≤ (∫ (t : ℝ) in a..b, u t ^ 2) + (b - a) * (k * ∫ (t : ℝ) in a..b, u t ^ 2) + (b - a) * ((∫ (t : ℝ) in a..b, u' t ^ 2) / k) -/ linarith

/-- The squared distance. -/
def d2 (x y : P3) : ℝ := ∑ d, (x d - y d) ^ 2
theorem d2_nonneg (x y : P3) : 0 ≤ d2 x y := sum_nonneg fun _ _ => sq_nonneg _
theorem d2_comm (x y : P3) : d2 x y = d2 y x := sum_congr rfl fun _ _ => by ring
theorem le_d2 (x y : P3) (d) : (x d - y d) ^ 2 ≤ d2 x y :=
  single_le_sum (f := fun d => (x d - y d) ^ 2) (fun _ _ => sq_nonneg _) (mem_univ d)
@[fun_prop] theorem d2_cont {α : Type*} [TopologicalSpace α] {f g : α → P3} (hf : Continuous f) (hg : Continuous g) :
    Continuous fun a => d2 (f a) (g a) := by unfold d2; fun_prop
theorem PD.radial (R : P3) {u u' : ℝ → ℝ} (h : ∀ s, 0 ≤ s → HasDerivAt u (u' s) s) :
    PD d (fun x => u (d2 x R)) fun x => u' (d2 x R) * (2 * (x d - R d)) := by
  intro x t
  --> x : Fin 3 → ℝ;  t : ℝ
  --> ⊢ HasDerivAt (fun t => (fun x => u (d2 x R)) (update x d t)) ((fun x => u' (d2 x R) * (2 * (x d - R d))) (update x d t)) t
  refine (h _ (d2_nonneg _ _)).comp t (h := fun t => d2 (update x d t) R) ?_
  --> ⊢ HasDerivAt (fun t => d2 (update x d t) R) (2 * (update x d t d - R d)) t
  have : ∀ t, d2 (update x d t) R = (t - R d) ^ 2 + (d2 x R - (x d - R d) ^ 2) := fun t => by
    --> ⊢ d2 (update x d t) R = (t - R d) ^ 2 + (d2 x R - (x d - R d) ^ 2)
    fin_cases d <;> simp [d2, Fin.sum_univ_three] <;> ring
  simp only [this]
  --> ⊢ HasDerivAt (fun t => (t - R d) ^ 2 + (d2 x R - (x d - R d) ^ 2)) (2 * (update x d t d - R d)) t
  simpa using ((hasDerivAt_id' t).sub_const (R d)).fun_pow 2

/-- The divergence of a radial field, tested against a square that vanishes with it on the boundary. -/
theorem radial_field (h : lo ≤ hi) {r r'} (hr : C1 r r') (R : P3) {u u' : ℝ → ℝ} (hu : ∀ s, 0 ≤ s → HasDerivAt u (u' s) s)
    (cu' : Continuous fun x => u' (d2 x R))
    (hb : ∀ (d) (x : P3), x d = lo d ∨ x d = hi d → u (d2 x R) * r x ^ 2 = 0) {V K : P3 → ℝ} (cV : Continuous V) (cK : Continuous K)
    (H : ∀ x, ∃ m, 0 ≤ K x ∧ u (d2 x R) = K x * m ∧ V x ≤ 3 * u (d2 x R) + 2 * d2 x R * u' (d2 x R) - K x * m ^ 2 * d2 x R) :
    J lo hi (fun x => V x * r x ^ 2) ≤ J lo hi fun x => K x * ∑ d, r' d x ^ 2 := by
  obtain ⟨c, c', p⟩ := hr
  --> c : Continuous r;  c' : ∀ (d : Fin 3), Continuous (r' d);  p : ∀ (d : Fin 3), PD d r (r' d)
  have cu : Continuous fun x => u (d2 x R) := continuous_iff_continuousAt.2 fun x =>
    (hu _ (d2_nonneg x R)).continuousAt.comp (f := fun x => d2 x R) (by fun_prop)
  have pu := fun d => PD.radial (d := d) R hu
  --> pu : ∀ (d : Fin 3), PD d (fun x => u (d2 x R)) fun x => u' (d2 x R) * (2 * (x d - R d))
  obtain ⟨U, hU⟩ : ∃ U : P3 → ℝ, ∀ x, u (d2 x R) = U x := ⟨_, fun _ => rfl⟩
  obtain ⟨U', hU'⟩ : ∃ U : P3 → ℝ, ∀ x, u' (d2 x R) = U x := ⟨_, fun _ => rfl⟩
  simp only [hU, hU'] at cu cu' pu hb H
  --> cu : Continuous fun x => U x;  cu' : Continuous fun x => U' x
  --> pu : ∀ (d : Fin 3), PD d (fun x => U x) fun x => U' x * (2 * (x d - R d))
  --> hb : ∀ (d : Fin 3) (x : P3), x d = lo d ∨ x d = hi d → U x * r x ^ 2 = 0
  --> H : ∀ (x : P3), ∃ m, 0 ≤ K x ∧ U x = K x * m ∧ V x ≤ 3 * U x + 2 * d2 x R * U' x - K x * m ^ 2 * d2 x R
  have e : J lo hi (fun x => ∑ d, (1 * (U x * r x ^ 2) + (x d - R d) * (U' x * (2 * (x d - R d)) * r x ^ 2 + U x * (2 * r x * r' d x)))) = 0 := by
    rw [J_sum _ (by fun_prop)]
    --> ⊢ (∑ k, J lo hi fun x => 1 * (U x * r x ^ 2) + (x k - R k) * (U' x * (2 * (x k - R k)) * r x ^ 2 + U x * (2 * r x * r' k x))) = 0
    refine sum_eq_zero fun d _ => ?_
    --> d : Fin 3;  x✝ : d ∈ univ
    --> ⊢ (J lo hi fun x => 1 * (U x * r x ^ 2) + (x d - R d) * (U' x * (2 * (x d - R d)) * r x ^ 2 + U x * (2 * r x * r' d x))) = 0
    rw [J_ftc (h d) ((PD.coord fun t => (hasDerivAt_id' t).sub_const (R d)).mul ((pu d).mul (p d).sq)) (by fun_prop) (by fun_prop)]
    --> ⊢ ((JF lo hi d (hi d) fun x => (x d - R d) * (U x * r x ^ 2)) - JF lo hi d (lo d) fun x => (x d - R d) * (U x * r x ^ 2)) = 0
    simp only [JF, hb d (update _ d (lo d)) (by simp), hb d (update _ d (hi d)) (by simp), mul_zero, sub_self]
  rw [← add_zero (J lo hi fun x => K x * _), ← e, ← J_add (by fun_prop) (by fun_prop)]
  --> ⊢ (J lo hi fun x => V x * r x ^ 2) ≤ J lo hi fun x => K x * ∑ d, r' d x ^ 2 + ∑ d, (1 * (U x * r x ^ 2) + (x d - R d) * (U' x * (2 * (x d - R d)) * r x ^ 2 + U x * (2 * r x * r' d x)))
  refine J_mono (by fun_prop) (by fun_prop) fun x _ => ?_
  --> x : P3;  x✝ : ∀ (d : Fin 3), lo d ≤ x d ∧ x d ≤ hi d  ⊢ V x * r x ^ 2 ≤ …
  obtain ⟨m, k0, e, hv⟩ := H x
  --> m : ℝ;  k0 : 0 ≤ K x;  e : U x = K x * m
  --> hv : V x ≤ 3 * U x + 2 * d2 x R * U' x - K x * m ^ 2 * d2 x R
  have a1 := mul_le_mul_of_nonneg_right hv (sq_nonneg (r x))
  --> a1 : V x * r x ^ 2 ≤ (3 * U x + 2 * d2 x R * U' x - K x * m ^ 2 * d2 x R) * r x ^ 2
  have a2 := mul_nonneg k0 (sum_nonneg (s := univ) fun d _ => sq_nonneg (r' d x + m * (x d - R d) * r x))
  --> a2 : 0 ≤ K x * ∑ i, (r' i x + m * (x i - R i) * r x) ^ 2
  simp only [d2, Fin.sum_univ_three, e] at a1 a2 ⊢
  --> a1 : V x * r x ^ 2 ≤ (3 * (K x * m) + 2 * ((x 0 - R 0) ^ 2 + (x 1 - R 1) ^ 2 + (x 2 - R 2) ^ 2) * U' x - K x * m ^ 2 * ((x 0 - R 0) ^ 2 + (x 1 - R 1) ^ 2 + (x 2 - R 2) ^ 2)) * r x ^ 2
  --> a2 : 0 ≤ K x * ((r' 0 x + m * (x 0 - R 0) * r x) ^ 2 + (r' 1 x + m * (x 1 - R 1) * r x) ^ 2 + (r' 2 x + m * (x 2 - R 2) * r x) ^ 2)
  --> ⊢ V x * r x ^ 2 ≤ K x * (r' 0 x ^ 2 + r' 1 x ^ 2 + r' 2 x ^ 2) + (1 * (K x * m * r x ^ 2) + (x 0 - R 0) * (U' x * (2 * (x 0 - R 0)) * r x ^ 2 + K x * m * (2 * r x * r' 0 x)) + (1 * (K x * m * r x ^ 2) + (x 1 - R 1) * (U' x * (2 * (x 1 - R 1)) * r x ^ 2 + K x * m * (2 * r x * r' 1 x))) + (1 * (K x * m * r x ^ 2) + (x 2 - R 2) * (U' x * (2 * (x 2 - R 2)) * r x ^ 2 + K x * m * (2 * r x * r' 2 x))))
  linarith

end LB
end

noncomputable section
open MeasureTheory Function Finset Numerics

/-! ## One-dimensional Gaussians -/
namespace LB

theorem pos_pos (x : ℝ) : 0 < pos x := by unfold pos; split_ifs <;> simp [*]
theorem gs_pos (a c x : ℝ) : 0 < gs a c x := Real.exp_pos _
theorem gs_le {a : ℝ} (h : 0 ≤ a) (c x : ℝ) : gs a c x ≤ 1 := Real.exp_le_one_iff.2 (neg_nonpos.2 (by positivity))
@[simp] theorem gs_zero (c x : ℝ) : gs 0 c x = 1 := by simp [gs]
@[fun_prop] theorem gs_cont (a c : ℝ) : Continuous (gs a c) := by unfold gs; fun_prop

/-- A Gaussian and its first two derivatives. -/
def gd (o : ℕ) (a c x : ℝ) : ℝ :=
  (if o = 0 then 1 else if o = 1 then -2 * a * (x - c) else 4 * a * a * (x - c) ^ 2 - 2 * a) * gs a c x
theorem gd_zero (a c x : ℝ) : gd 0 a c x = gs a c x := by simp [gd]
@[fun_prop] theorem gd_cont (o a c) : Continuous (gd o a c) := by unfold gd; /-> ⊢ Continuous fun x => (if o = 0 then 1 else if o = 1 then -2 * a * (x - c) else 4 * a * a * (x - c) ^ 2 - 2 * a) * gs a c x -/ split_ifs <;> fun_prop
theorem gs_deriv (a c x : ℝ) : HasDerivAt (gs a c) (gd 1 a c x) x :=
  ((((hasDerivAt_id' x).sub_const c).fun_pow 2).const_mul a).fun_neg.exp.congr_deriv (by simp [gd, gs]; /-> ⊢ Real.exp (-(a * (x - c) ^ 2)) * (a * (2 * (x - c))) = 2 * a * (x - c) * Real.exp (-(a * (x - c) ^ 2)) -/ ring)
theorem gd_deriv {o : ℕ} (h : o ≤ 1) (a c x : ℝ) : HasDerivAt (gd o a c) (gd (o + 1) a c x) x := by
  interval_cases o
  --> h : 0 ≤ 1  ⊢ HasDerivAt (gd 0 a c) (gd (0 + 1) a c x) x
  · rw [funext (gd_zero a c)]; /-> ⊢ HasDerivAt (gs a c) (gd (0 + 1) a c x) x -/ exact gs_deriv a c x
  --> h : 1 ≤ 1  ⊢ HasDerivAt (gd 1 a c) (gd (1 + 1) a c x) x
  · exact ((((hasDerivAt_id' x).sub_const c).const_mul (-2 * a)).fun_mul (gs_deriv a c x)).congr_deriv (by simp [gd]; /-> ⊢ -(2 * a * gs a c x) + 2 * a * (x - c) * (2 * a * (x - c) * gs a c x) = (4 * a * a * (x - c) ^ 2 - 2 * a) * gs a c x -/ ring)

theorem mom0_eq {a : ℝ} (ha : 0 < a) (l h : ℝ) : mom0 a l h = ∫ y in l..h, Real.exp (-(a * y ^ 2)) := by
  have s := Real.sqrt_pos.2 ha
  --> s : 0 < √a
  have := intervalIntegral.integral_comp_mul_left (a := l) (b := h) (fun t => Real.exp (-t ^ 2)) s.ne'
  --> this : ∫ (x : ℝ) in l..h, Real.exp (-(√a * x) ^ 2) = (√a)⁻¹ • ∫ (x : ℝ) in √a * l..√a * h, Real.exp (-x ^ 2)
  simp only [mul_pow, Real.sq_sqrt ha.le] at this
  --> this : ∫ (x : ℝ) in l..h, Real.exp (-(a * x ^ 2)) = (√a)⁻¹ • ∫ (x : ℝ) in √a * l..√a * h, Real.exp (-x ^ 2)
  rw [this, ← intervalIntegral.integral_interval_sub_left (a := 0) (Continuous.intervalIntegrable (by fun_prop) _ _)
    (Continuous.intervalIntegrable (by fun_prop) _ _)]
  --> ⊢ mom0 a l h = (√a)⁻¹ • ((∫ (x : ℝ) in 0..√a * h, Real.exp (-x ^ 2)) - ∫ (x : ℝ) in 0..√a * l, Real.exp (-x ^ 2))
  simp only [mom0, HSP, erf, smul_eq_mul]
  field_simp

theorem mom_eq {a : ℝ} (ha : 0 < a) (l h : ℝ) (k : ℕ) : mom k a l h = ∫ y in l..h, y ^ k * Real.exp (-(a * y ^ 2)) := by
  induction k using Nat.strong_induction_on with
  | _ k ih =>
    --> ih : ∀ m < k, mom m a l h = ∫ (y : ℝ) in l..h, y ^ m * Real.exp (-(a * y ^ 2))
    rw [mom]
    --> ⊢ (if k = 0 then mom0 a l h else ((↑k - 1) * mom (k - 2) a l h + l ^ (k - 1) * Real.exp (-(a * l ^ 2)) - h ^ (k - 1) * Real.exp (-(a * h ^ 2))) / (2 * a)) = …
    cases k with
    --> ih : ∀ m < 0, mom m a l h = ∫ (y : ℝ) in l..h, y ^ m * Real.exp (-(a * y ^ 2))
    --> ⊢ (if 0 = 0 then mom0 a l h else ((↑0 - 1) * mom (0 - 2) a l h + l ^ (0 - 1) * Real.exp (-(a * l ^ 2)) - h ^ (0 - 1) * Real.exp (-(a * h ^ 2))) / (2 * a)) = ∫ (y : ℝ) in l..h, y ^ 0 * Real.exp (-(a * y ^ 2))
    | zero => simp [mom0_eq ha]
    | succ k =>
      --> ih : ∀ m < k + 1, mom m a l h = ∫ (y : ℝ) in l..h, y ^ m * Real.exp (-(a * y ^ 2))
      --> ⊢ (if k + 1 = 0 then mom0 a l h else ((↑(k + 1) - 1) * mom (k + 1 - 2) a l h + l ^ (k + 1 - 1) * Real.exp (-(a * l ^ 2)) - h ^ (k + 1 - 1) * Real.exp (-(a * h ^ 2))) / (2 * a)) = ∫ (y : ℝ) in l..h, y ^ (k + 1) * Real.exp (-(a * y ^ 2))
      rw [if_neg (by simp), ih _ (by omega)]
      --> ⊢ (((↑(k + 1) - 1) * ∫ (y : ℝ) in l..h, y ^ (k + 1 - 2) * Real.exp (-(a * y ^ 2))) + … - …) / (2 * a) = …
      have := intervalIntegral.integral_eq_sub_of_hasDerivAt (a := l) (b := h) (f := fun y => y ^ k * Real.exp (-(a * y ^ 2)))
        (f' := fun y => k * (y ^ (k - 1) * Real.exp (-(a * y ^ 2))) - 2 * a * (y ^ (k + 1) * Real.exp (-(a * y ^ 2))))
        (fun y _ => ((hasDerivAt_pow k y).fun_mul ((hasDerivAt_pow 2 y).const_mul a).fun_neg.exp).congr_deriv (by simp; /-> y : ℝ;  x✝ : y ∈ Set.uIcc l h  ⊢ ↑k * y ^ (k - 1) * Real.exp (-(a * y ^ 2)) + -(y ^ k * (Real.exp (-(a * y ^ 2)) * (a * (2 * y)))) = ↑k * (y ^ (k - 1) * Real.exp (-(a * y ^ 2))) - 2 * a * (y ^ (k + 1) * Real.exp (-(a * y ^ 2))) -/ ring))
        (Continuous.intervalIntegrable (by fun_prop) _ _)
      --> this : ∫ (y : ℝ) in l..h, ↑k * (y ^ (k - 1) * Real.exp (-(a * y ^ 2))) - 2 * a * (y ^ (k + 1) * Real.exp (-(a * y ^ 2))) = h ^ k * Real.exp (-(a * h ^ 2)) - l ^ k * Real.exp (-(a * l ^ 2))
      rw [I_sub (by fun_prop) (by fun_prop), intervalIntegral.integral_const_mul, intervalIntegral.integral_const_mul] at this
      --> this : (↑k * ∫ (x : ℝ) in l..h, x ^ (k - 1) * Real.exp (-(a * x ^ 2))) - 2 * a * ∫ (x : ℝ) in l..h, x ^ (k + 1) * Real.exp (-(a * x ^ 2)) = …
      rw [div_eq_iff (by positivity)]; simp; /-> ⊢ (↑k * ∫ (y : ℝ) in l..h, y ^ (k - 1) * Real.exp (-(a * y ^ 2))) + l ^ k * Real.exp (-(a * l ^ 2)) - h ^ k * Real.exp (-(a * h ^ 2)) = (∫ (y : ℝ) in l..h, …) * (2 * a) -/ linarith

theorem qint_eq {o1 o2 : ℕ} (h1 : o1 ≤ 2) (h2 : o2 ≤ 2) {a1 a2 p : ℝ} (ha : 0 < a1 + a2 + p) (c1 c2 q r lo hi : ℝ) :
    qint o1 a1 c1 o2 a2 c2 p q r lo hi = ∫ x in lo..hi, gd o1 a1 c1 x * gd o2 a2 c2 x * Real.exp (2 * q * x - r - p * x ^ 2) := by
  simp only [qint]
  obtain ⟨m, hm⟩ : ∃ m, m = (a1 * c1 + a2 * c2 + q) / (a1 + a2 + p) := ⟨_, rfl⟩
  rw [← hm]; rw [eq_div_iff ha.ne'] at hm
  --> hm : m * (a1 + a2 + p) = a1 * c1 + a2 * c2 + q
  --> ⊢ Real.exp (2 * q * m - r - p * m ^ 2 - a1 * (m - c1) ^ 2 - a2 * (m - c2) ^ 2) * ∑ i ∈ range (o1 + 1), ∑ j ∈ range (o2 + 1), pcf o1 i a1 (m - c1) * pcf o2 j a2 (m - c2) * mom (i + j) (a1 + a2 + p) (lo - m) (hi - m) = …
  have e : ∀ o ≤ 2, ∀ a c y : ℝ, gd o a c (y + m) = (∑ i ∈ range (o + 1), pcf o i a (m - c) * y ^ i) * gs a c (y + m) := by
    intro o h a c y; rw [gd]; congr 1
    --> o : ℕ;  h : o ≤ 2;  a c y : ℝ
    --> ⊢ (if o = 0 then 1 else if o = 1 then -2 * a * (y + m - c) else 4 * a * a * (y + m - c) ^ 2 - 2 * a) = ∑ i ∈ range (o + 1), pcf o i a (m - c) * y ^ i
    interval_cases o <;> simp [pcf, sum_range_succ] <;> ring
  conv_rhs => rw [← sub_add_cancel lo m, ← sub_add_cancel hi m, ← intervalIntegral.integral_comp_add_right]
  --> ⊢ … = ∫ (x : ℝ) in lo - m..hi - m, gd o1 a1 c1 (x + m) * gd o2 a2 c2 (x + m) * Real.exp (2 * q * (x + m) - r - p * (x + m) ^ 2)
  simp only [mom_eq ha, ← intervalIntegral.integral_const_mul]
  --> ⊢ … * ∑ x ∈ range (o1 + 1), ∑ x_1 ∈ range (o2 + 1), ∫ (x_2 : ℝ) in lo - m..hi - m, pcf o1 x a1 (m - c1) * pcf o2 x_1 a2 (m - c2) * (x_2 ^ (x + x_1) * Real.exp (-((a1 + a2 + p) * x_2 ^ 2))) = …
  rw [← sum_product', ← intervalIntegral.integral_finsetSum fun _ _ => Continuous.intervalIntegrable (by fun_prop) _ _,
    ← intervalIntegral.integral_const_mul]
  --> ⊢ ∫ (x : ℝ) in lo - m..hi - m, … * ∑ i ∈ range (o1 + 1) ×ˢ range (o2 + 1), pcf o1 i.1 a1 (m - c1) * pcf o2 i.2 a2 (m - c2) * (x ^ (i.1 + i.2) * Real.exp (-((a1 + a2 + p) * x ^ 2))) = …
  congr 1; ext y
  --> y : ℝ
  --> ⊢ … * ∑ i ∈ range (o1 + 1) ×ˢ range (o2 + 1), … * (y ^ (i.1 + i.2) * Real.exp (-((a1 + a2 + p) * y ^ 2))) = gd o1 a1 c1 (y + m) * gd o2 a2 c2 (y + m) * Real.exp (2 * q * (y + m) - r - p * (y + m) ^ 2)
  rw [e o1 h1, e o2 h2, mul_mul_mul_comm, sum_mul_sum, ← sum_product', mul_assoc _ (gs _ _ _ * _), sum_mul, mul_sum]
  --> ⊢ ∑ i ∈ range (o1 + 1) ×ˢ range (o2 + 1), … * (… * …) = ∑ i ∈ range (o1 + 1) ×ˢ range (o2 + 1), pcf o1 i.1 a1 (m - c1) * y ^ i.1 * (pcf o2 i.2 a2 (m - c2) * y ^ i.2) * (gs a1 c1 (y + m) * gs a2 c2 (y + m) * …)
  refine sum_congr rfl fun i _ => ?_
  --> i : ℕ × ℕ;  x✝ : i ∈ range (o1 + 1) ×ˢ range (o2 + 1)
  --> ⊢ Real.exp (2 * q * m - r - p * m ^ 2 - a1 * (m - c1) ^ 2 - a2 * (m - c2) ^ 2) * (pcf o1 i.1 a1 (m - c1) * pcf o2 i.2 a2 (m - c2) * (y ^ (i.1 + i.2) * Real.exp (-((a1 + a2 + p) * y ^ 2)))) = pcf o1 i.1 a1 (m - c1) * y ^ i.1 * (pcf o2 i.2 a2 (m - c2) * y ^ i.2) * (gs a1 c1 (y + m) * gs a2 c2 (y + m) * Real.exp (2 * q * (y + m) - r - p * (y + m) ^ 2))
  have : gs a1 c1 (y + m) * gs a2 c2 (y + m) * Real.exp (2 * q * (y + m) - r - p * (y + m) ^ 2) =
      Real.exp (2 * q * m - r - p * m ^ 2 - a1 * (m - c1) ^ 2 - a2 * (m - c2) ^ 2) * Real.exp (-((a1 + a2 + p) * y ^ 2)) := by
    simp only [gs, ← Real.exp_add]; congr 1; /-> ⊢ -(a1 * (y + m - c1) ^ 2) + -(a2 * (y + m - c2) ^ 2) + … = … - a2 * (m - c2) ^ 2 + -((a1 + a2 + p) * y ^ 2) -/ linear_combination (-2 * y) * hm
  rw [this]; /-> ⊢ … = … * (Real.exp (2 * q * m - r - p * m ^ 2 - a1 * (m - c1) ^ 2 - a2 * (m - c2) ^ 2) * Real.exp (-((a1 + a2 + p) * y ^ 2))) -/ ring

theorem qint_two {o1 o2 : ℕ} (h1 : o1 ≤ 2) (h2 : o2 ≤ 2) {a1 a2 : ℝ} (ha : 0 < a1 + a2) (c1 c2 lo hi : ℝ) :
    qint o1 a1 c1 o2 a2 c2 0 0 0 lo hi = ∫ x in lo..hi, gd o1 a1 c1 x * gd o2 a2 c2 x := by
  rw [qint_eq h1 h2 (by simpa)]; /-> ⊢ ∫ (x : ℝ) in lo..hi, gd o1 a1 c1 x * gd o2 a2 c2 x * Real.exp (2 * 0 * x - 0 - 0 * x ^ 2) = … -/ simp

theorem qint0_eq {p : ℝ} (hp : 0 < p) (q r lo hi : ℝ) : qint0 p q r lo hi = ∫ x in lo..hi, Real.exp (2 * q * x - r - p * x ^ 2) := by
  have := qint_eq (o1 := 0) (o2 := 0) (a1 := 0) (a2 := 0) (p := p) (by simp) (by simp) (by simpa) 0 0 q r lo hi
  --> this : qint 0 0 0 0 0 0 p q r lo hi = ∫ (x : ℝ) in lo..hi, gd 0 0 0 x * gd 0 0 0 x * Real.exp (2 * q * x - r - p * x ^ 2)
  simp only [gd_zero, gs_zero, one_mul] at this
  --> this : qint 0 0 0 0 0 0 p q r lo hi = ∫ (x : ℝ) in lo..hi, Real.exp (2 * q * x - r - p * x ^ 2)
  rw [← this]; simp [qint, qint0, pcf]; rw [mom]; simp; left; field_simp; /-> ⊢ q ^ 2 - p * r = q ^ 2 * 2 - p * r - q ^ 2 -/ ring

theorem dmin_le {c lo hi x : ℝ} (h : lo ≤ x ∧ x ≤ hi) : dmin c lo hi ≤ (x - c) ^ 2 := by
  rw [dmin, ← sq_abs (x - c)]
  --> ⊢ max 0 (max (lo - c) (c - hi)) ^ 2 ≤ |x - c| ^ 2
  exact pow_le_pow_left₀ (le_max_left _ _) (max_le (abs_nonneg _) (max_le (by linarith [le_abs_self (x - c)]) (by linarith [neg_le_abs (x - c)]))) 2
theorem le_dmax {c lo hi x : ℝ} (h : lo ≤ x ∧ x ≤ hi) : (x - c) ^ 2 ≤ dmax c lo hi :=
  sq_le_sq' (by linarith [le_max_left (c - lo) (hi - c)]) (by linarith [le_max_right (c - lo) (hi - c)])
theorem exp_anti {a s t : ℝ} (ha : 0 ≤ a) (h : s ≤ t) : Real.exp (-(a * t)) ≤ Real.exp (-(a * s)) := by gcongr

/-- Poisson summation for a Gaussian. -/
theorem poisson {a : ℝ} (ha : 0 < a) (b : ℝ) :
    Summable (fun n : ℤ => Real.exp (-(Real.pi * a * (n - b) ^ 2))) ∧
    |√a * ∑' n : ℤ, Real.exp (-(Real.pi * a * (n - b) ^ 2)) - 1| ≤ 2 * Real.exp (-(Real.pi / a)) / (1 - Real.exp (-(Real.pi / a))) := by
  have geo : ∀ q : ℝ, 0 ≤ q → q < 1 → HasSum (fun n : ℤ => q ^ n.natAbs) (2 * q / (1 - q) + 1) := by
    intro q q0 q1
    --> q : ℝ;  q0 : 0 ≤ q;  q1 : q < 1
    have g := hasSum_geometric_of_lt_one q0 q1
    --> g : HasSum (fun n => q ^ n) (1 - q)⁻¹
    have := HasSum.of_nat_of_neg (f := fun n : ℤ => q ^ n.natAbs) (by simpa using g) (by simpa using g)
    --> this : HasSum (fun n => q ^ n.natAbs) ((1 - q)⁻¹ + (1 - q)⁻¹ - q ^ Int.natAbs 0)
    have e : 2 * q / (1 - q) + 1 = (1 - q)⁻¹ + (1 - q)⁻¹ - q ^ Int.natAbs 0 := by
      have := (sub_pos.2 q1).ne'; simp; field_simp; /-> this : 1 - q ≠ 0  ⊢ 2 * q + (1 - q) = 1 + 1 - (1 - q) -/ ring
    rwa [e]
  have pa : 0 < Real.pi * a := by positivity
  have sq : ∀ n : ℤ, (n.natAbs : ℝ) ≤ (n : ℝ) ^ 2 := fun n => by
    --> n : ℤ  ⊢ ↑n.natAbs ≤ ↑n ^ 2
    have := Int.natAbs_le_self_sq n
    --> this : ↑n.natAbs ≤ n ^ 2
    have := (Int.cast_le (R := ℝ)).2 this
    --> this : ↑↑n.natAbs ≤ ↑(n ^ 2)
    rwa [Int.cast_natCast, Int.cast_pow] at this
  constructor
  --> ⊢ Summable fun n => Real.exp (-(Real.pi * a * (↑n - b) ^ 2))
  · refine ((geo (Real.exp (-(Real.pi * a / 2))) (Real.exp_pos _).le (Real.exp_lt_one_iff.2 (by linarith))).summable.mul_left
      (Real.exp (Real.pi * a * b ^ 2))).of_nonneg_of_le (fun _ => (Real.exp_pos _).le) fun n => ?_
    --> n : ℤ  ⊢ … ≤ Real.exp (Real.pi * a * b ^ 2) * Real.exp (-(Real.pi * a / 2)) ^ n.natAbs
    rw [← Real.exp_nat_mul, ← Real.exp_add, Real.exp_le_exp]
    --> ⊢ -(Real.pi * a * (↑n - b) ^ 2) ≤ Real.pi * a * b ^ 2 + ↑n.natAbs * -(Real.pi * a / 2)
    nlinarith [mul_le_mul_of_nonneg_left (sq n) pa.le, mul_nonneg pa.le (sq_nonneg (n - 2 * b))]
  --> ⊢ |√a * ∑' (n : ℤ), Real.exp (-(Real.pi * a * (↑n - b) ^ 2)) - 1| ≤ 2 * Real.exp (-(Real.pi / a)) / (1 - Real.exp (-(Real.pi / a)))
  have pb : 0 < Real.pi / a := by positivity
  have g := geo (Real.exp (-(Real.pi / a))) (Real.exp_pos _).le (Real.exp_lt_one_iff.2 (by linarith))
  --> g : HasSum (fun n => Real.exp (-(Real.pi / a)) ^ n.natAbs) (2 * Real.exp (-(Real.pi / a)) / (1 - Real.exp (-(Real.pi / a))) + 1)
  have a0 : (a : ℂ) ≠ 0 := by exact_mod_cast ha.ne'
  obtain ⟨f, hf⟩ : ∃ f : ℤ → ℂ, ∀ n, f n = Complex.exp ((-(Real.pi / a) * n ^ 2 : ℝ) + (-2 * Real.pi * n * b : ℝ) * Complex.I) := ⟨_, fun _ => rfl⟩
  have nf : ∀ n, ‖f n‖ ≤ Real.exp (-(Real.pi / a)) ^ n.natAbs := fun n => by
    --> n : ℤ  ⊢ ‖f n‖ ≤ Real.exp (-(Real.pi / a)) ^ n.natAbs
    rw [hf, Complex.exp_add, norm_mul, Complex.norm_exp_ofReal_mul_I, Complex.norm_exp_ofReal, mul_one, ← Real.exp_nat_mul, Real.exp_le_exp]
    --> ⊢ -(Real.pi / a) * ↑n ^ 2 ≤ ↑n.natAbs * -(Real.pi / a)
    nlinarith [sq n]
  have e : ((√a * ∑' n : ℤ, Real.exp (-(Real.pi * a * (n - b) ^ 2)) : ℝ) : ℂ) = ∑' n, f n := by
    have := congrArg (· * Complex.exp (-(Real.pi * a * b ^ 2))) (Complex.tsum_exp_neg_quadratic (a := a) (by simpa) (a * b))
    --> this : (∑' (n : ℤ), Complex.exp (-↑Real.pi * ↑a * ↑n ^ 2 + 2 * ↑Real.pi * (↑a * ↑b) * ↑n)) * Complex.exp (-(↑Real.pi * ↑a * ↑b ^ 2)) = (1 / ↑a ^ (1 / 2) * ∑' (n : ℤ), Complex.exp (-↑Real.pi / ↑a * (↑n + Complex.I * (↑a * ↑b)) ^ 2)) * Complex.exp (-(↑Real.pi * ↑a * ↑b ^ 2))
    simp only [mul_assoc (1 / _ : ℂ), ← tsum_mul_right, ← Complex.exp_add] at this
    --> this : ∑' (x : ℤ), Complex.exp (-↑Real.pi * ↑a * ↑x ^ 2 + 2 * ↑Real.pi * (↑a * ↑b) * ↑x + -(↑Real.pi * ↑a * ↑b ^ 2)) = 1 / ↑a ^ (1 / 2) * ∑' (x : ℤ), Complex.exp (-↑Real.pi / ↑a * (↑x + Complex.I * (↑a * ↑b)) ^ 2 + -(↑Real.pi * ↑a * ↑b ^ 2))
    have s : (√a : ℂ) = (a : ℂ) ^ (1 / 2 : ℂ) := by rw [Real.sqrt_eq_rpow, Complex.ofReal_cpow ha.le]; /-> ⊢ ↑a ^ ↑(1 / 2) = ↑a ^ (1 / 2) -/ simp
    rw [← s, one_div, eq_inv_mul_iff_mul_eq₀ (by exact_mod_cast (Real.sqrt_pos.2 ha).ne')] at this
    --> this : ↑√a * ∑' (x : ℤ), Complex.exp (-↑Real.pi * ↑a * ↑x ^ 2 + 2 * ↑Real.pi * (↑a * ↑b) * ↑x + -(↑Real.pi * ↑a * ↑b ^ 2)) = ∑' (x : ℤ), Complex.exp (-↑Real.pi / ↑a * (↑x + Complex.I * (↑a * ↑b)) ^ 2 + -(↑Real.pi * ↑a * ↑b ^ 2))
    push_cast
    --> ⊢ ↑√a * ∑' (a_1 : ℤ), Complex.exp (-(↑Real.pi * ↑a * (↑a_1 - ↑b) ^ 2)) = ∑' (n : ℤ), f n
    refine Eq.trans ?_ (this.trans ?_)
    --> ⊢ … = ↑√a * ∑' (x : ℤ), Complex.exp (-↑Real.pi * ↑a * ↑x ^ 2 + 2 * ↑Real.pi * (↑a * ↑b) * ↑x + -(↑Real.pi * ↑a * ↑b ^ 2))
    · congr 2; ext n; congr 1; /-> n : ℤ  ⊢ -(↑Real.pi * ↑a * (↑n - ↑b) ^ 2) = -↑Real.pi * ↑a * ↑n ^ 2 + 2 * ↑Real.pi * (↑a * ↑b) * ↑n + -(↑Real.pi * ↑a * ↑b ^ 2) -/ ring
    --> ⊢ ∑' (x : ℤ), Complex.exp (-↑Real.pi / ↑a * (↑x + Complex.I * (↑a * ↑b)) ^ 2 + -(↑Real.pi * ↑a * ↑b ^ 2)) = ∑' (n : ℤ), f n
    · congr 1; ext n; rw [hf]; congr 1; push_cast; field_simp; ring_nf; /-> n : ℤ  ⊢ -(↑n * ↑a * Complex.I * ↑b * 2) - ↑n ^ 2 - ↑a ^ 2 * Complex.I ^ 2 * ↑b ^ 2 - ↑a ^ 2 * ↑b ^ 2 = -(↑n * ↑a * Complex.I * ↑b * 2) - ↑n ^ 2 -/ simp
  have := (((g.summable.of_norm_bounded nf).hasSum.sub (hasSum_ite_eq 0 1)).norm_le_of_bounded (g.sub (hasSum_ite_eq 0 1)) fun n => by
    --> n : ℤ
    --> ⊢ ‖f n - if n = 0 then 1 else 0‖ ≤ Real.exp (-(Real.pi / a)) ^ n.natAbs - if n = 0 then 1 else 0
    by_cases h : n = 0
    --> h : n = 0
    · simp [h, hf]
    --> h : ¬n = 0
    · simpa [h] using nf n)
  --> this : ‖∑' (b : ℤ), f b - 1‖ ≤ 2 * Real.exp (-(Real.pi / a)) / (1 - Real.exp (-(Real.pi / a))) + 1 - 1
  rw [← e, add_sub_cancel_right] at this
  --> this : ‖↑(√a * ∑' (n : ℤ), Real.exp (-(Real.pi * a * (↑n - b) ^ 2))) - 1‖ ≤ …
  exact_mod_cast this

theorem ripple_nonneg {a h : ℝ} (ha : 0 < a) (hh : 0 < h) : 0 ≤ ripple a h :=
  div_nonneg (by positivity) (sub_nonneg.2 (Real.exp_le_one_iff.2 (neg_nonpos.2 (by positivity))))
theorem theta_pos {a h : ℝ} (ha : 0 < a) (hh : 0 < h) : 0 < theta a h := by
  have := ripple_nonneg ha hh
  --> this : 0 ≤ ripple a h
  unfold theta; /-> ⊢ 0 < √(Real.pi / a) / h * (1 + ripple a h) -/ positivity

theorem lattice_sum {a h : ℝ} (ha : 0 < a) (hh : 0 < h) (c o : ℝ) :
    Summable (fun n : ℤ => gs a c ((n - o) * h)) ∧ |h / √(Real.pi / a) * ∑' n : ℤ, gs a c ((n - o) * h) - 1| ≤ ripple a h := by
  have := poisson (a := a * h ^ 2 / Real.pi) (by positivity) (o + c / h)
  --> this : (Summable fun n => Real.exp (-(Real.pi * (a * h ^ 2 / Real.pi) * (↑n - (o + c / h)) ^ 2))) ∧ |√(a * h ^ 2 / Real.pi) * ∑' (n : ℤ), Real.exp (-(Real.pi * (a * h ^ 2 / Real.pi) * (↑n - (o + c / h)) ^ 2)) - 1| ≤ 2 * Real.exp (-(Real.pi / (a * h ^ 2 / Real.pi))) / (1 - Real.exp (-(Real.pi / (a * h ^ 2 / Real.pi))))
  have e1 : ∀ n : ℤ, Real.exp (-(Real.pi * (a * h ^ 2 / Real.pi) * (n - (o + c / h)) ^ 2)) = gs a c ((n - o) * h) := fun n => by
    --> n : ℤ
    --> ⊢ Real.exp (-(Real.pi * (a * h ^ 2 / Real.pi) * (↑n - (o + c / h)) ^ 2)) = gs a c ((↑n - o) * h)
    rw [gs]; congr 1; field_simp; /-> ⊢ -(h * ↑n - (h * o + c)) ^ 2 = -(h * (↑n - o) - c) ^ 2 -/ ring
  have e2 : Real.pi / (a * h ^ 2 / Real.pi) = Real.pi ^ 2 / (a * h ^ 2) := by field_simp
  have e3 : √(a * h ^ 2 / Real.pi) = h / √(Real.pi / a) := by
    rw [Real.sqrt_eq_iff_eq_sq (by positivity) (by positivity), div_pow, Real.sq_sqrt (by positivity)]; /-> ⊢ a * h ^ 2 / Real.pi = h ^ 2 / (Real.pi / a) -/ field_simp
  simpa only [e1, e2, e3, ripple] using this

theorem tsum_theta {a h : ℝ} (ha : 0 < a) (hh : 0 < h) (c o : ℝ) : ∑' n : ℤ, gs a c ((n - o) * h) ≤ theta a h := by
  have := (abs_le.1 (lattice_sum ha hh c o).2).2
  --> this : h / √(Real.pi / a) * ∑' (n : ℤ), gs a c ((↑n - o) * h) - 1 ≤ ripple a h
  rw [theta, ← inv_div h, le_inv_mul_iff₀ (by positivity)]; /-> ⊢ h / √(Real.pi / a) * ∑' (n : ℤ), gs a c ((↑n - o) * h) ≤ 1 + ripple a h -/ linarith

theorem sum_theta {a h : ℝ} (ha : 0 < a) (hh : 0 < h) (c o : ℝ) (N : ℕ) : ∑ n ∈ range N, gs a c ((n - o) * h) ≤ theta a h := by
  refine le_trans ?_ (tsum_theta ha hh c o)
  --> ⊢ ∑ n ∈ range N, gs a c ((↑n - o) * h) ≤ ∑' (n : ℤ), gs a c ((↑n - o) * h)
  simpa using (lattice_sum ha hh c o).1.sum_le_tsum ((range N).map Nat.castEmbedding) fun _ _ => (gs_pos _ _ _).le

theorem gs_mul {a b : ℝ} (h : a + b ≠ 0) (c e x : ℝ) :
    gs a c x * gs b e x = gs (a * b / (a + b)) c e * gs (a + b) ((a * c + b * e) / (a + b)) x := by
  simp only [gs, ← Real.exp_add]; congr 1; field_simp; /-> ⊢ (-(a * (x - c) ^ 2) + -(b * (x - e) ^ 2)) * (a + b) = -(a * b * (e - c) ^ 2) + -(x * (a + b) - (a * c + b * e)) ^ 2 -/ ring
theorem gs_comm (a c x : ℝ) : gs a c x = gs a x c := by rw [gs, gs]; congr 1; ring

/-- A sampled Gaussian source on a finite lattice makes nearly a Gaussian potential. -/
theorem sampled {a p h : ℝ} (ha : 0 < a) (hp : a < p) (hh : 0 < h) {b : ℝ} (hb : b = a * p / (p - a)) (c o x : ℝ) (N : ℕ)
    (h0 : (0 - o) * h ≤ c) (h1 : c ≤ (N - o) * h) :
    |∑ n ∈ range N, h / √(Real.pi / (p + b)) * gs b c ((n - o) * h) * gs p ((n - o) * h) x - gs a c x| ≤
      ripple (p + b) h * gs a c x + h / √(Real.pi / (p + b)) *
        (Real.exp (-(b / 2 * min (c - (0 - o) * h) ((N - o) * h - c) ^ 2)) * theta (b / 2) h) := by
  have p0 := ha.trans hp
  --> p0 : 0 < p
  have pa := sub_pos.2 hp
  --> pa : 0 < p - a
  have b0 : 0 < b := by rw [hb]; /-> ⊢ 0 < a * p / (p - a) -/ positivity
  have k0 : 0 < h / √(Real.pi / (p + b)) := by positivity
  have e : ∀ z, gs b c z * gs p z x = gs a c x * gs (p + b) ((b * c + p * x) / (p + b)) z := fun z => by
    --> z : ℝ  ⊢ gs b c z * gs p z x = gs a c x * gs (p + b) ((b * c + p * x) / (p + b)) z
    rw [gs_comm p, gs_mul (by positivity), add_comm b p]; congr 2; rw [hb]; field_simp; /-> ⊢ p = p - a + a -/ ring
  obtain ⟨s1, r1⟩ := lattice_sum (add_pos p0 b0) hh ((b * c + p * x) / (p + b)) o
  --> s1 : Summable fun n => gs (p + b) ((b * c + p * x) / (p + b)) ((↑n - o) * h)
  --> r1 : |h / √(Real.pi / (p + b)) * ∑' (n : ℤ), gs (p + b) ((b * c + p * x) / (p + b)) ((↑n - o) * h) - 1| ≤ ripple (p + b) h
  have s2 := (lattice_sum (half_pos b0) hh c o).1
  --> s2 : Summable fun n => gs (b / 2) c ((↑n - o) * h)
  set S : Finset ℤ := (range N).map Nat.castEmbedding
  set D := min (c - (0 - o) * h) ((N - o) * h - c)
  --> ⊢ … ≤ ripple (p + b) h * gs a c x + h / √(Real.pi / (p + b)) * (Real.exp (-(b / 2 * D ^ 2)) * theta (b / 2) h)
  have t1 := (s1.mul_left (gs a c x)).sum_add_tsum_compl (s := S)
  --> t1 : ∑ x_1 ∈ S, gs a c x * gs (p + b) ((b * c + p * x) / (p + b)) ((↑x_1 - o) * h) + ∑' (x_1 : ↑(↑S)ᶜ), gs a c x * gs (p + b) ((b * c + p * x) / (p + b)) ((↑↑x_1 - o) * h) = ∑' (x_1 : ℤ), gs a c x * gs (p + b) ((b * c + p * x) / (p + b)) ((↑x_1 - o) * h)
  rw [tsum_mul_left (f := fun n : ℤ => _)] at t1
  --> t1 : … = gs a c x * ∑' (x_1 : ℤ), …
  have s3 := (s1.mul_left (gs a c x))
  --> s3 : Summable fun i => gs a c x * gs (p + b) ((b * c + p * x) / (p + b)) ((↑i - o) * h)
  simp only [← e] at t1 s3
  --> t1 : ∑ x_1 ∈ S, gs b c ((↑x_1 - o) * h) * gs p ((↑x_1 - o) * h) x + ∑' (x_1 : ↑(↑S)ᶜ), gs b c ((↑↑x_1 - o) * h) * gs p ((↑↑x_1 - o) * h) x = …
  --> s3 : Summable fun i => gs b c ((↑i - o) * h) * gs p ((↑i - o) * h) x
  have t2 : 0 ≤ ∑' n : ↑(S : Set ℤ)ᶜ, gs b c ((n.1 - o) * h) * gs p ((n.1 - o) * h) x :=
    tsum_nonneg fun _ => (mul_pos (gs_pos ..) (gs_pos ..)).le
  have t3 : ∑' n : ↑(S : Set ℤ)ᶜ, gs b c ((n.1 - o) * h) * gs p ((n.1 - o) * h) x ≤ Real.exp (-(b / 2 * D ^ 2)) * theta (b / 2) h := by
    refine le_trans ?_ (mul_le_mul_of_nonneg_left (tsum_theta (half_pos b0) hh c o) (Real.exp_pos _).le)
    --> ⊢ … ≤ Real.exp (-(b / 2 * D ^ 2)) * ∑' (n : ℤ), gs (b / 2) c ((↑n - o) * h)
    rw [← tsum_mul_left]
    --> ⊢ … ≤ ∑' (x : ℤ), Real.exp (-(b / 2 * D ^ 2)) * gs (b / 2) c ((↑x - o) * h)
    refine (s3.subtype _).tsum_le_tsum_of_inj Subtype.val Subtype.val_injective
      (fun _ _ => (mul_pos (Real.exp_pos _) (gs_pos ..)).le) (fun ⟨n, hn⟩ => ?_) (s2.mul_left _)
    --> x✝ : ↑(↑S)ᶜ;  n : ℤ;  hn : n ∈ (↑S)ᶜ
    --> ⊢ gs b c ((↑↑⟨n, hn⟩ - o) * h) * gs p ((↑↑⟨n, hn⟩ - o) * h) x ≤ Real.exp (-(b / 2 * D ^ 2)) * gs (b / 2) c ((↑↑⟨n, hn⟩ - o) * h)
    refine (mul_le_of_le_one_right (gs_pos ..).le (gs_le p0.le ..)).trans ?_
    --> ⊢ gs b c ((↑↑⟨n, hn⟩ - o) * h) ≤ Real.exp (-(b / 2 * D ^ 2)) * gs (b / 2) c ((↑↑⟨n, hn⟩ - o) * h)
    have : D ≤ |(n - o) * h - c| := by
      have : n < 0 ∨ N ≤ n := by
        by_contra! H; /-> H : 0 ≤ n ∧ n < ↑N  ⊢ False -/ exact hn (mem_map.2 ⟨n.toNat, mem_range.2 (by omega), by simp [H.1]⟩)
      rcases this with H | H
      --> H : n < 0
      · have : (n : ℝ) < 0 := by exact_mod_cast H
        exact (min_le_left _ _).trans (by nlinarith [neg_le_abs ((n - o) * h - c)])
      --> H : ↑N ≤ n
      · have : (N : ℝ) ≤ n := by exact_mod_cast H
        exact (min_le_right _ _).trans (by nlinarith [le_abs_self ((n - o) * h - c)])
    have := pow_le_pow_left₀ (le_min (sub_nonneg.2 h0) (sub_nonneg.2 h1) : 0 ≤ D) this 2
    --> this : min (c - (0 - o) * h) ((↑N - o) * h - c) ^ 2 ≤ |(↑n - o) * h - c| ^ 2
    rw [sq_abs] at this
    --> this : min (c - (0 - o) * h) ((↑N - o) * h - c) ^ 2 ≤ ((↑n - o) * h - c) ^ 2
    simp only [gs, ← Real.exp_add, Real.exp_le_exp]; /-> ⊢ -(b * ((↑n - o) * h - c) ^ 2) ≤ -(b / 2 * D ^ 2) + -(b / 2 * ((↑n - o) * h - c) ^ 2) -/ nlinarith
  rw [sum_map] at t1
  --> t1 : ∑ x_1 ∈ range N, gs b c ((↑(Nat.castEmbedding x_1) - o) * h) * gs p ((↑(Nat.castEmbedding x_1) - o) * h) x + … = …
  simp only [Nat.castEmbedding_apply, Int.cast_natCast] at t1
  --> t1 : ∑ x_1 ∈ range N, gs b c ((↑x_1 - o) * h) * gs p ((↑x_1 - o) * h) x + … = …
  simp only [mul_assoc (h / _), ← mul_sum]
  --> ⊢ |h / √(Real.pi / (p + b)) * ∑ i ∈ range N, gs b c ((↑i - o) * h) * gs p ((↑i - o) * h) x - gs a c x| ≤ …
  rw [eq_sub_of_add_eq t1]
  --> ⊢ |h / √(Real.pi / (p + b)) * (gs a c x * ∑' (x_1 : ℤ), gs (p + b) ((b * c + p * x) / (p + b)) ((↑x_1 - o) * h) - ∑' (x_1 : ↑(↑S)ᶜ), gs b c ((↑↑x_1 - o) * h) * gs p ((↑↑x_1 - o) * h) x) - gs a c x| ≤ …
  obtain ⟨r2, r3⟩ := abs_le.1 r1
  --> r2 : -ripple (p + b) h ≤ h / √(Real.pi / (p + b)) * ∑' (n : ℤ), gs (p + b) ((b * c + p * x) / (p + b)) ((↑n - o) * h) - 1
  --> r3 : h / √(Real.pi / (p + b)) * ∑' (n : ℤ), gs (p + b) ((b * c + p * x) / (p + b)) ((↑n - o) * h) - 1 ≤ ripple (p + b) h
  have g := (gs_pos a c x).le
  --> g : 0 ≤ gs a c x
  have := mul_le_mul_of_nonneg_left r2 g
  --> this : gs a c x * -ripple (p + b) h ≤ gs a c x * (h / √(Real.pi / (p + b)) * ∑' (n : ℤ), gs (p + b) ((b * c + p * x) / (p + b)) ((↑n - o) * h) - 1)
  have := mul_le_mul_of_nonneg_left r3 g
  --> this : … ≤ gs a c x * ripple (p + b) h
  have := mul_le_mul_of_nonneg_left t2 k0.le
  --> this : h / √(Real.pi / (p + b)) * 0 ≤ h / √(Real.pi / (p + b)) * ∑' (n : ↑(↑S)ᶜ), gs b c ((↑↑n - o) * h) * gs p ((↑↑n - o) * h) x
  have := mul_le_mul_of_nonneg_left t3 k0.le
  --> this : … ≤ h / √(Real.pi / (p + b)) * (Real.exp (-(b / 2 * D ^ 2)) * theta (b / 2) h)
  rw [abs_le]; constructor <;> linarith

end LB
end

noncomputable section
open MeasureTheory Function Finset Numerics

/-! ## The functions on a slab -/
namespace LB

def LO (g : ℕ) : P3 := fun d => blo g d
def HI (g : ℕ) : P3 := fun d => bhi g d
theorem ELL_pos : 0 < ELL := by unfold ELL; /-> ⊢ 0 < 1.67 * √2 / 2 -/ positivity
theorem blo_lt (g d : ℕ) : blo g d < bhi g d := mul_lt_mul_of_pos_right (lt_add_of_pos_right _ (pos_pos _)) ELL_pos
theorem LO_lt (g : ℕ) (d) : LO g d < HI g d := blo_lt g d
theorem LO_le (g : ℕ) : LO g ≤ HI g := fun d => (LO_lt g d).le
theorem ea_pos (g d i : ℕ) : 0 < ea g d i := pos_pos _
def e1 (g d i : ℕ) : ℝ → ℝ := gs (ea g d i) (ec g d i)
def eprim (g j : ℕ) (x : P3) : ℝ := ∏ d : Fin 3, e1 g d (eix g j d) (x d)
def ef (g a : ℕ) (x : P3) : ℝ := ∑ j ∈ range (npr g), eC g a j * eprim g j x
def fac (x f : ℕ) (t : ℝ) : ℝ := ∑ l ∈ range (flen x f), fw x f l * gs (fa x f l) (fc x f l) t
def term (t m : ℕ) (x : P3) : ℝ := ∏ d : Fin 3, fac (ax t d) (fx t m d) (x d)
def Vp (t : ℕ) (x : P3) : ℝ := ∑ m ∈ range (nterm t), dV t m * term t m x
def Ep (t : ℕ) (x : P3) : ℝ := ∑ m ∈ range (nEterm t), dE t m * term t m x
def prof (t e : ℕ) (x : P3) : ℝ := ∏ d : Fin 3, gs (if (d : ℕ) = e then 0 else pb (ax t d)) (po (ax t d)) (x d)
@[fun_prop] theorem e1_cont (g d i) : Continuous (e1 g d i) := gs_cont _ _
@[fun_prop] theorem eprim_cont (g j) : Continuous (eprim g j) := by unfold eprim; /-> ⊢ Continuous fun x => ∏ d, e1 g (↑d) (eix g j ↑d) (x d) -/ fun_prop
@[fun_prop] theorem ef_cont (g a) : Continuous (ef g a) := by unfold ef; /-> ⊢ Continuous fun x => ∑ j ∈ range (npr g), eC g a j * eprim g j x -/ fun_prop
@[fun_prop] theorem fac_cont (x f) : Continuous (fac x f) := by unfold fac; /-> ⊢ Continuous fun t => ∑ l ∈ range (flen x f), fw x f l * gs (fa x f l) (fc x f l) t -/ fun_prop
@[fun_prop] theorem term_cont (t m) : Continuous (term t m) := by unfold term; /-> ⊢ Continuous fun x => ∏ d, fac (ax t ↑d) (fx t m ↑d) (x d) -/ fun_prop
@[fun_prop] theorem Vp_cont (t) : Continuous (Vp t) := by unfold Vp; /-> ⊢ Continuous fun x => ∑ m ∈ range (nterm t), dV t m * term t m x -/ fun_prop
@[fun_prop] theorem Ep_cont (t) : Continuous (Ep t) := by unfold Ep; /-> ⊢ Continuous fun x => ∑ m ∈ range (nEterm t), dE t m * term t m x -/ fun_prop
@[fun_prop] theorem prof_cont (t e) : Continuous (prof t e) := by unfold prof; /-> ⊢ Continuous fun x => ∏ d, gs (if ↑d = e then 0 else pb (ax t ↑d)) (po (ax t ↑d)) (x d) -/ fun_prop
theorem prof_pos (t e x) : 0 < prof t e x := prod_pos fun _ _ => gs_pos ..
theorem fw_nonneg (x f l) : 0 ≤ fw x f l := abs_nonneg _
theorem fa_nonneg (x f l) : 0 ≤ fa x f l := abs_nonneg _
theorem fac_nonneg (x f t) : 0 ≤ fac x f t := sum_nonneg fun _ _ => mul_nonneg (fw_nonneg ..) (gs_pos ..).le
theorem pb_range (x) : 0 ≤ pb x ∧ pb x ≤ 0.125 := by unfold pb; split_ifs with h; /-> h : 0 ≤ pb0 x ∧ pb0 x ≤ 0.125  ⊢ 0 ≤ pb0 x ∧ pb0 x ≤ 0.125 -/ exacts [h, by norm_num]
theorem sigma_pos (t d) : 0 < Numerics.sigma t d := pos_pos _

theorem eov_eq (g d i j lo hi) : eov g d i j lo hi = ∫ x in lo..hi, e1 g d i x * e1 g d j x := by
  rw [eov, qint_two (by simp) (by simp) (add_pos (ea_pos ..) (ea_pos ..))]; /-> ⊢ ∫ (x : ℝ) in lo..hi, gd 0 (ea g d i) (ec g d i) x * gd 0 (ea g d j) (ec g d j) x = … -/ simp only [gd_zero, e1]
theorem J_eprim2 {lo hi : P3} (h : lo ≤ hi) (g j l) :
    J lo hi (fun x => eprim g j x * eprim g l x) = ∏ d : Fin 3, eov g d (eix g j d) (eix g l d) (lo d) (hi d) := by
  simp only [eov_eq, eprim, ← prod_mul_distrib]
  --> ⊢ (J lo hi fun x => ∏ x_1, e1 g (↑x_1) (eix g j ↑x_1) (x x_1) * e1 g (↑x_1) (eix g l ↑x_1) (x x_1)) = ∏ x, ∫ (x_1 : ℝ) in lo x..hi x, e1 g (↑x) (eix g j ↑x) x_1 * e1 g (↑x) (eix g l ↑x) x_1
  exact J_prod h fun d t => e1 g d (eix g j d) t * e1 g d (eix g l d) t
theorem J_bil1 {lo hi : P3} (m n : ℕ) (a b : ℕ → ℝ) (f g : ℕ → P3 → ℝ) (hf : ∀ i, Continuous (f i)) (hg : ∀ i, Continuous (g i)) :
    J lo hi (fun x => (∑ i ∈ range m, a i * f i x) * (∑ j ∈ range n, b j * g j x)) =
      ∑ i ∈ range m, ∑ j ∈ range n, a i * b j * J lo hi fun x => f i x * g j x := by
  simpa only [mul_one] using J_bil (lo := lo) (hi := hi) m n a b f g (fun _ => 1) hf hg continuous_const
theorem eG_eq (g a b) : eG g a b = J (LO g) (HI g) fun x => ef g a x * ef g b x := by
  simp only [ef]
  --> ⊢ eG g a b = J (LO g) (HI g) fun x => (∑ j ∈ range (npr g), eC g a j * eprim g j x) * ∑ j ∈ range (npr g), eC g b j * eprim g j x
  rw [J_bil1 _ _ _ _ _ _ (eprim_cont g) (eprim_cont g), sum_comm]
  --> ⊢ eG g a b = ∑ y ∈ range (npr g), ∑ x ∈ range (npr g), eC g a x * eC g b y * J (LO g) (HI g) fun x_1 => eprim g x x_1 * eprim g y x_1
  simp only [eG, eCS, mul_sum, J_eprim2 (LO_le g), prod_range, eS1, LO, HI]
  --> ⊢ ∑ x ∈ range (npr g), ∑ i ∈ range (npr g), eC g b x * (eC g a i * ∏ i_1, eov g (↑i_1) (eix g i ↑i_1) (eix g x ↑i_1) (blo g ↑i_1) (bhi g ↑i_1)) = ∑ x ∈ range (npr g), ∑ x_1 ∈ range (npr g), eC g a x_1 * eC g b x * ∏ d, eov g (↑d) (eix g x_1 ↑d) (eix g x ↑d) (blo g ↑d) (bhi g ↑d)
  exact sum_congr rfl fun _ _ => sum_congr rfl fun _ _ => by ring

end LB
end

noncomputable section
open MeasureTheory Function Finset Numerics

/-! ## Stage 1: on a slab, the Hamiltonian is positive up to finitely many functionals -/
namespace LB

variable {g t : ℕ} {r : P3 → ℝ} {r' : Fin 3 → P3 → ℝ}

theorem sel_eq (i j k : ℕ) (d : Fin 3) : ![i, j, k] d = sel d i j k := by fin_cases d <;> simp [sel]
def cLO (g c : ℕ) : P3 := fun d => cx g d (dg g c d)
def cHI (g c : ℕ) : P3 := fun d => cx g d (dg g c d + 1)
theorem dg_lt (hF : Facts) (hg : g < NGEO) (c : ℕ) (d : Fin 3) : dg g c d < ncell g d := by
  obtain ⟨a, b, -⟩ := hF.grid g hg d d.2
  --> a : bi g (↑d) 0 = 0;  b : 0 < nfine g ↑d
  refine Nat.mod_lt _ (Nat.pos_of_ne_zero fun h => ?_)
  --> h : ncell g ↑d = 0  ⊢ False
  rw [nfine, h] at b; /-> b : 0 < bi g (↑d) 0 -/ omega
theorem cx_lt (hF : Facts) (hg : g < NGEO) (d : Fin 3) {i : ℕ} (hi : i < ncell g d) : cx g d i < cx g d (i + 1) := by
  obtain ⟨-, -, a, b⟩ := hF.grid g hg d d.2
  --> a : ∀ i < ncell g ↑d, bi g (↑d) i < bi g (↑d) (i + 1) ∧ bi g (↑d) (i + 1) ≤ nfine g ↑d
  --> b : ∀ i < nfine g ↑d, xs g (↑d) i < xs g (↑d) (i + 1)
  obtain ⟨a1, a2⟩ := a i hi
  --> a1 : bi g (↑d) i < bi g (↑d) (i + 1);  a2 : bi g (↑d) (i + 1) ≤ nfine g ↑d
  unfold cx
  --> ⊢ xs g (↑d) (bi g (↑d) i) < xs g (↑d) (bi g (↑d) (i + 1))
  generalize bi g d (i + 1) = n at a1 a2
  --> n : ℕ;  a1 : bi g (↑d) i < n;  a2 : n ≤ nfine g ↑d  ⊢ xs g (↑d) (bi g (↑d) i) < xs g (↑d) n
  induction n, a1 using Nat.le_induction with
  --> a2 : (bi g (↑d) i).succ ≤ nfine g ↑d  ⊢ xs g (↑d) (bi g (↑d) i) < xs g (↑d) (bi g (↑d) i).succ
  | base => exact b _ a2
  --> hmn✝ : (bi g (↑d) i).succ ≤ n;  ih : n ≤ nfine g ↑d → xs g (↑d) (bi g (↑d) i) < xs g (↑d) n
  --> a2 : n + 1 ≤ nfine g ↑d  ⊢ xs g (↑d) (bi g (↑d) i) < xs g (↑d) (n + 1)
  | succ n _ ih => exact (ih (by omega)).trans (b _ a2)
theorem cLO_lt (hF : Facts) (hg : g < NGEO) (c : ℕ) (d) : cLO g c d < cHI g c d := cx_lt hF hg d (dg_lt hF hg c d)
theorem cvol_eq (g c) : ∏ d, (cHI g c d - cLO g c d) = cvol g c := by rw [cvol, prod_range]; /-> ⊢ ∏ d, (cHI g c d - cLO g c d) = ∏ i, ch g (↑i) (dg g c ↑i) -/ rfl

theorem sum_dg (g : ℕ) (f : (Fin 3 → ℕ) → ℝ) : ∑ c ∈ range (ncs g), f (fun d => dg g c d) =
    ∑ i ∈ range (ncell g 0), ∑ j ∈ range (ncell g 1), ∑ k ∈ range (ncell g 2), f ![i, j, k] := by
  rw [sum_congr rfl (f := fun i => ∑ j ∈ range (ncell g 1), ∑ k ∈ range (ncell g 2), f ![i, j, k])
    (g := fun i => ∑ j ∈ range (ncell g 1), ∑ k ∈ range (ncell g 2), f ![i % ncell g 0, j, k])
    fun i hi => by rw [Nat.mod_eq_of_lt (mem_range.1 hi)], ← sum_divmod, ← sum_divmod]
  --> ⊢ … = ∑ c ∈ range (ncell g 0 * ncell g 1 * ncell g 2), f ![c / ncell g 2 / ncell g 1 % ncell g 0, c / ncell g 2 % ncell g 1, c % ncell g 2]
  refine sum_congr rfl fun c _ => congrArg f ?_
  --> c : ℕ;  x✝ : c ∈ range (ncell g 0 * ncell g 1 * ncell g 2)
  --> ⊢ (fun d => dg g c ↑d) = ![c / ncell g 2 / ncell g 1 % ncell g 0, c / ncell g 2 % ncell g 1, c % ncell g 2]
  ext d; /-> d : Fin 3  ⊢ dg g c ↑d = ![c / ncell g 2 / ncell g 1 % ncell g 0, c / ncell g 2 % ncell g 1, c % ncell g 2] d -/ fin_cases d <;> simp [dg]

theorem J_cells (hF : Facts) (hg : g < NGEO) {F : P3 → ℝ} (c : Continuous F) :
    J (LO g) (HI g) F = ∑ c ∈ range (ncs g), J (cLO g c) (cHI g c) F := by
  refine Eq.trans ?_ (sum_dg g fun q => J (fun d => cx g d (q d)) (fun d => cx g d (q d + 1)) F).symm
  --> ⊢ J (LO g) (HI g) F = ∑ i ∈ range (ncell g 0), ∑ j ∈ range (ncell g 1), ∑ k ∈ range (ncell g 2), J (fun d => cx g (↑d) (![i, j, k] d)) (fun d => cx g (↑d) (![i, j, k] d + 1)) F
  refine Eq.trans ?_ (J_split3 (fun d => ncell g d) (fun d => cx g d) (fun d i hi => (cx_lt hF hg d hi).le) c)
  --> ⊢ J (LO g) (HI g) F = J (fun d => cx g (↑d) 0) (fun d => cx g (↑d) (ncell g ↑d)) F
  congr 1 <;> ext d <;> obtain ⟨a, b, -⟩ := hF.grid g hg d d.2
  --> d : Fin 3;  a : bi g (↑d) 0 = 0;  b : 0 < nfine g ↑d  ⊢ LO g d = cx g (↑d) 0
  · simp [LO, cx, a, xs]
  --> d : Fin 3;  a : bi g (↑d) 0 = 0;  b : 0 < nfine g ↑d  ⊢ HI g d = cx g (↑d) (ncell g ↑d)
  · rw [cx, ← nfine]; /-> ⊢ HI g d = xs g (↑d) (nfine g ↑d) -/ simp [HI, xs, b.ne']

def InFine (g i j k : ℕ) (x : P3) : Prop := ∀ d : Fin 3, xs g d (sel d i j k) ≤ x d ∧ x d ≤ xs g d (sel d i j k + 1)

theorem cell_bound (hF : Facts) (ht : t < NTY) (hg : geo t < NGEO) (hr : C1 r r') {W G : P3 → ℝ} {K : Fin 3 → P3 → ℝ}
    (cW : Continuous W) (cG : Continuous G) (cK : ∀ d, Continuous (K d))
    (H : ∀ i j k x, InFine (geo t) i j k x → vfine t i j k ≤ W x ∧ ∀ d : Fin 3, kfine t d i j k ≤ K d x)
    {c : ℕ} (hc : c < ncs (geo t)) {a : ℝ} (ha : J (cLO (geo t) c) (cHI (geo t) c) r = a * cvol (geo t) c) :
    cve (geo t) c * cvol (geo t) c * a ^ 2 + ∑ d : Fin 3, pos (ctau (geo t) c d) * J (cLO (geo t) c) (cHI (geo t) c) (fun x => r' d x ^ 2) +
      2 * (a * J (cLO (geo t) c) (cHI (geo t) c) G) -
      crho (geo t) c * (J (cLO (geo t) c) (cHI (geo t) c) (fun x => G x * G x) - J (cLO (geo t) c) (cHI (geo t) c) G ^ 2 / cvol (geo t) c) ≤
      J (cLO (geo t) c) (cHI (geo t) c) fun x => (∑ d, K d x * r' d x ^ 2 + W x * r x ^ 2) + 2 * (G x * r x) := by
  obtain ⟨f1, f2, f3⟩ := hF.cells t ht c hc
  --> f1 : 0 ≤ cve (geo t) c + clam (geo t) c
  --> f2 : (cve (geo t) c + clam (geo t) c) * charm t (geo t) c ≤ cvol (geo t) c
  --> f3 : ∀ i < cn (geo t) c 0, ∀ j < cn (geo t) c 1, ∀ k < cn (geo t) c 2, 0 < vfine t (c0 (geo t) c 0 + i) (c0 (geo t) c 1 + j) (c0 (geo t) c 2 + k) + clam (geo t) c ∧ ∀ d < 3, ckin (geo t) c d ≤ kfine t d (c0 (geo t) c 0 + i) (c0 (geo t) c 1 + j) (c0 (geo t) c 2 + k)
  generalize geo t = g at *
  --> g : ℕ;  hg : g < NGEO
  --> H : ∀ (i j k : ℕ) (x : P3), InFine g i j k x → vfine t i j k ≤ W x ∧ ∀ (d : Fin 3), kfine t (↑d) i j k ≤ K d x
  --> hc : c < ncs g;  ha : J (cLO g c) (cHI g c) r = a * cvol g c;  f1 : 0 ≤ cve g c + clam g c
  --> f2 : (cve g c + clam g c) * charm t g c ≤ cvol g c
  --> f3 : ∀ i < cn g c 0, ∀ j < cn g c 1, ∀ k < cn g c 2, 0 < vfine t (c0 g c 0 + i) (c0 g c 1 + j) (c0 g c 2 + k) + clam g c ∧ ∀ d < 3, ckin g c d ≤ kfine t d (c0 g c 0 + i) (c0 g c 1 + j) (c0 g c 2 + k)
  --> ⊢ (cve g c * cvol g c * a ^ 2 + ∑ d, pos (ctau g c ↑d) * J (cLO g c) (cHI g c) fun x => r' d x ^ 2) + 2 * (a * J (cLO g c) (cHI g c) G) - crho g c * ((J (cLO g c) (cHI g c) fun x => G x * G x) - J (cLO g c) (cHI g c) G ^ 2 / cvol g c) ≤ J (cLO g c) (cHI g c) …
  have lt := cLO_lt hF hg c
  --> lt : ∀ (d : Fin 3), cLO g c d < cHI g c d
  have po := poincare lt hr
  --> po : (J (cLO g c) (cHI g c) fun x => r x ^ 2) - J (cLO g c) (cHI g c) r ^ 2 / ∏ d, (cHI g c d - cLO g c d) ≤ ∑ d, (cHI g c d - cLO g c d) ^ 2 / 9.8 * J (cLO g c) (cHI g c) fun x => r' d x ^ 2
  have vn := var_nonneg lt hr.c
  --> vn : J (cLO g c) (cHI g c) r ^ 2 / ∏ d, (cHI g c d - cLO g c d) ≤ J (cLO g c) (cHI g c) fun x => r x ^ 2
  obtain ⟨cr, cr', -⟩ := hr
  --> cr : Continuous r;  cr' : ∀ (d : Fin 3), Continuous (r' d)
  have v0 : 0 < cvol g c := cvol_eq g c ▸ prod_pos fun d _ => sub_pos.2 (lt d)
  have r0 : 0 < crho g c := by
    rw [crho, sum_range]; /-> ⊢ 0 < (∑ i, ch g (↑i) (dg g c ↑i) ^ 2) / pos CZERO -/ exact div_pos (sum_pos (fun d _ => pow_pos (sub_pos.2 (lt d)) 2) univ_nonempty) (pos_pos _)
  obtain ⟨m, hm⟩ : ∃ m, m = (cve g c + clam g c) * a := ⟨_, rfl⟩
  have A : -m ^ 2 * charm t g c ≤ J (cLO g c) (cHI g c) fun x =>
      (∑ d, K d x * r' d x ^ 2 + W x * r x ^ 2) - ∑ d : Fin 3, ckin g c d * r' d x ^ 2 + clam g c * r x ^ 2 - 2 * m * r x := by
    have e : ∀ d : Fin 3, c0 g c d + cn g c d = bi g d (dg g c d + 1) ∧ bi g d (dg g c d + 1) ≤ nfine g d := fun d => by
      --> d : Fin 3
      --> ⊢ c0 g c ↑d + cn g c ↑d = bi g (↑d) (dg g c ↑d + 1) ∧ bi g (↑d) (dg g c ↑d + 1) ≤ nfine g ↑d
      have := (hF.grid g hg d d.2).2.2.1 _ (dg_lt hF hg c d)
      --> this : bi g (↑d) (dg g c ↑d) < bi g (↑d) (dg g c ↑d + 1) ∧ bi g (↑d) (dg g c ↑d + 1) ≤ nfine g ↑d
      unfold cn c0; /-> ⊢ bi g (↑d) (dg g c ↑d) + (bi g (↑d) (dg g c ↑d + 1) - bi g (↑d) (dg g c ↑d)) = bi g (↑d) (dg g c ↑d + 1) ∧ … -/ omega
    have e2 : cHI g c = fun d : Fin 3 => xs g d (c0 g c d + cn g c d) := funext fun d => by rw [(e d).1]; /-> d : Fin 3  ⊢ cHI g c d = xs g (↑d) (bi g (↑d) (dg g c ↑d + 1)) -/ rfl
    rw [e2]
    --> ⊢ -m ^ 2 * charm t g c ≤ J (cLO g c) (fun d => xs g (↑d) (c0 g c ↑d + cn g c ↑d)) …
    refine le_trans ?_ (J_split3 (fun d => cn g c d) (fun d i => xs g d (c0 g c d + i))
      (fun d i hi => ((hF.grid g hg d d.2).2.2.2 _ (by have := e d; omega)).le) (by fun_prop)).ge
    --> ⊢ -m ^ 2 * charm t g c ≤ ∑ i ∈ range (cn g c ↑0), ∑ j ∈ range (cn g c ↑1), ∑ k ∈ range (cn g c ↑2), J (fun d => xs g (↑d) (c0 g c ↑d + ![i, j, k] d)) (fun d => xs g (↑d) (c0 g c ↑d + (![i, j, k] d + 1))) …
    simp only [charm, mul_sum]
    --> ⊢ ∑ x ∈ range (cn g c 0), ∑ x_1 ∈ range (cn g c 1), ∑ i ∈ range (cn g c 2), -m ^ 2 * ((∏ d ∈ range 3, (xs g d (c0 g c d + sel d x x_1 i + 1) - xs g d (c0 g c d + sel d x x_1 i))) / (vfine t (c0 g c 0 + x) (c0 g c 1 + x_1) (c0 g c 2 + i) + clam g c)) ≤ …
    refine sum_le_sum fun i hi => sum_le_sum fun j hj => sum_le_sum fun k hk => ?_
    --> i : ℕ;  hi : i ∈ range (cn g c 0);  j : ℕ;  hj : j ∈ range (cn g c 1);  k : ℕ
    --> hk : k ∈ range (cn g c 2)
    --> ⊢ -m ^ 2 * ((∏ d ∈ range 3, (xs g d (c0 g c d + sel d i j k + 1) - xs g d (c0 g c d + sel d i j k))) / (vfine t (c0 g c 0 + i) (c0 g c 1 + j) (c0 g c 2 + k) + clam g c)) ≤ …
    rw [mem_range] at hi hj hk
    --> hi : i < cn g c 0;  hj : j < cn g c 1;  hk : k < cn g c 2
    obtain ⟨p1, p2⟩ := f3 i hi j hj k hk
    --> p1 : 0 < vfine t (c0 g c 0 + i) (c0 g c 1 + j) (c0 g c 2 + k) + clam g c
    --> p2 : ∀ d < 3, ckin g c d ≤ kfine t d (c0 g c 0 + i) (c0 g c 1 + j) (c0 g c 2 + k)
    refine le_trans ?_ (J_mono (F := fun _ => -(m ^ 2 / (vfine t (c0 g c 0 + i) (c0 g c 1 + j) (c0 g c 2 + k) + clam g c)))
      (by fun_prop) (by fun_prop) fun x hx => ?_)
    --> ⊢ … ≤ J … … fun x => -(m ^ 2 / (vfine t (c0 g c 0 + i) (c0 g c 1 + j) (c0 g c 2 + k) + clam g c))
    · rw [J_const, prod_range]
      --> ⊢ -m ^ 2 * ((∏ i_1, (xs g (↑i_1) (c0 g c ↑i_1 + sel (↑i_1) i j k + 1) - xs g (↑i_1) (c0 g c ↑i_1 + sel (↑i_1) i j k))) / …) ≤ … * ∏ d, (xs g (↑d) (c0 g c ↑d + (![i, j, k] d + 1)) - xs g (↑d) (c0 g c ↑d + ![i, j, k] d))
      · simp only [sel_eq, add_assoc]; /-> ⊢ -m ^ 2 * ((∏ x, (xs g (↑x) (c0 g c ↑x + (sel (↑x) i j k + 1)) - xs g (↑x) (c0 g c ↑x + sel (↑x) i j k))) / …) ≤ … * ∏ x, (xs g (↑x) (c0 g c ↑x + (sel (↑x) i j k + 1)) - xs g (↑x) (c0 g c ↑x + sel (↑x) i j k)) -/ exact le_of_eq (by ring)
      --> ⊢ (fun d => xs g (↑d) (c0 g c ↑d + ![i, j, k] d)) ≤ fun d => xs g (↑d) (c0 g c ↑d + (![i, j, k] d + 1))
      · exact fun d => ((hF.grid g hg d d.2).2.2.2 (c0 g c d + ![i, j, k] d) (by have := e d; fin_cases d <;> simp at this ⊢ <;> omega)).le
    --> x : P3
    --> hx : ∀ (d : Fin 3), xs g (↑d) (c0 g c ↑d + ![i, j, k] d) ≤ x d ∧ x d ≤ xs g (↑d) (c0 g c ↑d + (![i, j, k] d + 1))
    --> ⊢ -(m ^ 2 / …) ≤ …
    · obtain ⟨q1, q2⟩ := H (c0 g c 0 + i) (c0 g c 1 + j) (c0 g c 2 + k) x fun d => by
        --> d : Fin 3
        --> ⊢ xs g (↑d) (sel (↑d) (c0 g c 0 + i) (c0 g c 1 + j) (c0 g c 2 + k)) ≤ x d ∧ x d ≤ xs g (↑d) (sel (↑d) (c0 g c 0 + i) (c0 g c 1 + j) (c0 g c 2 + k) + 1)
        have := hx d; /-> this : xs g (↑d) (c0 g c ↑d + ![i, j, k] d) ≤ x d ∧ x d ≤ xs g (↑d) (c0 g c ↑d + (![i, j, k] d + 1)) -/ fin_cases d <;> exact this
      --> q1 : vfine t (c0 g c 0 + i) (c0 g c 1 + j) (c0 g c 2 + k) ≤ W x
      --> q2 : ∀ (d : Fin 3), kfine t (↑d) (c0 g c 0 + i) (c0 g c 1 + j) (c0 g c 2 + k) ≤ K d x
      have s1 := sum_le_sum (s := univ) fun (d : Fin 3) _ => mul_le_mul_of_nonneg_right ((p2 d d.2).trans (q2 d)) (sq_nonneg (r' d x))
      --> s1 : ∑ i, ckin g c ↑i * r' i x ^ 2 ≤ ∑ i, K i x * r' i x ^ 2
      have s2 := amgm (r x) (-m) p1
      --> s2 : -((vfine t (c0 g c 0 + i) (c0 g c 1 + j) (c0 g c 2 + k) + clam g c) * r x ^ 2) - (-m) ^ 2 / (vfine t (c0 g c 0 + i) (c0 g c 1 + j) (c0 g c 2 + k) + clam g c) ≤ 2 * (-m * r x)
      rw [neg_sq] at s2
      --> s2 : … - m ^ 2 / … ≤ 2 * (-m * r x)
      have s3 := mul_le_mul_of_nonneg_right q1 (sq_nonneg (r x))
      --> s3 : vfine t (c0 g c 0 + i) (c0 g c 1 + j) (c0 g c 2 + k) * r x ^ 2 ≤ W x * r x ^ 2
      linarith
  obtain ⟨b, hb⟩ : ∃ b, J (cLO g c) (cHI g c) G = b * cvol g c := ⟨_, (div_mul_cancel₀ _ v0.ne').symm⟩
  have B := J_mono (lo := cLO g c) (hi := cHI g c)
    (F := fun x => (2 * a + 2 * crho g c * b) * G x + (2 * b + 2 * a * (1 / crho g c)) * r x - crho g c * (G x * G x) -
      1 / crho g c * r x ^ 2 - (2 * a * b + crho g c * b ^ 2 + 1 / crho g c * a ^ 2) * 1)
    (G := fun x => 2 * (G x * r x)) (by fun_prop) (by fun_prop) fun x _ => by
      --> x : P3;  x✝ : ∀ (d : Fin 3), cLO g c d ≤ x d ∧ x d ≤ cHI g c d
      --> ⊢ (2 * a + 2 * crho g c * b) * G x + (2 * b + 2 * a * (1 / crho g c)) * r x - crho g c * (G x * G x) - 1 / crho g c * r x ^ 2 - (2 * a * b + crho g c * b ^ 2 + 1 / crho g c * a ^ 2) * 1 ≤ 2 * (G x * r x)
      have := amgm (G x - b) (r x - a) r0
      --> this : -(crho g c * (G x - b) ^ 2) - (r x - a) ^ 2 / crho g c ≤ 2 * ((r x - a) * (G x - b))
      rw [div_eq_mul_one_div] at this; /-> this : -(crho g c * (G x - b) ^ 2) - (r x - a) ^ 2 * (1 / crho g c) ≤ 2 * ((r x - a) * (G x - b)) -/ linarith
  --> B : (J (cLO g c) (cHI g c) fun x => (2 * a + 2 * crho g c * b) * G x + (2 * b + 2 * a * (1 / crho g c)) * r x - crho g c * (G x * G x) - 1 / crho g c * r x ^ 2 - (2 * a * b + crho g c * b ^ 2 + 1 / crho g c * a ^ 2) * 1) ≤ J (cLO g c) (cHI g c) fun x => 2 * (G x * r x)
  jlin at A B ⊢
  --> A : -m ^ 2 * charm t g c ≤ ((((∑ k, J (cLO g c) (cHI g c) fun x => K k x * r' k x ^ 2) + J (cLO g c) (cHI g c) fun x => W x * r x ^ 2) - ∑ x, ckin g c ↑x * J (cLO g c) (cHI g c) fun x_1 => r' x x_1 ^ 2) + clam g c * J (cLO g c) (cHI g c) fun x => r x ^ 2) - 2 * m * J (cLO g c) (cHI g c) r
  --> B : ((((2 * a + 2 * crho g c * b) * J (cLO g c) (cHI g c) G + (2 * b + 2 * a * (1 / crho g c)) * J (cLO g c) (cHI g c) r - crho g c * J (cLO g c) (cHI g c) fun x => G x * G x) - 1 / crho g c * J (cLO g c) (cHI g c) fun x => r x ^ 2) - … * J (cLO g c) (cHI g c) fun x => 1) ≤ 2 * J (cLO g c) (cHI g c) fun x => G x * r x
  --> ⊢ … ≤ ((∑ k, J (cLO g c) (cHI g c) fun x => K k x * r' k x ^ 2) + J (cLO g c) (cHI g c) fun x => W x * r x ^ 2) + 2 * J (cLO g c) (cHI g c) fun x => G x * r x
  rw [J_const fun d => (lt d).le] at B
  --> B : … - … * (1 * ∏ d, (cHI g c d - cLO g c d)) ≤ …
  simp only [cvol_eq] at B po vn
  --> B : … - … * (1 * cvol g c) ≤ …;  po : … - J (cLO g c) (cHI g c) r ^ 2 / cvol g c ≤ …
  --> vn : J (cLO g c) (cHI g c) r ^ 2 / cvol g c ≤ J (cLO g c) (cHI g c) fun x => r x ^ 2
  change J _ _ (fun x => r x) = _ at ha
  --> ha : (J (cLO g c) (cHI g c) fun x => r x) = a * cvol g c
  change J _ _ (fun x => G x) = _ at hb
  --> hb : (J (cLO g c) (cHI g c) fun x => G x) = b * cvol g c
  have sq : ∀ a : ℝ, (a * cvol g c) ^ 2 / cvol g c = a ^ 2 * cvol g c := fun a => by field_simp
  simp only [ha, hb, sq] at A B po vn ⊢
  --> A : -m ^ 2 * charm t g c ≤ … - 2 * m * (a * cvol g c)
  --> B : (((2 * a + 2 * crho g c * b) * (b * cvol g c) + (2 * b + 2 * a * (1 / crho g c)) * (a * cvol g c) - …) - …) - … ≤ …
  --> po : … - a ^ 2 * cvol g c ≤ …;  vn : a ^ 2 * cvol g c ≤ J (cLO g c) (cHI g c) fun x => r x ^ 2
  --> ⊢ … + 2 * (a * (b * cvol g c)) - crho g c * (… - b ^ 2 * cvol g c) ≤ …
  have s1 := mul_le_mul_of_nonneg_left f2 (mul_nonneg f1 (sq_nonneg a))
  --> s1 : (cve g c + clam g c) * a ^ 2 * ((cve g c + clam g c) * charm t g c) ≤ (cve g c + clam g c) * a ^ 2 * cvol g c
  have s2 := mul_le_mul_of_nonneg_left po (le_max_left 0 (clam g c + 1 / crho g c))
  --> s2 : max 0 (clam g c + 1 / crho g c) * ((J (cLO g c) (cHI g c) fun x => r x ^ 2) - a ^ 2 * cvol g c) ≤ max 0 (clam g c + 1 / crho g c) * ∑ d, (cHI g c d - cLO g c d) ^ 2 / 9.8 * J (cLO g c) (cHI g c) fun x => r' d x ^ 2
  have s3 := mul_le_mul_of_nonneg_right (le_max_right 0 (clam g c + 1 / crho g c)) (sub_nonneg.2 vn)
  --> s3 : (clam g c + 1 / crho g c) * ((J (cLO g c) (cHI g c) fun x => r x ^ 2) - a ^ 2 * cvol g c) ≤ max 0 (clam g c + 1 / crho g c) * ((J (cLO g c) (cHI g c) fun x => r x ^ 2) - a ^ 2 * cvol g c)
  have e : ∀ d, cHI g c d - cLO g c d = ch g d (dg g c d) := fun _ => rfl
  simp only [Fin.sum_univ_three, ckin, e, hm] at A s2 ⊢
  --> s2 : … ≤ max 0 (clam g c + 1 / crho g c) * (((ch g (↑0) (dg g c ↑0) ^ 2 / 9.8 * J (cLO g c) (cHI g c) fun x => r' 0 x ^ 2) + ch g (↑1) (dg g c ↑1) ^ 2 / 9.8 * J (cLO g c) (cHI g c) fun x => r' 1 x ^ 2) + ch g (↑2) (dg g c ↑2) ^ 2 / 9.8 * J (cLO g c) (cHI g c) fun x => r' 2 x ^ 2)
  --> ⊢ (long)
  linarith

theorem sum_nb (hF : Facts) (hg : g < NGEO) {d s : ℕ} (hd : d < 3) (hs : s < 3) (f : ℕ → ℕ → ℝ) :
    ∑ c ∈ range (ncs g), f c (cnb g d s c) = ∑ c ∈ range (ncs g), f (cnb g d (2 - s) c) c := by
  have a := fun c hc => (hF.nbrs g hg d hd c hc).2.1 s hs
  --> a : ∀ c < ncs g, cnb g d s c < ncs g ∧ cnb g d (2 - s) (cnb g d s c) = c
  have b := fun c hc => (hF.nbrs g hg d hd c hc).2.1 (2 - s) (by omega)
  --> b : ∀ c < ncs g, cnb g d (2 - s) c < ncs g ∧ cnb g d (2 - (2 - s)) (cnb g d (2 - s) c) = c
  rw [show 2 - (2 - s) = s by omega] at b
  --> b : ∀ c < ncs g, cnb g d (2 - s) c < ncs g ∧ cnb g d s (cnb g d (2 - s) c) = c
  refine sum_nbij' (cnb g d s) (cnb g d (2 - s)) ?_ ?_ ?_ ?_ ?_ <;> simp +contextual [a, b]

theorem fdm_eq (hF : Facts) (hg : g < NGEO) (a : ℕ → ℝ) : bil (ncs g) (ncs g) (fdm g) a a =
    ∑ d ∈ range 3, ∑ s ∈ range 3, ∑ r ∈ range 3, ∑ c ∈ range (ncs g), a (cnb g d s c) * a (cnb g d r c) * floc g d c s r := by
  have : fdm g = fun i j => ∑ d ∈ range 3, ∑ s ∈ range 3, ∑ r ∈ range 3,
      if cnb g d r (cnb g d (2 - s) i) = j then floc g d (cnb g d (2 - s) i) s r else 0 := by
    ext i j; rw [fdm, ite_eq_right_iff]; intro h
    --> i j : ℕ
    --> h : (∑ d ∈ range 3, ∑ s ∈ range 3, ∑ r ∈ range 3, if cnb g d r (cnb g d (2 - s) i) = j then 1 else 0) = 0
    --> ⊢ 0 = ∑ d ∈ range 3, ∑ s ∈ range 3, ∑ r ∈ range 3, if cnb g d r (cnb g d (2 - s) i) = j then floc g d (cnb g d (2 - s) i) s r else 0
    simp only [sum_eq_zero_iff] at h
    --> h : ∀ i_1 ∈ range 3, ∀ i_2 ∈ range 3, ∀ i_3 ∈ range 3, (if cnb g i_1 i_3 (cnb g i_1 (2 - i_2) i) = j then 1 else 0) = 0
    exact (sum_eq_zero fun d hd => sum_eq_zero fun s hs => sum_eq_zero fun r hr => if_neg (by simpa using h d hd s hs r hr)).symm
  simp only [this, bil_sum]
  --> ⊢ ∑ x ∈ range 3, ∑ x_1 ∈ range 3, ∑ k ∈ range 3, bil (ncs g) (ncs g) (fun i j => if cnb g x k (cnb g x (2 - x_1) i) = j then floc g x (cnb g x (2 - x_1) i) x_1 k else 0) a a = …
  refine sum_congr rfl fun d hd => sum_congr rfl fun s hs => sum_congr rfl fun r hr => ?_
  --> d : ℕ;  hd : d ∈ range 3;  s : ℕ;  hs : s ∈ range 3;  r : ℕ;  hr : r ∈ range 3
  --> ⊢ bil (ncs g) (ncs g) (fun i j => if cnb g d r (cnb g d (2 - s) i) = j then floc g d (cnb g d (2 - s) i) s r else 0) a a = …
  rw [mem_range] at hd hs hr
  --> hd : d < 3;  hs : s < 3;  hr : r < 3
  rw [sum_nb hF hg hd hs fun c i => a i * a (cnb g d r c) * floc g d c s r]
  --> ⊢ … = ∑ c ∈ range (ncs g), a c * a (cnb g d r (cnb g d (2 - s) c)) * floc g d (cnb g d (2 - s) c) s r
  refine sum_congr rfl fun i hi => ?_
  --> i : ℕ;  hi : i ∈ range (ncs g)
  --> ⊢ ∑ j ∈ range (ncs g), a i * a j * … i j = a i * a (cnb g d r (cnb g d (2 - s) i)) * floc g d (cnb g d (2 - s) i) s r
  have n := fun c hc s hs => ((hF.nbrs g hg d hd c hc).2.1 s hs).1
  --> n : ∀ c < ncs g, ∀ s < 3, cnb g d s c < ncs g
  simp [n _ (n i (mem_range.1 hi) (2 - s) (by omega)) r hr]

theorem flux_sum (hF : Facts) (hg : g < NGEO) (hr : C1 r r') {a : ℕ → ℝ} (ha : ∀ c, J (cLO g c) (cHI g c) r = a c * cvol g c) :
    bil (ncs g) (ncs g) (fdm g) a a ≤ ∑ c ∈ range (ncs g),
      (cve g c * cvol g c * a c ^ 2 + ∑ d : Fin 3, pos (ctau g c d) * J (cLO g c) (cHI g c) fun x => r' d x ^ 2) := by
  rw [fdm_eq hF hg, sum_range]
  --> ⊢ ∑ i, ∑ s ∈ range 3, ∑ r ∈ range 3, ∑ c ∈ range (ncs g), a (cnb g (↑i) s c) * a (cnb g (↑i) r c) * floc g (↑i) c s r ≤ …
  refine (sum_le_sum (g := fun d : Fin 3 => ∑ c ∈ range (ncs g), (cve g c * cvol g c * a c ^ 2 / 3 +
    pos (ctau g c d) * J (cLO g c) (cHI g c) fun x => r' d x ^ 2)) fun d _ => ?_).trans (le_of_eq ?_)
  swap
  --> ⊢ ∑ i, ∑ c ∈ range (ncs g), (cve g c * cvol g c * a c ^ 2 / 3 + pos (ctau g c ↑i) * J (cLO g c) (cHI g c) fun x => r' i x ^ 2) = …
  · rw [sum_comm]; /-> ⊢ ∑ y ∈ range (ncs g), ∑ x, (cve g y * cvol g y * a y ^ 2 / 3 + pos (ctau g y ↑x) * J (cLO g y) (cHI g y) fun x_1 => r' x x_1 ^ 2) = … -/ exact sum_congr rfl fun c _ => by simp only [Fin.sum_univ_three]; /-> c : ℕ;  x✝ : c ∈ range (ncs g)  ⊢ (long) -/ ring
  --> d : Fin 3;  x✝ : d ∈ univ
  --> ⊢ ∑ s ∈ range 3, ∑ r ∈ range 3, ∑ c ∈ range (ncs g), a (cnb g (↑d) s c) * a (cnb g (↑d) r c) * floc g (↑d) c s r ≤ ∑ c ∈ range (ncs g), (cve g c * cvol g c * a c ^ 2 / 3 + …)
  have tel := sum_nb hF hg d.2 (by omega : 2 < 3) fun c i => calpha g c d * (a i - a c) * JF (cLO g i) (cHI g i) d (cLO g i d) r
  --> tel : ∑ c ∈ range (ncs g), calpha g c ↑d * (a (cnb g (↑d) 2 c) - a c) * JF (cLO g (cnb g (↑d) 2 c)) (cHI g (cnb g (↑d) 2 c)) d (cLO g (cnb g (↑d) 2 c) d) r = ∑ c ∈ range (ncs g), calpha g (cnb g (↑d) (2 - 2) c) ↑d * (a c - a (cnb g (↑d) (2 - 2) c)) * JF (cLO g c) (cHI g c) d (cLO g c d) r
  have tel2 : ∑ c ∈ range (ncs g), 2 * (calpha g c d * (a (cnb g d 2 c) - a c) * JF (cLO g c) (cHI g c) d (cHI g c d) r -
      calpha g (cnb g d 0 c) d * (a c - a (cnb g d 0 c)) * JF (cLO g c) (cHI g c) d (cLO g c d) r) = 0 := by
    rw [← mul_sum, sum_sub_distrib, ← tel, ← sum_sub_distrib, sum_eq_zero fun c hc => ?_, mul_zero]
    --> c : ℕ;  hc : c ∈ range (ncs g)
    --> ⊢ … - calpha g c ↑d * (a (cnb g (↑d) 2 c) - a c) * JF (cLO g (cnb g (↑d) 2 c)) (cHI g (cnb g (↑d) 2 c)) d (cLO g (cnb g (↑d) 2 c) d) r = 0
    rcases (hF.nbrs g hg d d.2 c (mem_range.1 hc)).2.2 with h | h
    --> h : calpha g c ↑d = 0
    · simp [h]
    --> h : ∀ e < 3, dg g (cnb g (↑d) 2 c) e = dg g c e + if e = ↑d then 1 else 0
    rw [sub_eq_zero]; unfold JF
    --> ⊢ (… * J (update (cLO g c) d 0) (update (cHI g c) d 1) fun x => r (update x d (cHI g c d))) = … * J (update (cLO g (cnb g (↑d) 2 c)) d 0) (update (cHI g (cnb g (↑d) 2 c)) d 1) fun x => r (update x d (cLO g (cnb g (↑d) 2 c) d))
    have h' := fun e : Fin 3 => h e e.2
    --> h' : ∀ (e : Fin 3), dg g (cnb g (↑d) 2 c) ↑e = dg g c ↑e + if ↑e = ↑d then 1 else 0
    congr 2
    --> ⊢ update (cLO g c) d 0 = update (cLO g (cnb g (↑d) 2 c)) d 0
    · ext e; /-> e : Fin 3  ⊢ update (cLO g c) d 0 e = update (cLO g (cnb g (↑d) 2 c)) d 0 e -/ by_cases q : e = d <;> simp [cLO, h', q, Fin.val_inj]
    --> ⊢ update (cHI g c) d 1 = update (cHI g (cnb g (↑d) 2 c)) d 1
    · ext e; /-> e : Fin 3  ⊢ update (cHI g c) d 1 e = update (cHI g (cnb g (↑d) 2 c)) d 1 e -/ by_cases q : e = d <;> simp [cHI, h', q, Fin.val_inj]
    --> ⊢ (fun x => r (update x d (cHI g c d))) = fun x => r (update x d (cLO g (cnb g (↑d) 2 c) d))
    · simp [cLO, cHI, h']
  rw [← add_zero (∑ s ∈ range 3, _), ← tel2]
  --> ⊢ … + ∑ c ∈ range (ncs g), 2 * (calpha g c ↑d * (a (cnb g (↑d) 2 c) - a c) * JF (cLO g c) (cHI g c) d (cHI g c d) r - calpha g (cnb g (↑d) 0 c) ↑d * (a c - a (cnb g (↑d) 0 c)) * JF (cLO g c) (cHI g c) d (cLO g c d) r) ≤ …
  simp only [sum3, ← sum_add_distrib]
  refine sum_le_sum fun c hc => ?_
  --> c : ℕ;  hc : c ∈ range (ncs g)  ⊢ (long)
  refine le_trans (le_of_eq ?_) (add_le_add le_rfl (flux (cLO_lt hF hg c) hr d (calpha g (cnb g d 0 c) d * (a c - a (cnb g d 0 c)))
    (calpha g c d * (a (cnb g d 2 c) - a c)) (pos_pos (ctau g c d))))
  rw [cvol_eq, ha, (hF.nbrs g hg d d.2 c (mem_range.1 hc)).1, show cHI g c d - cLO g c d = ch g d (dg g c d) from rfl]
  simp [floc, fluxL, fluxR]; ring

def gpen (g a : ℕ) (x : P3) : ℝ := ∑ j ∈ range (npr g), LC g a j * eprim g j x
@[fun_prop] theorem gpen_cont (g a) : Continuous (gpen g a) := by unfold gpen; /-> ⊢ Continuous fun x => ∑ j ∈ range (npr g), LC g a j * eprim g j x -/ fun_prop

theorem gbar_eq (hF : Facts) (hg : g < NGEO) (a c) : J (cLO g c) (cHI g c) (gpen g a) = gbar g a c := by
  unfold gpen; jlin
  --> ⊢ ∑ x ∈ range (npr g), LC g a x * J (cLO g c) (cHI g c) (eprim g x) = gbar g a c
  refine sum_congr rfl fun j _ => congrArg _ ?_
  --> j : ℕ;  x✝ : j ∈ range (npr g)  ⊢ J (cLO g c) (cHI g c) (eprim g j) = ecell3 g c j
  rw [ecell3, prod_range]
  --> ⊢ J (cLO g c) (cHI g c) (eprim g j) = ∏ i, ecell g (↑i) (eix g j ↑i) (dg g c ↑i)
  refine (J_prod (fun d => (cLO_lt hF hg c d).le) _).trans (prod_congr rfl fun d _ => ?_)
  --> d : Fin 3;  x✝ : d ∈ univ
  --> ⊢ ∫ (t : ℝ) in cLO g c d..cHI g c d, e1 g (↑d) (eix g j ↑d) t = ecell g (↑d) (eix g j ↑d) (dg g c ↑d)
  rw [ecell, qint_two (by simp) (by simp) (by simpa using ea_pos ..)]; /-> ⊢ … = ∫ (x : ℝ) in cx g (↑d) (dg g c ↑d)..cx g (↑d) (dg g c ↑d + 1), gd 0 (ea g (↑d) (eix g j ↑d)) (ec g (↑d) (eix g j ↑d)) x * gd 0 0 0 x -/ simp [gd_zero, e1, cLO, cHI]

theorem varG_eq (hF : Facts) (hg : g < NGEO) (a b) : varG g a b = ∑ c ∈ range (ncs g),
    crho g c * (J (cLO g c) (cHI g c) (fun x => gpen g a x * gpen g b x) - gbar g a c * gbar g b c / cvol g c) := by
  simp only [varG, mul_sub, sum_sub_distrib]
  --> ⊢ ∑ j ∈ range (npr g), LC g a j * LW g b j - ∑ c ∈ range (ncs g), gbarw g a c * gbar g b c = (∑ x ∈ range (ncs g), crho g x * J (cLO g x) (cHI g x) fun x => gpen g a x * gpen g b x) - ∑ x ∈ range (ncs g), crho g x * (gbar g a x * gbar g b x / cvol g x)
  congr 1
  swap; /-> ⊢ ∑ c ∈ range (ncs g), gbarw g a c * gbar g b c = ∑ x ∈ range (ncs g), crho g x * (gbar g a x * gbar g b x / cvol g x) -/ exact sum_congr rfl fun _ _ => by rw [gbarw]; /-> x✝ : x✝¹ ∈ range (ncs g)  ⊢ crho g x✝¹ / cvol g x✝¹ * gbar g a x✝¹ * gbar g b x✝¹ = crho g x✝¹ * (gbar g a x✝¹ * gbar g b x✝¹ / cvol g x✝¹) -/ ring
  --> ⊢ … = ∑ x ∈ range (ncs g), …
  have e : ∀ j l, eW3 g j l = ∑ c ∈ range (ncs g), crho g c * J (cLO g c) (cHI g c) fun x => eprim g j x * eprim g l x := by
    intro j l
    --> j l : ℕ
    simp only [J_eprim2 fun d => (cLO_lt hF hg _ d).le, crho, eW3, sum_div, sum_mul]
    --> ⊢ ∑ e ∈ range 3, ∏ d ∈ range 3, eW1 g e d (eix g j d) (eix g l d) = ∑ x ∈ range (ncs g), ∑ i ∈ range 3, ch g i (dg g x i) ^ 2 / pos CZERO * ∏ d, eov g (↑d) (eix g j ↑d) (eix g l ↑d) (cLO g x d) (cHI g x d)
    rw [sum_comm]; refine sum_congr rfl fun e he => ?_
    --> e : ℕ;  he : e ∈ range 3  ⊢ … = ∑ x ∈ range (ncs g), ch g e (dg g x e) ^ 2 / pos CZERO * …
    have := sum_dg g fun q => ∏ d : Fin 3, (if e = d then ch g d (q d) ^ 2 / pos CZERO else 1) *
      eov g d (eix g j d) (eix g l d) (cx g d (q d)) (cx g d (q d + 1))
    refine Eq.trans ?_ (this.symm.trans (sum_congr rfl fun c _ => ?_))
    --> ⊢ … = ∑ i ∈ range (ncell g 0), ∑ j_1 ∈ range (ncell g 1), ∑ k ∈ range (ncell g 2), ∏ d, (if e = ↑d then ch g (↑d) (![i, j_1, k] d) ^ 2 / pos CZERO else 1) * eov g (↑d) (eix g j ↑d) (eix g l ↑d) (cx g (↑d) (![i, j_1, k] d)) (cx g (↑d) (![i, j_1, k] d + 1))
    · simp only [prod3, eW1, Fin.prod_univ_three]
      rw [sum_mul_sum]; simp only [sum_mul]; simp only [mul_sum]; rfl
    --> c : ℕ;  x✝ : c ∈ range (ncs g)
    --> ⊢ ∏ d, (if e = ↑d then ch g (↑d) ((fun d => dg g c ↑d) d) ^ 2 / pos CZERO else 1) * eov g (↑d) (eix g j ↑d) (eix g l ↑d) (cx g (↑d) ((fun d => dg g c ↑d) d)) (cx g (↑d) ((fun d => dg g c ↑d) d + 1)) = ch g e (dg g c e) ^ 2 / pos CZERO * ∏ d, eov g (↑d) (eix g j ↑d) (eix g l ↑d) (cLO g c d) (cHI g c d)
    · rw [prod_mul_distrib]; congr 1
      --> ⊢ (∏ x, if e = ↑x then ch g (↑x) ((fun d => dg g c ↑d) x) ^ 2 / pos CZERO else 1) = ch g e (dg g c e) ^ 2 / pos CZERO
      rw [mem_range] at he; /-> he : e < 3 -/ interval_cases e <;> simp [Fin.prod_univ_three]
  simp only [gpen, J_bil1 _ _ _ _ _ _ (eprim_cont g) (eprim_cont g)]
  --> ⊢ … = ∑ x ∈ range (ncs g), crho g x * ∑ i ∈ range (npr g), ∑ j ∈ range (npr g), LC g a i * LC g b j * J (cLO g x) (cHI g x) fun x => eprim g i x * eprim g j x
  simp only [LW, e, mul_sum]
  --> ⊢ ∑ x ∈ range (npr g), ∑ x_1 ∈ range (npr g), ∑ i ∈ range (ncs g), LC g a x * (LC g b x_1 * (crho g i * J (cLO g i) (cHI g i) fun x_2 => eprim g x x_2 * eprim g x_1 x_2)) = ∑ x ∈ range (ncs g), ∑ x_1 ∈ range (npr g), ∑ i ∈ range (npr g), crho g x * (LC g a x_1 * LC g b i * J (cLO g x) (cHI g x) fun x => eprim g x_1 x * eprim g i x)
  exact (sum_comm.trans (sum_congr rfl fun _ _ => sum_comm.trans (sum_congr rfl fun _ _ => sum_congr rfl fun _ _ => by ring))).symm

theorem fd_psd (hF : Facts) (hg : g < NGEO) (a : ℕ → ℝ) :
    0 ≤ bil (ncs g) (ncs g) (fdm g) a a + ∑ b ∈ range (npen g), (∑ c ∈ range (ncs g), a c * gbar g b c) ^ 2 := by
  obtain ⟨n1, n2, f⟩ := hF.fdsym g hg
  --> n1 : ncs g ≤ 100000;  n2 : npen g ≤ 1000
  --> f : ∀ i < ncs g, chalf g i < ncs g / 2 ∧ (∀ s < 2, ∀ a < nlow g s, |gbar g (s * nlow g 0 + a) i - csgn g s i * gsym g s a (chalf g i)| ≤ 1e-15) ∧ ∀ j < ncs g, |(fdm g i j - if i = j then 1e-9 else 0) - ∑ s ∈ range 2, csgn g s i * csgn g s j * fdsym g s (chalf g i) (chalf g j)| ≤ 1e-15
  have n1 : (ncs g : ℝ) ≤ 100000 := by exact_mod_cast n1
  have n2 : (npen g : ℝ) ≤ 1000 := by exact_mod_cast n2
  have a0 : 0 ≤ ∑ i ∈ range (ncs g), a i ^ 2 := sum_nonneg fun _ _ => sq_nonneg _
  have h1 := bil_small (fun i hi j hj => (f i hi).2.2 j hj) a a
  --> h1 : -(1e-15 / 2 * (↑(ncs g) * ∑ i ∈ range (ncs g), a i ^ 2 + ↑(ncs g) * ∑ j ∈ range (ncs g), a j ^ 2)) ≤ bil (ncs g) (ncs g) (fun i j => (fdm g i j - if i = j then 1e-9 else 0) - ∑ s ∈ range 2, csgn g s i * csgn g s j * fdsym g s (chalf g i) (chalf g j)) a a
  simp only [bil_sub, bil_sum, bil_diag, ← mul_sum] at h1
  --> h1 : -(1e-15 / 2 * (… + ↑(ncs g) * ∑ i ∈ range (ncs g), a i ^ 2)) ≤ bil (ncs g) (ncs g) (fdm g) a a - 1e-9 * ∑ i ∈ range (ncs g), a i ^ 2 - ∑ k ∈ range 2, bil (ncs g) (ncs g) (fun i j => csgn g k i * csgn g k j * fdsym g k (chalf g i) (chalf g j)) a a
  have h2 : ∀ s < 2, 0 ≤ bil (ncs g) (ncs g) (fun i j => csgn g s i * csgn g s j * fdsym g s (chalf g i) (chalf g j)) a a +
      ∑ b ∈ range (nlow g s), ((∑ c ∈ range (ncs g), a c * gbar g (s * nlow g 0 + b) c) ^ 2 + 1e-20 * ∑ i ∈ range (ncs g), a i ^ 2) := by
    intro s hs
    --> s : ℕ;  hs : s < 2
    rw [bil_fiber fun i hi => (f i hi).1]
    --> ⊢ 0 ≤ (bil (ncs g / 2) (ncs g / 2) (fdsym g s) (fun m => ∑ i ∈ range (ncs g), if chalf g i = m then a i * csgn g s i else 0) fun m => ∑ i ∈ range (ncs g), if chalf g i = m then a i * csgn g s i else 0) + …
    have sf := sum_fiber (range (ncs g)) _ _ (fun i hi => (f i (mem_range.1 hi)).1) fun i => a i * csgn g s i
    --> sf : ∀ (T : ℕ → ℝ), ∑ m ∈ range (ncs g / 2), (∑ k ∈ range (ncs g), if chalf g k = m then a k * csgn g s k else 0) * T m = ∑ k ∈ range (ncs g), a k * csgn g s k * T (chalf g k)
    have := bil_psd (hF.fdpsd g hg s hs) fun m => ∑ i ∈ range (ncs g), if chalf g i = m then a i * csgn g s i else 0
    --> this : 0 ≤ bil (ncs g / 2) (ncs g / 2) (fun i j => fdsym g s i j + 0.999 * if i < j then 0 else ↑(if i = j then 1 else 2) * ∑ a ∈ range (nlow g s), gsym g s a i * gsym g s a j) (fun m => ∑ i ∈ range (ncs g), if chalf g i = m then a i * csgn g s i else 0) fun m => ∑ i ∈ range (ncs g), if chalf g i = m then a i * csgn g s i else 0
    rw [bil_add, bil_smul] at this
    --> this : 0 ≤ (bil (ncs g / 2) (ncs g / 2) (fdsym g s) … …) + 0.999 * bil (ncs g / 2) (ncs g / 2) (fun i j => if i < j then 0 else ↑(if i = j then 1 else 2) * ∑ a ∈ range (nlow g s), gsym g s a i * gsym g s a j) (fun m => ∑ i ∈ range (ncs g), if chalf g i = m then a i * csgn g s i else 0) fun m => ∑ i ∈ range (ncs g), if chalf g i = m then a i * csgn g s i else 0
    refine this.trans (add_le_add le_rfl ?_)
    --> ⊢ (0.999 * bil (ncs g / 2) (ncs g / 2) (fun i j => if i < j then 0 else ↑(if i = j then 1 else 2) * ∑ a ∈ range (nlow g s), gsym g s a i * gsym g s a j) … …) ≤ …
    rw [bil, sum_tri' _ _ _ fun i j => by simp only [mul_comm], ← bil, bil_sum, mul_sum]
    --> ⊢ (∑ i ∈ range (nlow g s), 0.999 * bil (ncs g / 2) (ncs g / 2) (fun i_1 j => gsym g s i i_1 * gsym g s i j) (fun i => ∑ i_1 ∈ range (ncs g), if chalf g i_1 = i then a i_1 * csgn g s i_1 else 0) fun j => ∑ i ∈ range (ncs g), if chalf g i = j then a i * csgn g s i else 0) ≤ …
    refine sum_le_sum fun b hb => ?_
    --> b : ℕ;  hb : b ∈ range (nlow g s)
    --> ⊢ (0.999 * bil (ncs g / 2) (ncs g / 2) (fun i j => gsym g s b i * gsym g s b j) … …) ≤ … + …
    rw [bil_mul, sf]
    --> ⊢ 0.999 * ((∑ k ∈ range (ncs g), a k * csgn g s k * gsym g s b (chalf g k)) * ∑ k ∈ range (ncs g), a k * csgn g s k * gsym g s b (chalf g k)) ≤ …
    have c := sum_mul_sq_le_sq_mul_sq (range (ncs g)) a fun i => gbar g (s * nlow g 0 + b) i - csgn g s i * gsym g s b (chalf g i)
    --> c : (∑ i ∈ range (ncs g), a i * (gbar g (s * nlow g 0 + b) i - csgn g s i * gsym g s b (chalf g i))) ^ 2 ≤ (∑ i ∈ range (ncs g), a i ^ 2) * ∑ i ∈ range (ncs g), (gbar g (s * nlow g 0 + b) i - csgn g s i * gsym g s b (chalf g i)) ^ 2
    have c2 := mul_le_mul_of_nonneg_left (sum_le_sum (s := range (ncs g)) fun i hi =>
      pow_le_pow_left₀ (abs_nonneg _) ((f i (mem_range.1 hi)).2.1 s hs b (mem_range.1 hb)) 2) a0
    --> c2 : (∑ i ∈ range (ncs g), a i ^ 2) * ∑ i ∈ range (ncs g), |gbar g (s * nlow g 0 + b) i - csgn g s i * gsym g s b (chalf g i)| ^ 2 ≤ (∑ i ∈ range (ncs g), a i ^ 2) * ∑ i ∈ range (ncs g), 1e-15 ^ 2
    simp only [sq_abs, sum_const, card_range, nsmul_eq_mul] at c2
    --> c2 : (∑ i ∈ range (ncs g), a i ^ 2) * ∑ x ∈ range (ncs g), (gbar g (s * nlow g 0 + b) x - csgn g s x * gsym g s b (chalf g x)) ^ 2 ≤ (∑ i ∈ range (ncs g), a i ^ 2) * (↑(ncs g) * 1e-15 ^ 2)
    have c3 := c.trans c2
    --> c3 : (∑ i ∈ range (ncs g), a i * (gbar g (s * nlow g 0 + b) i - csgn g s i * gsym g s b (chalf g i))) ^ 2 ≤ (∑ i ∈ range (ncs g), a i ^ 2) * (↑(ncs g) * 1e-15 ^ 2)
    simp only [mul_sub, sum_sub_distrib, ← mul_assoc] at c3
    --> c3 : (∑ x ∈ range (ncs g), a x * gbar g (s * nlow g 0 + b) x - ∑ x ∈ range (ncs g), a x * csgn g s x * gsym g s b (chalf g x)) ^ 2 ≤ (∑ i ∈ range (ncs g), a i ^ 2) * ↑(ncs g) * 1e-15 ^ 2
    generalize ∑ i ∈ range (ncs g), a i * csgn g s i * _ = X at c3 ⊢
    --> X : ℝ
    --> c3 : (∑ x ∈ range (ncs g), a x * gbar g (s * nlow g 0 + b) x - X) ^ 2 ≤ (∑ i ∈ range (ncs g), a i ^ 2) * ↑(ncs g) * 1e-15 ^ 2
    --> ⊢ 0.999 * (X * X) ≤ …
    generalize ∑ i ∈ range (ncs g), a i * gbar g _ i = Y at c3 ⊢
    --> Y : ℝ;  c3 : (Y - X) ^ 2 ≤ (∑ i ∈ range (ncs g), a i ^ 2) * ↑(ncs g) * 1e-15 ^ 2
    --> ⊢ 0.999 * (X * X) ≤ Y ^ 2 + 1e-20 * ∑ i ∈ range (ncs g), a i ^ 2
    linarith [sq_nonneg (Y - 0.999 * X), mul_le_mul_of_nonneg_left n1 a0]
  have b0 := h2 0 (by simp)
  --> b0 : 0 ≤ bil (ncs g) (ncs g) (fun i j => csgn g 0 i * csgn g 0 j * fdsym g 0 (chalf g i) (chalf g j)) a a + ∑ b ∈ range (nlow g 0), ((∑ c ∈ range (ncs g), a c * gbar g (0 * nlow g 0 + b) c) ^ 2 + 1e-20 * ∑ i ∈ range (ncs g), a i ^ 2)
  have b1 := h2 1 (by simp)
  --> b1 : 0 ≤ bil (ncs g) (ncs g) (fun i j => csgn g 1 i * csgn g 1 j * fdsym g 1 (chalf g i) (chalf g j)) a a + ∑ b ∈ range (nlow g 1), ((∑ c ∈ range (ncs g), a c * gbar g (1 * nlow g 0 + b) c) ^ 2 + 1e-20 * ∑ i ∈ range (ncs g), a i ^ 2)
  simp only [sum_add_distrib, sum_const, card_range, nsmul_eq_mul, zero_mul, zero_add, one_mul] at b0 b1
  --> b0 : 0 ≤ … + (∑ x ∈ range (nlow g 0), (∑ x_1 ∈ range (ncs g), a x_1 * gbar g x x_1) ^ 2 + ↑(nlow g 0) * (1e-20 * ∑ i ∈ range (ncs g), a i ^ 2))
  --> b1 : 0 ≤ … + (∑ x ∈ range (nlow g 1), (∑ x_1 ∈ range (ncs g), a x_1 * gbar g (nlow g 0 + x) x_1) ^ 2 + ↑(nlow g 1) * (1e-20 * ∑ i ∈ range (ncs g), a i ^ 2))
  rw [sum2] at h1
  --> h1 : … ≤ … - (bil (ncs g) (ncs g) (fun i j => csgn g 0 i * csgn g 0 j * fdsym g 0 (chalf g i) (chalf g j)) a a + bil (ncs g) (ncs g) (fun i j => csgn g 1 i * csgn g 1 j * fdsym g 1 (chalf g i) (chalf g j)) a a)
  rw [npen, sum_range_add]
  --> ⊢ 0 ≤ bil (ncs g) (ncs g) (fdm g) a a + (∑ x ∈ range (nlow g 0), (∑ c ∈ range (ncs g), a c * gbar g x c) ^ 2 + ∑ x ∈ range (nlow g 1), (∑ c ∈ range (ncs g), a c * gbar g (nlow g 0 + x) c) ^ 2)
  rw [npen, Nat.cast_add] at n2
  --> n2 : ↑(nlow g 0) + ↑(nlow g 1) ≤ 1000
  linarith [mul_le_mul_of_nonneg_left n1 a0, mul_le_mul_of_nonneg_left n2 a0]

theorem fd_bound (hF : Facts) (ht : t < NTY) (hg : geo t < NGEO) (hr : C1 r r') {W : P3 → ℝ} {K : Fin 3 → P3 → ℝ}
    (cW : Continuous W) (cK : ∀ d, Continuous (K d))
    (H : ∀ i j k x, InFine (geo t) i j k x → vfine t i j k ≤ W x ∧ ∀ d : Fin 3, kfine t d i j k ≤ K d x) :
    0 ≤ J (LO (geo t)) (HI (geo t)) (fun x => ∑ d, K d x * r' d x ^ 2 + W x * r x ^ 2) +
      10 * ∑ b ∈ range (npen (geo t)), J (LO (geo t)) (HI (geo t)) (fun x => gpen (geo t) b x * r x) ^ 2 := by
  have cr := hr.c; have cr' := hr.c'
  --> cr : Continuous r;  cr' : ∀ (d : Fin 3), Continuous (r' d)
  obtain ⟨a, ha⟩ : ∃ a : ℕ → ℝ, ∀ c, J (cLO (geo t) c) (cHI (geo t) c) r = a c * cvol (geo t) c :=
    ⟨_, fun c => (div_mul_cancel₀ _ (cvol_eq _ c ▸ prod_pos fun d _ => sub_pos.2 (cLO_lt hF hg c d)).ne').symm⟩
  have h3 := fd_psd hF hg a
  --> h3 : 0 ≤ bil (ncs (geo t)) (ncs (geo t)) (fdm (geo t)) a a + ∑ b ∈ range (npen (geo t)), (∑ c ∈ range (ncs (geo t)), a c * gbar (geo t) b c) ^ 2
  obtain ⟨ζ, hζ⟩ : ∃ ζ : ℕ → ℝ, ∀ b, ∑ c ∈ range (ncs (geo t)), a c * gbar (geo t) b c = ζ b := ⟨_, fun _ => rfl⟩
  have h1 := sum_le_sum (s := range (ncs (geo t))) fun c hc => cell_bound hF ht hg hr
    (G := fun x => ∑ b ∈ range (npen (geo t)), ζ b * gpen (geo t) b x) cW (by fun_prop) cK H (mem_range.1 hc) (ha c)
  have h2 := flux_sum hF hg hr ha
  --> h2 : bil (ncs (geo t)) (ncs (geo t)) (fdm (geo t)) a a ≤ ∑ c ∈ range (ncs (geo t)), (cve (geo t) c * cvol (geo t) c * a c ^ 2 + ∑ d, pos (ctau (geo t) c ↑d) * J (cLO (geo t) c) (cHI (geo t) c) fun x => r' d x ^ 2)
  clear H
  generalize geo t = g at *
  --> g : ℕ;  hg : g < NGEO;  ha : ∀ (c : ℕ), J (cLO g c) (cHI g c) r = a c * cvol g c
  --> h3 : 0 ≤ bil (ncs g) (ncs g) (fdm g) a a + ∑ b ∈ range (npen g), (∑ c ∈ range (ncs g), a c * gbar g b c) ^ 2
  --> hζ : ∀ (b : ℕ), ∑ c ∈ range (ncs g), a c * gbar g b c = ζ b
  --> h2 : bil (ncs g) (ncs g) (fdm g) a a ≤ ∑ c ∈ range (ncs g), (cve g c * cvol g c * a c ^ 2 + ∑ d, pos (ctau g c ↑d) * J (cLO g c) (cHI g c) fun x => r' d x ^ 2)
  --> ⊢ 0 ≤ (J (LO g) (HI g) …) + 10 * ∑ b ∈ range (npen g), (J (LO g) (HI g) fun x => gpen g b x * r x) ^ 2
  have h4 := bil_psd (hF.varG g hg) ζ
  --> h4 : 0 ≤ bil (npen g) (npen g) (fun a b => (if a = b then 0.9 else 0) - varG g a b) ζ ζ
  simp only [varG_eq hF hg, bil_sub, bil_diag, bil_sum, bil_smul, bil_div, bil_mul] at h4
  --> h4 : 0 ≤ ∑ i ∈ range (npen g), 0.9 * ζ i ^ 2 - ∑ x ∈ range (ncs g), crho g x * (bil (npen g) (npen g) (fun i j => J (cLO g x) (cHI g x) fun x => gpen g i x * gpen g j x) ζ ζ - ((∑ i ∈ range (npen g), ζ i * gbar g i x) * ∑ i ∈ range (npen g), ζ i * gbar g i x) / cvol g x)
  have e : ∀ c, J (cLO g c) (cHI g c) (fun x => ∑ b ∈ range (npen g), ζ b * gpen g b x) = ∑ b ∈ range (npen g), ζ b * gbar g b c :=
    fun c => by jlin; /-> c : ℕ  ⊢ ∑ x ∈ range (npen g), ζ x * J (cLO g c) (cHI g c) (gpen g x) = ∑ b ∈ range (npen g), ζ b * gbar g b c -/ simp only [gbar_eq hF hg]
  rw [← J_cells hF hg (by fun_prop), J_add (by fun_prop) (by fun_prop), sum_sub_distrib, sum_add_distrib] at h1
  simp only [e, J_bil1 _ _ _ _ _ _ (gpen_cont g) (gpen_cont g)] at h1
  have e2 : ∑ c ∈ range (ncs g), 2 * (a c * ∑ b ∈ range (npen g), ζ b * gbar g b c) = 2 * ∑ b ∈ range (npen g), ζ b ^ 2 := by
    simp only [mul_comm (ζ _), ← mul_sum, lin_comp, hζ, sq]
  have h5 : J (LO g) (HI g) (fun x => 2 * ((∑ b ∈ range (npen g), ζ b * gpen g b x) * r x)) ≤
      0.1 * ∑ b ∈ range (npen g), ζ b ^ 2 + 10 * ∑ b ∈ range (npen g), J (LO g) (HI g) (fun x => gpen g b x * r x) ^ 2 := by
    simp only [sum_mul, mul_assoc]; jlin
    --> ⊢ (2 * ∑ x ∈ range (npen g), ζ x * J (LO g) (HI g) fun x_1 => gpen g x x_1 * r x_1) ≤ …
    simp only [mul_sum, ← sum_add_distrib]
    --> ⊢ ∑ i ∈ range (npen g), 2 * (ζ i * J (LO g) (HI g) fun x => gpen g i x * r x) ≤ ∑ x ∈ range (npen g), (0.1 * ζ x ^ 2 + 10 * (J (LO g) (HI g) fun x_1 => gpen g x x_1 * r x_1) ^ 2)
    exact sum_le_sum fun b _ => by nlinarith [sq_nonneg (ζ b - 10 * J (LO g) (HI g) (fun x => gpen g b x * r x))]
  simp only [hζ] at h3
  --> h3 : 0 ≤ bil (ncs g) (ncs g) (fdm g) a a + ∑ x ∈ range (npen g), ζ x ^ 2
  simp only [bil, ← sq, ← mul_sum] at h4
  --> h4 : 0 ≤ 0.9 * ∑ i ∈ range (npen g), ζ i ^ 2 - ∑ x ∈ range (ncs g), crho g x * ((∑ x_1 ∈ range (npen g), ∑ x_2 ∈ range (npen g), ζ x_1 * ζ x_2 * J (cLO g x) (cHI g x) fun x => gpen g x_1 x * gpen g x_2 x) - … ^ 2 / cvol g x)
  linarith

def cen (t i : ℕ) : P3 := fun d => cenR t i d
def Xg (t i : ℕ) (s : ℝ) : ℝ :=
  xgain t i s - xq (xR t i) s ^ 2 * xC t i ^ 2 / (4 * xk t i) - xq (xR t i) s * (2 * xC t i * xrho s + 4 * xh t i) / xR t i ^ 2
theorem xrho_pos {s : ℝ} (h : 0 ≤ s) : 0 < xrho s := by unfold xrho; /-> ⊢ 0 < √(s + 1e-9 ^ 2) -/ positivity
theorem xq_nonneg (R s : ℝ) : 0 ≤ xq R s := le_max_left _ _
theorem xq_zero {R s : ℝ} (h0 : 0 < R) (h : R ^ 2 ≤ s) : xq R s = 0 :=
  max_eq_left (sub_nonpos.2 ((one_le_div (by positivity)).2 h))
@[fun_prop] theorem xq_cont (R : ℝ) : Continuous (xq R) := by unfold xq; /-> ⊢ Continuous fun s => max 0 (1 - s / R ^ 2) -/ fun_prop
@[fun_prop] theorem xrho_cont : Continuous xrho := by unfold xrho; /-> ⊢ Continuous fun s => √(s + 1e-9 ^ 2) -/ fun_prop
theorem Xg_cont (t i R) : Continuous fun x => Xg t i (d2 x R) := by
  have a := fun x => (xrho_pos (d2_nonneg x R)).ne'
  --> a : ∀ (x : P3), xrho (d2 x R) ≠ 0
  have b := fun x => pow_ne_zero 2 (a x)
  --> b : ∀ (x : P3), xrho (d2 x R) ^ 2 ≠ 0
  unfold Xg xgain; /-> ⊢ Continuous fun x => xq (xR t i) (d2 x R) ^ 2 * (1 - xh t i / xk t i) * (xC t i / xrho (d2 x R) + xh t i / xrho (d2 x R) ^ 2) - xq (xR t i) (d2 x R) ^ 2 * xC t i ^ 2 / (4 * xk t i) - xq (xR t i) (d2 x R) * (2 * xC t i * xrho (d2 x R) + 4 * xh t i) / xR t i ^ 2 -/ fun_prop (disch := assumption)

theorem hasDerivAt_possq (y : ℝ) : HasDerivAt (fun y : ℝ => max 0 y ^ 2) (2 * max 0 y) y := …  -- left out, as it's proved elsewhere

theorem centre_field (hF : Facts) (ht : t < NTY) {i : ℕ} (hi : i < ncen t) (hr : C1 r r') :
    J (LO (geo t)) (HI (geo t)) (fun x => Xg t i (d2 x (cen t i)) * r x ^ 2) ≤
      J (LO (geo t)) (HI (geo t)) fun x => xk t i * xq (xR t i) (d2 x (cen t i)) ^ 2 * ∑ d, r' d x ^ 2 := by
  have C0 : 0 < xC t i := pos_pos _
  have h0 : 0 < xh t i := pos_pos _
  have R0 : 0 < xR t i := pos_pos _
  have k0 : 0 < xk t i := pos_pos _
  refine radial_field (LO_le _) hr (cen t i) (u := fun s => xq (xR t i) s ^ 2 * (xC t i / 2 * (xrho s)⁻¹ + xh t i * (xrho s)⁻¹ ^ 2))
    (u' := fun s => -(2 * xq (xR t i) s / xR t i ^ 2 * (xC t i / 2 * (xrho s)⁻¹ + xh t i * (xrho s)⁻¹ ^ 2) +
      xq (xR t i) s ^ 2 * (xC t i / 4 * (xrho s)⁻¹ ^ 3 + xh t i * (xrho s)⁻¹ ^ 4))) (fun s hs => ?_) ?_ (fun d x hx => ?_)
    (Xg_cont ..) (by fun_prop) fun x => ?_
  --> s : ℝ;  hs : 0 ≤ s
  --> ⊢ HasDerivAt (fun s => xq (xR t i) s ^ 2 * (xC t i / 2 * (xrho s)⁻¹ + xh t i * (xrho s)⁻¹ ^ 2)) (-(2 * xq (xR t i) s / xR t i ^ 2 * (xC t i / 2 * (xrho s)⁻¹ + xh t i * (xrho s)⁻¹ ^ 2) + xq (xR t i) s ^ 2 * (xC t i / 4 * (xrho s)⁻¹ ^ 3 + xh t i * (xrho s)⁻¹ ^ 4))) s
  · have p := xrho_pos hs
    --> p : 0 < xrho s
    have a : HasDerivAt xrho (1 / (2 * xrho s)) s := ((hasDerivAt_id' s).add_const _).sqrt (by positivity)
    have b : HasDerivAt (fun s => xq (xR t i) s ^ 2) (2 * xq (xR t i) s * -(1 / xR t i ^ 2)) s :=
      (hasDerivAt_possq _).comp s (((hasDerivAt_id' s).div_const _).const_sub 1)
    have a := a.fun_inv p.ne'
    --> a : HasDerivAt (fun i => (xrho i)⁻¹) (-(1 / (2 * xrho s)) / xrho s ^ 2) s
    exact (b.fun_mul ((a.const_mul _).fun_add ((a.fun_pow 2).const_mul _))).congr_deriv (by norm_num; field_simp; /-> ⊢ xq (xR t i) s * (-(2 ^ 2 * xrho s ^ 2 * (xC t i * xrho s + 2 * xh t i)) + xq (xR t i) s * xR t i ^ 2 * (-(xC t i * xrho s) + -(2 ^ 2 * xh t i))) * 4 = 2 ^ 2 * xq (xR t i) s * (-(xq (xR t i) s * xR t i ^ 2 * (xC t i * xrho s + xh t i * 4)) + -(xrho s ^ 2 * (xC t i * xrho s + 2 * xh t i) * 4)) -/ ring)
  --> ⊢ Continuous fun x => -(2 * xq (xR t i) (d2 x (cen t i)) / xR t i ^ 2 * (xC t i / 2 * (xrho (d2 x (cen t i)))⁻¹ + xh t i * (xrho (d2 x (cen t i)))⁻¹ ^ 2) + xq (xR t i) (d2 x (cen t i)) ^ 2 * (xC t i / 4 * (xrho (d2 x (cen t i)))⁻¹ ^ 3 + xh t i * (xrho (d2 x (cen t i)))⁻¹ ^ 4))
  · have a := fun x => (xrho_pos (d2_nonneg x (cen t i))).ne'
    --> a : ∀ (x : P3), xrho (d2 x (cen t i)) ≠ 0
    fun_prop (disch := assumption)
  --> d : Fin 3;  x : P3;  hx : x d = LO (geo t) d ∨ x d = HI (geo t) d
  --> ⊢ xq (xR t i) (d2 x (cen t i)) ^ 2 * (xC t i / 2 * (xrho (d2 x (cen t i)))⁻¹ + xh t i * (xrho (d2 x (cen t i)))⁻¹ ^ 2) * r x ^ 2 = 0
  · obtain ⟨a, b⟩ := (hF.centres t ht i hi).2.2.1 d d.2
    --> a : blo (geo t) ↑d + xR t i ≤ cenR t i ↑d;  b : cenR t i ↑d + xR t i ≤ bhi (geo t) ↑d
    rw [xq_zero R0 (le_trans ?_ (le_d2 x _ d))]; /-> ⊢ 0 ^ 2 * (xC t i / 2 * (xrho (d2 x (cen t i)))⁻¹ + xh t i * (xrho (d2 x (cen t i)))⁻¹ ^ 2) * r x ^ 2 = 0 -/ simp
    --> ⊢ xR t i ^ 2 ≤ (x d - cen t i d) ^ 2
    rcases hx with hx | hx <;> rw [hx] <;> simp only [LO, HI, cen] <;> nlinarith
  --> x : P3  ⊢ (long)
  · have hs := d2_nonneg x (cen t i)
    --> hs : 0 ≤ d2 x (cen t i)  ⊢ (long)
    generalize d2 x (cen t i) = s at hs
    --> s : ℝ;  hs : 0 ≤ s  ⊢ (long)
    have p := xrho_pos hs
    --> p : 0 < xrho s  ⊢ (long)
    have q := xq_nonneg (xR t i) s
    --> q : 0 ≤ xq (xR t i) s  ⊢ (long)
    have l : 0 ≤ xrho s ^ 2 - s := by rw [xrho, Real.sq_sqrt (by positivity)]; /-> ⊢ 0 ≤ s + 1e-9 ^ 2 - s -/ norm_num
    refine ⟨(xC t i / 2 * (xrho s)⁻¹ + xh t i * (xrho s)⁻¹ ^ 2) / xk t i, by positivity, by field_simp, ?_⟩
    --> ⊢ Xg t i s ≤ 3 * (xq (xR t i) s ^ 2 * (xC t i / 2 * (xrho s)⁻¹ + xh t i * (xrho s)⁻¹ ^ 2)) + 2 * s * -(2 * xq (xR t i) s / xR t i ^ 2 * (xC t i / 2 * (xrho s)⁻¹ + xh t i * (xrho s)⁻¹ ^ 2) + xq (xR t i) s ^ 2 * (xC t i / 4 * (xrho s)⁻¹ ^ 3 + xh t i * (xrho s)⁻¹ ^ 4)) - xk t i * xq (xR t i) s ^ 2 * ((xC t i / 2 * (xrho s)⁻¹ + xh t i * (xrho s)⁻¹ ^ 2) / xk t i) ^ 2 * s
    refine le_trans (le_add_of_nonneg_right (mul_nonneg l (b := 2 * (2 * xq (xR t i) s / xR t i ^ 2 * (xC t i / 2 * (xrho s)⁻¹ + xh t i * (xrho s)⁻¹ ^ 2) +
      xq (xR t i) s ^ 2 * (xC t i / 4 * (xrho s)⁻¹ ^ 3 + xh t i * (xrho s)⁻¹ ^ 4)) +
      xq (xR t i) s ^ 2 * (xC t i / 2 * (xrho s)⁻¹ + xh t i * (xrho s)⁻¹ ^ 2) ^ 2 / xk t i) (by positivity))) (le_of_eq ?_)
    simp only [Xg, xgain]; field_simp; ring

theorem centre_bound (hF : Facts) (ht : t < NTY) {i : ℕ} (hi : i < ncen t) {s0 s : ℝ} (hs : 0 ≤ s) (h : s0 ≤ s) :
    Utight t i s - Xg t i s ≤ min (cenP t i 4) (xloss t i s0 (xrho (xR t i ^ 2))) := by
  obtain ⟨f1, f2, -, f3⟩ := hF.centres t ht i hi
  --> f1 : xh t i ≤ xk t i;  f2 : Utight t i (xR t i ^ 2) ≤ cenP t i 4
  --> f3 : ∀ n < 4000, xloss t i (xgrid t i n) (xrho (xgrid t i (n + 1))) - xgain t i (xgrid t i (n + 1)) ≤ cenP t i 4
  have C0 : 0 < xC t i := pos_pos _
  have h0 : 0 < xh t i := pos_pos _
  have R0 : 0 < xR t i := pos_pos _
  have k0 : 0 < xk t i := pos_pos _
  have k1 : 0 ≤ 1 - xh t i / xk t i := sub_nonneg.2 ((div_le_one k0).2 f1)
  have p := xrho_pos hs
  --> p : 0 < xrho s
  have q := xq_nonneg (xR t i) s
  --> q : 0 ≤ xq (xR t i) s
  have mq : ∀ a b, a ≤ b → xq (xR t i) b ≤ xq (xR t i) a := fun a b h => by unfold xq; /-> a b : ℝ;  h : a ≤ b  ⊢ max 0 (1 - b / xR t i ^ 2) ≤ max 0 (1 - a / xR t i ^ 2) -/ gcongr
  have mr : ∀ a b, a ≤ b → xrho a ≤ xrho b := fun a b h => by unfold xrho; /-> a b : ℝ;  h : a ≤ b  ⊢ √(a + 1e-9 ^ 2) ≤ √(b + 1e-9 ^ 2) -/ gcongr
  have mU : ∀ a b, a ≤ b → Utight t i b ≤ Utight t i a := fun a b h => by
    --> a b : ℝ;  h : a ≤ b  ⊢ Utight t i b ≤ Utight t i a
    refine sum_le_sum fun m _ => ?_
    --> m : ℕ;  x✝ : m ∈ range (nterm t)
    --> ⊢ (if tight t m = 0 then 0 else ∑ l ∈ range (flen (ax t 1) (fx t m 1)), if tcen t m l = i then |dV t m| * Real.exp (-(texp t m * b)) else 0) ≤ if tight t m = 0 then 0 else ∑ l ∈ range (flen (ax t 1) (fx t m 1)), if tcen t m l = i then |dV t m| * Real.exp (-(texp t m * a)) else 0
    split; /-> h✝ : tight t m = 0  ⊢ 0 ≤ 0 -/ rfl
    --> h✝ : ¬tight t m = 0  ⊢ (∑ l ∈ range (flen (ax t 1) (fx t m 1)), …) ≤ …
    refine sum_le_sum fun l _ => ?_
    --> l : ℕ;  x✝ : l ∈ range (flen (ax t 1) (fx t m 1))  ⊢ (if tcen t m l = i then … else 0) ≤ …
    split; exact mul_le_mul_of_nonneg_left (exp_anti (fa_nonneg ..) h) (abs_nonneg _); /-> h✝ : ¬tcen t m l = i  ⊢ 0 ≤ 0 -/ rfl
  have mL : ∀ a b, a ≤ s → s ≤ b → xloss t i s (xrho s) ≤ xloss t i a (xrho b) := fun a b h1 h2 => by
    --> a b : ℝ;  h1 : a ≤ s;  h2 : s ≤ b  ⊢ xloss t i s (xrho s) ≤ xloss t i a (xrho b)
    have := mq _ _ h1; have := mr _ _ h2; have := mU _ _ h1; have := xq_nonneg (xR t i) a
    --> this✝² : xq (xR t i) s ≤ xq (xR t i) a;  this✝¹ : xrho s ≤ xrho b
    --> this✝ : Utight t i s ≤ Utight t i a;  this : 0 ≤ xq (xR t i) a
    unfold xloss; /-> ⊢ Utight t i s + xq (xR t i) s ^ 2 * xC t i ^ 2 / (4 * xk t i) + xq (xR t i) s * (2 * xC t i * xrho s + 4 * xh t i) / xR t i ^ 2 ≤ Utight t i a + xq (xR t i) a ^ 2 * xC t i ^ 2 / (4 * xk t i) + xq (xR t i) a * (2 * xC t i * xrho b + 4 * xh t i) / xR t i ^ 2 -/ gcongr
  have e : Utight t i s - Xg t i s = xloss t i s (xrho s) - xgain t i s := by unfold Xg xloss; /-> ⊢ Utight t i s - (xgain t i s - xq (xR t i) s ^ 2 * xC t i ^ 2 / (4 * xk t i) - xq (xR t i) s * (2 * xC t i * xrho s + 4 * xh t i) / xR t i ^ 2) = Utight t i s + xq (xR t i) s ^ 2 * xC t i ^ 2 / (4 * xk t i) + xq (xR t i) s * (2 * xC t i * xrho s + 4 * xh t i) / xR t i ^ 2 - xgain t i s -/ ring
  have g0 : 0 ≤ xgain t i s := by unfold xgain; /-> ⊢ 0 ≤ xq (xR t i) s ^ 2 * (1 - xh t i / xk t i) * (xC t i / xrho s + xh t i / xrho s ^ 2) -/ positivity
  rcases le_or_gt (xR t i ^ 2) s with H | H
  --> H : xR t i ^ 2 ≤ s
  · have : Xg t i s = 0 := by simp [Xg, xgain, xq_zero R0 H]
    rw [this, sub_zero]
    --> ⊢ Utight t i s ≤ min (cenP t i 4) (xloss t i s0 (xrho (xR t i ^ 2)))
    refine le_min ((mU _ _ H).trans f2) ((mU _ _ h).trans ?_)
    --> ⊢ Utight t i s0 ≤ xloss t i s0 (xrho (xR t i ^ 2))
    have := xq_nonneg (xR t i) s0; have := xrho_pos (sq_nonneg (xR t i))
    --> this✝ : 0 ≤ xq (xR t i) s0;  this : 0 < xrho (xR t i ^ 2)
    rw [xloss, add_assoc]; /-> ⊢ Utight t i s0 ≤ Utight t i s0 + (xq (xR t i) s0 ^ 2 * xC t i ^ 2 / (4 * xk t i) + xq (xR t i) s0 * (2 * xC t i * xrho (xR t i ^ 2) + 4 * xh t i) / xR t i ^ 2) -/ exact le_add_of_nonneg_right (by positivity)
  --> H : s < xR t i ^ 2
  · rw [e]
    --> ⊢ xloss t i s (xrho s) - xgain t i s ≤ min (cenP t i 4) (xloss t i s0 (xrho (xR t i ^ 2)))
    refine le_min ?_ (by linarith [mL _ _ h H.le])
    --> ⊢ xloss t i s (xrho s) - xgain t i s ≤ cenP t i 4
    obtain ⟨n, hn, a, b⟩ := cover 4000 (xgrid t i) (s := s) (by simpa [xgrid]) (by simpa [xgrid])
    --> n : ℕ;  hn : n < 4000;  a : xgrid t i n ≤ s;  b : s ≤ xgrid t i (n + 1)
    refine le_trans (sub_le_sub (mL _ _ a b) ?_) (f3 n hn)
    --> ⊢ xgain t i (xgrid t i (n + 1)) ≤ xgain t i s
    have := mq _ _ b; have := mr _ _ b; have := xq_nonneg (xR t i) (xgrid t i (n + 1)); have := xrho_pos (hs.trans b)
    --> this✝² : xq (xR t i) (xgrid t i (n + 1)) ≤ xq (xR t i) s;  this✝¹ : xrho s ≤ xrho (xgrid t i (n + 1))
    --> this✝ : 0 ≤ xq (xR t i) (xgrid t i (n + 1));  this : 0 < xrho (xgrid t i (n + 1))
    unfold xgain; /-> ⊢ xq (xR t i) (xgrid t i (n + 1)) ^ 2 * (1 - xh t i / xk t i) * (xC t i / xrho (xgrid t i (n + 1)) + xh t i / xrho (xgrid t i (n + 1)) ^ 2) ≤ xq (xR t i) s ^ 2 * (1 - xh t i / xk t i) * (xC t i / xrho s + xh t i / xrho s ^ 2) -/ gcongr

theorem Vp_split (hF : Facts) (ht : t < NTY) (x : P3) : Vp t x =
    (∑ m ∈ range (nterm t), if tight t m = 0 then dV t m * term t m x else 0) - ∑ i ∈ range (ncen t), Utight t i (d2 x (cen t i)) := by
  unfold Utight Vp
  --> ⊢ ∑ m ∈ range (nterm t), dV t m * term t m x = … - ∑ i ∈ range (ncen t), ∑ m ∈ range (nterm t), if tight t m = 0 then 0 else ∑ l ∈ range (flen (ax t 1) (fx t m 1)), if tcen t m l = i then |dV t m| * Real.exp (-(texp t m * d2 x (cen t i))) else 0
  rw [sum_comm, ← sum_sub_distrib]
  --> ⊢ … = ∑ x_1 ∈ range (nterm t), ((if tight t x_1 = 0 then dV t x_1 * term t x_1 x else 0) - ∑ x_2 ∈ range (ncen t), if tight t x_1 = 0 then 0 else ∑ l ∈ range (flen (ax t 1) (fx t x_1 1)), if tcen t x_1 l = x_2 then |dV t x_1| * Real.exp (-(texp t x_1 * d2 x (cen t x_2))) else 0)
  refine sum_congr rfl fun m hm => ?_
  --> m : ℕ;  hm : m ∈ range (nterm t)
  --> ⊢ dV t m * term t m x = (if tight t m = 0 then dV t m * term t m x else 0) - ∑ x_1 ∈ range (ncen t), if tight t m = 0 then 0 else ∑ l ∈ range (flen (ax t 1) (fx t m 1)), if tcen t m l = x_1 then |dV t m| * Real.exp (-(texp t m * d2 x (cen t x_1))) else 0
  by_cases h : tight t m = 0
  --> h : tight t m = 0
  · simp [h]
  --> h : ¬tight t m = 0
  obtain ⟨a, b, c, e⟩ := (hF.tight t ht m (mem_range.1 hm)).resolve_left h
  --> a : dV t m ≤ 0;  b : flen (ax t 0) (fx t m 0) = 1;  c : flen (ax t 2) (fx t m 2) = 1
  --> e : ∀ l < flen (ax t 1) (fx t m 1), tcen t m l < ncen t ∧ ∀ d < 3, fw (ax t d) (fx t m d) (if d = 1 then l else 0) = 1 ∧ fa (ax t d) (fx t m d) (if d = 1 then l else 0) = texp t m ∧ fc (ax t d) (fx t m d) (if d = 1 then l else 0) = cenR t (tcen t m l) d
  simp only [h, if_false, zero_sub]
  --> ⊢ dV t m * term t m x = -∑ x_1 ∈ range (ncen t), …
  rw [sum_comm, ← sum_neg_distrib, term, Fin.prod_univ_three]
  --> ⊢ dV t m * (fac (ax t ↑0) (fx t m ↑0) (x 0) * fac (ax t ↑1) (fx t m ↑1) (x 1) * fac (ax t ↑2) (fx t m ↑2) (x 2)) = ∑ x_1 ∈ range (flen (ax t 1) (fx t m 1)), -∑ x_2 ∈ range (ncen t), if tcen t m x_1 = x_2 then |dV t m| * Real.exp (-(texp t m * d2 x (cen t x_2))) else 0
  change _ * (fac (ax t 0) (fx t m 0) _ * fac (ax t 1) (fx t m 1) _ * fac (ax t 2) (fx t m 2) _) = _
  --> ⊢ dV t m * (fac (ax t 0) (fx t m 0) (x 0) * fac (ax t 1) (fx t m 1) (x 1) * fac (ax t 2) (fx t m 2) (x 2)) = …
  simp only [fac, b, c, sum_range_one, mul_sum, sum_mul]
  --> ⊢ ∑ i ∈ range (flen (ax t 1) (fx t m 1)), dV t m * (fw (ax t 0) (fx t m 0) 0 * gs (fa (ax t 0) (fx t m 0) 0) (fc (ax t 0) (fx t m 0) 0) (x 0) * (fw (ax t 1) (fx t m 1) i * gs (fa (ax t 1) (fx t m 1) i) (fc (ax t 1) (fx t m 1) i) (x 1)) * (fw (ax t 2) (fx t m 2) 0 * gs (fa (ax t 2) (fx t m 2) 0) (fc (ax t 2) (fx t m 2) 0) (x 2))) = …
  refine sum_congr rfl fun l hl => ?_
  --> l : ℕ;  hl : l ∈ range (flen (ax t 1) (fx t m 1))
  --> ⊢ dV t m * (… * (fw (ax t 1) (fx t m 1) l * gs (fa (ax t 1) (fx t m 1) l) (fc (ax t 1) (fx t m 1) l) (x 1)) * …) = -∑ x_1 ∈ range (ncen t), if tcen t m l = x_1 then |dV t m| * Real.exp (-(texp t m * d2 x (cen t x_1))) else 0
  obtain ⟨e, f⟩ := e l (mem_range.1 hl)
  --> e : tcen t m l < ncen t
  --> f : ∀ d < 3, fw (ax t d) (fx t m d) (if d = 1 then l else 0) = 1 ∧ fa (ax t d) (fx t m d) (if d = 1 then l else 0) = texp t m ∧ fc (ax t d) (fx t m d) (if d = 1 then l else 0) = cenR t (tcen t m l) d
  have f0 := f 0 (by simp); have f1 := f 1 (by simp); have f2 := f 2 (by simp)
  --> f0 : fw (ax t 0) (fx t m 0) (if 0 = 1 then l else 0) = 1 ∧ fa (ax t 0) (fx t m 0) (if 0 = 1 then l else 0) = texp t m ∧ fc (ax t 0) (fx t m 0) (if 0 = 1 then l else 0) = cenR t (tcen t m l) 0
  --> f1 : fw (ax t 1) (fx t m 1) (if 1 = 1 then l else 0) = 1 ∧ fa (ax t 1) (fx t m 1) (if 1 = 1 then l else 0) = texp t m ∧ fc (ax t 1) (fx t m 1) (if 1 = 1 then l else 0) = cenR t (tcen t m l) 1
  --> f2 : fw (ax t 2) (fx t m 2) (if 2 = 1 then l else 0) = 1 ∧ fa (ax t 2) (fx t m 2) (if 2 = 1 then l else 0) = texp t m ∧ fc (ax t 2) (fx t m 2) (if 2 = 1 then l else 0) = cenR t (tcen t m l) 2
  norm_num at f0 f1 f2
  --> f0 : fw (ax t 0) (fx t m 0) 0 = 1 ∧ fa (ax t 0) (fx t m 0) 0 = texp t m ∧ fc (ax t 0) (fx t m 0) 0 = cenR t (tcen t m l) 0
  --> f1 : fw (ax t 1) (fx t m 1) l = 1 ∧ fa (ax t 1) (fx t m 1) l = texp t m ∧ fc (ax t 1) (fx t m 1) l = cenR t (tcen t m l) 1
  --> f2 : fw (ax t 2) (fx t m 2) 0 = 1 ∧ fa (ax t 2) (fx t m 2) 0 = texp t m ∧ fc (ax t 2) (fx t m 2) 0 = cenR t (tcen t m l) 2
  simp [e, f0, f1, f2, abs_of_nonpos a, gs, ← Real.exp_add, d2, Fin.sum_univ_three, cen]
  --> ⊢ -(texp t m * (x 0 - cenR t (tcen t m l) 0) ^ 2) + -(texp t m * (x 1 - cenR t (tcen t m l) 1) ^ 2) + -(texp t m * (x 2 - cenR t (tcen t m l) 2) ^ 2) = -(texp t m * ((x 0 - cenR t (tcen t m l) 0) ^ 2 + (x 1 - cenR t (tcen t m l) 1) ^ 2 + (x 2 - cenR t (tcen t m l) 2) ^ 2)) ∨ dV t m = 0
  left; /-> ⊢ -(texp t m * (x 0 - cenR t (tcen t m l) 0) ^ 2) + -(texp t m * (x 1 - cenR t (tcen t m l) 1) ^ 2) + -(texp t m * (x 2 - cenR t (tcen t m l) 2) ^ 2) = -(texp t m * ((x 0 - cenR t (tcen t m l) 0) ^ 2 + (x 1 - cenR t (tcen t m l) 1) ^ 2 + (x 2 - cenR t (tcen t m l) 2) ^ 2)) -/ ring

theorem stage1 (hF : Facts) (ht : t < NTY) (hg : geo t < NGEO) (hr : C1 r r') :
    pos (Eone t) * J (LO (geo t)) (HI (geo t)) (fun x => prof t 3 x * r x ^ 2) +
      ∑ d : Fin 3, Numerics.sigma t d * (JF (LO (geo t)) (HI (geo t)) d (LO (geo t) d) (fun x => prof t d x * r x ^ 2) +
        JF (LO (geo t)) (HI (geo t)) d (HI (geo t) d) (fun x => prof t d x * r x ^ 2)) ≤
      J (LO (geo t)) (HI (geo t)) (fun x => TAU * ∑ d, r' d x ^ 2 + Vp t x * r x ^ 2) +
      10 * ∑ b ∈ range (npen (geo t)), J (LO (geo t)) (HI (geo t)) (fun x => gpen (geo t) b x * r x) ^ 2 := by
  have cr := hr.c; have cr' := hr.c'
  --> cr : Continuous r;  cr' : ∀ (d : Fin 3), Continuous (r' d)
  have cX := fun i => Xg_cont t i (cen t i)
  --> cX : ∀ (i : ℕ), Continuous fun x => Xg t i (d2 x (cen t i))
  have h1 := sum_le_sum (s := range (ncen t)) fun i hi => centre_field hF ht (mem_range.1 hi) hr
  --> h1 : (∑ i ∈ range (ncen t), J (LO (geo t)) (HI (geo t)) fun x => Xg t i (d2 x (cen t i)) * r x ^ 2) ≤ ∑ i ∈ range (ncen t), J (LO (geo t)) (HI (geo t)) fun x => xk t i * xq (xR t i) (d2 x (cen t i)) ^ 2 * ∑ d, r' d x ^ 2
  obtain ⟨XG, hX⟩ : ∃ XG : ℕ → P3 → ℝ, ∀ i x, Xg t i (d2 x (cen t i)) = XG i x := ⟨_, fun _ _ => rfl⟩
  simp only [hX] at cX h1
  --> cX : ∀ (i : ℕ), Continuous fun x => XG i x
  --> h1 : (∑ x ∈ range (ncen t), J (LO (geo t)) (HI (geo t)) fun x_1 => XG x x_1 * r x_1 ^ 2) ≤ …
  have h2 := sum_le_sum (s := univ) fun (d : Fin 3) _ => mul_le_mul_of_nonneg_left
    (trace (LO_lt (geo t) d) hr (prof_cont t d) (fun x => (prof_pos ..).le) fun x y => prod_congr rfl fun e _ => by
      --> d : Fin 3;  x✝¹ : d ∈ univ;  x : Fin 3 → ℝ;  y : ℝ;  e : Fin 3;  x✝ : e ∈ univ
      --> ⊢ gs (if ↑e = ↑d then 0 else pb (ax t ↑e)) (po (ax t ↑e)) (update x d y e) = gs (if ↑e = ↑d then 0 else pb (ax t ↑e)) (po (ax t ↑e)) (x e)
      by_cases h : e = d <;> simp [h]) (sigma_pos t d).le
  --> h2 : ∑ i, sigma t ↑i * ((JF (LO (geo t)) (HI (geo t)) i (LO (geo t) i) fun x => prof t (↑i) x * r x ^ 2) + JF (LO (geo t)) (HI (geo t)) i (HI (geo t) i) fun x => prof t (↑i) x * r x ^ 2) ≤ ∑ i, sigma t ↑i * J (LO (geo t)) (HI (geo t)) fun x => traceW (LO (geo t) i) (HI (geo t) i) (x i) * prof t (↑i) x * ((4 + 1 / 0.3) * r x ^ 2 + 0.3 * r' i x ^ 2)
  have h3 := fd_bound hF ht hg hr
    (W := fun x => Vp t x + ∑ i ∈ range (ncen t), XG i x - pos (Eone t) * prof t 3 x -
      ∑ e : Fin 3, (4 + 1 / 0.3) * (Numerics.sigma t e * traceW (LO (geo t) e) (HI (geo t) e) (x e) * prof t e x))
    (K := fun e x => TAU - ∑ i ∈ range (ncen t), xk t i * xq (xR t i) (d2 x (cen t i)) ^ 2 -
      0.3 * (Numerics.sigma t e * traceW (LO (geo t) e) (HI (geo t) e) (x e) * prof t e x)) (by fun_prop) (by fun_prop) ?_
  · simp only [← J_smul] at h2
    --> h2 : … ≤ ∑ x, J (LO (geo t)) (HI (geo t)) fun x_1 => sigma t ↑x * (traceW (LO (geo t) x) (HI (geo t) x) (x_1 x) * prof t (↑x) x_1 * ((4 + 1 / 0.3) * r x_1 ^ 2 + 0.3 * r' x x_1 ^ 2))
    rw [← J_sum _ (by fun_prop)] at h2
    --> h2 : … ≤ J (LO (geo t)) (HI (geo t)) fun x => ∑ k, sigma t ↑k * (traceW (LO (geo t) k) (HI (geo t) k) (x k) * prof t (↑k) x * ((4 + 1 / 0.3) * r x ^ 2 + 0.3 * r' k x ^ 2))
    rw [← J_sum _ (by fun_prop), ← J_sum _ (by fun_prop)] at h1
    --> h1 : (J (LO (geo t)) (HI (geo t)) fun x => ∑ k ∈ range (ncen t), XG k x * r x ^ 2) ≤ J (LO (geo t)) (HI (geo t)) fun x => ∑ k ∈ range (ncen t), xk t k * xq (xR t k) (d2 x (cen t k)) ^ 2 * ∑ d, r' d x ^ 2
    have := add_le_add h1 h2
    refine (add_le_add le_rfl h2).trans ?_
    --> ⊢ (… + J (LO (geo t)) (HI (geo t)) fun x => ∑ k, sigma t ↑k * (traceW (LO (geo t) k) (HI (geo t) k) (x k) * prof t (↑k) x * ((4 + 1 / 0.3) * r x ^ 2 + 0.3 * r' k x ^ 2))) ≤ …
    rw [← sub_nonneg] at h1 ⊢
    --> h1 : 0 ≤ (J (LO (geo t)) (HI (geo t)) …) - J (LO (geo t)) (HI (geo t)) fun x => ∑ k ∈ range (ncen t), XG k x * r x ^ 2
    --> ⊢ 0 ≤ … - ((pos (Eone t) * J (LO (geo t)) (HI (geo t)) fun x => prof t 3 x * r x ^ 2) + J (LO (geo t)) (HI (geo t)) fun x => ∑ k, sigma t ↑k * (traceW (LO (geo t) k) (HI (geo t) k) (x k) * prof t (↑k) x * ((4 + 1 / 0.3) * r x ^ 2 + 0.3 * r' k x ^ 2)))
    refine (add_nonneg h1 h3).trans (le_of_eq ?_)
    rw [← add_assoc, add_sub_right_comm, ← J_smul (pos _)]; congr 1
    rw [← J_sub (by fun_prop) (by fun_prop), ← J_add (by fun_prop) (by fun_prop), ← J_add (by fun_prop) (by fun_prop),
      ← J_sub (by fun_prop) (by fun_prop)]
    exact J_congr fun x => by simp only [← sum_mul, Fin.sum_univ_three]; /-> x : P3  ⊢ (long) -/ ring
  --> ⊢ ∀ (i j k : ℕ) (x : P3), InFine (geo t) i j k x → vfine t i j k ≤ Vp t x + ∑ i ∈ range (ncen t), XG i x - pos (Eone t) * prof t 3 x - ∑ e, (4 + 1 / 0.3) * (sigma t ↑e * traceW (LO (geo t) e) (HI (geo t) e) (x e) * prof t (↑e) x) ∧ ∀ (d : Fin 3), kfine t (↑d) i j k ≤ TAU - ∑ i ∈ range (ncen t), xk t i * xq (xR t i) (d2 x (cen t i)) ^ 2 - 0.3 * (sigma t ↑d * traceW (LO (geo t) d) (HI (geo t) d) (x d) * prof t (↑d) x)
  intro i j k x hx
  --> i j k : ℕ;  x : P3;  hx : InFine (geo t) i j k x
  have sm : ∀ n, smin t n i j k ≤ d2 x (cen t n) := fun n => by
    --> n : ℕ  ⊢ smin t n i j k ≤ d2 x (cen t n)
    rw [smin, sum_range]; /-> ⊢ ∑ i_1, dmin (cenR t n ↑i_1) (xs (geo t) (↑i_1) (sel (↑i_1) i j k)) (xs (geo t) (↑i_1) (sel (↑i_1) i j k + 1)) ≤ d2 x (cen t n) -/ exact sum_le_sum fun d _ => dmin_le (hx d)
  have pr : ∀ d : Fin 3, gs (pb (ax t d)) (po (ax t d)) (x d) ≤ _ := fun d => exp_anti (pb_range _).1 (dmin_le (hx d))
  --> pr : ∀ (d : Fin 3), gs (pb (ax t ↑d)) (po (ax t ↑d)) (x d) ≤ Real.exp (-(pb (ax t ↑d) * dmin (po (ax t ↑d)) (xs (geo t) (↑d) (sel (↑d) i j k)) (xs (geo t) (↑d) (sel (↑d) i j k + 1))))
  have tw : ∀ e : Fin 3, Numerics.sigma t e * traceW (LO (geo t) e) (HI (geo t) e) (x e) * prof t e x ≤ wcell3 t e i j k := by
    intro e
    --> e : Fin 3
    rw [wcell3, prod_range]
    --> ⊢ … ≤ ∏ i_1, wcell t (↑e) (↑i_1) (sel (↑i_1) i j k)
    refine le_trans (le_of_eq ?_) (prod_le_prod (f := fun d : Fin 3 => if (e : ℕ) = d then
      Numerics.sigma t d * traceW (LO (geo t) d) (HI (geo t) d) (x d) else gs (pb (ax t d)) (po (ax t d)) (x d)) (fun d _ => ?_) fun d _ => ?_)
    --> ⊢ … = ∏ i, if ↑e = ↑i then sigma t ↑i * traceW (LO (geo t) i) (HI (geo t) i) (x i) else gs (pb (ax t ↑i)) (po (ax t ↑i)) (x i)
    · fin_cases e <;> simp [prof, Fin.prod_univ_three] <;> ring
    --> d : Fin 3;  x✝ : d ∈ univ
    --> ⊢ 0 ≤ if ↑e = ↑d then sigma t ↑d * traceW (LO (geo t) d) (HI (geo t) d) (x d) else gs (pb (ax t ↑d)) (po (ax t ↑d)) (x d)
    · split
      --> h✝ : ↑e = ↑d  ⊢ 0 ≤ sigma t ↑d * traceW (LO (geo t) d) (HI (geo t) d) (x d)
      exacts [mul_nonneg (sigma_pos ..).le (div_nonneg (by positivity) (trace_den (LO_lt ..)).le), (gs_pos ..).le]
    --> d : Fin 3;  x✝ : d ∈ univ
    --> ⊢ (if ↑e = ↑d then sigma t ↑d * traceW (LO (geo t) d) (HI (geo t) d) (x d) else gs (pb (ax t ↑d)) (po (ax t ↑d)) (x d)) ≤ wcell t (↑e) (↑d) (sel (↑d) i j k)
    · simp only [wcell]; split
      --> h✝ : ↑e = ↑d
      --> ⊢ … ≤ sigma t ↑d * ((Real.exp (4 * (xs (geo t) (↑d) (sel (↑d) i j k + 1) - bhi (geo t) ↑d)) + Real.exp (4 * (blo (geo t) ↑d - xs (geo t) (↑d) (sel (↑d) i j k)))) / (1 - Real.exp (4 * (blo (geo t) ↑d - bhi (geo t) ↑d))))
      · refine mul_le_mul_of_nonneg_left (div_le_div_of_nonneg_right ?_ (trace_den (LO_lt ..)).le) (sigma_pos ..).le
        --> ⊢ Real.exp (4 * (x d - HI (geo t) d)) + Real.exp (4 * (LO (geo t) d - x d)) ≤ … + …
        obtain ⟨a, b⟩ := hx d
        --> a : xs (geo t) (↑d) (sel (↑d) i j k) ≤ x d;  b : x d ≤ xs (geo t) (↑d) (sel (↑d) i j k + 1)
        simp only [LO, HI]; /-> ⊢ Real.exp (4 * (x d - bhi (geo t) ↑d)) + Real.exp (4 * (blo (geo t) ↑d - x d)) ≤ … -/ gcongr
      --> h✝ : ¬↑e = ↑d
      --> ⊢ … ≤ Real.exp (-(pb (ax t ↑d) * dmin (po (ax t ↑d)) (xs (geo t) (↑d) (sel (↑d) i j k)) (xs (geo t) (↑d) (sel (↑d) i j k + 1))))
      · exact pr d
  constructor
  --> ⊢ vfine t i j k ≤ Vp t x + ∑ i ∈ range (ncen t), XG i x - pos (Eone t) * prof t 3 x - ∑ e, (4 + 1 / 0.3) * (sigma t ↑e * traceW (LO (geo t) e) (HI (geo t) e) (x e) * prof t (↑e) x)
  · have : vfine t i j k = vfine0 t i j k := by unfold vfine vfine1; /-> ⊢ (if vfuse t i j k = 1 then if vfuse t i j k = 1 then vfine0 t i j k else 0 else vfine0 t i j k) = vfine0 t i j k -/ split_ifs <;> rfl
    rw [this, vfine0, Vp_split hF ht, sub_add, ← sum_sub_distrib, sum_range (n := 3)]
    refine sub_le_sub (sub_le_sub (sub_le_sub (sum_le_sum fun m _ => ?_) (sum_le_sum fun n hn => ?_)) ?_)
      (sum_le_sum fun e _ => mul_le_mul_of_nonneg_left (tw e) (by norm_num))
    --> m : ℕ;  x✝ : m ∈ range (nterm t)
    --> ⊢ (if tight t m = 0 then dV t m * (fcell t m 0 i * fcell t m 1 j * fcell t m 2 k) else 0) ≤ if tight t m = 0 then dV t m * term t m x else 0
    · split; swap; /-> h✝ : ¬tight t m = 0  ⊢ 0 ≤ 0 -/ rfl
      --> h✝ : tight t m = 0  ⊢ dV t m * (fcell t m 0 i * fcell t m 1 j * fcell t m 2 k) ≤ dV t m * term t m x
      have : fcell t m 0 i * fcell t m 1 j * fcell t m 2 k = ∏ d : Fin 3, fcell t m d (sel d i j k) := by simp [Fin.prod_univ_three, sel]
      rw [this]
      --> ⊢ dV t m * ∏ d, fcell t m (↑d) (sel (↑d) i j k) ≤ dV t m * term t m x
      by_cases h : dV t m < 0 <;> simp only [fcell, fbound, h, if_true, if_false]
      --> h : dV t m < 0
      --> ⊢ dV t m * ∏ d, ∑ x ∈ range (flen (ax t ↑d) (fx t m ↑d)), fw (ax t ↑d) (fx t m ↑d) x * Real.exp (-(fa (ax t ↑d) (fx t m ↑d) x * dmin (fc (ax t ↑d) (fx t m ↑d) x) (xs (geo t) (↑d) (sel (↑d) i j k)) (xs (geo t) (↑d) (sel (↑d) i j k + 1)))) ≤ dV t m * term t m x
      · exact mul_le_mul_of_nonpos_left (prod_le_prod (fun _ _ => fac_nonneg ..) fun d _ => sum_le_sum fun l _ =>
          mul_le_mul_of_nonneg_left (exp_anti (fa_nonneg ..) (dmin_le (hx d))) (fw_nonneg ..)) h.le
      --> h : ¬dV t m < 0
      --> ⊢ dV t m * ∏ d, ∑ x ∈ range (flen (ax t ↑d) (fx t m ↑d)), fw (ax t ↑d) (fx t m ↑d) x * Real.exp (-(fa (ax t ↑d) (fx t m ↑d) x * dmax (fc (ax t ↑d) (fx t m ↑d) x) (xs (geo t) (↑d) (sel (↑d) i j k)) (xs (geo t) (↑d) (sel (↑d) i j k + 1)))) ≤ dV t m * term t m x
      · exact mul_le_mul_of_nonneg_left (prod_le_prod (fun _ _ => sum_nonneg fun _ _ => mul_nonneg (fw_nonneg ..) (Real.exp_pos _).le)
          fun d _ => sum_le_sum fun l _ => mul_le_mul_of_nonneg_left (exp_anti (fa_nonneg ..) (le_dmax (hx d))) (fw_nonneg ..)) (not_lt.1 h)
    --> n : ℕ;  hn : n ∈ range (ncen t)
    --> ⊢ Utight t n (d2 x (cen t n)) - XG n x ≤ min (cenP t n 4) (xloss t n (smin t n i j k) (xrho (xR t n ^ 2)))
    · rw [← hX]; /-> ⊢ Utight t n (d2 x (cen t n)) - Xg t n (d2 x (cen t n)) ≤ … -/ exact centre_bound hF ht (mem_range.1 hn) (d2_nonneg ..) (sm n)
    --> ⊢ pos (Eone t) * prof t 3 x ≤ pos (Eone t) * wcell3 t 3 i j k
    · rw [wcell3, prod_range]
      --> ⊢ pos (Eone t) * prof t 3 x ≤ pos (Eone t) * ∏ i_1, wcell t 3 (↑i_1) (sel (↑i_1) i j k)
      refine mul_le_mul_of_nonneg_left (prod_le_prod (fun _ _ => (gs_pos ..).le) fun d _ => ?_) (pos_pos _).le
      --> d : Fin 3;  x✝ : d ∈ univ
      --> ⊢ gs (if ↑d = 3 then 0 else pb (ax t ↑d)) (po (ax t ↑d)) (x d) ≤ wcell t 3 (↑d) (sel (↑d) i j k)
      simp only [wcell, d.2.ne, d.2.ne', if_false]; /-> ⊢ gs (pb (ax t ↑d)) (po (ax t ↑d)) (x d) ≤ Real.exp (-(pb (ax t ↑d) * dmin (po (ax t ↑d)) (xs (geo t) (↑d) (sel (↑d) i j k)) (xs (geo t) (↑d) (sel (↑d) i j k + 1)))) -/ exact pr d
  --> ⊢ ∀ (d : Fin 3), kfine t (↑d) i j k ≤ TAU - ∑ i ∈ range (ncen t), xk t i * xq (xR t i) (d2 x (cen t i)) ^ 2 - 0.3 * (sigma t ↑d * traceW (LO (geo t) d) (HI (geo t) d) (x d) * prof t (↑d) x)
  · refine fun d => sub_le_sub (sub_le_sub le_rfl (sum_le_sum fun n _ => ?_)) (mul_le_mul_of_nonneg_left (tw d) (by norm_num))
    --> d : Fin 3;  n : ℕ;  x✝ : n ∈ range (ncen t)
    --> ⊢ xk t n * xq (xR t n) (d2 x (cen t n)) ^ 2 ≤ xk t n * xq (xR t n) (smin t n i j k) ^ 2
    refine mul_le_mul_of_nonneg_left (pow_le_pow_left₀ (xq_nonneg ..) ?_ 2) (pos_pos _).le
    --> ⊢ xq (xR t n) (d2 x (cen t n)) ≤ xq (xR t n) (smin t n i j k)
    have := sm n; unfold xq; /-> this : smin t n i j k ≤ d2 x (cen t n)  ⊢ max 0 (1 - d2 x (cen t n) / xR t n ^ 2) ≤ max 0 (1 - smin t n i j k / xR t n ^ 2) -/ gcongr

end LB
end

noncomputable section
open MeasureTheory Function Finset Numerics

/-! ## Stage 2: the slab's energy is at least an explicit form in its variables -/
namespace LB

variable {t : ℕ}

theorem ta_gt (x i) : pb x < 2 * ta x i := by unfold ta; split_ifs with h; /-> h : pb x < 2 * ta0 x i  ⊢ pb x < 2 * ta0 x i -/ exacts [h, by linarith [(pb_range x).2]]
def t1 (x o i : ℕ) : ℝ → ℝ := gd o (ta x i) (tc x i)
def w1 (x w : ℕ) : ℝ → ℝ := gs (-(w * pb x)) (po x)
/-- A trial function, differentiated `o` times in direction `e`. -/
def tp (t o e j : ℕ) (x : P3) : ℝ := ∏ d : Fin 3, t1 (ax t d) (if (d : ℕ) = e then o else 0) (tix t j d) (x d)
def tf (t e j : ℕ) (x : P3) : ℝ := ∏ d : Fin 3, gs (if (d : ℕ) = e then 0 else ta (ax t d) (tix t j d)) (tc (ax t d) (tix t j d)) (x d)
def tw (t w e : ℕ) (x : P3) : ℝ := ∏ d : Fin 3, w1 (ax t d) (if (d : ℕ) = e then 0 else w) (x d)
def Pot (t k : ℕ) (x : P3) : ℝ := ∑ m ∈ range (plen t k), pco t k m * term t m x
@[fun_prop] theorem t1_cont (x o i) : Continuous (t1 x o i) := gd_cont ..
@[fun_prop] theorem w1_cont (x w) : Continuous (w1 x w) := gs_cont ..
@[fun_prop] theorem tp_cont (t o e j) : Continuous (tp t o e j) := by unfold tp; /-> ⊢ Continuous fun x => ∏ d, t1 (ax t ↑d) (if ↑d = e then o else 0) (tix t j ↑d) (x d) -/ fun_prop
@[fun_prop] theorem tf_cont (t e j) : Continuous (tf t e j) := by unfold tf; /-> ⊢ Continuous fun x => ∏ d, gs (if ↑d = e then 0 else ta (ax t ↑d) (tix t j ↑d)) (tc (ax t ↑d) (tix t j ↑d)) (x d) -/ fun_prop
@[fun_prop] theorem tw_cont (t w e) : Continuous (tw t w e) := by unfold tw; /-> ⊢ Continuous fun x => ∏ d, w1 (ax t ↑d) (if ↑d = e then 0 else w) (x d) -/ fun_prop
@[fun_prop] theorem Pot_cont (t k) : Continuous (Pot t k) := by unfold Pot; /-> ⊢ Continuous fun x => ∑ m ∈ range (plen t k), pco t k m * term t m x -/ fun_prop
theorem tp_zero (t e j) : tp t 0 e j = tp t 0 3 j := by ext x; /-> x : P3  ⊢ tp t 0 e j x = tp t 0 3 j x -/ simp [tp]
theorem tp_three (t o j) : tp t o 3 j = tp t 0 3 j := by ext x; /-> x : P3  ⊢ tp t o 3 j x = tp t 0 3 j x -/ simp [tp, Fin.prod_univ_three]
theorem tw_zero (t e x) : tw t 0 e x = 1 := by simp [tw, w1]
theorem tw_one (t e x) : tw t 1 e x = (prof t e x)⁻¹ := by
  rw [prof, ← prod_inv_distrib]
  --> ⊢ tw t 1 e x = ∏ x_1, (gs (if ↑x_1 = e then 0 else pb (ax t ↑x_1)) (po (ax t ↑x_1)) (x x_1))⁻¹
  refine prod_congr rfl fun d _ => ?_
  --> d : Fin 3;  x✝ : d ∈ univ
  --> ⊢ w1 (ax t ↑d) (if ↑d = e then 0 else 1) (x d) = (gs (if ↑d = e then 0 else pb (ax t ↑d)) (po (ax t ↑d)) (x d))⁻¹
  split_ifs <;> simp [w1, gs, ← Real.exp_neg]

theorem tp_split (t o j) (d : Fin 3) (x : P3) : tp t o d j x = t1 (ax t d) o (tix t j d) (x d) * tf t d j x := by
  fin_cases d <;> simp [tp, tf, Fin.prod_univ_three, t1, gd_zero] <;> ring
theorem tf_update (t j) (d : Fin 3) (x : P3) (y) : tf t d j (update x d y) = tf t d j x :=
  prod_congr rfl fun e _ => by by_cases h : e = d <;> simp [h]
theorem tp_PD (t j) {o : ℕ} (h : o ≤ 1) (d : Fin 3) : PD d (tp t o d j) (tp t (o + 1) d j) := fun x y => by
  --> ⊢ HasDerivAt (fun t_1 => tp t o (↑d) j (update x d t_1)) (tp t (o + 1) (↑d) j (update x d y)) y
  simp only [tp_split, tf_update, update_self]
  --> ⊢ HasDerivAt (fun t_1 => t1 (ax t ↑d) o (tix t j ↑d) t_1 * tf t (↑d) j x) (t1 (ax t ↑d) (o + 1) (tix t j ↑d) y * tf t (↑d) j x) y
  exact (gd_deriv h ..).mul_const _

theorem int3_eq (x) {w o1 o2 : ℕ} (hw : w ≤ 1) (h1 : o1 ≤ 2) (h2 : o2 ≤ 2) (i j) {a : ℝ} (ha : 0 ≤ a) (c) :
    int3 x w o1 i o2 j a c = ∫ y in alo x..ahi x, t1 x o1 i y * t1 x o2 j y * gs a c y * w1 x w y := by
  have := ta_gt x i; have := ta_gt x j; obtain ⟨_, _⟩ := pb_range x
  --> this✝ : pb x < 2 * ta x i;  this : pb x < 2 * ta x j;  left✝ : 0 ≤ pb x;  right✝ : pb x ≤ 0.125
  rw [int3, qint_eq h1 h2 (by interval_cases w <;> push_cast <;> linarith)]
  --> ⊢ ∫ (x_1 : ℝ) in alo x..ahi x, gd o1 (ta x i) (tc x i) x_1 * gd o2 (ta x j) (tc x j) x_1 * Real.exp (2 * (a * c - ↑w * pb x * po x) * x_1 - (a * c ^ 2 - ↑w * pb x * po x ^ 2) - (a - ↑w * pb x) * x_1 ^ 2) = …
  congr 1; ext y
  --> y : ℝ
  --> ⊢ gd o1 (ta x i) (tc x i) y * gd o2 (ta x j) (tc x j) y * Real.exp (2 * (a * c - ↑w * pb x * po x) * y - (a * c ^ 2 - ↑w * pb x * po x ^ 2) - (a - ↑w * pb x) * y ^ 2) = …
  rw [mul_assoc _ (gs _ _ _)]; congr 1
  --> ⊢ … = gs a c y * w1 x w y
  simp only [w1, gs, ← Real.exp_add]; congr 1; /-> ⊢ … - (a - ↑w * pb x) * y ^ 2 = -(a * (y - c) ^ 2) + -(-(↑w * pb x) * (y - po x) ^ 2) -/ ring
theorem T2_eq (x) {w o1 o2 : ℕ} (hw : w ≤ 1) (h1 : o1 ≤ 2) (h2 : o2 ≤ 2) (i j) :
    T2 x w o1 i o2 j = ∫ y in alo x..ahi x, t1 x o1 i y * t1 x o2 j y * w1 x w y := by
  have : T2 x w o1 i o2 j = int3 x w o1 i o2 j 0 0 := by unfold T2 T2b; /-> ⊢ (if T2use x w o1 i o2 j = 1 then if T2use x w o1 i o2 j = 1 then int3 x w o1 i o2 j 0 0 else 0 else int3 x w o1 i o2 j 0 0) = int3 x w o1 i o2 j 0 0 -/ split_ifs <;> rfl
  rw [this, int3_eq x hw h1 h2 _ _ le_rfl]; /-> ⊢ ∫ (y : ℝ) in alo x..ahi x, t1 x o1 i y * t1 x o2 j y * gs 0 0 y * w1 x w y = … -/ simp only [gs_zero, mul_one]
theorem I_sum {a b : ℝ} (n : ℕ) {f : ℕ → ℝ → ℝ} (h : ∀ i, Continuous (f i)) :
    ∑ i ∈ range n, ∫ y in a..b, f i y = ∫ y in a..b, ∑ i ∈ range n, f i y :=
  (intervalIntegral.integral_finsetSum fun i _ => (h i).intervalIntegrable _ _).symm
theorem T3_eq (x) {k : ℕ} (hk : k ≤ 2) (i j f) :
    T3 x k i j f = ∫ y in alo x..ahi x, t1 x (k / 2 * 2) i y * t1 x 0 j y * fac x f y * w1 x (min k 1) y := by
  have : T3 x k i j f = T3a x k i j f := by unfold T3 T3b; /-> ⊢ (if max i j < nt1 x then if max i j < nt1 x then T3a x k i j f else 0 else T3a x k i j f) = T3a x k i j f -/ split_ifs <;> rfl
  simp only [this, T3a, int3_eq x (min_le_right k 1) (by omega : k / 2 * 2 ≤ 2) (Nat.zero_le 2) _ _ (fa_nonneg ..),
    ← intervalIntegral.integral_const_mul]
  --> ⊢ ∑ x_1 ∈ range (flen x f), ∫ (x_2 : ℝ) in alo x..ahi x, fw x f x_1 * (t1 x (k / 2 * 2) i x_2 * t1 x 0 j x_2 * gs (fa x f x_1) (fc x f x_1) x_2 * w1 x (min k 1) x_2) = …
  rw [I_sum _ (by fun_prop)]; congr 1; ext y
  --> y : ℝ
  --> ⊢ ∑ i_1 ∈ range (flen x f), fw x f i_1 * (t1 x (k / 2 * 2) i y * t1 x 0 j y * gs (fa x f i_1) (fc x f i_1) y * w1 x (min k 1) y) = …
  simp only [fac, mul_sum, sum_mul]; /-> ⊢ … = ∑ i_1 ∈ range (flen x f), t1 x (k / 2 * 2) i y * t1 x 0 j y * (fw x f i_1 * gs (fa x f i_1) (fc x f i_1) y) * w1 x (min k 1) y -/ exact sum_congr rfl fun _ _ => by ring
theorem T4c_eq (x i j f h) : T4c x i j f h = T4a x i j f h := by
  simp only [T4c, T4b]; split_ifs with H
  --> H : keyf (keyat x i j f h) 0 = x ∧ keyf (keyat x i j f h) 1 = i ∧ keyf (keyat x i j f h) 2 = j ∧ keyf (keyat x i j f h) 3 = f ∧ keyf (keyat x i j f h) 4 = h
  --> ⊢ T4a (keyf (keyat x i j f h) 0) (keyf (keyat x i j f h) 1) (keyf (keyat x i j f h) 2) (keyf (keyat x i j f h) 3) (keyf (keyat x i j f h) 4) = T4a x i j f h
  · obtain ⟨a, b, c, d, e⟩ := H; /-> a : keyf (keyat x i j f h) 0 = x;  b : keyf (keyat x i j f h) 1 = i;  c : keyf (keyat x i j f h) 2 = j;  d : keyf (keyat x i j f h) 3 = f;  e : keyf (keyat x i j f h) 4 = h -/ rw [a, b, c, d, e]
  --> H : ¬(keyf (keyat x i j f h) 0 = x ∧ keyf (keyat x i j f h) 1 = i ∧ keyf (keyat x i j f h) 2 = j ∧ keyf (keyat x i j f h) 3 = f ∧ keyf (keyat x i j f h) 4 = h)
  --> ⊢ T4a x i j f h = T4a x i j f h
  · rfl
theorem T4_eq (x i j f h) :
    T4 x i j f h = ∫ y in alo x..ahi x, t1 x 0 i y * t1 x 0 j y * (fac x f y * fac x h y) * w1 x 1 y := by
  have b : ∀ i j f h, T4a x i j f h = ∫ y in alo x..ahi x, t1 x 0 i y * t1 x 0 j y * (fac x f y * fac x h y) * w1 x 1 y := by
    intro i j f h
    have := ta_gt x i; have := ta_gt x j; obtain ⟨_, _⟩ := pb_range x
    --> this✝ : pb x < 2 * ta x i;  this : pb x < 2 * ta x j;  left✝ : 0 ≤ pb x;  right✝ : pb x ≤ 0.125
    have p : ∀ l m, 0 < tpow x i j 0 + fpow x f l 0 + fpow x h m 0 := fun l m => by
      --> l m : ℕ  ⊢ 0 < tpow x i j 0 + fpow x f l 0 + fpow x h m 0
      simp only [tpow, fpow, pow_zero]; /-> ⊢ 0 < ta x i * 1 + ta x j * 1 - pb x * 1 + fa x f l * 1 + fa x h m * 1 -/ linarith [fa_nonneg x f l, fa_nonneg x h m]
    simp only [T4a, qint0_eq (p _ _), ← intervalIntegral.integral_const_mul]
    --> ⊢ ∑ x_1 ∈ range (flen x f), ∑ x_2 ∈ range (flen x h), ∫ (x_3 : ℝ) in alo x..ahi x, fw x f x_1 * fw x h x_2 * Real.exp (2 * (tpow x i j 1 + fpow x f x_1 1 + fpow x h x_2 1) * x_3 - (tpow x i j 2 + fpow x f x_1 2 + fpow x h x_2 2) - (tpow x i j 0 + fpow x f x_1 0 + fpow x h x_2 0) * x_3 ^ 2) = …
    simp (disch := fun_prop) only [I_sum]
    --> ⊢ ∫ (y : ℝ) in alo x..ahi x, ∑ i_1 ∈ range (flen x f), ∑ i_2 ∈ range (flen x h), fw x f i_1 * fw x h i_2 * Real.exp (2 * (tpow x i j 1 + fpow x f i_1 1 + fpow x h i_2 1) * y - (tpow x i j 2 + fpow x f i_1 2 + fpow x h i_2 2) - (tpow x i j 0 + fpow x f i_1 0 + fpow x h i_2 0) * y ^ 2) = …
    congr 1; ext y
    --> y : ℝ
    --> ⊢ ∑ i_1 ∈ range (flen x f), ∑ i_2 ∈ range (flen x h), fw x f i_1 * fw x h i_2 * Real.exp (2 * (tpow x i j 1 + fpow x f i_1 1 + fpow x h i_2 1) * y - (tpow x i j 2 + fpow x f i_1 2 + fpow x h i_2 2) - (tpow x i j 0 + fpow x f i_1 0 + fpow x h i_2 0) * y ^ 2) = t1 x 0 i y * t1 x 0 j y * (fac x f y * fac x h y) * w1 x 1 y
    rw [fac, fac, sum_mul_sum]; simp only [mul_sum, sum_mul]
    --> ⊢ … = ∑ x_1 ∈ range (flen x f), ∑ i_1 ∈ range (flen x h), t1 x 0 i y * t1 x 0 j y * (fw x f x_1 * gs (fa x f x_1) (fc x f x_1) y * (fw x h i_1 * gs (fa x h i_1) (fc x h i_1) y)) * w1 x 1 y
    refine sum_congr rfl fun l _ => sum_congr rfl fun m _ => ?_
    --> l : ℕ;  x✝¹ : l ∈ range (flen x f);  m : ℕ;  x✝ : m ∈ range (flen x h)
    --> ⊢ fw x f l * fw x h m * Real.exp (2 * (tpow x i j 1 + fpow x f l 1 + fpow x h m 1) * y - (tpow x i j 2 + fpow x f l 2 + fpow x h m 2) - (tpow x i j 0 + fpow x f l 0 + fpow x h m 0) * y ^ 2) = t1 x 0 i y * t1 x 0 j y * (fw x f l * gs (fa x f l) (fc x f l) y * (fw x h m * gs (fa x h m) (fc x h m) y)) * w1 x 1 y
    rw [mul_mul_mul_comm (fw _ _ _), mul_left_comm _ (fw _ _ _ * _), mul_assoc (fw _ _ _ * _)]; congr 1
    --> ⊢ … = t1 x 0 i y * t1 x 0 j y * (gs (fa x f l) (fc x f l) y * gs (fa x h m) (fc x h m) y) * w1 x 1 y
    simp only [t1, gd_zero, w1, gs, ← Real.exp_add, tpow, fpow]; congr 1; push_cast; ring
  rw [T4, T4c_eq, b]; congr 1; ext y
  --> y : ℝ
  --> ⊢ t1 x 0 (max i j) y * t1 x 0 (min i j) y * (fac x (max f h) y * fac x (min f h) y) * w1 x 1 y = …
  rw [maxmin (fun i j => t1 x 0 i y * t1 x 0 j y) fun _ _ => mul_comm _ _, maxmin (fun i j => fac x i y * fac x j y) fun _ _ => mul_comm _ _]

theorem ax_box (hF : Facts) (ht : t < NTY) (d : Fin 3) : alo (ax t d) = LO (geo t) d ∧ ahi (ax t d) = HI (geo t) d := by
  obtain ⟨a, b, -⟩ := (hF.axes t ht).2.1 d d.2
  --> a : ulo (axg (ax t ↑d)) (axd (ax t ↑d)) = ulo (geo t) ↑d
  --> b : ulen (axg (ax t ↑d)) (axd (ax t ↑d)) = ulen (geo t) ↑d
  simp only [alo, ahi, LO, HI, blo, bhi, a, b, and_self]

/-- The integral over the box of slab type `t`. -/
local notation "JJ" t => J (LO (geo t)) (HI (geo t))

theorem ite_le {p : Prop} [Decidable p] {a b c : ℕ} (h : a ≤ c) (k : b ≤ c) : (if p then a else b) ≤ c := by split <;> assumption

theorem M2_eq (hF : Facts) (ht : t < NTY) {w o : ℕ} (hw : w ≤ 1) (ho : o ≤ 2) (e f j l) :
    M2 t w o e f j l = (JJ t) fun x => tp t o e j x * tp t o f l x * tw t w 3 x := by
  rw [M2, prod_range]
  --> ⊢ ∏ i, T2 (ax t ↑i) w (if ↑i = e then o else 0) (tix t j ↑i) (if ↑i = f then o else 0) (tix t l ↑i) = …
  simp only [T2_eq _ hw (ite_le ho (Nat.zero_le _)) (ite_le ho (Nat.zero_le _)), ax_box hF ht]
  --> ⊢ ∏ x, ∫ (y : ℝ) in LO (geo t) x..HI (geo t) x, t1 (ax t ↑x) (if ↑x = e then o else 0) (tix t j ↑x) y * t1 (ax t ↑x) (if ↑x = f then o else 0) (tix t l ↑x) y * w1 (ax t ↑x) w y = …
  rw [← J_prod (LO_le _)]
  --> ⊢ (J (LO (geo t)) (HI (geo t)) fun x => ∏ d, t1 (ax t ↑d) (if ↑d = e then o else 0) (tix t j ↑d) (x d) * t1 (ax t ↑d) (if ↑d = f then o else 0) (tix t l ↑d) (x d) * w1 (ax t ↑d) w (x d)) = …
  exact J_congr fun x => by simp [tp, tw, Fin.prod_univ_three]; ring
theorem M3_eq (hF : Facts) (ht : t < NTY) {w e : ℕ} (hw : w = 1 ∨ w = 0 ∧ e = 3) (k j l) :
    M3 t k w e j l = (JJ t) fun x => tp t 2 e j x * (Pot t k x * tp t 0 3 l x) * tw t w 3 x := by
  have w2 : w ≤ 2 := by omega
  simp only [M3, prod_range, T3_eq _ (ite_le le_rfl w2), ax_box hF ht, ← J_prod (LO_le _), ← J_smul]
  --> ⊢ (∑ x ∈ range (plen t k), J (LO (geo t)) (HI (geo t)) fun x_1 => pco t k x * ∏ d, t1 (ax t ↑d) ((if ↑d = e then 2 else w) / 2 * 2) (tix t j ↑d) (x_1 d) * t1 (ax t ↑d) 0 (tix t l ↑d) (x_1 d) * fac (ax t ↑d) (fx t x ↑d) (x_1 d) * w1 (ax t ↑d) (min (if ↑d = e then 2 else w) 1) (x_1 d)) = …
  rw [← J_sum _ (by fun_prop)]
  --> ⊢ (J (LO (geo t)) (HI (geo t)) fun x => ∑ k_1 ∈ range (plen t k), pco t k k_1 * ∏ d, t1 (ax t ↑d) ((if ↑d = e then 2 else w) / 2 * 2) (tix t j ↑d) (x d) * t1 (ax t ↑d) 0 (tix t l ↑d) (x d) * fac (ax t ↑d) (fx t k_1 ↑d) (x d) * w1 (ax t ↑d) (min (if ↑d = e then 2 else w) 1) (x d)) = …
  refine J_congr fun x => ?_
  --> x : P3
  --> ⊢ ∑ k_1 ∈ range (plen t k), pco t k k_1 * ∏ d, t1 (ax t ↑d) ((if ↑d = e then 2 else w) / 2 * 2) (tix t j ↑d) (x d) * t1 (ax t ↑d) 0 (tix t l ↑d) (x d) * fac (ax t ↑d) (fx t k_1 ↑d) (x d) * w1 (ax t ↑d) (min (if ↑d = e then 2 else w) 1) (x d) = tp t 2 e j x * (Pot t k x * tp t 0 3 l x) * tw t w 3 x
  simp only [Pot, sum_mul, mul_sum]
  --> ⊢ … = ∑ i ∈ range (plen t k), tp t 2 e j x * (pco t k i * term t i x * tp t 0 3 l x) * tw t w 3 x
  refine sum_congr rfl fun m _ => ?_
  --> m : ℕ;  x✝ : m ∈ range (plen t k)
  --> ⊢ pco t k m * ∏ d, … * fac (ax t ↑d) (fx t m ↑d) (x d) * … = tp t 2 e j x * (pco t k m * term t m x * tp t 0 3 l x) * tw t w 3 x
  have a : ∀ d : Fin 3, (if (d : ℕ) = e then 2 else w) / 2 * 2 = if (d : ℕ) = e then 2 else 0 := fun d => by split_ifs <;> omega
  have b : ∀ d : Fin 3, min (if (d : ℕ) = e then 2 else w) 1 = if (d : ℕ) = 3 then 0 else w := fun d => by split_ifs <;> omega
  simp only [a, b, prod_mul_distrib, tp, tw, term, ite_self]; ring
def M4 (t j l m n : ℕ) : ℝ := T4 (ax t 0) (tix t j 0) (tix t l 0) (fx t m 0) (fx t n 0) *
  T4 (ax t 1) (tix t j 1) (tix t l 1) (fx t m 1) (fx t n 1) * T4 (ax t 2) (tix t j 2) (tix t l 2) (fx t m 2) (fx t n 2)
theorem T4e_eq {x i j b f h} : T4e x i j b f h < NKEY → T4b (T4e x i j b f h) = T4 x i j f h := by
  simp only [T4e]; split_ifs with H; swap; /-> H : ¬(keyd (keyall (b + keyQ x (max f h) (min f h))) 0 = x ∧ keyd (keyall (b + keyQ x (max f h) (min f h))) 1 = max i j ∧ keyd (keyall (b + keyQ x (max f h) (min f h))) 2 = min i j ∧ keyd (keyall (b + keyQ x (max f h) (min f h))) 3 = max f h ∧ keyd (keyall (b + keyQ x (max f h) (min f h))) 4 = min f h)  ⊢ NKEY < NKEY → T4b NKEY = T4 x i j f h -/ simp
  --> H : keyd (keyall (b + keyQ x (max f h) (min f h))) 0 = x ∧ keyd (keyall (b + keyQ x (max f h) (min f h))) 1 = max i j ∧ keyd (keyall (b + keyQ x (max f h) (min f h))) 2 = min i j ∧ keyd (keyall (b + keyQ x (max f h) (min f h))) 3 = max f h ∧ keyd (keyall (b + keyQ x (max f h) (min f h))) 4 = min f h
  --> ⊢ b + keyQ x (max f h) (min f h) < NKEY → T4b (b + keyQ x (max f h) (min f h)) = T4 x i j f h
  intro _
  --> a✝ : b + keyQ x (max f h) (min f h) < NKEY
  rw [T4, T4c_eq, T4b]; /-> ⊢ T4a (keyf (b + keyQ x (max f h) (min f h)) 0) (keyf (b + keyQ x (max f h) (min f h)) 1) (keyf (b + keyQ x (max f h) (min f h)) 2) (keyf (b + keyQ x (max f h) (min f h)) 3) (keyf (b + keyQ x (max f h) (min f h)) 4) = T4a x (max i j) (min i j) (max f h) (min f h) -/ simp only [keyf, H]
theorem T4e_three (x i j b f h x' i' j' b' f' h' y k l c g e) :
    (if T4e x i j b f h < NKEY ∧ T4e x' i' j' b' f' h' < NKEY ∧ T4e y k l c g e < NKEY then
      T4b (T4e x i j b f h) * T4b (T4e x' i' j' b' f' h') * T4b (T4e y k l c g e)
    else T4 x i j f h * T4 x' i' j' f' h' * T4 y k l g e) = T4 x i j f h * T4 x' i' j' f' h' * T4 y k l g e :=
  ite_eq_right_iff.2 fun H => by rw [T4e_eq H.1, T4e_eq H.2.1, T4e_eq H.2.2]
theorem MVV_def (t k j q l) : MVV t k j q l = if k = q then
    ∑ m ∈ range (plen t k), pco t k m * (pco t k m * M4 t j l m m + 2 * ∑ n ∈ range m, pco t k n * M4 t j l m n)
    else ∑ m ∈ range (plen t k), pco t k m * ∑ n ∈ range (plen t q), pco t q n * M4 t j l m n := by
  simp only [MVV, T4e_three, M4]
theorem MVV_eq (hF : Facts) (ht : t < NTY) (k j q l) :
    MVV t k j q l = (JJ t) fun x => Pot t k x * tp t 0 3 j x * (Pot t q x * tp t 0 3 l x) * tw t 1 3 x := by
  have a : ∀ m n, M4 t j l m n = (JJ t) fun x => term t m x * tp t 0 3 j x * (term t n x * tp t 0 3 l x) * tw t 1 3 x := by
    intro m n
    --> m n : ℕ
    refine (Fin.prod_univ_three fun d : Fin 3 => T4 (ax t d) (tix t j d) (tix t l d) (fx t m d) (fx t n d)).symm.trans ?_
    --> ⊢ ∏ i, T4 (ax t ↑i) (tix t j ↑i) (tix t l ↑i) (fx t m ↑i) (fx t n ↑i) = …
    simp only [T4_eq, ax_box hF ht, ← J_prod (LO_le _)]
    --> ⊢ (J (LO (geo t)) (HI (geo t)) fun x => ∏ d, t1 (ax t ↑d) 0 (tix t j ↑d) (x d) * t1 (ax t ↑d) 0 (tix t l ↑d) (x d) * (fac (ax t ↑d) (fx t m ↑d) (x d) * fac (ax t ↑d) (fx t n ↑d) (x d)) * w1 (ax t ↑d) 1 (x d)) = …
    exact J_congr fun x => by simp [tp, tw, term, Fin.prod_univ_three]; ring
  simp only [Pot, sum_mul _ _ (tp _ _ _ _ _), mul_assoc (pco _ _ _)]
  --> ⊢ MVV t k j q l = J (LO (geo t)) (HI (geo t)) fun x => ((∑ x_1 ∈ range (plen t k), pco t k x_1 * (term t x_1 x * tp t 0 3 j x)) * ∑ x_1 ∈ range (plen t q), pco t q x_1 * (term t x_1 x * tp t 0 3 l x)) * tw t 1 3 x
  rw [J_bil _ _ _ _ _ _ _ (by fun_prop) (by fun_prop) (by fun_prop), MVV_def]
  --> ⊢ (if k = q then ∑ m ∈ range (plen t k), pco t k m * (pco t k m * M4 t j l m m + 2 * ∑ n ∈ range m, pco t k n * M4 t j l m n) else ∑ m ∈ range (plen t k), pco t k m * ∑ n ∈ range (plen t q), pco t q n * M4 t j l m n) = ∑ i ∈ range (plen t k), ∑ j_1 ∈ range (plen t q), pco t k i * pco t q j_1 * J (LO (geo t)) (HI (geo t)) fun x => term t i x * tp t 0 3 j x * (term t j_1 x * tp t 0 3 l x) * tw t 1 3 x
  simp only [← a]
  --> ⊢ … = ∑ x ∈ range (plen t k), ∑ x_1 ∈ range (plen t q), pco t k x * pco t q x_1 * M4 t j l x x_1
  split_ifs with h
  --> h : k = q
  --> ⊢ ∑ m ∈ range (plen t k), pco t k m * (pco t k m * M4 t j l m m + 2 * ∑ n ∈ range m, pco t k n * M4 t j l m n) = ∑ x ∈ range (plen t k), ∑ x_1 ∈ range (plen t q), pco t k x * pco t q x_1 * M4 t j l x x_1
  · subst h
    --> ⊢ … = ∑ x ∈ range (plen t k), ∑ x_1 ∈ range (plen t k), pco t k x * pco t k x_1 * M4 t j l x x_1
    rw [sum_tri _ _ fun m n => by rw [a, a, mul_comm (pco _ _ _)]; congr 1; /-> m n : ℕ  ⊢ (J (LO (geo t)) (HI (geo t)) fun x => term t m x * tp t 0 3 j x * (term t n x * tp t 0 3 l x) * tw t 1 3 x) = J (LO (geo t)) (HI (geo t)) fun x => term t n x * tp t 0 3 j x * (term t m x * tp t 0 3 l x) * tw t 1 3 x -/ exact J_congr fun x => by ring]
    --> ⊢ … = ∑ i ∈ range (plen t k), (pco t k i * pco t k i * M4 t j l i i + 2 * ∑ j_1 ∈ range i, pco t k i * pco t k j_1 * M4 t j l i j_1)
    exact sum_congr rfl fun m _ => by simp only [mul_assoc, ← mul_sum]; /-> m : ℕ;  x✝ : m ∈ range (plen t k)  ⊢ … = pco t k m * (pco t k m * M4 t j l m m) + 2 * (pco t k m * ∑ i ∈ range m, pco t k i * M4 t j l m i) -/ ring
  --> h : ¬k = q
  --> ⊢ ∑ m ∈ range (plen t k), pco t k m * ∑ n ∈ range (plen t q), pco t q n * M4 t j l m n = ∑ x ∈ range (plen t k), ∑ x_1 ∈ range (plen t q), pco t k x * pco t q x_1 * M4 t j l x x_1
  · simp only [mul_sum, mul_assoc]

def ind (k n : ℕ) : ℝ := if k = n then 1 else 0
/-- A generator's contribution to the residual. -/
def res (t k j : ℕ) (x : P3) : ℝ := Pot t k x * tp t 0 3 j x - ind k 0 * TAU * ∑ d : Fin 3, tp t 2 d j x
@[fun_prop] theorem res_cont (t k j) : Continuous (res t k j) := by unfold res; /-> ⊢ Continuous fun x => Pot t k x * tp t 0 3 j x - ind k 0 * TAU * ∑ d, tp t 2 (↑d) j x -/ fun_prop

theorem MRR_eq (hF : Facts) (ht : t < NTY) (k j q l) : MRR t k j q l = (JJ t) fun x => res t k j x * res t q l x * tw t 1 3 x := by
  have : MRR t k j q l = MVV t k j q l - ind k 0 * TAU * ∑ e : Fin 3, M3 t q 1 e j l - ind q 0 * TAU * ∑ e : Fin 3, M3 t k 1 e l j +
      ind k 0 * ind q 0 * TAU ^ 2 * ∑ e : Fin 3, ∑ f : Fin 3, M2 t 1 2 e f j l := by
    simp only [MRR, sum_range, ind]
    by_cases a : k = 0 <;> by_cases b : q = 0 <;> simp [a, b]
  simp only [this, MVV_eq hF ht, M3_eq hF ht (.inl rfl), M2_eq hF ht le_rfl le_rfl]
  simp (disch := fun_prop) only [← J_sum, ← J_smul, ← J_sub, ← J_add]
  --> ⊢ (J (LO (geo t)) (HI (geo t)) fun x => Pot t k x * tp t 0 3 j x * (Pot t q x * tp t 0 3 l x) * tw t 1 3 x - ind k 0 * TAU * ∑ k, tp t 2 (↑k) j x * (Pot t q x * tp t 0 3 l x) * tw t 1 3 x - ind q 0 * TAU * ∑ k_1, tp t 2 (↑k_1) l x * (Pot t k x * tp t 0 3 j x) * tw t 1 3 x + ind k 0 * ind q 0 * TAU ^ 2 * ∑ k, ∑ k_1, tp t 2 (↑k) j x * tp t 2 (↑k_1) l x * tw t 1 3 x) = …
  exact J_congr fun x => by simp only [res, Fin.sum_univ_three]; ring

theorem J_affine (lo hi lo' hi' b σ : P3) (h : ∀ d, σ d = 1 ∧ lo' d = b d + lo d ∧ hi' d = b d + hi d ∨ σ d = -1 ∧ lo' d = b d - hi d ∧ hi' d = b d - lo d)
    {G : P3 → ℝ} (c : Continuous G) : J lo' hi' G = J lo hi fun y => G fun d => b d + σ d * y d := by
  have m := measurePreserving_pi (fun d => volume.restrict (Set.Ioc (lo d) (hi d))) (fun d => volume.restrict (Set.Ioc (lo' d) (hi' d)))
    (f := fun d t => b d + σ d * t) fun d => by
      --> d : Fin 3
      --> ⊢ MeasurePreserving (fun t => b d + σ d * t) (volume.restrict (Set.Ioc (lo d) (hi d))) (volume.restrict (Set.Ioc (lo' d) (hi' d)))
      simp only [restrict_Ioc_eq_restrict_Icc]
      --> ⊢ MeasurePreserving (fun t => b d + σ d * t) (volume.restrict (Set.Icc (lo d) (hi d))) (volume.restrict (Set.Icc (lo' d) (hi' d)))
      rcases h d with ⟨a, l, u⟩ | ⟨a, l, u⟩
      --> a : σ d = 1;  l : lo' d = b d + lo d;  u : hi' d = b d + hi d
      · simpa [a, l, u] using (measurePreserving_add_left volume (b d)).restrict_preimage (measurableSet_Icc (a := lo' d) (b := hi' d))
      --> a : σ d = -1;  l : lo' d = b d - hi d;  u : hi' d = b d - lo d
      · simpa [a, l, u, ← sub_eq_add_neg] using (Measure.measurePreserving_sub_left volume (b d)).restrict_preimage (measurableSet_Icc (a := lo' d) (b := hi' d))
  --> m : MeasurePreserving (fun a i => b i + σ i * a i) (Measure.pi fun d => volume.restrict (Set.Ioc (lo d) (hi d))) (Measure.pi fun d => volume.restrict (Set.Ioc (lo' d) (hi' d)))
  rw [J, ← m.map_eq, integral_map m.measurable.aemeasurable c.aestronglyMeasurable]; /-> ⊢ (∫ (x : Fin 3 → ℝ), G fun i => b i + σ i * x i ∂Measure.pi fun d => volume.restrict (Set.Ioc (lo d) (hi d))) = … -/ rfl

theorem MRR2_eq (hF : Facts) (ht : t < NTY) (g h) : MRR2 t g h = MRR t (gk t g) (gj t g) (gk t h) (gj t h) := by
  rw [MRR2]; split_ifs with a b
  --> a : Ruse t g h = 1  ⊢ MRR1 t g h = MRR t (gk t g) (gj t g) (gk t h) (gj t h)
  · rw [MRR1, if_pos a]
  swap; /-> a : ¬Ruse t g h = 1;  b : ¬(Ruse t (gmir t g) (gmir t h) = 1 ∧ gok t g = 1 ∧ gok t h = 1)  ⊢ MRR t (gk t g) (gj t g) (gk t h) (gj t h) = MRR t (gk t g) (gj t g) (gk t h) (gj t h) -/ rfl
  --> a : ¬Ruse t g h = 1;  b : Ruse t (gmir t g) (gmir t h) = 1 ∧ gok t g = 1 ∧ gok t h = 1
  --> ⊢ MRR1 t (gmir t g) (gmir t h) = MRR t (gk t g) (gj t g) (gk t h) (gj t h)
  obtain ⟨f1, f2, f3⟩ := hF.mirror t ht
  --> f1 : po (ax t 1) = 0;  f2 : ulo (geo t) 1 + pos (ulen (geo t) 1) = -ulo (geo t) 1
  --> f3 : ∀ k < 3, ∀ m < plen t k, ∀ l < flen (ax t 1) (fx t m 1), fw (ax t 1) (fx t m 1) (flen (ax t 1) (fx t m 1) - 1 - l) = fw (ax t 1) (fx t m 1) l ∧ fa (ax t 1) (fx t m 1) (flen (ax t 1) (fx t m 1) - 1 - l) = fa (ax t 1) (fx t m 1) l ∧ fc (ax t 1) (fx t m 1) (flen (ax t 1) (fx t m 1) - 1 - l) = -fc (ax t 1) (fx t m 1) l
  have ev : ∀ a c y, gs a (-c) (-y) = gs a c y := fun a c y => by unfold gs; congr 1; /-> a c y : ℝ  ⊢ -(a * (-y - -c) ^ 2) = -(a * (y - c) ^ 2) -/ ring
  have ev2 : ∀ a c y, gd 2 a (-c) (-y) = gd 2 a c y := fun a c y => by simp only [gd, ev]; congr 1; norm_num; ring_nf; /-> a c y : ℝ  ⊢ True ∨ a = 0 -/ simp
  rw [MRR1, if_pos b.1, MRR_eq hF ht, MRR_eq hF ht, J_affine (LO (geo t)) (HI (geo t)) _ _ 0 ![1, -1, 1] (fun d => ?_) (by fun_prop)]
  swap; /-> d : Fin 3  ⊢ ![1, -1, 1] d = 1 ∧ LO (geo t) d = 0 d + LO (geo t) d ∧ HI (geo t) d = 0 d + HI (geo t) d ∨ ![1, -1, 1] d = -1 ∧ LO (geo t) d = 0 d - HI (geo t) d ∧ HI (geo t) d = 0 d - LO (geo t) d -/ fin_cases d <;> simp [LO, HI, blo, bhi, f2]
  --> ⊢ (J (LO (geo t)) (HI (geo t)) fun y => ((res t (gk t (gmir t g)) (gj t (gmir t g)) fun d => 0 d + ![1, -1, 1] d * y d) * res t (gk t (gmir t h)) (gj t (gmir t h)) fun d => 0 d + ![1, -1, 1] d * y d) * tw t 1 3 fun d => 0 d + ![1, -1, 1] d * y d) = J (LO (geo t)) (HI (geo t)) fun x => res t (gk t g) (gj t g) x * res t (gk t h) (gj t h) x * tw t 1 3 x
  refine J_congr fun y => ?_
  --> y : P3  ⊢ (… * …) = res t (gk t g) (gj t g) y * res t (gk t h) (gj t h) y * tw t 1 3 y
  have P : ∀ k, Pot t k (fun d => (0 : P3) d + ![1, -1, 1] d * y d) = Pot t k y := fun k => by
    --> k : ℕ  ⊢ (Pot t k fun d => 0 d + ![1, -1, 1] d * y d) = Pot t k y
    unfold Pot; refine sum_congr rfl fun m hm => ?_
    --> m : ℕ;  hm : m ∈ range (plen t k)
    --> ⊢ (pco t k m * term t m fun d => 0 d + ![1, -1, 1] d * y d) = pco t k m * term t m y
    have k3 : k < 3 := by by_contra n; /-> n : ¬k < 3  ⊢ False -/ simp (disch := omega) [plen, if_neg] at hm
    have : fac (ax t 1) (fx t m 1) (-y 1) = fac (ax t 1) (fx t m 1) (y 1) := by
      rw [fac, ← sum_range_reflect]
      --> ⊢ ∑ j ∈ range (flen (ax t 1) (fx t m 1)), fw (ax t 1) (fx t m 1) (flen (ax t 1) (fx t m 1) - 1 - j) * gs (fa (ax t 1) (fx t m 1) (flen (ax t 1) (fx t m 1) - 1 - j)) (fc (ax t 1) (fx t m 1) (flen (ax t 1) (fx t m 1) - 1 - j)) (-y 1) = fac (ax t 1) (fx t m 1) (y 1)
      exact sum_congr rfl fun l hl => by simp only [f3 k k3 m (mem_range.1 hm) l (mem_range.1 hl), ev]
    simp [term, Fin.prod_univ_three, this]
  have R : ∀ g, gok t g = 1 → res t (gk t (gmir t g)) (gj t (gmir t g)) (fun d => (0 : P3) d + ![1, -1, 1] d * y d) = res t (gk t g) (gj t g) y := by
    intro g H
    --> a : ¬Ruse t g✝ h = 1;  b : Ruse t (gmir t g✝) (gmir t h) = 1 ∧ gok t g✝ = 1 ∧ gok t h = 1
    --> H : gok t g = 1
    simp only [gok, ite_eq_left_iff, zero_ne_one, imp_false, not_not] at H
    --> H : gk t (gmir t g) = gk t g ∧ tix t (gj t (gmir t g)) 0 = tix t (gj t g) 0 ∧ tix t (gj t (gmir t g)) 2 = tix t (gj t g) 2 ∧ ta (ax t 1) (tix t (gj t (gmir t g)) 1) = ta (ax t 1) (tix t (gj t g) 1) ∧ tc (ax t 1) (tix t (gj t (gmir t g)) 1) = -tc (ax t 1) (tix t (gj t g) 1)
    obtain ⟨h1, h2, h3, h4, h5⟩ := H
    --> h1 : gk t (gmir t g) = gk t g;  h2 : tix t (gj t (gmir t g)) 0 = tix t (gj t g) 0
    --> h3 : tix t (gj t (gmir t g)) 2 = tix t (gj t g) 2
    --> h4 : ta (ax t 1) (tix t (gj t (gmir t g)) 1) = ta (ax t 1) (tix t (gj t g) 1)
    --> h5 : tc (ax t 1) (tix t (gj t (gmir t g)) 1) = -tc (ax t 1) (tix t (gj t g) 1)
    rw [res, res, P]
    --> ⊢ ((Pot t (gk t (gmir t g)) y * tp t 0 3 (gj t (gmir t g)) fun d => 0 d + ![1, -1, 1] d * y d) - ind (gk t (gmir t g)) 0 * TAU * ∑ d, tp t 2 (↑d) (gj t (gmir t g)) fun d => 0 d + ![1, -1, 1] d * y d) = Pot t (gk t g) y * tp t 0 3 (gj t g) y - ind (gk t g) 0 * TAU * ∑ d, tp t 2 (↑d) (gj t g) y
    simp [tp, t1, Fin.prod_univ_three, Fin.sum_univ_three, h1, h2, h3, h4, h5, gd_zero, ev, ev2]
  rw [R g b.2.1, R h b.2.2]; congr 1
  --> ⊢ (tw t 1 3 fun d => 0 d + ![1, -1, 1] d * y d) = tw t 1 3 y
  simp [tw, w1, Fin.prod_univ_three, f1, gs]

theorem MF_eq (hF : Facts) (ht : t < NTY) {w : ℕ} (hw : w ≤ 1) (d : Fin 3) (j l) :
    MF t w d j l = J (update (LO (geo t)) d 0) (update (HI (geo t)) d 1) fun x => tf t d j x * tf t d l x * tw t w d x := by
  simp only [tf, tw, ← prod_mul_distrib]
  --> ⊢ MF t w (↑d) j l = J (update (LO (geo t)) d 0) (update (HI (geo t)) d 1) fun x => ∏ x_1, gs (if ↑x_1 = ↑d then 0 else ta (ax t ↑x_1) (tix t j ↑x_1)) (tc (ax t ↑x_1) (tix t j ↑x_1)) (x x_1) * gs (if ↑x_1 = ↑d then 0 else ta (ax t ↑x_1) (tix t l ↑x_1)) (tc (ax t ↑x_1) (tix t l ↑x_1)) (x x_1) * w1 (ax t ↑x_1) (if ↑x_1 = ↑d then 0 else w) (x x_1)
  rw [MF, prod_range]
  --> ⊢ (∏ i, if ↑i = ↑d then 1 else T2 (ax t ↑i) w 0 (tix t j ↑i) 0 (tix t l ↑i)) = …
  refine Eq.trans (prod_congr rfl fun e _ => ?_) (J_prod (fun e => ?_) fun e y =>
    gs (if (e : ℕ) = d then 0 else ta (ax t e) (tix t j e)) (tc (ax t e) (tix t j e)) y *
    gs (if (e : ℕ) = d then 0 else ta (ax t e) (tix t l e)) (tc (ax t e) (tix t l e)) y * w1 (ax t e) (if (e : ℕ) = d then 0 else w) y).symm
  --> e : Fin 3;  x✝ : e ∈ univ
  --> ⊢ (if ↑e = ↑d then 1 else T2 (ax t ↑e) w 0 (tix t j ↑e) 0 (tix t l ↑e)) = ∫ (t_1 : ℝ) in update (LO (geo t)) d 0 e..update (HI (geo t)) d 1 e, gs (if ↑e = ↑d then 0 else ta (ax t ↑e) (tix t j ↑e)) (tc (ax t ↑e) (tix t j ↑e)) t_1 * gs (if ↑e = ↑d then 0 else ta (ax t ↑e) (tix t l ↑e)) (tc (ax t ↑e) (tix t l ↑e)) t_1 * w1 (ax t ↑e) (if ↑e = ↑d then 0 else w) t_1
  · by_cases h : e = d
    --> h : e = d
    · simp [h, w1]
    --> h : ¬e = d
    · simp [h, Fin.val_inj, T2_eq _ hw (Nat.zero_le _) (Nat.zero_le _), ax_box hF ht, t1, gd_zero]
  --> e : Fin 3  ⊢ update (LO (geo t)) d 0 e ≤ update (HI (geo t)) d 1 e
  · by_cases h : e = d <;> simp [h, LO_le _ e]

/-- A combination of generators. -/
def fld (t : ℕ) (w : ℕ → ℝ) (c : ℕ → ℕ → ℝ) (f : ℕ → ℕ → P3 → ℝ) (x : P3) : ℝ :=
  ∑ g ∈ range (ngen t), (w g * c (gk t g) (gj t g)) * f (gk t g) (gj t g) x
theorem fld_cont (t w c) {f : ℕ → ℕ → P3 → ℝ} (h : ∀ k j, Continuous (f k j)) : Continuous (fld t w c f) := by unfold fld; /-> ⊢ Continuous fun x => ∑ g ∈ range (ngen t), w g * c (gk t g) (gj t g) * f (gk t g) (gj t g) x -/ fun_prop
theorem J_fld {lo hi : P3} (t w c c') {f f' : ℕ → ℕ → P3 → ℝ} (h : ∀ k j, Continuous (f k j)) (h' : ∀ k j, Continuous (f' k j))
    {u : P3 → ℝ} (hu : Continuous u) : J lo hi (fun x => fld t w c f x * fld t w c' f' x * u x) =
    bil (ngen t) (ngen t) (fun g h => c (gk t g) (gj t g) * c' (gk t h) (gj t h) *
      J lo hi fun x => f (gk t g) (gj t g) x * f' (gk t h) (gj t h) x * u x) w w := by
  unfold fld
  --> ⊢ (J lo hi fun x => ((∑ g ∈ range (ngen t), w g * c (gk t g) (gj t g) * f (gk t g) (gj t g) x) * ∑ g ∈ range (ngen t), w g * c' (gk t g) (gj t g) * f' (gk t g) (gj t g) x) * u x) = …
  rw [J_bil _ _ _ _ _ _ _ (fun _ => h _ _) (fun _ => h' _ _) hu]
  --> ⊢ (∑ i ∈ range (ngen t), ∑ j ∈ range (ngen t), w i * c (gk t i) (gj t i) * (w j * c' (gk t j) (gj t j)) * J lo hi fun x => f (gk t i) (gj t i) x * f' (gk t j) (gj t j) x * u x) = …
  exact sum_congr rfl fun _ _ => sum_congr rfl fun _ _ => by ring

def Phi (t : ℕ) (w : ℕ → ℝ) (n o e : ℕ) : P3 → ℝ := fld t w (fun k _ => ind k n) fun _ j => tp t o e j
def Yf (t : ℕ) (w : ℕ → ℝ) (d s : ℕ) : P3 → ℝ := fld t w (fun k _ => fy d s k) fun _ j => tf t d j
def Fl (t : ℕ) (w : ℕ → ℝ) (d s : ℕ) : P3 → ℝ := fld t w (fflux t d s) fun _ j => tf t d j
def Fv (t : ℕ) (w : ℕ → ℝ) (d s : ℕ) : P3 → ℝ := fld t w (fun k j => if k = 0 then fval t d s j else 0) fun _ j => tf t d j
def Res (t : ℕ) (w : ℕ → ℝ) : P3 → ℝ := fld t w (fun _ _ => 1) (res t)
@[fun_prop] theorem Phi_cont (t w n o e) : Continuous (Phi t w n o e) := fld_cont _ _ _ (by fun_prop)
@[fun_prop] theorem Yf_cont (t w d s) : Continuous (Yf t w d s) := fld_cont _ _ _ (by fun_prop)
@[fun_prop] theorem Fl_cont (t w d s) : Continuous (Fl t w d s) := fld_cont _ _ _ (by fun_prop)
@[fun_prop] theorem Fv_cont (t w d s) : Continuous (Fv t w d s) := fld_cont _ _ _ (by fun_prop)
@[fun_prop] theorem Res_cont (t w) : Continuous (Res t w) := fld_cont _ _ _ (by fun_prop)

theorem MQ_eq (hF : Facts) (ht : t < NTY) (w : ℕ → ℝ) : bil (ngen t) (ngen t) (MQ t) w w =
    (JJ t) (fun x => Phi t w 0 0 3 x * Phi t w 0 0 3 x * Pot t 0 x) + 2 * (JJ t) (fun x => Phi t w 1 0 3 x * Phi t w 0 0 3 x * Pot t 1 x) +
    2 * (JJ t) (fun x => Phi t w 2 0 3 x * Phi t w 0 0 3 x * Pot t 2 x) - (JJ t) (fun x => Phi t w 1 0 3 x * Phi t w 1 0 3 x * Pot t 1 x) +
    TAU * ∑ d : Fin 3, (JJ t) (fun x => Phi t w 0 1 d x * Phi t w 0 1 d x * tw t 0 3 x) -
    ∑ d : Fin 3, ∑ s ∈ range 2, (2 * J (update (LO (geo t)) d 0) (update (HI (geo t)) d 1) (fun x => Yf t w d s x * Fv t w d s x * tw t 0 d x) +
      J (update (LO (geo t)) d 0) (update (HI (geo t)) d 1) (fun x => Fl t w d s x * Fl t w d s x * tw t 1 d x) / Numerics.sigma t d) -
    (JJ t) (fun x => Res t w x * Res t w x * tw t 1 3 x) / pos (Eone t) := by
  rw [bil_congr (M := MQ t) _ _ fun i hi j hj => if_pos ⟨hi, hj⟩, bil_sub, bil_div, bil_sub]
  --> ⊢ bil (ngen t) (ngen t) (fun i j => MA t (gk t i) (gj t i) (gk t j) (gj t j)) w w - bil (ngen t) (ngen t) (fun i j => MFace t (gk t i) (gj t i) (gk t j) (gj t j)) w w - bil (ngen t) (ngen t) (fun i j => if i < j then 0 else ↑(if i = j then 1 else 2) * MRR2 t i j) w w / pos (Eone t) = …
  simp (disch := fun_prop) only [Phi, Yf, Fv, Fl, Res, J_fld]
  refine congrArg₂ _ (congrArg₂ _ ?_ ?_) (congrArg (· / _) ?_)
  · simp only [← bil_sum, ← bil_smul, ← bil_add, ← bil_sub]
    refine bil_congr _ _ fun g _ h _ => ?_
    --> g : ℕ;  x✝¹ : g < ngen t;  h : ℕ;  x✝ : h < ngen t  ⊢ (long)
    generalize gk t g = k; generalize gk t h = q; generalize gj t g = j; generalize gj t h = l
    --> k q j l : ℕ  ⊢ (long)
    have e : ∀ k, (JJ t) (fun x => tp t 0 3 j x * tp t 0 3 l x * Pot t k x) = M3 t k 0 3 j l := fun k => by
      --> ⊢ (J (LO (geo t)) (HI (geo t)) fun x => tp t 0 3 j x * tp t 0 3 l x * Pot t k x) = M3 t k 0 3 j l
      rw [M3_eq hF ht (.inr ⟨rfl, rfl⟩), tp_three t 2]; /-> ⊢ … = J (LO (geo t)) (HI (geo t)) fun x => tp t 0 3 j x * (Pot t k x * tp t 0 3 l x) * tw t 0 3 x -/ exact J_congr fun x => by rw [tw_zero]; /-> x : P3  ⊢ tp t 0 3 j x * tp t 0 3 l x * Pot t k x = tp t 0 3 j x * (Pot t k x * tp t 0 3 l x) * 1 -/ ring
    simp only [e, ← M2_eq hF ht (Nat.zero_le _) one_le_two, MA, sum_range, ind]
    have z : ∀ k, M3 t (k + 1 + 1 + 1) 0 3 j l = 0 := by simp [M3, plen]
    rcases k with _ | _ | _ | k <;> rcases q with _ | _ | q <;> simp [z, mul_comm]
  · simp only [← MF_eq hF ht (Nat.zero_le _), ← MF_eq hF ht le_rfl, ← bil_sum, ← bil_smul, ← bil_add, ← bil_div, MFace, sum_range (n := 3)]
  --> ⊢ … = bil (ngen t) (ngen t) (fun g h => 1 * 1 * J (LO (geo t)) (HI (geo t)) fun x => res t (gk t g) (gj t g) x * res t (gk t h) (gj t h) x * tw t 1 3 x) w w
  · simp only [MRR2_eq hF ht]
    --> ⊢ bil (ngen t) (ngen t) (fun i j => if i < j then 0 else ↑(if i = j then 1 else 2) * MRR t (gk t i) (gj t i) (gk t j) (gj t j)) w w = …
    rw [bil, sum_tri' _ (fun g h => MRR t (gk t g) (gj t g) (gk t h) (gj t h))]
    --> ⊢ ∑ i ∈ range (ngen t), ∑ j ∈ range (ngen t), w i * w j * … = …
    · simp only [MRR_eq hF ht, one_mul, bil]
    --> ⊢ ∀ (i j : ℕ), MRR t (gk t i) (gj t i) (gk t j) (gj t j) = MRR t (gk t j) (gj t j) (gk t i) (gj t i)
    · intro g h; simp only [MRR_eq hF ht]; /-> g h : ℕ  ⊢ (J (LO (geo t)) (HI (geo t)) fun x => res t (gk t g) (gj t g) x * res t (gk t h) (gj t h) x * tw t 1 3 x) = J (LO (geo t)) (HI (geo t)) fun x => res t (gk t h) (gj t h) x * res t (gk t g) (gj t g) x * tw t 1 3 x -/ exact J_congr fun x => by ring

theorem term_zero (hF : Facts) (ht : t < NTY) (x) : term t 0 x = 1 := prod_eq_one fun d _ => by
  --> ⊢ fac (ax t ↑d) (fx t 0 ↑d) (x d) = 1
  obtain ⟨-, -, a, b, c, -⟩ := (hF.axes t ht).2.1 d d.2
  --> a : flen (ax t ↑d) (fx t 0 ↑d) = 1;  b : fw (ax t ↑d) (fx t 0 ↑d) 0 = 1
  --> c : fa (ax t ↑d) (fx t 0 ↑d) 0 = 0
  simp [fac, a, b, c]

theorem slab_gen (hF : Facts) (ht : t < NTY) {ψ ψ'} (hψ : C1 ψ ψ') (w : ℕ → ℝ) :
    2 * ((JJ t) (fun x => Phi t w 2 0 3 x * ψ x) +
      ∑ d : Fin 3, ∑ s ∈ range 2, JF (LO (geo t)) (HI (geo t)) d (fpos t d s) fun x => Yf t w d s x * ψ x) +
    bil (ngen t) (ngen t) (MQ t) w w - 10 * ∑ b ∈ range (npen (geo t)), (JJ t) (fun x => gpen (geo t) b x * (ψ x - Phi t w 0 0 3 x)) ^ 2 ≤
    (JJ t) fun x => TAU * ∑ d, ψ' d x ^ 2 + (Vp t x + Ep t x) * ψ x ^ 2 - Ep t x * (ψ x - Phi t w 1 0 3 x) ^ 2 := by
  obtain ⟨cψ, cψ', pψ⟩ := hψ
  --> cψ : Continuous ψ;  cψ' : ∀ (d : Fin 3), Continuous (ψ' d);  pψ : ∀ (d : Fin 3), PD d ψ (ψ' d)
  have p1 : ∀ d : Fin 3, PD d (Phi t w 0 0 3) (Phi t w 0 1 d) := fun d => PD.sum _ _ fun g => by
    --> d : Fin 3;  g : ℕ
    --> ⊢ PD d ((fun x j => tp t 0 3 j) (gk t g) (gj t g)) ((fun x j => tp t 1 (↑d) j) (gk t g) (gj t g))
    simpa only [tp_zero t d] using tp_PD t (gj t g) (Nat.zero_le _) d
  have p2 : ∀ d : Fin 3, PD d (Phi t w 0 1 d) (Phi t w 0 2 d) := fun d => PD.sum _ _ fun g => tp_PD t _ le_rfl d
  have hr : C1 (fun x => ψ x - Phi t w 0 0 3 x) fun d x => ψ' d x - Phi t w 0 1 d x :=
    ⟨by fun_prop, by fun_prop, fun d => (pψ d).sub (p1 d)⟩
  have s1 := stage1 hF ht (hF.axes t ht).1 hr
  have P0 : ∀ x, Pot t 0 x = Vp t x := fun x => by simp [Pot, Vp, plen, pco]
  have P1 : ∀ x, Pot t 1 x = Ep t x := fun x => by simp [Pot, Ep, plen, pco]
  have P2 : ∀ x, Pot t 2 x = -1 := fun x => by simp [Pot, plen, pco, term_zero hF ht]
  have eR : ∀ x, Res t w x = Vp t x * Phi t w 0 0 3 x + Ep t x * Phi t w 1 0 3 x - Phi t w 2 0 3 x - TAU * ∑ d : Fin 3, Phi t w 0 2 d x := by
    intro x
    --> x : P3
    simp only [Res, Phi, fld, res, Fin.sum_univ_three, mul_sum, ← sum_add_distrib, ← sum_sub_distrib]
    refine sum_congr rfl fun g _ => ?_
    --> g : ℕ;  x✝ : g ∈ range (ngen t)  ⊢ (long)
    have z : ∀ k, Pot t (k + 1 + 1 + 1) x = 0 := by simp [Pot, plen]
    rcases gk t g with _ | _ | _ | k <;> simp [ind, P0, P1, P2, z] <;> ring
  have face : ∀ (d : Fin 3) (s : ℕ),
      2 * JF (LO (geo t)) (HI (geo t)) d (fpos t d s) (fun x => Yf t w d s x * ψ x) -
      (2 * J (update (LO (geo t)) d 0) (update (HI (geo t)) d 1) (fun x => Yf t w d s x * Fv t w d s x * tw t 0 d x) +
      J (update (LO (geo t)) d 0) (update (HI (geo t)) d 1) (fun x => Fl t w d s x * Fl t w d s x * tw t 1 d x) / Numerics.sigma t d) ≤
      Numerics.sigma t d * JF (LO (geo t)) (HI (geo t)) d (fpos t d s) (fun x => prof t d x * (ψ x - Phi t w 0 0 3 x) ^ 2) +
      2 * (2 * s - 1) * TAU * JF (LO (geo t)) (HI (geo t)) d (fpos t d s) (fun x => Phi t w 0 1 d x * (ψ x - Phi t w 0 0 3 x)) := by
    intro d s
    --> d : Fin 3;  s : ℕ
    simp (disch := fun_prop) only [JF, ← J_smul, ← J_div, ← J_add, ← J_sub]
    refine J_mono (by fun_prop) (by fun_prop) fun x _ => ?_
    --> x : P3
    --> x✝ : ∀ (d_1 : Fin 3), update (LO (geo t)) d 0 d_1 ≤ x d_1 ∧ x d_1 ≤ update (HI (geo t)) d 1 d_1
    --> ⊢ (long)
    have a : Phi t w 0 0 3 (update x d (fpos t d s)) = Fv t w d s x := by
      unfold Phi Fv fld; refine sum_congr rfl fun g _ => ?_
      --> g : ℕ;  x✝ : g ∈ range (ngen t)
      --> ⊢ w g * (fun k x => ind k 0) (gk t g) (gj t g) * (fun x j => tp t 0 3 j) (gk t g) (gj t g) (update x d (fpos t (↑d) s)) = w g * (fun k j => if k = 0 then fval t (↑d) s j else 0) (gk t g) (gj t g) * (fun x j => tf t (↑d) j) (gk t g) (gj t g) x
      simp only [← tp_zero t d, tp_split, tf_update, update_self, ind, t1, gd_zero, fval]; /-> ⊢ (w g * if gk t g = 0 then 1 else 0) * (gs (ta (ax t ↑d) (tix t (gj t g) ↑d)) (tc (ax t ↑d) (tix t (gj t g) ↑d)) (fpos t (↑d) s) * tf t (↑d) (gj t g) x) = (w g * if gk t g = 0 then gs (ta (ax t ↑d) (tix t (gj t g) ↑d)) (tc (ax t ↑d) (tix t (gj t g) ↑d)) (fpos t (↑d) s) else 0) * tf t (↑d) (gj t g) x -/ split_ifs <;> ring
    have b : Fl t w d s x = (2 * s - 1) * TAU * Phi t w 0 1 d (update x d (fpos t d s)) - Yf t w d s x := by
      simp only [Fl, Phi, Yf, fld, mul_sum, ← sum_sub_distrib]
      --> ⊢ ∑ x_1 ∈ range (ngen t), w x_1 * fflux t (↑d) s (gk t x_1) (gj t x_1) * tf t (↑d) (gj t x_1) x = ∑ x_1 ∈ range (ngen t), ((2 * ↑s - 1) * TAU * (w x_1 * ind (gk t x_1) 0 * tp t 1 (↑d) (gj t x_1) (update x d (fpos t (↑d) s))) - w x_1 * fy (↑d) s (gk t x_1) * tf t (↑d) (gj t x_1) x)
      refine sum_congr rfl fun g _ => ?_
      --> g : ℕ;  x✝ : g ∈ range (ngen t)
      --> ⊢ w g * fflux t (↑d) s (gk t g) (gj t g) * tf t (↑d) (gj t g) x = (2 * ↑s - 1) * TAU * (w g * ind (gk t g) 0 * tp t 1 (↑d) (gj t g) (update x d (fpos t (↑d) s))) - w g * fy (↑d) s (gk t g) * tf t (↑d) (gj t g) x
      simp only [tp_split, tf_update, update_self, ind, t1, gd, fval, fflux, one_ne_zero, if_false, if_true]; split_ifs <;> ring
    have c : Yf t w d s (update x d (fpos t d s)) = Yf t w d s x := by simp only [Yf, fld, tf_update]
    have e : prof t d (update x d (fpos t d s)) = prof t d x := prod_congr rfl fun e _ => by by_cases h : e = d <;> simp [h]
    rw [a, c, e, tw_zero, tw_one]
    --> ⊢ 2 * (Yf t w (↑d) s x * ψ (update x d (fpos t (↑d) s))) - (2 * (Yf t w (↑d) s x * Fv t w (↑d) s x * 1) + Fl t w (↑d) s x * Fl t w (↑d) s x * (prof t (↑d) x)⁻¹ / sigma t ↑d) ≤ sigma t ↑d * (prof t (↑d) x * (ψ (update x d (fpos t (↑d) s)) - Fv t w (↑d) s x) ^ 2) + 2 * (2 * ↑s - 1) * TAU * (Phi t w 0 1 (↑d) (update x d (fpos t (↑d) s)) * (ψ (update x d (fpos t (↑d) s)) - Fv t w (↑d) s x))
    have := amgm (ψ (update x d (fpos t d s)) - Fv t w d s x) (Fl t w d s x) (mul_pos (sigma_pos t d) (prof_pos t d x))
    --> this : -(sigma t ↑d * prof t (↑d) x * (ψ (update x d (fpos t (↑d) s)) - Fv t w (↑d) s x) ^ 2) - Fl t w (↑d) s x ^ 2 / (sigma t ↑d * prof t (↑d) x) ≤ 2 * (Fl t w (↑d) s x * (ψ (update x d (fpos t (↑d) s)) - Fv t w (↑d) s x))
    rw [div_eq_mul_inv, mul_inv] at this
    --> this : … - Fl t w (↑d) s x ^ 2 * ((sigma t ↑d)⁻¹ * (prof t (↑d) x)⁻¹) ≤ …
    rw [div_eq_mul_inv]; rw [b] at this ⊢
    --> this : … - ((2 * ↑s - 1) * TAU * Phi t w 0 1 (↑d) (update x d (fpos t (↑d) s)) - Yf t w (↑d) s x) ^ 2 * … ≤ 2 * (((2 * ↑s - 1) * TAU * Phi t w 0 1 (↑d) (update x d (fpos t (↑d) s)) - Yf t w (↑d) s x) * …)
    --> ⊢ … - (… + ((2 * ↑s - 1) * TAU * … - Yf t w (↑d) s x) * ((2 * ↑s - 1) * TAU * Phi t w 0 1 (↑d) (update x d (fpos t (↑d) s)) - Yf t w (↑d) s x) * (prof t (↑d) x)⁻¹ * (sigma t ↑d)⁻¹) ≤ sigma t ↑d * (prof t (↑d) x * … ^ 2) + 2 * (2 * ↑s - 1) * TAU * (Phi t w 0 1 (↑d) (update x d (fpos t (↑d) s)) * (ψ (update x d (fpos t (↑d) s)) - Fv t w (↑d) s x))
    linarith
  have ibp := fun d : Fin 3 => J_ftc (LO_le (geo t) d) ((p2 d).mul (hr.p d)) (by fun_prop) (by fun_prop)
  --> ibp : ∀ (d : Fin 3), (J (LO (geo t)) (HI (geo t)) fun x => Phi t w 0 2 (↑d) x * (ψ x - Phi t w 0 0 3 x) + Phi t w 0 1 (↑d) x * (ψ' d x - Phi t w 0 1 (↑d) x)) = (JF (LO (geo t)) (HI (geo t)) d (HI (geo t) d) fun x => Phi t w 0 1 (↑d) x * (ψ x - Phi t w 0 0 3 x)) - JF (LO (geo t)) (HI (geo t)) d (LO (geo t) d) fun x => Phi t w 0 1 (↑d) x * (ψ x - Phi t w 0 0 3 x)
  have faces : ∑ d : Fin 3, (2 * ∑ s ∈ range 2, JF (LO (geo t)) (HI (geo t)) d (fpos t d s) (fun x => Yf t w d s x * ψ x) -
      ∑ s ∈ range 2, (2 * J (update (LO (geo t)) d 0) (update (HI (geo t)) d 1) (fun x => Yf t w d s x * Fv t w d s x * tw t 0 d x) +
      J (update (LO (geo t)) d 0) (update (HI (geo t)) d 1) (fun x => Fl t w d s x * Fl t w d s x * tw t 1 d x) / Numerics.sigma t d)) ≤
      ∑ d : Fin 3, (Numerics.sigma t d * (JF (LO (geo t)) (HI (geo t)) d (LO (geo t) d) (fun x => prof t d x * (ψ x - Phi t w 0 0 3 x) ^ 2) +
        JF (LO (geo t)) (HI (geo t)) d (HI (geo t) d) (fun x => prof t d x * (ψ x - Phi t w 0 0 3 x) ^ 2)) +
        2 * TAU * (JJ t) fun x => Phi t w 0 2 d x * (ψ x - Phi t w 0 0 3 x) + Phi t w 0 1 d x * (ψ' d x - Phi t w 0 1 d x)) := by
    refine sum_le_sum fun d _ => ?_
    --> d : Fin 3;  x✝ : d ∈ univ  ⊢ (long)
    have a := face d 0; have b := face d 1
    rw [sum2, sum2, ibp, show LO (geo t) d = fpos t d 0 from rfl, show HI (geo t) d = fpos t d 1 from rfl]
    push_cast at a b; linarith
  rw [sum_sub_distrib, ← mul_sum] at faces
  --> faces : (2 * ∑ i, ∑ s ∈ range 2, JF (LO (geo t)) (HI (geo t)) i (fpos t (↑i) s) fun x => Yf t w (↑i) s x * ψ x) - ∑ x, ∑ s ∈ range 2, ((2 * J (update (LO (geo t)) x 0) (update (HI (geo t)) x 1) fun x_1 => Yf t w (↑x) s x_1 * Fv t w (↑x) s x_1 * tw t 0 (↑x) x_1) + (J (update (LO (geo t)) x 0) (update (HI (geo t)) x 1) fun x_1 => Fl t w (↑x) s x_1 * Fl t w (↑x) s x_1 * tw t 1 (↑x) x_1) / sigma t ↑x) ≤ …
  conv at faces => rhs; rw [sum_add_distrib]
  --> faces : … ≤ ∑ x, sigma t ↑x * ((JF (LO (geo t)) (HI (geo t)) x (LO (geo t) x) fun x_1 => prof t (↑x) x_1 * (ψ x_1 - Phi t w 0 0 3 x_1) ^ 2) + JF (LO (geo t)) (HI (geo t)) x (HI (geo t) x) fun x_1 => prof t (↑x) x_1 * (ψ x_1 - Phi t w 0 0 3 x_1) ^ 2) + ∑ x, 2 * TAU * J (LO (geo t)) (HI (geo t)) fun x_1 => Phi t w 0 2 (↑x) x_1 * (ψ x_1 - Phi t w 0 0 3 x_1) + Phi t w 0 1 (↑x) x_1 * (ψ' x x_1 - Phi t w 0 1 (↑x) x_1)
  have vol : 2 * (JJ t) (fun x => Phi t w 2 0 3 x * ψ x) +
    ((JJ t) (fun x => Phi t w 0 0 3 x * Phi t w 0 0 3 x * Pot t 0 x) + 2 * (JJ t) (fun x => Phi t w 1 0 3 x * Phi t w 0 0 3 x * Pot t 1 x) +
    2 * (JJ t) (fun x => Phi t w 2 0 3 x * Phi t w 0 0 3 x * Pot t 2 x) - (JJ t) (fun x => Phi t w 1 0 3 x * Phi t w 1 0 3 x * Pot t 1 x) +
    TAU * ∑ d : Fin 3, (JJ t) (fun x => Phi t w 0 1 d x * Phi t w 0 1 d x * tw t 0 3 x)) -
    (JJ t) (fun x => Res t w x * Res t w x * tw t 1 3 x) / pos (Eone t) +
    ∑ d : Fin 3, 2 * TAU * (JJ t) (fun x => Phi t w 0 2 d x * (ψ x - Phi t w 0 0 3 x) + Phi t w 0 1 d x * (ψ' d x - Phi t w 0 1 d x)) +
    (JJ t) (fun x => TAU * ∑ d, (ψ' d x - Phi t w 0 1 d x) ^ 2 + Vp t x * (ψ x - Phi t w 0 0 3 x) ^ 2) -
    pos (Eone t) * (JJ t) (fun x => prof t 3 x * (ψ x - Phi t w 0 0 3 x) ^ 2) ≤
    (JJ t) fun x => TAU * ∑ d, ψ' d x ^ 2 + (Vp t x + Ep t x) * ψ x ^ 2 - Ep t x * (ψ x - Phi t w 1 0 3 x) ^ 2 := by
    simp (disch := fun_prop) only [← J_smul, ← J_div, ← J_sum, ← J_add, ← J_sub]
    refine J_mono (by fun_prop) (by fun_prop) fun x _ => ?_
    --> x : P3;  x✝ : ∀ (d : Fin 3), LO (geo t) d ≤ x d ∧ x d ≤ HI (geo t) d  ⊢ (long)
    have := amgm (ψ x - Phi t w 0 0 3 x) (Res t w x) (mul_pos (pos_pos (Eone t)) (prof_pos t 3 x))
    --> this : -(pos (Eone t) * prof t 3 x * (ψ x - Phi t w 0 0 3 x) ^ 2) - Res t w x ^ 2 / (pos (Eone t) * prof t 3 x) ≤ 2 * (Res t w x * (ψ x - Phi t w 0 0 3 x))
    --> ⊢ (long)
    rw [div_eq_mul_inv, mul_inv] at this
    --> this : … - Res t w x ^ 2 * ((pos (Eone t))⁻¹ * (prof t 3 x)⁻¹) ≤ …  ⊢ (long)
    simp only [div_eq_mul_inv, eR, P0, P1, P2, tw_zero, tw_one, Fin.sum_univ_three] at this ⊢
    --> this : … - (Vp t x * Phi t w 0 0 3 x + Ep t x * Phi t w 1 0 3 x - Phi t w 2 0 3 x - TAU * (Phi t w 0 2 (↑0) x + Phi t w 0 2 (↑1) x + Phi t w 0 2 (↑2) x)) ^ 2 * ((pos (Eone t))⁻¹ * (prof t 3 x)⁻¹) ≤ 2 * ((Vp t x * Phi t w 0 0 3 x + Ep t x * Phi t w 1 0 3 x - Phi t w 2 0 3 x - TAU * (Phi t w 0 2 (↑0) x + Phi t w 0 2 (↑1) x + Phi t w 0 2 (↑2) x)) * (ψ x - Phi t w 0 0 3 x))
    --> ⊢ (long)
    linarith
  rw [MQ_eq hF ht]
  linarith

/-- The variables of a slab: overlaps with its volume functions, and then with its face functions. -/
def svar (t : ℕ) (ψ : P3 → ℝ) (a : ℕ) : ℝ :=
  if a < nef (geo t) then (JJ t) fun x => ef (geo t) a x * ψ x
  else JF (LO (geo t)) (HI (geo t)) 0 (fpos t 0 (fside t (a - nef (geo t)) % 2)) fun x => tf t 0 (fprim t (a - nef (geo t))) x * ψ x
def testf (g a : ℕ) (x : P3) : ℝ := ∑ b ∈ range (nef g), Gtest g b a * ef g b x
@[fun_prop] theorem testf_cont (g a) : Continuous (testf g a) := by unfold testf; /-> ⊢ Continuous fun x => ∑ b ∈ range (nef g), Gtest g b a * ef g b x -/ fun_prop

theorem slab_bound (hF : Facts) (ht : t < NTY) {ψ ψ'} (hψ : C1 ψ ψ') :
    bil (nvar t) (nvar t) (Hslab t) (svar t ψ) (svar t ψ) ≤ (JJ t) fun x => TAU * ∑ d, ψ' d x ^ 2 + (Vp t x + Ep t x) * ψ x ^ 2 -
      Ep t x * (ψ x - ∑ a ∈ range (nef (geo t)), svar t ψ a * testf (geo t) a x) ^ 2 := by
  have cψ := hψ.c
  --> cψ : Continuous ψ
  obtain ⟨w, hw⟩ : ∃ w : ℕ → ℝ, ∀ g, ∑ a ∈ range (nvar t), svar t ψ a * MB t a g = w g := ⟨_, fun _ => rfl⟩
  have main := slab_gen hF ht hψ w
  obtain ⟨ny, hy⟩ := Nat.exists_eq_add_of_le (hF.axes t ht).2.2
  --> ny : ℕ;  hy : nvar t = nef (geo t) + ny
  have hy' : nvar t - nef (geo t) = ny := by omega
  have cut : ∀ f : ℕ → ℝ, ∑ a ∈ range (nvar t), svar t ψ a * (if a < nef (geo t) then f a else 0) = ∑ a ∈ range (nef (geo t)), svar t ψ a * f a := by
    intro f; rw [hy, sum_range_add, sum_eq_zero (s := range ny) (by simp), add_zero]
    --> f : ℕ → ℝ  ⊢ (∑ x ∈ range (nef (geo t)), svar t ψ x * if x < nef (geo t) then f x else 0) = …
    exact sum_congr rfl fun a ha => by rw [if_pos (mem_range.1 ha)]
  obtain ⟨μ, hμ⟩ : ∃ μ : ℕ → ℝ, ∀ b, ∑ a ∈ range (nvar t), svar t ψ a * Dmul t b a = μ b := ⟨_, fun _ => rfl⟩
  have split : ∀ f : ℕ → ℕ → ℝ, (∀ j, f 0 j = 0) → ∑ g ∈ range (ngen t), w g * f (gk t g) (gj t g) =
      ∑ b ∈ range (nef (geo t)), μ b * ∑ j ∈ range (npr (geo t)), eC (geo t) b j * f 2 j +
      ∑ a ∈ range (nef (geo t)), svar t ψ a * ∑ b ∈ range (nef (geo t)), Gtest (geo t) b a * ∑ j ∈ range (npr (geo t)), eC (geo t) b j * f 1 j +
      ∑ b ∈ range ny, μ (nef (geo t) + b) * f (3 + fside t b % 2) (fprim t b) := by
    intro f hf
    --> f : ℕ → ℕ → ℝ;  hf : ∀ (j : ℕ), f 0 j = 0
    rw [ngen, hy', sum_range_add, sum_range_add, sum_range_add, sum_eq_zero (s := range (ntrial t)), add_zero]
    --> ⊢ ∑ x ∈ range (npr (geo t)), w x * f (gk t x) (gj t x) + ∑ x ∈ range (npr (geo t)), w (npr (geo t) + x) * f (gk t (npr (geo t) + x)) (gj t (npr (geo t) + x)) + ∑ x ∈ range ny, w (npr (geo t) + npr (geo t) + x) * f (gk t (npr (geo t) + npr (geo t) + x)) (gj t (npr (geo t) + npr (geo t) + x)) = …
    · refine congrArg₂ _ (congrArg₂ _ ?_ ?_) ?_
      --> ⊢ ∑ x ∈ range (npr (geo t)), w x * f (gk t x) (gj t x) = ∑ b ∈ range (nef (geo t)), μ b * ∑ j ∈ range (npr (geo t)), eC (geo t) b j * f 2 j
      · rw [lin_comp]; refine sum_congr rfl fun j hj => ?_
        --> j : ℕ;  hj : j ∈ range (npr (geo t))
        --> ⊢ w j * f (gk t j) (gj t j) = (∑ a ∈ range (nef (geo t)), μ a * eC (geo t) a j) * f 2 j
        simp only [← hw, MB, gk, gj, if_pos (mem_range.1 hj)]
        --> ⊢ (∑ x ∈ range (nvar t), svar t ψ x * ∑ b ∈ range (nef (geo t)), Dmul t b x * eC (geo t) b j) * f 2 j = …
        rw [lin_comp]; /-> ⊢ (∑ g ∈ range (nef (geo t)), (∑ a ∈ range (nvar t), svar t ψ a * Dmul t g a) * eC (geo t) g j) * f 2 j = … -/ simp only [hμ]
      --> ⊢ ∑ x ∈ range (npr (geo t)), w (npr (geo t) + x) * f (gk t (npr (geo t) + x)) (gj t (npr (geo t) + x)) = ∑ a ∈ range (nef (geo t)), svar t ψ a * ∑ b ∈ range (nef (geo t)), Gtest (geo t) b a * ∑ j ∈ range (npr (geo t)), eC (geo t) b j * f 1 j
      · simp only [lin_comp _ _ _ (eC (geo t))]; rw [lin_comp]; refine sum_congr rfl fun j hj => ?_
        --> j : ℕ;  hj : j ∈ range (npr (geo t))
        --> ⊢ w (npr (geo t) + j) * f (gk t (npr (geo t) + j)) (gj t (npr (geo t) + j)) = (∑ a ∈ range (nef (geo t)), svar t ψ a * ∑ a_1 ∈ range (nef (geo t)), Gtest (geo t) a_1 a * eC (geo t) a_1 j) * f 1 j
        rw [mem_range] at hj
        --> hj : j < npr (geo t)
        simp (disch := omega) only [← hw, MB, gk, gj, if_pos, if_neg, Nat.add_sub_cancel_left, cut]
      --> ⊢ ∑ x ∈ range ny, w (npr (geo t) + npr (geo t) + x) * f (gk t (npr (geo t) + npr (geo t) + x)) (gj t (npr (geo t) + npr (geo t) + x)) = ∑ b ∈ range ny, μ (nef (geo t) + b) * f (3 + fside t b % 2) (fprim t b)
      · refine sum_congr rfl fun j hj => ?_
        --> j : ℕ;  hj : j ∈ range ny
        --> ⊢ w (npr (geo t) + npr (geo t) + j) * f (gk t (npr (geo t) + npr (geo t) + j)) (gj t (npr (geo t) + npr (geo t) + j)) = μ (nef (geo t) + j) * f (3 + fside t j % 2) (fprim t j)
        rw [mem_range] at hj
        --> hj : j < ny
        simp (disch := omega) only [← hw, MB, gk, gj, if_pos, if_neg, Nat.add_sub_cancel_left, hμ]
    --> ⊢ ∀ x ∈ range (ntrial t), w (npr (geo t) + npr (geo t) + ny + x) * f (gk t (npr (geo t) + npr (geo t) + ny + x)) (gj t (npr (geo t) + npr (geo t) + ny + x)) = 0
    · intro j _; /-> j : ℕ;  a✝ : j ∈ range (ntrial t)  ⊢ w (npr (geo t) + npr (geo t) + ny + j) * f (gk t (npr (geo t) + npr (geo t) + ny + j)) (gj t (npr (geo t) + npr (geo t) + ny + j)) = 0 -/ simp (disch := omega) only [gk, if_neg, hf, mul_zero]
  have ep0 : ∀ j ∈ range (npr (geo t)), ∀ x, tp t 0 3 j x = eprim (geo t) j x := fun j hj x => prod_congr rfl fun d _ => by
      --> j : ℕ;  hj : j ∈ range (npr (geo t));  x : P3;  d : Fin 3;  x✝ : d ∈ univ
      --> ⊢ t1 (ax t ↑d) (if ↑d = 3 then 0 else 0) (tix t j ↑d) (x d) = e1 (geo t) (↑d) (eix (geo t) j ↑d) (x d)
      simp only [ite_self, t1, gd_zero, e1, ((hF.axes t ht).2.1 d d.2).2.2.2.2.2 j (mem_range.1 hj)]
  have ep : ∀ b x, ∑ j ∈ range (npr (geo t)), eC (geo t) b j * tp t 0 3 j x = ef (geo t) b x := fun b x =>
    sum_congr rfl fun j hj => by rw [ep0 j hj]
  have k1 : ∀ n, ind (3 + n) 1 = 0 ∧ ind (3 + n) 2 = 0 := fun n => ⟨if_neg (by omega), if_neg (by omega)⟩
  have e1 : ∀ x, Phi t w 1 0 3 x = ∑ a ∈ range (nef (geo t)), svar t ψ a * testf (geo t) a x := fun x => by
    --> x : P3  ⊢ Phi t w 1 0 3 x = ∑ a ∈ range (nef (geo t)), svar t ψ a * testf (geo t) a x
    simp only [Phi, fld, mul_assoc]
    --> ⊢ ∑ x_1 ∈ range (ngen t), w x_1 * (ind (gk t x_1) 1 * tp t 0 3 (gj t x_1) x) = …
    rw [split (fun k j => ind k 1 * tp t 0 3 j x) (by simp [ind])]; simp only [k1]; /-> ⊢ ∑ b ∈ range (nef (geo t)), μ b * ∑ j ∈ range (npr (geo t)), eC (geo t) b j * (ind 2 1 * tp t 0 3 j x) + ∑ a ∈ range (nef (geo t)), svar t ψ a * ∑ b ∈ range (nef (geo t)), Gtest (geo t) b a * ∑ j ∈ range (npr (geo t)), eC (geo t) b j * (ind 1 1 * tp t 0 3 j x) + ∑ x_1 ∈ range ny, μ (nef (geo t) + x_1) * (0 * tp t 0 3 (fprim t x_1) x) = … -/ simp [ind, ep, testf]
  have e2 : ∀ x, Phi t w 2 0 3 x = ∑ b ∈ range (nef (geo t)), μ b * ef (geo t) b x := fun x => by
    --> x : P3  ⊢ Phi t w 2 0 3 x = ∑ b ∈ range (nef (geo t)), μ b * ef (geo t) b x
    simp only [Phi, fld, mul_assoc]
    --> ⊢ ∑ x_1 ∈ range (ngen t), w x_1 * (ind (gk t x_1) 2 * tp t 0 3 (gj t x_1) x) = …
    rw [split (fun k j => ind k 2 * tp t 0 3 j x) (by simp [ind])]; simp only [k1]; /-> ⊢ ∑ b ∈ range (nef (geo t)), μ b * ∑ j ∈ range (npr (geo t)), eC (geo t) b j * (ind 2 2 * tp t 0 3 j x) + ∑ a ∈ range (nef (geo t)), svar t ψ a * ∑ b ∈ range (nef (geo t)), Gtest (geo t) b a * ∑ j ∈ range (npr (geo t)), eC (geo t) b j * (ind 1 2 * tp t 0 3 j x) + ∑ x_1 ∈ range ny, μ (nef (geo t) + x_1) * (0 * tp t 0 3 (fprim t x_1) x) = … -/ simp [ind, ep]
  have e3 : ∀ d s x, Yf t w d s x = ∑ b ∈ range ny, μ (nef (geo t) + b) * (fy d s (3 + fside t b % 2) * tf t d (fprim t b) x) := fun d s x => by
    --> d s : ℕ;  x : P3
    --> ⊢ Yf t w d s x = ∑ b ∈ range ny, μ (nef (geo t) + b) * (fy d s (3 + fside t b % 2) * tf t d (fprim t b) x)
    have z : fy d s 0 = 0 ∧ fy d s 1 = 0 ∧ fy d s 2 = 0 := by simp [fy]; /-> ⊢ (d = 0 → ¬0 = 3 + s) ∧ (d = 0 → ¬1 = 3 + s) ∧ (d = 0 → ¬2 = 3 + s) -/ omega
    simp only [Yf, fld, mul_assoc]
    --> ⊢ ∑ x_1 ∈ range (ngen t), w x_1 * (fy d s (gk t x_1) * tf t d (gj t x_1) x) = …
    rw [split (fun k j => fy d s k * tf t d j x) (by simp [z])]; /-> ⊢ ∑ b ∈ range (nef (geo t)), μ b * ∑ j ∈ range (npr (geo t)), eC (geo t) b j * (fy d s 2 * tf t d j x) + ∑ a ∈ range (nef (geo t)), svar t ψ a * ∑ b ∈ range (nef (geo t)), Gtest (geo t) b a * ∑ j ∈ range (npr (geo t)), eC (geo t) b j * (fy d s 1 * tf t d j x) + … = ∑ b ∈ range ny, μ (nef (geo t) + b) * (fy d s (3 + fside t b % 2) * tf t d (fprim t b) x) -/ simp [z]
  simp only [e1] at main
  refine le_trans (le_of_eq ?_) main
  --> ⊢ … = 2 * ((J (LO (geo t)) (HI (geo t)) fun x => Phi t w 2 0 3 x * ψ x) + ∑ d, ∑ s ∈ range 2, JF (LO (geo t)) (HI (geo t)) d (fpos t (↑d) s) fun x => Yf t w (↑d) s x * ψ x) + bil (ngen t) (ngen t) (MQ t) w w - 10 * ∑ b ∈ range (npen (geo t)), (J (LO (geo t)) (HI (geo t)) fun x => gpen (geo t) b x * (ψ x - Phi t w 0 0 3 x)) ^ 2
  unfold Hslab
  --> ⊢ bil (nvar t) (nvar t) (fun a b => 2 * Dmul t a b + ∑ g ∈ range (ngen t), MB t a g * MQB t b g - 10 * ∑ c ∈ range (npen (geo t)), MP t a c * MP t b c) (svar t ψ) (svar t ψ) = …
  rw [bil_sub, bil_add, bil_smul, bil_smul]
  --> ⊢ 2 * bil (nvar t) (nvar t) (Dmul t) (svar t ψ) (svar t ψ) + bil (nvar t) (nvar t) (fun a b => …) (svar t ψ) (svar t ψ) - 10 * bil (nvar t) (nvar t) (fun a b => …) (svar t ψ) (svar t ψ) = …
  refine congrArg₂ _ (congrArg₂ _ (congrArg _ ?_) ?_) (congrArg _ ?_)
  --> ⊢ bil (nvar t) (nvar t) (Dmul t) (svar t ψ) (svar t ψ) = (J (LO (geo t)) (HI (geo t)) fun x => Phi t w 2 0 3 x * ψ x) + ∑ d, ∑ s ∈ range 2, JF (LO (geo t)) (HI (geo t)) d (fpos t (↑d) s) fun x => Yf t w (↑d) s x * ψ x
  · simp only [bil, mul_assoc, ← mul_sum, hμ]
    --> ⊢ ∑ x ∈ range (nvar t), svar t ψ x * μ x = …
    rw [hy, sum_range_add]; congr 1
    --> ⊢ ∑ x ∈ range (nef (geo t)), svar t ψ x * μ x = J (LO (geo t)) (HI (geo t)) fun x => Phi t w 2 0 3 x * ψ x
    · simp only [e2, sum_mul, mul_assoc]; jlin
      --> ⊢ … = ∑ x ∈ range (nef (geo t)), μ x * J (LO (geo t)) (HI (geo t)) fun x_1 => ef (geo t) x x_1 * ψ x_1
      exact sum_congr rfl fun b hb => by rw [svar, if_pos (mem_range.1 hb), mul_comm]
    --> ⊢ ∑ x ∈ range ny, svar t ψ (nef (geo t) + x) * μ (nef (geo t) + x) = …
    · simp only [JF, e3, sum_mul, mul_assoc]; jlin
      --> ⊢ … = ∑ x, ∑ x_1 ∈ range 2, ∑ x_2 ∈ range ny, μ (nef (geo t) + x_2) * (fy (↑x) x_1 (3 + fside t x_2 % 2) * J (update (LO (geo t)) x 0) (update (HI (geo t)) x 1) fun x_3 => tf t (↑x) (fprim t x_2) (update x_3 x (fpos t (↑x) x_1)) * ψ (update x_3 x (fpos t (↑x) x_1)))
      simp only [Fin.sum_univ_three, sum2, ← sum_add_distrib]
      refine sum_congr rfl fun b _ => ?_
      --> b : ℕ;  x✝ : b ∈ range ny  ⊢ (long)
      rcases Nat.mod_two_eq_zero_or_one (fside t b) with h | h <;> simp [svar, fy, h, JF, mul_comm]
  --> ⊢ … = bil (ngen t) (ngen t) (MQ t) w w
  · simp only [bil_sum, bil_mul, hw]
    --> ⊢ ∑ x ∈ range (ngen t), w x * ∑ j ∈ range (nvar t), svar t ψ j * MQB t j x = bil (ngen t) (ngen t) (MQ t) w w
    simp only [MQB, mul_comm (MQ _ _ _), lin_comp, hw]
    --> ⊢ ∑ x ∈ range (ngen t), w x * ∑ x_1 ∈ range (ngen t), w x_1 * MQ t x x_1 = bil (ngen t) (ngen t) (MQ t) w w
    simp only [bil, mul_sum, mul_assoc]
  --> ⊢ bil (nvar t) (nvar t) (fun a b => ∑ c ∈ range (npen (geo t)), MP t a c * MP t b c) (svar t ψ) (svar t ψ) = ∑ b ∈ range (npen (geo t)), (J (LO (geo t)) (HI (geo t)) fun x => gpen (geo t) b x * (ψ x - Phi t w 0 0 3 x)) ^ 2
  · simp only [bil_sum, bil_mul, ← sq]
    --> ⊢ ∑ x ∈ range (npen (geo t)), (∑ i ∈ range (nvar t), svar t ψ i * MP t i x) ^ 2 = …
    refine sum_congr rfl fun c _ => congrArg (· ^ 2) ?_
    --> c : ℕ;  x✝ : c ∈ range (npen (geo t))
    --> ⊢ ∑ i ∈ range (nvar t), svar t ψ i * MP t i c = J (LO (geo t)) (HI (geo t)) fun x => gpen (geo t) c x * (ψ x - Phi t w 0 0 3 x)
    simp only [MP, mul_sub, sum_sub_distrib, cut, lin_comp, hw]
    --> ⊢ ∑ a ∈ range (nef (geo t)), svar t ψ a * Lpen (geo t) c a - ∑ x ∈ range (ngen t), w x * MLS t c x = J (LO (geo t)) (HI (geo t)) fun x => gpen (geo t) c x * ψ x - gpen (geo t) c x * Phi t w 0 0 3 x
    rw [J_sub (by fun_prop) (by fun_prop)]; congr 1
    --> ⊢ … = J (LO (geo t)) (HI (geo t)) fun x => gpen (geo t) c x * ψ x
    · have : ∀ x, gpen (geo t) c x = ∑ a ∈ range (nef (geo t)), Lpen (geo t) c a * ef (geo t) a x := fun x => (lin_comp ..).symm
      simp only [this, sum_mul, mul_assoc]; jlin
      --> ⊢ … = ∑ x ∈ range (nef (geo t)), Lpen (geo t) c x * J (LO (geo t)) (HI (geo t)) fun x_1 => ef (geo t) x x_1 * ψ x_1
      exact sum_congr rfl fun b hb => by rw [svar, if_pos (mem_range.1 hb), mul_comm]
    --> ⊢ … = J (LO (geo t)) (HI (geo t)) fun x => gpen (geo t) c x * Phi t w 0 0 3 x
    · simp only [gpen, Phi, fld]
      --> ⊢ … = J (LO (geo t)) (HI (geo t)) fun x => (∑ j ∈ range (npr (geo t)), LC (geo t) c j * eprim (geo t) j x) * ∑ x_1 ∈ range (ngen t), w x_1 * ind (gk t x_1) 0 * tp t 0 3 (gj t x_1) x
      rw [J_bil1 _ _ _ _ _ _ (by fun_prop) (by fun_prop), sum_comm]
      --> ⊢ … = ∑ y ∈ range (ngen t), ∑ x ∈ range (npr (geo t)), LC (geo t) c x * (w y * ind (gk t y) 0) * J (LO (geo t)) (HI (geo t)) fun x_1 => eprim (geo t) x x_1 * tp t 0 3 (gj t y) x_1
      refine sum_congr rfl fun g hg => ?_
      --> g : ℕ;  hg : g ∈ range (ngen t)
      --> ⊢ w g * MLS t c g = ∑ x ∈ range (npr (geo t)), LC (geo t) c x * (w g * ind (gk t g) 0) * J (LO (geo t)) (HI (geo t)) fun x_1 => eprim (geo t) x x_1 * tp t 0 3 (gj t g) x_1
      simp only [MLS, mul_sum, MS, mem_range.1 hg, and_true, ind, M2_eq hF ht (Nat.zero_le _) (Nat.zero_le _), tw_zero, mul_one]
      --> ⊢ ∑ i ∈ range (npr (geo t)), w g * (LC (geo t) c i * if gk t g = 0 then J (LO (geo t)) (HI (geo t)) fun x => tp t 0 3 i x * tp t 0 3 (gj t g) x else 0) = ∑ x ∈ range (npr (geo t)), LC (geo t) c x * (w g * if gk t g = 0 then 1 else 0) * …
      exact sum_congr rfl fun j hj => by simp only [ep0 j hj]; /-> j : ℕ;  hj : j ∈ range (npr (geo t))  ⊢ w g * (LC (geo t) c j * if gk t g = 0 then J (LO (geo t)) (HI (geo t)) fun x => eprim (geo t) j x * tp t 0 3 (gj t g) x else 0) = LC (geo t) c j * (w g * if gk t g = 0 then 1 else 0) * J (LO (geo t)) (HI (geo t)) fun x => eprim (geo t) j x * tp t 0 3 (gj t g) x -/ split_ifs <;> ring

end LB
end

noncomputable section
open MeasureTheory Function Finset Numerics

/-! ## The Coulomb potential between sums of Gaussians -/
namespace LB

theorem eeA_pos (i) : 0 < eeA i := pos_pos _
theorem eeC_pos (i) : 0 < eeC i := pos_pos _
theorem rgrid_pos (i) : 0 < rgrid i := mul_pos (pos_pos _) (Real.exp_pos _)
theorem exp_tangent (a s u : ℝ) : Real.exp (-(a * s)) * (1 - a * (u - s)) ≤ Real.exp (-(a * u)) := by
  rw [show -(a * u) = -(a * s) + -(a * (u - s)) by ring, Real.exp_add]
  gcongr; linarith [Real.add_one_le_exp (-(a * (u - s)))]
theorem inv_tangent {r u : ℝ} (hr : 0 < r) (hu : 0 < u) : 3 / (2 * r) - u ^ 2 / (2 * r ^ 3) ≤ 1 / u := by
  have : 1 / u - (3 / (2 * r) - u ^ 2 / (2 * r ^ 3)) = (r - u) ^ 2 * (2 * r + u) / (2 * r ^ 3 * u) := by field_simp; /-> ⊢ 2 * r ^ 3 - u * (3 * r ^ 2 - u ^ 2) = (r - u) ^ 2 * (2 * r + u) -/ ring
  rw [← sub_nonneg, this]; /-> ⊢ 0 ≤ (r - u) ^ 2 * (2 * r + u) / (2 * r ^ 3 * u) -/ positivity
theorem between {a b s : ℝ} (h1 : a ≤ s) (h2 : s ≤ b) : ∃ p : ℝ, 0 ≤ p ∧ 0 ≤ 1 - p ∧ s = p * a + (1 - p) * b := by
  obtain ⟨p, q, hp, hq, e, h⟩ := (Convex.mem_Icc (h1.trans h2)).1 ⟨h1, h2⟩
  --> p q : ℝ;  hp : 0 ≤ p;  hq : 0 ≤ q;  e : p + q = 1;  h : p * a + q * b = s
  exact ⟨p, hp, by linarith, by rw [← h, ← e]; /-> ⊢ p * a + q * b = p * a + (p + q - p) * b -/ ring⟩

theorem ee_bound (hF : Facts) {r : ℝ} (hr : 0 < r) : eeS (r ^ 2) ≤ 1 / r + EPSC := by
  obtain ⟨f1, f2, -, f3⟩ := hF.ee
  --> f1 : eeS 0 ≤ 1 / rgrid 0 + EPSC;  f2 : eeS (rgrid NRG ^ 2) ≤ EPSC
  --> f3 : ∀ i < NRG, eeS (rgrid i ^ 2) ≤ eetan (rgrid i) (rgrid i ^ 2) ∧ eeS (rgrid (i + 1) ^ 2) ≤ eetan (rgrid i) (rgrid (i + 1) ^ 2)
  have mono : ∀ a b, a ≤ b → eeS b ≤ eeS a := fun a b h =>
    sum_le_sum fun i _ => mul_le_mul_of_nonneg_left (exp_anti (eeA_pos i).le h) (eeC_pos i).le
  rcases lt_or_ge r (rgrid 0) with h0 | h0
  --> h0 : r < rgrid 0
  · exact (mono _ _ (sq_nonneg r)).trans (f1.trans (by gcongr))
  --> h0 : rgrid 0 ≤ r
  rcases le_or_gt (rgrid NRG) r with h1 | h1
  --> h1 : rgrid NRG ≤ r
  · exact (mono _ _ (pow_le_pow_left₀ (rgrid_pos _).le h1 2)).trans (f2.trans (le_add_of_nonneg_left (by positivity)))
  --> h1 : r < rgrid NRG
  obtain ⟨i, hi, a, b⟩ := cover NRG rgrid h0 h1
  --> i : ℕ;  hi : i < NRG;  a : rgrid i ≤ r;  b : r ≤ rgrid (i + 1)
  obtain ⟨p, p0, p1, e⟩ := between (pow_le_pow_left₀ (rgrid_pos _).le a 2) (pow_le_pow_left₀ hr.le b 2)
  --> p : ℝ;  p0 : 0 ≤ p;  p1 : 0 ≤ 1 - p;  e : r ^ 2 = p * rgrid i ^ 2 + (1 - p) * rgrid (i + 1) ^ 2
  have c : eeS (r ^ 2) ≤ p * eeS (rgrid i ^ 2) + (1 - p) * eeS (rgrid (i + 1) ^ 2) := by
    simp only [eeS, mul_sum, ← sum_add_distrib]
    --> ⊢ ∑ i ∈ range NEE, eeC i * Real.exp (-(eeA i * r ^ 2)) ≤ ∑ x ∈ range NEE, (p * (eeC x * Real.exp (-(eeA x * rgrid i ^ 2))) + (1 - p) * (eeC x * Real.exp (-(eeA x * rgrid (i + 1) ^ 2))))
    refine sum_le_sum fun j _ => le_trans (le_of_eq ?_) (add_le_add
      (mul_le_mul_of_nonneg_left (mul_le_mul_of_nonneg_left (exp_tangent _ (r ^ 2) _) (eeC_pos j).le) p0)
      (mul_le_mul_of_nonneg_left (mul_le_mul_of_nonneg_left (exp_tangent _ (r ^ 2) _) (eeC_pos j).le) p1))
    --> j : ℕ;  x✝ : j ∈ range NEE
    --> ⊢ eeC j * Real.exp (-(eeA j * r ^ 2)) = p * (eeC j * (Real.exp (-(eeA j * r ^ 2)) * (1 - eeA j * (rgrid i ^ 2 - r ^ 2)))) + (1 - p) * (eeC j * (Real.exp (-(eeA j * r ^ 2)) * (1 - eeA j * (rgrid (i + 1) ^ 2 - r ^ 2))))
    rw [e]; ring
  refine c.trans ((add_le_add (mul_le_mul_of_nonneg_left (f3 i hi).1 p0) (mul_le_mul_of_nonneg_left (f3 i hi).2 p1)).trans
    (le_trans (le_of_eq ?_) (add_le_add (inv_tangent (rgrid_pos i) hr) le_rfl)))
  --> ⊢ p * eetan (rgrid i) (rgrid i ^ 2) + (1 - p) * eetan (rgrid i) (rgrid (i + 1) ^ 2) = 3 / (2 * rgrid i) - r ^ 2 / (2 * rgrid i ^ 3) + EPSC
  rw [e, eetan, eetan]; /-> ⊢ p * (3 / (2 * rgrid i) - rgrid i ^ 2 / (2 * rgrid i ^ 3) + EPSC) + (1 - p) * (3 / (2 * rgrid i) - rgrid (i + 1) ^ 2 / (2 * rgrid i ^ 3) + EPSC) = 3 / (2 * rgrid i) - (p * rgrid i ^ 2 + (1 - p) * rgrid (i + 1) ^ 2) / (2 * rgrid i ^ 3) + EPSC -/ ring

def Llong (s : ℝ) : ℝ := ∑ i ∈ range NLONG, eeC i * Real.exp (-(eeA i * s))
def Nshort (z : ℕ) (s : ℝ) : ℝ := ∑ i ∈ range (nuN z), pos (nuC z i) * Real.exp (-(pos (nuA z i) * s))

theorem ne_bound (hF : Facts) {z : ℕ} (hz : z < 2) {r : ℝ} (hr : 0 ≤ r) :
    1 / r ≤ pos ETA * Llong (r ^ 2) + Nshort z (r ^ 2) + EPSC + pos R0 / (4 * r ^ 2) := by
  obtain ⟨f1, f3⟩ := hF.ne z hz
  --> f1 : 1 / rgrid 0 ≤ neTan z (rgrid 0 ^ 2) (rgrid 0 ^ 2)
  --> f3 : ∀ i < NRG, 1 / rgrid i ≤ neTan z (rgrid i ^ 2) (rgrid i ^ 2) ∧ 1 / rgrid (i + 1) ≤ neTan z (rgrid i ^ 2) (rgrid (i + 1) ^ 2)
  have f2 := hF.ee.2.2.1
  --> f2 : 1 / rgrid NRG ≤ EPSC
  have r0 := pos_pos R0
  --> r0 : 0 < pos R0
  have tan : ∀ s u, neTan z s u ≤ pos ETA * Llong u + Nshort z u + EPSC := fun s u =>
    add_le_add (add_le_add (mul_le_mul_of_nonneg_left (sum_le_sum fun i _ => mul_le_mul_of_nonneg_left (exp_tangent ..) (eeC_pos i).le)
      (pos_pos _).le) (sum_le_sum fun i _ => mul_le_mul_of_nonneg_left (exp_tangent ..) (pos_pos _).le)) le_rfl
  have nn : 0 ≤ pos ETA * Llong (r ^ 2) + Nshort z (r ^ 2) := add_nonneg (mul_nonneg (pos_pos _).le
    (sum_nonneg fun i _ => (mul_pos (eeC_pos i) (Real.exp_pos _)).le)) (sum_nonneg fun i _ => (mul_pos (pos_pos _) (Real.exp_pos _)).le)
  have h4 : 0 ≤ pos R0 / (4 * r ^ 2) := by positivity
  have gN := rgrid_pos NRG
  --> gN : 0 < rgrid NRG
  rcases hr.eq_or_lt with h | hr
  --> h : 0 = r
  · have : 1 / r = 0 := by simp [← h]
    linarith [one_div_pos.2 gN]
  --> hr : 0 < r
  rcases lt_or_ge r (rgrid 0) with h0 | h0
  --> h0 : r < rgrid 0
  · have e : rgrid 0 = pos R0 := by simp [rgrid]
    have l := pow_le_pow_left₀ hr.le h0.le 2
    --> l : r ^ 2 ≤ rgrid 0 ^ 2
    have a : pos ETA * Llong (rgrid 0 ^ 2) + Nshort z (rgrid 0 ^ 2) ≤ pos ETA * Llong (r ^ 2) + Nshort z (r ^ 2) :=
      add_le_add (mul_le_mul_of_nonneg_left (sum_le_sum fun i _ => mul_le_mul_of_nonneg_left (exp_anti (eeA_pos i).le l) (eeC_pos i).le)
        (pos_pos _).le) (sum_le_sum fun i _ => mul_le_mul_of_nonneg_left (exp_anti (pos_pos _).le l) (pos_pos _).le)
    have b : 1 / rgrid 0 + pos R0 / (4 * r ^ 2) - 1 / r = (pos R0 - 2 * r) ^ 2 / (4 * r ^ 2 * pos R0) := by rw [e]; field_simp; /-> ⊢ 4 * r ^ 2 + pos R0 ^ 2 - pos R0 * 4 * r = (pos R0 - r * 2) ^ 2 -/ ring
    have : 0 ≤ (pos R0 - 2 * r) ^ 2 / (4 * r ^ 2 * pos R0) := by positivity
    linarith [tan (rgrid 0 ^ 2) (rgrid 0 ^ 2)]
  --> h0 : rgrid 0 ≤ r
  rcases le_or_gt (rgrid NRG) r with h1 | h1
  --> h1 : rgrid NRG ≤ r
  · linarith [one_div_le_one_div_of_le gN h1]
  --> h1 : r < rgrid NRG
  obtain ⟨i, hi, a, b⟩ := cover NRG rgrid h0 h1
  --> i : ℕ;  hi : i < NRG;  a : rgrid i ≤ r;  b : r ≤ rgrid (i + 1)
  obtain ⟨p, p0, p1, e⟩ := between (pow_le_pow_left₀ (rgrid_pos _).le a 2) (pow_le_pow_left₀ hr.le b 2)
  --> p : ℝ;  p0 : 0 ≤ p;  p1 : 0 ≤ 1 - p;  e : r ^ 2 = p * rgrid i ^ 2 + (1 - p) * rgrid (i + 1) ^ 2
  refine le_add_of_le_of_nonneg (le_trans ?_ (tan (rgrid i ^ 2) _)) h4
  --> ⊢ 1 / r ≤ neTan z (rgrid i ^ 2) (r ^ 2)
  refine le_trans (le_of_eq ?_) ((add_le_add (mul_le_mul_of_nonneg_left ((inv_tangent hr (rgrid_pos _)).trans (f3 i hi).1) p0)
    (mul_le_mul_of_nonneg_left ((inv_tangent hr (rgrid_pos _)).trans (f3 i hi).2) p1)).trans (le_of_eq ?_))
  --> ⊢ 1 / r = p * (3 / (2 * r) - rgrid i ^ 2 / (2 * r ^ 3)) + (1 - p) * (3 / (2 * r) - rgrid (i + 1) ^ 2 / (2 * r ^ 3))
  · field_simp; /-> ⊢ r ^ 2 * 2 = p * (r ^ 2 * 3 - rgrid i ^ 2) + (1 - p) * (r ^ 2 * 3 - rgrid (i + 1) ^ 2) -/ linarith
  --> ⊢ p * neTan z (rgrid i ^ 2) (rgrid i ^ 2) + (1 - p) * neTan z (rgrid i ^ 2) (rgrid (i + 1) ^ 2) = neTan z (rgrid i ^ 2) (r ^ 2)
  · have : ∀ (n : ℕ) (c a : ℕ → ℝ), ∑ j ∈ range n, c j * (Real.exp (-(a j * rgrid i ^ 2)) * (1 - a j * (r ^ 2 - rgrid i ^ 2))) =
        p * ∑ j ∈ range n, c j * (Real.exp (-(a j * rgrid i ^ 2)) * (1 - a j * (rgrid i ^ 2 - rgrid i ^ 2))) +
        (1 - p) * ∑ j ∈ range n, c j * (Real.exp (-(a j * rgrid i ^ 2)) * (1 - a j * (rgrid (i + 1) ^ 2 - rgrid i ^ 2))) := by
      intro n c a; simp only [mul_sum, ← sum_add_distrib, e]; /-> n : ℕ;  c a : ℕ → ℝ  ⊢ ∑ x ∈ range n, c x * (Real.exp (-(a x * rgrid i ^ 2)) * (1 - a x * (p * rgrid i ^ 2 + (1 - p) * rgrid (i + 1) ^ 2 - rgrid i ^ 2))) = ∑ x ∈ range n, (p * (c x * (Real.exp (-(a x * rgrid i ^ 2)) * (1 - a x * (rgrid i ^ 2 - rgrid i ^ 2)))) + (1 - p) * (c x * (Real.exp (-(a x * rgrid i ^ 2)) * (1 - a x * (rgrid (i + 1) ^ 2 - rgrid i ^ 2))))) -/ exact sum_congr rfl fun _ _ => by ring
    simp only [neTan, this]; ring

theorem gauss_psd {κ : Type*} (s : Finset κ) (q : κ → ℝ) (y : κ → P3) {a : ℝ} (ha : 0 ≤ a) :
    0 ≤ ∑ i ∈ s, ∑ j ∈ s, q i * q j * Real.exp (-(a * d2 (y i) (y j))) := by
  have pw : ∀ (n : ℕ) (q : κ → ℝ), 0 ≤ ∑ i ∈ s, ∑ j ∈ s, q i * q j * (2 * a * ∑ d, y i d * y j d) ^ n := by
    intro n
    --> n : ℕ  ⊢ ∀ (q : κ → ℝ), 0 ≤ ∑ i ∈ s, ∑ j ∈ s, q i * q j * (2 * a * ∑ d, y i d * y j d) ^ n
    induction n with
    --> ⊢ ∀ (q : κ → ℝ), 0 ≤ ∑ i ∈ s, ∑ j ∈ s, q i * q j * (2 * a * ∑ d, y i d * y j d) ^ 0
    | zero => intro q; simp only [pow_zero, mul_one, ← sum_mul_sum]; /-> ⊢ 0 ≤ (∑ i ∈ s, q i) * ∑ i ∈ s, q i -/ exact mul_self_nonneg _
    | succ n ih =>
      --> ih : ∀ (q : κ → ℝ), 0 ≤ ∑ i ∈ s, ∑ j ∈ s, q i * q j * (2 * a * ∑ d, y i d * y j d) ^ n
      --> ⊢ ∀ (q : κ → ℝ), 0 ≤ ∑ i ∈ s, ∑ j ∈ s, q i * q j * (2 * a * ∑ d, y i d * y j d) ^ (n + 1)
      intro q
      refine (mul_nonneg (by positivity : 0 ≤ 2 * a) (add_nonneg (add_nonneg (ih fun i => q i * y i 0) (ih fun i => q i * y i 1))
        (ih fun i => q i * y i 2))).trans (le_of_eq ?_)
      --> ⊢ 2 * a * (∑ i ∈ s, ∑ j ∈ s, q i * y i 0 * (q j * y j 0) * (2 * a * ∑ d, y i d * y j d) ^ n + ∑ i ∈ s, ∑ j ∈ s, q i * y i 1 * (q j * y j 1) * (2 * a * ∑ d, y i d * y j d) ^ n + ∑ i ∈ s, ∑ j ∈ s, q i * y i 2 * (q j * y j 2) * (2 * a * ∑ d, y i d * y j d) ^ n) = …
      simp only [Fin.sum_univ_three, ← sum_add_distrib, mul_sum]
      --> ⊢ ∑ x ∈ s, ∑ i ∈ s, 2 * a * (q x * y x 0 * (q i * y i 0) * (2 * a * (y x 0 * y i 0 + y x 1 * y i 1 + y x 2 * y i 2)) ^ n + q x * y x 1 * (q i * y i 1) * (2 * a * (y x 0 * y i 0 + y x 1 * y i 1 + y x 2 * y i 2)) ^ n + q x * y x 2 * (q i * y i 2) * (2 * a * (y x 0 * y i 0 + y x 1 * y i 1 + y x 2 * y i 2)) ^ n) = ∑ x ∈ s, ∑ x_1 ∈ s, q x * q x_1 * (2 * a * (y x 0 * y x_1 0 + y x 1 * y x_1 1 + y x 2 * y x_1 2)) ^ (n + 1)
      exact sum_congr rfl fun _ _ => sum_congr rfl fun _ _ => by rw [pow_succ]; /-> x✝³ : κ;  x✝² : x✝³ ∈ s;  x✝¹ : κ;  x✝ : x✝¹ ∈ s  ⊢ (long) -/ ring
  have := hasSum_sum (s := s) fun i _ => hasSum_sum (s := s) fun j _ =>
    (NormedSpace.expSeries_div_hasSum_exp (2 * a * ∑ d, y i d * y j d)).mul_left
      (q i * Real.exp (-(a * d2 (y i) 0)) * (q j * Real.exp (-(a * d2 (y j) 0))))
  --> this : HasSum (fun b => ∑ i ∈ s, ∑ i_1 ∈ s, q i * Real.exp (-(a * d2 (y i) 0)) * (q i_1 * Real.exp (-(a * d2 (y i_1) 0))) * ((2 * a * ∑ d, y i d * y i_1 d) ^ b / ↑b.factorial)) (∑ i ∈ s, ∑ i_1 ∈ s, q i * Real.exp (-(a * d2 (y i) 0)) * (q i_1 * Real.exp (-(a * d2 (y i_1) 0))) * NormedSpace.exp (2 * a * ∑ d, y i d * y i_1 d))
  refine (this.nonneg fun n => ?_).trans (le_of_eq (sum_congr rfl fun i _ => sum_congr rfl fun j _ => ?_))
  --> n : ℕ
  --> ⊢ 0 ≤ ∑ i ∈ s, ∑ i_1 ∈ s, q i * Real.exp (-(a * d2 (y i) 0)) * (q i_1 * Real.exp (-(a * d2 (y i_1) 0))) * ((2 * a * ∑ d, y i d * y i_1 d) ^ n / ↑n.factorial)
  · simp only [← mul_div_assoc, ← sum_div]; /-> ⊢ 0 ≤ (∑ i ∈ s, ∑ i_1 ∈ s, … * (2 * a * ∑ d, y i d * y i_1 d) ^ n) / ↑n.factorial -/ exact div_nonneg (pw n _) (by positivity)
  --> i : κ;  x✝¹ : i ∈ s;  j : κ;  x✝ : j ∈ s
  --> ⊢ q i * Real.exp (-(a * d2 (y i) 0)) * (q j * Real.exp (-(a * d2 (y j) 0))) * NormedSpace.exp (2 * a * ∑ d, y i d * y j d) = …
  · rw [← Real.exp_eq_exp_ℝ, mul_mul_mul_comm, mul_assoc, ← Real.exp_add, ← Real.exp_add]
    --> ⊢ q i * q j * Real.exp (-(a * d2 (y i) 0) + -(a * d2 (y j) 0) + 2 * a * ∑ d, y i d * y j d) = …
    congr 2; simp [d2, Fin.sum_univ_three]; /-> ⊢ -(a * (y i 0 ^ 2 + y i 1 ^ 2 + y i 2 ^ 2)) + -(a * (y j 0 ^ 2 + y j 1 ^ 2 + y j 2 ^ 2)) + 2 * a * (y i 0 * y j 0 + y i 1 * y j 1 + y i 2 * y j 2) = -(a * ((y i 0 - y j 0) ^ 2 + (y i 1 - y j 1) ^ 2 + (y i 2 - y j 2) ^ 2)) -/ ring

def nucP (f i j : ℕ) : P3 := ![nucR f 0 i, nucR f 1 j, nucR f 2 0]
def nucs : Finset (Σ _ : ℕ, ℕ × ℕ) := (range 6).sigma fun f => range (nucN f 0) ×ˢ range (nucN f 1)
def nP (A : Σ _ : ℕ, ℕ × ℕ) : P3 := nucP A.1 A.2.1 A.2.2
theorem sum_nucs (F : (Σ _ : ℕ, ℕ × ℕ) → ℝ) :
    ∑ A ∈ nucs, F A = ∑ f ∈ range 6, ∑ i ∈ range (nucN f 0), ∑ j ∈ range (nucN f 1), F ⟨f, i, j⟩ := by
  simp only [nucs, sum_sigma, sum_product]
attribute [irreducible] nucs
theorem sum_nucZ : ∑ A ∈ nucs, nucZ A.1 = 242 := by
  rw [sum_nucs]; simp only [sum_const, card_range]; /-> ⊢ ∑ x ∈ range 6, nucN x 0 • nucN x 1 • nucZ x = 242 -/ norm_num [sum_range_succ, nucN, nucZ]
theorem nucZ_pos (f) : 0 < nucZ f := by unfold nucZ; /-> ⊢ 0 < ↑(if f < 2 then 6 else 1) -/ split <;> norm_num

theorem CNUC_le : CNUC ≤ (∑ A ∈ nucs, nucZ A.1 * ∑ B ∈ nucs, nucZ B.1 * (1 / √(d2 (nP A) (nP B)) - pos ETA ^ 2 * Llong (d2 (nP A) (nP B)))) / 2 := by
  simp only [sum_nucs, CNUC]
  have : ∀ f i j g k l, d2 (nP ⟨f, i, j⟩) (nP ⟨g, k, l⟩) = nucS f i j g k l := by simp [d2, nP, nucP, nucS, Fin.sum_univ_three]
  simp only [this, Llong]
  refine div_le_div_of_nonneg_right (sum_le_sum fun f _ => sum_le_sum fun i _ => sum_le_sum fun j _ => mul_le_mul_of_nonneg_left
    (sum_le_sum fun g _ => sum_le_sum fun k _ => sum_le_sum fun l _ => mul_le_mul_of_nonneg_left (sub_le_sub ?_ le_rfl) (nucZ_pos _).le)
    (nucZ_pos _).le) zero_le_two
  --> f : ℕ;  x✝⁵ : f ∈ range 6;  i : ℕ;  x✝⁴ : i ∈ range (nucN f 0);  j : ℕ;  x✝³ : j ∈ range (nucN f 1)
  --> g : ℕ;  x✝² : g ∈ range 6;  k : ℕ;  x✝¹ : k ∈ range (nucN g 0);  l : ℕ;  x✝ : l ∈ range (nucN g 1)
  --> ⊢ (if f = g ∧ i = k ∧ j = l then 0 else 1 / √(nucS f i j g k l)) ≤ 1 / √(nucS f i j g k l)
  split; positivity; /-> h✝ : ¬(f = g ∧ i = k ∧ j = l)  ⊢ 1 / √(nucS f i j g k l) ≤ 1 / √(nucS f i j g k l) -/ rfl

/-- The long-range part is a positive kernel. -/
theorem long_psd {ι : Type} [Fintype ι] (x : ι → P3) :
    0 ≤ ∑ i, ∑ j, Llong (d2 (x i) (x j)) - 2 * pos ETA * ∑ i, ∑ A ∈ nucs, nucZ A.1 * Llong (d2 (x i) (nP A)) +
      pos ETA ^ 2 * ∑ A ∈ nucs, nucZ A.1 * ∑ B ∈ nucs, nucZ B.1 * Llong (d2 (nP A) (nP B)) := by
  have p : ∀ (s : Finset (ι ⊕ Σ _ : ℕ, ℕ × ℕ)) (q : _ → ℝ) (y : _ → P3), 0 ≤ ∑ i ∈ s, ∑ j ∈ s, q i * q j * Llong (d2 (y i) (y j)) := by
    intro s q y
    --> s : Finset (ι ⊕ (_ : ℕ) × ℕ × ℕ);  q : ι ⊕ (_ : ℕ) × ℕ × ℕ → ℝ;  y : ι ⊕ (_ : ℕ) × ℕ × ℕ → P3
    refine (sum_nonneg (s := range NLONG) fun n _ => mul_nonneg (eeC_pos n).le (gauss_psd s q y (eeA_pos n).le)).trans (le_of_eq ?_)
    --> ⊢ ∑ i ∈ range NLONG, eeC i * ∑ i_1 ∈ s, ∑ j ∈ s, q i_1 * q j * Real.exp (-(eeA i * d2 (y i_1) (y j))) = …
    simp only [Llong, mul_sum]
    --> ⊢ ∑ x ∈ range NLONG, ∑ x_1 ∈ s, ∑ i ∈ s, eeC x * (q x_1 * q i * Real.exp (-(eeA x * d2 (y x_1) (y i)))) = ∑ x ∈ s, ∑ j ∈ s, ∑ i ∈ range NLONG, q x * q j * (eeC i * Real.exp (-(eeA i * d2 (y x) (y j))))
    exact sum_comm.trans (sum_congr rfl fun _ _ => sum_comm.trans (sum_congr rfl fun _ _ => sum_congr rfl fun _ _ => by ring))
  --> p : ∀ (s : Finset (ι ⊕ (_ : ℕ) × ℕ × ℕ)) (q : ι ⊕ (_ : ℕ) × ℕ × ℕ → ℝ) (y : ι ⊕ (_ : ℕ) × ℕ × ℕ → P3), 0 ≤ ∑ i ∈ s, ∑ j ∈ s, q i * q j * Llong (d2 (y i) (y j))
  have := p (univ.disjSum nucs) (Sum.elim (fun _ => 1) fun A => -pos ETA * nucZ A.1) (Sum.elim x nP)
  --> this : 0 ≤ ∑ i ∈ univ.disjSum nucs, ∑ j ∈ univ.disjSum nucs, Sum.elim (fun x => 1) (fun A => -pos ETA * nucZ A.fst) i * Sum.elim (fun x => 1) (fun A => -pos ETA * nucZ A.fst) j * Llong (d2 (Sum.elim x nP i) (Sum.elim x nP j))
  simp only [sum_disjSum, Sum.elim_inl, Sum.elim_inr, sum_add_distrib, one_mul, mul_one] at this
  --> this : 0 ≤ ∑ x_1, ∑ x_2, Llong (d2 (x x_1) (x x_2)) + ∑ x_1 ∈ nucs, ∑ x_2, -pos ETA * nucZ x_1.fst * Llong (d2 (nP x_1) (x x_2)) + (∑ x_1, ∑ x_2 ∈ nucs, -pos ETA * nucZ x_2.fst * Llong (d2 (x x_1) (nP x_2)) + ∑ x ∈ nucs, ∑ x_1 ∈ nucs, -pos ETA * nucZ x.fst * (-pos ETA * nucZ x_1.fst) * Llong (d2 (nP x) (nP x_1)))
  rw [sum_comm (s := nucs) (t := univ)] at this
  --> this : 0 ≤ … + ∑ y, ∑ x_1 ∈ nucs, -pos ETA * nucZ x_1.fst * Llong (d2 (nP x_1) (x y)) + …
  simp only [d2_comm (nP _) (x _), mul_assoc, ← mul_sum, mul_left_comm (nucZ _) (-pos ETA)] at this
  --> this : 0 ≤ … + -pos ETA * ∑ i, ∑ i_1 ∈ nucs, nucZ i_1.fst * Llong (d2 (x i) (nP i_1)) + (-pos ETA * ∑ i, ∑ i_1 ∈ nucs, nucZ i_1.fst * Llong (d2 (x i) (nP i_1)) + -pos ETA * (-pos ETA * ∑ i ∈ nucs, nucZ i.fst * ∑ i_1 ∈ nucs, nucZ i_1.fst * Llong (d2 (nP i) (nP i_1))))
  linarith

end LB
end

noncomputable section
open MeasureTheory Function Finset Numerics

/-! ## The lattice kernel and the potentials that it leaves -/
namespace LB

abbrev Site := Σ _ : ℕ, ℕ × ℕ × ℕ
def sites : Finset Site := (range NSC).sigma fun c => range (latn c 0) ×ˢ range (latn c 1) ×ˢ range (latn c 2)
theorem sum_sites (F : Site → ℝ) : ∑ z ∈ sites, F z =
    ∑ c ∈ range NSC, ∑ i ∈ range (latn c 0), ∑ j ∈ range (latn c 1), ∑ l ∈ range (latn c 2), F ⟨c, i, j, l⟩ := by
  simp only [sites, sum_sigma, sum_product]
def g3 (a : ℝ) (c i j l : ℕ) (x : P3) : ℝ := gs a (site c 0 i) (x 0) * gs a (site c 1 j) (x 1) * gs a (site c 2 l) (x 2)
def gz (z : Site) : P3 → ℝ := g3 (2 * scA z.1) z.1 z.2.1 z.2.2.1 z.2.2.2
def fz (k : ℕ) (z : Site) : ℝ := field0 z.1 k z.2.1 z.2.2.1 z.2.2.2
@[fun_prop] theorem gz_cont (z) : Continuous (gz z) := by unfold gz g3; /-> ⊢ Continuous fun x => gs (2 * scA z.fst) (site z.fst 0 z.snd.1) (x 0) * gs (2 * scA z.fst) (site z.fst 1 z.snd.2.1) (x 1) * gs (2 * scA z.fst) (site z.fst 2 z.snd.2.2) (x 2) -/ fun_prop
theorem scA_pos (c) : 0 < scA c := eeA_pos _
theorem lath_pos (c d) : 0 < lath c d := div_pos (mul_pos two_pos ELL_pos) (pos_pos _)
theorem gz_pos (z x) : 0 < gz z x := mul_pos (mul_pos (gs_pos ..) (gs_pos ..)) (gs_pos ..)
theorem gz_le (z x) : gz z x ≤ 1 := by
  have := (mul_pos two_pos (scA_pos z.1)).le
  --> this : 0 ≤ 2 * scA z.fst
  exact mul_le_one₀ (mul_le_one₀ (gs_le this ..) (gs_pos ..).le (gs_le this ..)) (gs_pos ..).le (gs_le this ..)
theorem fz_pos (hF : Facts) {z} (h : z ∈ sites) : 0 < fz 0 z ∧ 0 < fz 2 z := by
  simp only [sites, mem_sigma, mem_product, mem_range] at h
  --> h : z.fst < NSC ∧ z.snd.1 < latn z.fst 0 ∧ z.snd.2.1 < latn z.fst 1 ∧ z.snd.2.2 < latn z.fst 2
  have := hF.window _ h.1 _ h.2.1 _ h.2.2.1 _ h.2.2.2
  --> this : 0 < field0 z.fst 0 z.snd.1 z.snd.2.1 z.snd.2.2 ∧ 2 * field0 z.fst 0 z.snd.1 z.snd.2.1 z.snd.2.2 * Theta3 z.fst ≤ eeC (NLONG + z.fst) ∧ 0 < field0 z.fst 2 z.snd.1 z.snd.2.1 z.snd.2.2
  exact ⟨this.1, this.2.2⟩
theorem sum_mul3 (s t u : Finset ℕ) (f g h : ℕ → ℝ) :
    ∑ i ∈ s, ∑ j ∈ t, ∑ l ∈ u, f i * g j * h l = (∑ i ∈ s, f i) * (∑ j ∈ t, g j) * ∑ l ∈ u, h l := by
  simp only [← mul_sum, ← sum_mul]

theorem sum_g3 (c : ℕ) (x : P3) :
    ∑ i ∈ range (latn c 0), ∑ j ∈ range (latn c 1), ∑ l ∈ range (latn c 2), g3 (4 * scA c) c i j l x ≤ Theta3 c := by
  simp only [g3, sum_mul3]
  --> ⊢ ((∑ i ∈ range (latn c 0), gs (4 * scA c) (site c 0 i) (x 0)) * ∑ j ∈ range (latn c 1), gs (4 * scA c) (site c 1 j) (x 1)) * ∑ l ∈ range (latn c 2), gs (4 * scA c) (site c 2 l) (x 2) ≤ Theta3 c
  rw [Theta3, prod_range]
  --> ⊢ … ≤ ∏ i, theta (4 * scA c) (lath c ↑i)
  refine le_trans (Fin.prod_univ_three fun d : Fin 3 => ∑ i ∈ range (latn c d), gs (4 * scA c) (site c d i) (x d)).ge
    (prod_le_prod (fun _ _ => sum_nonneg fun _ _ => (gs_pos ..).le) fun d _ => ?_)
  --> d : Fin 3;  x✝ : d ∈ univ
  --> ⊢ ∑ i ∈ range (latn c ↑d), gs (4 * scA c) (site c (↑d) i) (x d) ≤ theta (4 * scA c) (lath c ↑d)
  simp only [gs_comm _ (site _ _ _)]
  --> ⊢ ∑ x_1 ∈ range (latn c ↑d), gs (4 * scA c) (x d) (site c (↑d) x_1) ≤ theta (4 * scA c) (lath c ↑d)
  exact sum_theta (mul_pos four_pos (scA_pos c)) (lath_pos ..) ..

theorem kernel_le (hF : Facts) (x y : P3) :
    ∑ z ∈ sites, 2 * fz 0 z * (gz z x * gz z y) ≤ ∑ c ∈ range NSC, eeC (NLONG + c) * Real.exp (-(eeA (NLONG + c) * d2 x y)) := by
  rw [sum_sites]
  --> ⊢ ∑ c ∈ range NSC, ∑ i ∈ range (latn c 0), ∑ j ∈ range (latn c 1), ∑ l ∈ range (latn c 2), 2 * fz 0 ⟨c, (i, j, l)⟩ * (gz ⟨c, (i, j, l)⟩ x * gz ⟨c, (i, j, l)⟩ y) ≤ …
  refine sum_le_sum fun c hc => ?_
  --> c : ℕ;  hc : c ∈ range NSC
  --> ⊢ ∑ i ∈ range (latn c 0), ∑ j ∈ range (latn c 1), ∑ l ∈ range (latn c 2), 2 * fz 0 ⟨c, (i, j, l)⟩ * (gz ⟨c, (i, j, l)⟩ x * gz ⟨c, (i, j, l)⟩ y) ≤ eeC (NLONG + c) * Real.exp (-(eeA (NLONG + c) * d2 x y))
  have T : 0 < Theta3 c := prod_pos fun d _ => theta_pos (mul_pos four_pos (scA_pos c)) (lath_pos ..)
  have := eeC_pos (NLONG + c)
  --> this : 0 < eeC (NLONG + c)
  refine le_trans ?_ ((mul_le_mul_of_nonneg_left (sum_g3 c fun d => (x d + y d) / 2)
    (by positivity : 0 ≤ eeC (NLONG + c) / Theta3 c * Real.exp (-(scA c * d2 x y)))).trans (le_of_eq (by rw [scA]; /-> ⊢ eeC (NLONG + c) / Theta3 c * … * Theta3 c = eeC (NLONG + c) * Real.exp (-(eeA (NLONG + c) * d2 x y)) -/ field_simp)))
  --> ⊢ … ≤ eeC (NLONG + c) / Theta3 c * Real.exp (-(scA c * d2 x y)) * ∑ i ∈ range (latn c 0), ∑ j ∈ range (latn c 1), ∑ l ∈ range (latn c 2), g3 (4 * scA c) c i j l fun d => (x d + y d) / 2
  simp only [mul_sum]
  --> ⊢ … ≤ ∑ x_1 ∈ range (latn c 0), ∑ x_2 ∈ range (latn c 1), ∑ i ∈ range (latn c 2), … * g3 (4 * scA c) c x_1 x_2 i fun d => (x d + y d) / 2
  refine sum_le_sum fun i hi => sum_le_sum fun j hj => sum_le_sum fun l hl => ?_
  --> i : ℕ;  hi : i ∈ range (latn c 0);  j : ℕ;  hj : j ∈ range (latn c 1);  l : ℕ
  --> hl : l ∈ range (latn c 2)  ⊢ … ≤ … * g3 (4 * scA c) c i j l fun d => (x d + y d) / 2
  rw [mem_range] at hc hi hj hl
  --> hc : c < NSC;  hi : i < latn c 0;  hj : j < latn c 1;  hl : l < latn c 2
  refine (mul_le_mul_of_nonneg_right ((le_div_iff₀ T).2 (hF.window c hc i hi j hj l hl).2.1) (mul_pos (gz_pos ..) (gz_pos ..)).le).trans (le_of_eq ?_)
  --> ⊢ eeC (NLONG + c) / Theta3 c * … = …
  rw [mul_assoc]; congr 1
  --> ⊢ gz ⟨c, (i, j, l)⟩ x * gz ⟨c, (i, j, l)⟩ y = Real.exp (-(scA c * d2 x y)) * …
  simp only [gz, g3, gs, ← Real.exp_add, d2, Fin.sum_univ_three]; congr 1; ring

def gfac (m d : ℕ) (y : ℝ) : ℝ := ∑ l ∈ range (famN (gF m) d), famW (gF m) d l * gs (gA m) (famR (gF m) d l) y
def gterm (m : ℕ) (x : P3) : ℝ := gfac m 0 (x 0) * gfac m 1 (x 1) * gfac m 2 (x 2)
theorem famW_pos (f d l) : 0 < famW f d l := by unfold famW; split; /-> h✝ : f < 6  ⊢ 0 < 1 -/ exacts [one_pos, pos_pos _]
theorem gA_pos (m) : 0 < gA m := pos_pos _
theorem gfac_range (m d y) : 0 ≤ gfac m d y ∧ gfac m d y ≤ famS (gF m) d :=
  ⟨sum_nonneg fun _ _ => (mul_pos (famW_pos ..) (gs_pos ..)).le,
    sum_le_sum fun _ _ => mul_le_of_le_one_right (famW_pos ..).le (gs_le (gA_pos m).le ..)⟩

theorem abs_mul_sub {a b A B e f : ℝ} (hA : 0 ≤ A) (hB : 0 ≤ B) (h1 : |a - A| ≤ e) (h2 : |b - B| ≤ f) :
    |a * b - A * B| ≤ e * f + e * B + A * f := by
  rw [show a * b - A * B = (a - A) * (b - B) + (a - A) * B + A * (b - B) by ring]
  --> ⊢ |(a - A) * (b - B) + (a - A) * B + A * (b - B)| ≤ e * f + e * B + A * f
  refine (abs_add_three _ _ _).trans ?_
  --> ⊢ |(a - A) * (b - B)| + |(a - A) * B| + |A * (b - B)| ≤ e * f + e * B + A * f
  simp only [abs_mul, abs_of_nonneg hA, abs_of_nonneg hB]
  --> ⊢ |a - A| * |b - B| + |a - A| * B + A * |b - B| ≤ e * f + e * B + A * f
  have := (abs_nonneg _).trans h1
  --> this : 0 ≤ e
  gcongr

theorem cp_bound (hF : Facts) {c k e : ℕ} (hc : c < NSC) (hk : k < 3) (he : e < cpn c k) (x : P3) :
    |∑ i ∈ range (latn c 0), ∑ j ∈ range (latn c 1), ∑ l ∈ range (latn c 2),
        cparr c k e 0 i * cparr c k e 1 j * cparr c k e 2 l * g3 (kP c k) c i j l x - gterm (cpm c k e) x| ≤
      ((1 + cprho c k e) ^ 3 - 1) * gterm (cpm c k e) x + 0.0000000004 * ∏ d ∈ range 3, famS (gF (cpm c k e)) d := by
  obtain ⟨-, f1, f2, f3⟩ := hF.cp c hc k hk e he
  --> f1 : gA (cpm c k e) < kP c k;  f2 : cprho c k e ≤ 0.1
  have a0 := gA_pos (cpm c k e)
  --> a0 : 0 < gA (cpm c k e)
  have r0 : 0 ≤ cprho c k e := by
    have := a0.trans f1; have := sub_pos.2 f1
    --> this✝ : 0 < kP c k;  this : 0 < kP c k - gA (cpm c k e)
    exact (ripple_nonneg (by unfold kB; positivity) (lath_pos ..)).trans (f3 0 (by simp)).1
  have one : ∀ d < 3, ∀ y, |∑ n ∈ range (latn c d), cparr c k e d n * gs (kP c k) (site c d n) y - gfac (cpm c k e) d y| ≤
      cprho c k e * gfac (cpm c k e) d y + 0.0000000001 * famS (gF (cpm c k e)) d := by
    intro d hd y
    --> d : ℕ;  hd : d < 3;  y : ℝ
    simp only [cparr, sum_mul]
    --> ⊢ |∑ n ∈ range (latn c d), ∑ i ∈ range (famN (gF (cpm c k e)) d), famW (gF (cpm c k e)) d i * (lath c d / √(Real.pi / (kP c k + kB c k (cpm c k e))) * gs (kB c k (cpm c k e)) (famR (gF (cpm c k e)) d i) (site c d n)) * gs (kP c k) (site c d n) y - gfac (cpm c k e) d y| ≤ …
    rw [sum_comm]
    --> ⊢ |∑ y_1 ∈ range (famN (gF (cpm c k e)) d), ∑ x ∈ range (latn c d), famW (gF (cpm c k e)) d y_1 * (… * gs (kB c k (cpm c k e)) (famR (gF (cpm c k e)) d y_1) (site c d x)) * gs (kP c k) (site c d x) y - gfac (cpm c k e) d y| ≤ …
    simp only [gfac, famS, mul_sum, ← sum_sub_distrib, ← sum_add_distrib]
    refine (abs_sum_le_sum_abs _ _).trans (sum_le_sum fun l hl => ?_)
    --> l : ℕ;  hl : l ∈ range (famN (gF (cpm c k e)) d)
    --> ⊢ |∑ x ∈ range (latn c d), famW (gF (cpm c k e)) d l * (… * gs (kB c k (cpm c k e)) (famR (gF (cpm c k e)) d l) (site c d x)) * gs (kP c k) (site c d x) y - famW (gF (cpm c k e)) d l * gs (gA (cpm c k e)) (famR (gF (cpm c k e)) d l) y| ≤ cprho c k e * (famW (gF (cpm c k e)) d l * gs (gA (cpm c k e)) (famR (gF (cpm c k e)) d l) y) + 1e-10 * famW (gF (cpm c k e)) d l
    obtain ⟨p1, p2, p3⟩ := (f3 d hd).2 l (mem_range.1 hl)
    --> p1 : site c d 0 ≤ famR (gF (cpm c k e)) d l;  p2 : famR (gF (cpm c k e)) d l ≤ site c d (latn c d)
    --> p3 : lath c d / √(Real.pi / (kP c k + kB c k (cpm c k e))) * (Real.exp (-(kB c k (cpm c k e) / 2 * min (famR (gF (cpm c k e)) d l - site c d 0) (site c d (latn c d) - famR (gF (cpm c k e)) d l) ^ 2)) * theta (kB c k (cpm c k e) / 2) (lath c d)) ≤ 1e-10
    simp only [mul_assoc (famW _ _ _), ← mul_sum, ← mul_sub, abs_mul, abs_of_pos (famW_pos ..)]
    --> ⊢ famW (gF (cpm c k e)) d l * |∑ i ∈ range (latn c d), … * gs (kB c k (cpm c k e)) (famR (gF (cpm c k e)) d l) (site c d i) * gs (kP c k) (site c d i) y - …| ≤ …
    exact (mul_le_mul_of_nonneg_left ((sampled a0 f1 (lath_pos c d) rfl _ (lato c d) y (latn c d) (by simpa [site] using p1) p2).trans
      (add_le_add (mul_le_mul_of_nonneg_right (f3 d hd).1 (gs_pos ..).le) (by simpa only [site, Nat.cast_zero, kB] using p3)))
      (famW_pos ..).le).trans (le_of_eq (by ring))
  have e1 : ∀ i j l, cparr c k e 0 i * cparr c k e 1 j * cparr c k e 2 l * g3 (kP c k) c i j l x =
    cparr c k e 0 i * gs (kP c k) (site c 0 i) (x 0) * (cparr c k e 1 j * gs (kP c k) (site c 1 j) (x 1)) *
      (cparr c k e 2 l * gs (kP c k) (site c 2 l) (x 2)) := fun _ _ _ => by rw [g3]; /-> ⊢ cparr c k e 0 x✝² * cparr c k e 1 x✝¹ * cparr c k e 2 x✝ * (gs (kP c k) (site c 0 x✝²) (x 0) * gs (kP c k) (site c 1 x✝¹) (x 1) * gs (kP c k) (site c 2 x✝) (x 2)) = cparr c k e 0 x✝² * gs (kP c k) (site c 0 x✝²) (x 0) * (cparr c k e 1 x✝¹ * gs (kP c k) (site c 1 x✝¹) (x 1)) * (cparr c k e 2 x✝ * gs (kP c k) (site c 2 x✝) (x 2)) -/ ring
  simp only [e1, sum_mul3, prod3]
  --> ⊢ |((∑ i ∈ range (latn c 0), cparr c k e 0 i * gs (kP c k) (site c 0 i) (x 0)) * ∑ j ∈ range (latn c 1), cparr c k e 1 j * gs (kP c k) (site c 1 j) (x 1)) * ∑ l ∈ range (latn c 2), cparr c k e 2 l * gs (kP c k) (site c 2 l) (x 2) - gterm (cpm c k e) x| ≤ … + 4e-10 * (famS (gF (cpm c k e)) 0 * famS (gF (cpm c k e)) 1 * famS (gF (cpm c k e)) 2)
  clear e1
  obtain ⟨a0, b0⟩ := gfac_range (cpm c k e) 0 (x 0)
  --> a0 : 0 ≤ gfac (cpm c k e) 0 (x 0);  b0 : gfac (cpm c k e) 0 (x 0) ≤ famS (gF (cpm c k e)) 0
  obtain ⟨a1, b1⟩ := gfac_range (cpm c k e) 1 (x 1)
  --> a1 : 0 ≤ gfac (cpm c k e) 1 (x 1);  b1 : gfac (cpm c k e) 1 (x 1) ≤ famS (gF (cpm c k e)) 1
  obtain ⟨a2, b2⟩ := gfac_range (cpm c k e) 2 (x 2)
  --> a2 : 0 ≤ gfac (cpm c k e) 2 (x 2);  b2 : gfac (cpm c k e) 2 (x 2) ≤ famS (gF (cpm c k e)) 2
  refine (abs_mul_sub (mul_nonneg a0 a1) a2 (abs_mul_sub a0 a1 (one 0 (by simp) _) (one 1 (by simp) _)) (one 2 (by simp) _)).trans ?_
  rw [gterm]; clear one f3 f1
  generalize cprho c k _ = ρ at *
  --> ρ : ℝ;  f2 : ρ ≤ 0.1;  r0 : 0 ≤ ρ  ⊢ (long)
  generalize gfac _ 0 _ = A at *; generalize gfac _ 1 _ = B at *; generalize gfac _ 2 _ = C at *
  --> A : ℝ;  a0 : 0 ≤ A;  b0 : A ≤ famS (gF (cpm c k e)) 0;  B : ℝ;  a1 : 0 ≤ B
  --> b1 : B ≤ famS (gF (cpm c k e)) 1;  C : ℝ;  a2 : 0 ≤ C;  b2 : C ≤ famS (gF (cpm c k e)) 2  ⊢ (long)
  generalize famS _ 0 = A' at *; generalize famS _ 1 = B' at *; generalize famS _ 2 = C' at *
  --> A' : ℝ;  b0 : A ≤ A';  B' : ℝ;  b1 : B ≤ B';  C' : ℝ;  b2 : C ≤ C'
  --> ⊢ ((ρ * A + 1e-10 * A') * (ρ * B + 1e-10 * B') + (ρ * A + 1e-10 * A') * B + A * (ρ * B + 1e-10 * B')) * (ρ * C + 1e-10 * C') + ((ρ * A + 1e-10 * A') * (ρ * B + 1e-10 * B') + (ρ * A + 1e-10 * A') * B + A * (ρ * B + 1e-10 * B')) * C + A * B * (ρ * C + 1e-10 * C') ≤ ((1 + ρ) ^ 3 - 1) * (A * B * C) + 4e-10 * (A' * B' * C')
  have := a0.trans b0; have := a1.trans b1; have := a2.trans b2
  --> this✝¹ : 0 ≤ A';  this✝ : 0 ≤ B';  this : 0 ≤ C'
  have : (1 + ρ) ^ 2 * (A' * B * C + A * B' * C + A * B * C') + (1 + ρ) * (A' * B' * C + A * B' * C' + A' * B * C') * 0.0000000001 ≤
    (1 + 0.1) ^ 2 * (A' * B' * C' + A' * B' * C' + A' * B' * C') + (1 + 0.1) * (A' * B' * C' + A' * B' * C' + A' * B' * C') * 0.0000000001 := by gcongr
  have : 0 ≤ A' * B' * C' := by positivity
  norm_num at *
  --> f2 : ρ ≤ 1 / 10
  --> this : (1 + ρ) ^ 2 * (A' * B * C + A * B' * C + A * B * C') + (1 + ρ) * (A' * B' * C + A * B' * C' + A' * B * C') * (1 / 10000000000) ≤ 121 / 100 * (A' * B' * C' + A' * B' * C' + A' * B' * C') + 11 / 10 * (A' * B' * C' + A' * B' * C' + A' * B' * C') * (1 / 10000000000)
  --> ⊢ (long)
  linarith

/-- The one-body potential, without the Hardy term; and the budget. -/
def Vone (x : P3) : ℝ := ∑ z ∈ sites, (2 * fz 1 z * gz z x - fz 0 z * gz z x ^ 2) - ∑ A ∈ nucs, nucZ A.1 * Nshort (min (A.1 / 2) 1) (d2 x (nP A))
def Ebud (x : P3) : ℝ := ∑ z ∈ sites, fz 2 z * gz z x ^ 2
@[fun_prop] theorem Vone_cont : Continuous Vone := by unfold Vone Nshort; /-> ⊢ Continuous fun x => ∑ z ∈ sites, (2 * fz 1 z * gz z x - fz 0 z * gz z x ^ 2) - ∑ A ∈ nucs, nucZ A.fst * ∑ i ∈ range (nuN (min (A.fst / 2) 1)), pos (nuC (min (A.fst / 2) 1) i) * Real.exp (-(pos (nuA (min (A.fst / 2) 1) i) * d2 x (nP A))) -/ fun_prop
@[fun_prop] theorem Ebud_cont : Continuous Ebud := by unfold Ebud; /-> ⊢ Continuous fun x => ∑ z ∈ sites, fz 2 z * gz z x ^ 2 -/ fun_prop

theorem global_bound (hF : Facts) {p : ℕ} (hp : p < 2) (x : P3) :
    gconst p + ∑ m ∈ range NGT, gco p m * gterm m x ≤ if p = 0 then Vone x - MU else -Ebud x := by
  have nuc : ∑ m ∈ range NGT, (∑ f ∈ range 6, ∑ i ∈ range (nuN (min (f / 2) 1)), if nucm f i = m then nucZ f * pos (nuC (min (f / 2) 1) i) else 0) * gterm m x =
      ∑ A ∈ nucs, nucZ A.1 * Nshort (min (A.1 / 2) 1) (d2 x (nP A)) := by
    simp only [sum_mul (range 6)]
    --> ⊢ ∑ x_1 ∈ range NGT, ∑ i ∈ range 6, (∑ i_1 ∈ range (nuN (min (i / 2) 1)), if nucm i i_1 = x_1 then nucZ i * pos (nuC (min (i / 2) 1) i_1) else 0) * gterm x_1 x = …
    rw [sum_comm, sum_nucs]
    --> ⊢ ∑ y ∈ range 6, ∑ x_1 ∈ range NGT, (∑ i ∈ range (nuN (min (y / 2) 1)), if nucm y i = x_1 then nucZ y * pos (nuC (min (y / 2) 1) i) else 0) * gterm x_1 x = ∑ f ∈ range 6, ∑ i ∈ range (nucN f 0), ∑ j ∈ range (nucN f 1), nucZ ⟨f, (i, j)⟩.fst * Nshort (min (⟨f, (i, j)⟩.fst / 2) 1) (d2 x (nP ⟨f, (i, j)⟩))
    refine sum_congr rfl fun f hf => ?_
    --> f : ℕ;  hf : f ∈ range 6
    --> ⊢ ∑ x_1 ∈ range NGT, (∑ i ∈ range (nuN (min (f / 2) 1)), if nucm f i = x_1 then nucZ f * pos (nuC (min (f / 2) 1) i) else 0) * gterm x_1 x = …
    rw [mem_range] at hf
    --> hf : f < 6
    rw [sum_fiber _ _ _ fun i hi => (hF.nucm f hf i (mem_range.1 hi)).1]
    --> ⊢ ∑ k ∈ range (nuN (min (f / 2) 1)), nucZ f * pos (nuC (min (f / 2) 1) k) * gterm (nucm f k) x = …
    simp only [Nshort, mul_sum]
    --> ⊢ … = ∑ x_1 ∈ range (nucN f 0), ∑ x_2 ∈ range (nucN f 1), ∑ i ∈ range (nuN (min (f / 2) 1)), nucZ f * (pos (nuC (min (f / 2) 1) i) * Real.exp (-(pos (nuA (min (f / 2) 1) i) * d2 x (nP ⟨f, (x_1, x_2)⟩))))
    refine Eq.trans ?_ (sum_comm.trans (sum_congr rfl fun _ _ => sum_comm))
    --> ⊢ … = ∑ x_1 ∈ range (nuN (min (f / 2) 1)), ∑ y ∈ range (nucN f 0), ∑ y_1 ∈ range (nucN f 1), nucZ f * (pos (nuC (min (f / 2) 1) x_1) * Real.exp (-(pos (nuA (min (f / 2) 1) x_1) * d2 x (nP ⟨f, (y, y_1)⟩))))
    refine sum_congr rfl fun i hi => ?_
    --> i : ℕ;  hi : i ∈ range (nuN (min (f / 2) 1))
    --> ⊢ nucZ f * pos (nuC (min (f / 2) 1) i) * gterm (nucm f i) x = ∑ y ∈ range (nucN f 0), ∑ y_1 ∈ range (nucN f 1), nucZ f * (pos (nuC (min (f / 2) 1) i) * Real.exp (-(pos (nuA (min (f / 2) 1) i) * d2 x (nP ⟨f, (y, y_1)⟩))))
    obtain ⟨-, a, b⟩ := hF.nucm f hf i (mem_range.1 hi)
    --> a : gF (nucm f i) = f;  b : gA0 (nucm f i) = nuA (min (f / 2) 1) i
    have : nucN f 2 = 1 := by simp [nucN]
    simp only [gterm, gfac, a, gA, b, famN, famW, famR, hf, if_true, this, sum_range_one, one_mul]
    --> ⊢ … * (((∑ x_1 ∈ range (nucN f 0), gs (pos (nuA (min (f / 2) 1) i)) (nucR f 0 x_1) (x 0)) * ∑ x_1 ∈ range (nucN f 1), gs (pos (nuA (min (f / 2) 1) i)) (nucR f 1 x_1) (x 1)) * gs (pos (nuA (min (f / 2) 1) i)) (nucR f 2 0) (x 2)) = …
    rw [sum_mul_sum]; simp only [sum_mul, mul_sum]
    --> ⊢ ∑ x_1 ∈ range (nucN f 0), ∑ i_1 ∈ range (nucN f 1), … * (… * gs (pos (nuA (min (f / 2) 1) i)) (nucR f 1 i_1) (x 1) * …) = …
    refine sum_congr rfl fun _ _ => sum_congr rfl fun _ _ => ?_
    --> x✝² : x✝³ ∈ range (nucN f 0);  x✝ : x✝¹ ∈ range (nucN f 1)
    --> ⊢ … * (gs (pos (nuA (min (f / 2) 1) i)) (nucR f 0 x✝³) (x 0) * gs (pos (nuA (min (f / 2) 1) i)) (nucR f 1 x✝¹) (x 1) * …) = nucZ f * (pos (nuC (min (f / 2) 1) i) * Real.exp (-(pos (nuA (min (f / 2) 1) i) * d2 x (nP ⟨f, (x✝³, x✝¹)⟩))))
    simp only [mul_assoc, gs, ← Real.exp_add]; congr 3; simp [d2, nP, nucP, Fin.sum_univ_three]; /-> ⊢ -(pos (nuA (min (f / 2) 1) i) * (x 0 - nucR f 0 x✝³) ^ 2) + -(pos (nuA (min (f / 2) 1) i) * (x 1 - nucR f 1 x✝¹) ^ 2) + -(pos (nuA (min (f / 2) 1) i) * (x 2 - nucR f 2 0) ^ 2) = -(pos (nuA (min (f / 2) 1) i) * ((x 0 - nucR f 0 x✝³) ^ 2 + (x 1 - nucR f 1 x✝¹) ^ 2 + (x 2 - nucR f 2 0) ^ 2)) -/ ring
  have lat : gconst p + (if p = 0 then MU else 0) + ∑ m ∈ range NGT, (∑ c ∈ range NSC, ∑ k ∈ range 3, ∑ e ∈ range (cpn c k),
      if cpm c k e = m then ksgn p k * cpc c k e - |ksgn p k * cpc c k e| * ((1 + cprho c k e) ^ 3 - 1) else 0) * gterm m x ≤
      ∑ z ∈ sites, ∑ k ∈ range 3, ksgn p k * (fz k z * g3 (kP z.1 k) z.1 z.2.1 z.2.2.1 z.2.2.2 x) := by
    rw [gconst, sub_add_cancel, sum_comm (s := sites)]
    --> ⊢ -∑ c ∈ range NSC, (pos (cpfloor c (2 * p)) * Theta3 c + ∑ k ∈ range 3, ∑ e ∈ range (cpn c k), |ksgn p k * cpc c k e| * (4e-10 * ∏ d ∈ range 3, famS (gF (cpm c k e)) d)) + … ≤ ∑ y ∈ range 3, ∑ x_1 ∈ sites, ksgn p y * (fz y x_1 * g3 (kP x_1.fst y) x_1.fst x_1.snd.1 x_1.snd.2.1 x_1.snd.2.2 x)
    simp only [sum_mul (range NSC), sum_sites]
    --> ⊢ … + ∑ x_1 ∈ range NGT, ∑ i ∈ range NSC, (∑ k ∈ range 3, ∑ e ∈ range (cpn i k), if cpm i k e = x_1 then ksgn p k * cpc i k e - |ksgn p k * cpc i k e| * ((1 + cprho i k e) ^ 3 - 1) else 0) * gterm x_1 x ≤ ∑ x_1 ∈ range 3, ∑ x_2 ∈ range NSC, ∑ x_3 ∈ range (latn x_2 0), ∑ x_4 ∈ range (latn x_2 1), ∑ x_5 ∈ range (latn x_2 2), ksgn p x_1 * (fz x_1 ⟨x_2, (x_3, x_4, x_5)⟩ * g3 (kP x_2 x_1) x_2 x_3 x_4 x_5 x)
    rw [sum_comm (s := range NGT), sum_comm (s := range 3), ← sum_neg_distrib, ← sum_add_distrib]
    refine sum_le_sum fun c hc => ?_
    --> c : ℕ;  hc : c ∈ range NSC
    --> ⊢ -… + ∑ x_1 ∈ range NGT, (∑ k ∈ range 3, ∑ e ∈ range (cpn c k), if cpm c k e = x_1 then ksgn p k * cpc c k e - |ksgn p k * cpc c k e| * ((1 + cprho c k e) ^ 3 - 1) else 0) * gterm x_1 x ≤ ∑ x_1 ∈ range 3, ∑ x_2 ∈ range (latn c 0), ∑ x_3 ∈ range (latn c 1), ∑ x_4 ∈ range (latn c 2), ksgn p x_1 * (fz x_1 ⟨c, (x_2, x_3, x_4)⟩ * g3 (kP c x_1) c x_2 x_3 x_4 x)
    rw [mem_range] at hc
    --> hc : c < NSC
    simp only [sum_mul (range 3), fz, field0, add_mul, mul_add, sum_add_distrib]
    rw [neg_add, add_assoc]
    refine add_le_add ?_ ?_
    --> ⊢ -(pos (cpfloor c (2 * p)) * Theta3 c) ≤ ∑ x_1 ∈ range 3, ∑ x_2 ∈ range (latn c 0), ∑ x_3 ∈ range (latn c 1), ∑ x_4 ∈ range (latn c 2), ksgn p x_1 * ((if x_1 = 1 then 0 else pos (cpfloor c x_1)) * g3 (kP c x_1) c x_2 x_3 x_4 x)
    · simp only [← mul_sum]
      --> ⊢ … ≤ ∑ x_1 ∈ range 3, ksgn p x_1 * (… * ∑ i ∈ range (latn c 0), ∑ i_1 ∈ range (latn c 1), ∑ i_2 ∈ range (latn c 2), g3 (kP c x_1) c i i_1 i_2 x)
      refine (neg_le_neg (mul_le_mul_of_nonneg_left (sum_g3 c x) (pos_pos _).le)).trans (le_of_eq ?_)
      --> ⊢ -(pos (cpfloor c (2 * p)) * ∑ i ∈ range (latn c 0), ∑ j ∈ range (latn c 1), ∑ l ∈ range (latn c 2), g3 (4 * scA c) c i j l x) = …
      interval_cases p <;> simp [sum3, ksgn, kP]
    rw [sum_comm (s := range NGT), ← sum_neg_distrib, ← sum_add_distrib]
    refine sum_le_sum fun k hk => ?_
    --> k : ℕ;  hk : k ∈ range 3
    --> ⊢ -… + ∑ x_1 ∈ range NGT, (∑ e ∈ range (cpn c k), …) * gterm x_1 x ≤ ∑ x_1 ∈ range (latn c 0), ∑ x_2 ∈ range (latn c 1), ∑ x_3 ∈ range (latn c 2), ksgn p k * ((∑ x ∈ range (cpn c k), cpc c k x * (cparr c k x 0 x_1 * cparr c k x 1 x_2 * cparr c k x 2 x_3)) * g3 (kP c k) c x_1 x_2 x_3 x)
    rw [mem_range] at hk
    --> hk : k < 3
    rw [sum_fiber _ _ _ fun e he => (hF.cp c hc k hk e (mem_range.1 he)).1, ← sum_neg_distrib, ← sum_add_distrib]
    --> ⊢ ∑ x_1 ∈ range (cpn c k), (-(|ksgn p k * cpc c k x_1| * (4e-10 * ∏ d ∈ range 3, famS (gF (cpm c k x_1)) d)) + (ksgn p k * cpc c k x_1 - |ksgn p k * cpc c k x_1| * ((1 + cprho c k x_1) ^ 3 - 1)) * gterm (cpm c k x_1) x) ≤ …
    simp only [sum_mul, mul_sum]
    --> ⊢ … ≤ ∑ x_1 ∈ range (latn c 0), ∑ x_2 ∈ range (latn c 1), ∑ x_3 ∈ range (latn c 2), ∑ i ∈ range (cpn c k), ksgn p k * (cpc c k i * (cparr c k i 0 x_1 * cparr c k i 1 x_2 * cparr c k i 2 x_3) * g3 (kP c k) c x_1 x_2 x_3 x)
    refine le_trans ?_ (sum_comm.trans (sum_congr rfl fun _ _ => sum_comm.trans (sum_congr rfl fun _ _ => sum_comm))).le
    --> ⊢ … ≤ ∑ x_1 ∈ range (cpn c k), ∑ y ∈ range (latn c 0), ∑ y_1 ∈ range (latn c 1), ∑ y_2 ∈ range (latn c 2), ksgn p k * (cpc c k x_1 * (cparr c k x_1 0 y * cparr c k x_1 1 y_1 * cparr c k x_1 2 y_2) * g3 (kP c k) c y y_1 y_2 x)
    refine sum_le_sum fun e he => ?_
    --> e : ℕ;  he : e ∈ range (cpn c k)
    --> ⊢ -(|ksgn p k * cpc c k e| * (4e-10 * ∏ d ∈ range 3, famS (gF (cpm c k e)) d)) + (ksgn p k * cpc c k e - |ksgn p k * cpc c k e| * ((1 + cprho c k e) ^ 3 - 1)) * gterm (cpm c k e) x ≤ ∑ y ∈ range (latn c 0), ∑ y_1 ∈ range (latn c 1), ∑ y_2 ∈ range (latn c 2), ksgn p k * (cpc c k e * (cparr c k e 0 y * cparr c k e 1 y_1 * cparr c k e 2 y_2) * g3 (kP c k) c y y_1 y_2 x)
    have := mul_le_mul_of_nonneg_left (cp_bound hF hc hk (mem_range.1 he) x) (abs_nonneg (ksgn p k * cpc c k e))
    --> this : |ksgn p k * cpc c k e| * |∑ i ∈ range (latn c 0), ∑ j ∈ range (latn c 1), ∑ l ∈ range (latn c 2), cparr c k e 0 i * cparr c k e 1 j * cparr c k e 2 l * g3 (kP c k) c i j l x - gterm (cpm c k e) x| ≤ |ksgn p k * cpc c k e| * (((1 + cprho c k e) ^ 3 - 1) * gterm (cpm c k e) x + 4e-10 * ∏ d ∈ range 3, famS (gF (cpm c k e)) d)
    rw [← abs_mul] at this
    --> this : |ksgn p k * cpc c k e * (… - gterm (cpm c k e) x)| ≤ …
    simp only [mul_assoc (cpc _ _ _), ← mul_sum]
    --> ⊢ … ≤ ksgn p k * (cpc c k e * ∑ i ∈ range (latn c 0), ∑ i_1 ∈ range (latn c 1), ∑ i_2 ∈ range (latn c 2), cparr c k e 0 i * cparr c k e 1 i_1 * cparr c k e 2 i_2 * g3 (kP c k) c i i_1 i_2 x)
    linarith [(abs_le.1 this).1]
  have sq : ∀ z : Site, g3 (4 * scA z.1) z.1 z.2.1 z.2.2.1 z.2.2.2 x = gz z x ^ 2 := fun z => by
    --> z : Site  ⊢ g3 (4 * scA z.fst) z.fst z.snd.1 z.snd.2.1 z.snd.2.2 x = gz z x ^ 2
    simp only [gz, g3, gs, sq (_ * _), ← Real.exp_add, ← Real.exp_nat_mul]; congr 1; push_cast; /-> ⊢ -(4 * scA z.fst * (x 0 - site z.fst 0 z.snd.1) ^ 2) + -(4 * scA z.fst * (x 1 - site z.fst 1 z.snd.2.1) ^ 2) + -(4 * scA z.fst * (x 2 - site z.fst 2 z.snd.2.2) ^ 2) = 2 * (-(2 * scA z.fst * (x 0 - site z.fst 0 z.snd.1) ^ 2) + -(2 * scA z.fst * (x 1 - site z.fst 1 z.snd.2.1) ^ 2) + -(2 * scA z.fst * (x 2 - site z.fst 2 z.snd.2.2) ^ 2)) -/ ring
  have g1 : ∀ z : Site, g3 (2 * scA z.1) z.1 z.2.1 z.2.2.1 z.2.2.2 x = gz z x := fun _ => rfl
  simp only [gco, sub_mul (Finset.sum _ _), sum_sub_distrib (s := range NGT)]
  --> ⊢ gconst p + (∑ x_1 ∈ range NGT, (∑ c ∈ range NSC, ∑ k ∈ range 3, ∑ e ∈ range (cpn c k), if cpm c k e = x_1 then ksgn p k * cpc c k e - |ksgn p k * cpc c k e| * ((1 + cprho c k e) ^ 3 - 1) else 0) * gterm x_1 x - ∑ x_1 ∈ range NGT, (if p = 0 then ∑ f ∈ range 6, ∑ i ∈ range (nuN (min (f / 2) 1)), if nucm f i = x_1 then nucZ f * pos (nuC (min (f / 2) 1) i) else 0 else 0) * gterm x_1 x) ≤ …
  interval_cases p
  --> hp : 0 < 2
  --> lat : (gconst 0 + if 0 = 0 then MU else 0) + ∑ m ∈ range NGT, (∑ c ∈ range NSC, ∑ k ∈ range 3, ∑ e ∈ range (cpn c k), if cpm c k e = m then ksgn 0 k * cpc c k e - |ksgn 0 k * cpc c k e| * ((1 + cprho c k e) ^ 3 - 1) else 0) * gterm m x ≤ ∑ z ∈ sites, ∑ k ∈ range 3, ksgn 0 k * …
  --> ⊢ gconst 0 + (∑ x_1 ∈ range NGT, (∑ c ∈ range NSC, ∑ k ∈ range 3, ∑ e ∈ range (cpn c k), if cpm c k e = x_1 then ksgn 0 k * cpc c k e - |ksgn 0 k * cpc c k e| * ((1 + cprho c k e) ^ 3 - 1) else 0) * gterm x_1 x - ∑ x_1 ∈ range NGT, (if 0 = 0 then … else 0) * gterm x_1 x) ≤ if 0 = 0 then Vone x - MU else -Ebud x
  · rw [sum_congr (s₁ := sites) rfl (g := fun z => 2 * fz 1 z * gz z x - fz 0 z * gz z x ^ 2) fun z _ => by simp [sum3, ksgn, kP, sq, g1]; ring] at lat
    --> lat : … ≤ ∑ z ∈ sites, (2 * fz 1 z * gz z x - fz 0 z * gz z x ^ 2)
    simp only [if_true] at lat ⊢
    --> lat : gconst 0 + MU + … ≤ …
    --> ⊢ gconst 0 + (… - ∑ x_1 ∈ range NGT, (∑ f ∈ range 6, …) * gterm x_1 x) ≤ Vone x - MU
    rw [nuc, Vone]; /-> ⊢ gconst 0 + (… - ∑ A ∈ nucs, nucZ A.fst * Nshort (min (A.fst / 2) 1) (d2 x (nP A))) ≤ ∑ z ∈ sites, (2 * fz 1 z * gz z x - fz 0 z * gz z x ^ 2) - ∑ A ∈ nucs, nucZ A.fst * Nshort (min (A.fst / 2) 1) (d2 x (nP A)) - MU -/ linarith
  --> hp : 1 < 2
  --> lat : (gconst 1 + if 1 = 0 then MU else 0) + ∑ m ∈ range NGT, (∑ c ∈ range NSC, ∑ k ∈ range 3, ∑ e ∈ range (cpn c k), if cpm c k e = m then ksgn 1 k * cpc c k e - |ksgn 1 k * cpc c k e| * ((1 + cprho c k e) ^ 3 - 1) else 0) * gterm m x ≤ ∑ z ∈ sites, ∑ k ∈ range 3, ksgn 1 k * …
  --> ⊢ gconst 1 + (∑ x_1 ∈ range NGT, (∑ c ∈ range NSC, ∑ k ∈ range 3, ∑ e ∈ range (cpn c k), if cpm c k e = x_1 then ksgn 1 k * cpc c k e - |ksgn 1 k * cpc c k e| * ((1 + cprho c k e) ^ 3 - 1) else 0) * gterm x_1 x - ∑ x_1 ∈ range NGT, (if 1 = 0 then … else 0) * gterm x_1 x) ≤ if 1 = 0 then Vone x - MU else -Ebud x
  · rw [sum_congr (s₁ := sites) rfl (g := fun z => -(fz 2 z * gz z x ^ 2)) fun z _ => by simp [sum3, ksgn, kP, sq, g1], sum_neg_distrib] at lat
    --> lat : … ≤ -∑ x_1 ∈ sites, fz 2 x_1 * gz x_1 x ^ 2
    simp only [one_ne_zero, if_false, zero_mul, sum_const_zero] at lat ⊢
    --> lat : gconst 1 + 0 + … ≤ …  ⊢ gconst 1 + (… - 0) ≤ -Ebud x
    rw [Ebud]; /-> ⊢ … ≤ -∑ z ∈ sites, fz 2 z * gz z x ^ 2 -/ linarith

theorem outside (hF : Facts) {x : P3} (d : Fin 3) (h : x d ≤ slo 0 d * ELL ∨ (if (d : ℕ) = 0 then bnd NSL else 60) * ELL ≤ x d) : MU ≤ Vone x := by
  obtain ⟨f1, f2⟩ := hF.outside
  --> f1 : ∑ m ∈ range NGT, |gco 0 m| * (Real.exp (-40) * ∏ d ∈ range 3, famS (gF m) d) ≤ gconst 0
  --> f2 : ∀ m < NGT, ∀ d < 3, ∀ l < famN (gF m) d, slo 0 d * ELL + √(40 / gA m) ≤ famR (gF m) d l ∧ famR (gF m) d l + √(40 / gA m) ≤ (if d = 0 then bnd NSL else 60) * ELL
  have := global_bound hF two_pos x
  --> this : gconst 0 + ∑ m ∈ range NGT, gco 0 m * gterm m x ≤ if 0 = 0 then Vone x - MU else -Ebud x
  rw [if_pos rfl] at this
  --> this : gconst 0 + ∑ m ∈ range NGT, gco 0 m * gterm m x ≤ Vone x - MU
  suffices 0 ≤ ∑ m ∈ range NGT, (|gco 0 m| * (Real.exp (-40) * ∏ d ∈ range 3, famS (gF m) d) + gco 0 m * gterm m x) by
    --> this : 0 ≤ ∑ m ∈ range NGT, (|gco 0 m| * (Real.exp (-40) * ∏ d ∈ range 3, famS (gF m) d) + gco 0 m * gterm m x)
    rw [sum_add_distrib] at this; /-> this : 0 ≤ ∑ x ∈ range NGT, |gco 0 x| * (Real.exp (-40) * ∏ d ∈ range 3, famS (gF x) d) + ∑ x_1 ∈ range NGT, gco 0 x_1 * gterm x_1 x -/ linarith
  refine sum_nonneg fun m hm => ?_
  --> m : ℕ;  hm : m ∈ range NGT
  --> ⊢ 0 ≤ |gco 0 m| * (Real.exp (-40) * ∏ d ∈ range 3, famS (gF m) d) + gco 0 m * gterm m x
  have e : gterm m x = ∏ d : Fin 3, gfac m d (x d) := (Fin.prod_univ_three fun d : Fin 3 => gfac m d (x d)).symm
  have t0 : 0 ≤ gterm m x := e ▸ prod_nonneg fun _ _ => (gfac_range ..).1
  have t1 : gterm m x ≤ ∏ e : Fin 3, (if e = d then Real.exp (-40) else 1) * famS (gF m) e := by
    rw [e]; refine prod_le_prod (fun _ _ => (gfac_range ..).1) fun e _ => ?_
    --> e : Fin 3;  x✝ : e ∈ univ
    --> ⊢ gfac m (↑e) (x e) ≤ (if e = d then Real.exp (-40) else 1) * famS (gF m) ↑e
    split_ifs with q; swap; /-> q : ¬e = d  ⊢ gfac m (↑e) (x e) ≤ 1 * famS (gF m) ↑e -/ simpa using (gfac_range ..).2
    --> q : e = d  ⊢ gfac m (↑e) (x e) ≤ Real.exp (-40) * famS (gF m) ↑e
    subst q
    --> h : x e ≤ slo 0 ↑e * ELL ∨ (if ↑e = 0 then bnd NSL else 60) * ELL ≤ x e
    rw [mul_comm, famS, sum_mul]
    --> ⊢ gfac m (↑e) (x e) ≤ ∑ i ∈ range (famN (gF m) ↑e), famW (gF m) (↑e) i * Real.exp (-40)
    refine sum_le_sum fun l hl => mul_le_mul_of_nonneg_left (Real.exp_le_exp.2 (neg_le_neg ?_)) (famW_pos ..).le
    --> l : ℕ;  hl : l ∈ range (famN (gF m) ↑e)  ⊢ 40 ≤ gA m * (x e - famR (gF m) (↑e) l) ^ 2
    obtain ⟨a, b⟩ := f2 m (mem_range.1 hm) e e.2 l (mem_range.1 hl)
    --> a : slo 0 ↑e * ELL + √(40 / gA m) ≤ famR (gF m) (↑e) l
    --> b : famR (gF m) (↑e) l + √(40 / gA m) ≤ (if ↑e = 0 then bnd NSL else 60) * ELL
    rw [← div_le_iff₀' (gA_pos m), ← sq_abs, ← Real.sqrt_le_left (abs_nonneg _), le_abs]
    --> ⊢ √(40 / gA m) ≤ x e - famR (gF m) (↑e) l ∨ √(40 / gA m) ≤ -(x e - famR (gF m) (↑e) l)
    rcases h with h | h; /-> h : x e ≤ slo 0 ↑e * ELL -/ exacts [.inr (by linarith), .inl (by linarith)]
  rw [prod_mul_distrib, prod_ite_eq', if_pos (mem_univ _), ← prod_range] at t1
  --> t1 : gterm m x ≤ Real.exp (-40) * ∏ i ∈ range 3, famS (gF m) i
  nlinarith [neg_le_abs (gco 0 m), abs_nonneg (gco 0 m)]

/-- From slab `k`'s own coordinates to the chain's. -/
def place (k : ℕ) (y : P3) : P3 := fun d => shift k d * ELL + sgn k d * y d
theorem sgn_sq (k d) : sgn k d = 1 ∨ sgn k d = -1 := by unfold sgn; /-> ⊢ (if Numerics.flip k d = 0 then 1 else -1) = 1 ∨ (if Numerics.flip k d = 0 then 1 else -1) = -1 -/ split <;> simp
theorem gs_place (k d : ℕ) (a c y : ℝ) : gs a c (shift k d * ELL + sgn k d * y) = gs a (sgn k d * (c - shift k d * ELL)) y := by
  unfold gs; congr 1; /-> ⊢ -(a * (shift k d * ELL + sgn k d * y - c) ^ 2) = -(a * (y - sgn k d * (c - shift k d * ELL)) ^ 2) -/ rcases sgn_sq k d with h | h <;> rw [h] <;> ring

theorem agmon_mix (n : ℕ) (w a c : ℕ → ℝ) (ha : ∀ i < n, 0 < a i) {lo hi k y : ℝ} (h : lo < hi) (k0 : 0 < k) (hy : lo ≤ y ∧ y ≤ hi) :
    |∑ i ∈ range n, w i * gs (a i) (c i) y| ≤
      let q := fun o => ∑ i ∈ range n, ∑ j ∈ range n, w i * w j * qint o (a i) (c i) o (a j) (c j) 0 0 0 lo hi
      √(q 0 / (hi - lo) + k * q 0 + q 1 / k) := by
  have e : ∀ o ≤ 2, ∑ i ∈ range n, ∑ j ∈ range n, w i * w j * qint o (a i) (c i) o (a j) (c j) 0 0 0 lo hi =
      ∫ y in lo..hi, (∑ i ∈ range n, w i * gd o (a i) (c i) y) ^ 2 := by
    intro o ho
    --> o : ℕ;  ho : o ≤ 2
    simp only [sq, sum_mul_sum, ← sum_product']
    --> ⊢ ∑ x ∈ range n ×ˢ range n, w x.1 * w x.2 * qint o (a x.1) (c x.1) o (a x.2) (c x.2) 0 0 0 lo hi = ∫ (y : ℝ) in lo..hi, ∑ x ∈ range n ×ˢ range n, w x.1 * gd o (a x.1) (c x.1) y * (w x.2 * gd o (a x.2) (c x.2) y)
    rw [intervalIntegral.integral_finsetSum fun _ _ => Continuous.intervalIntegrable (by fun_prop) _ _]
    --> ⊢ … = ∑ i ∈ range n ×ˢ range n, ∫ (x : ℝ) in lo..hi, w i.1 * gd o (a i.1) (c i.1) x * (w i.2 * gd o (a i.2) (c i.2) x)
    refine sum_congr rfl fun p hp => ?_
    --> p : ℕ × ℕ;  hp : p ∈ range n ×ˢ range n
    --> ⊢ w p.1 * w p.2 * qint o (a p.1) (c p.1) o (a p.2) (c p.2) 0 0 0 lo hi = ∫ (x : ℝ) in lo..hi, w p.1 * gd o (a p.1) (c p.1) x * (w p.2 * gd o (a p.2) (c p.2) x)
    simp only [mem_product, mem_range] at hp
    --> hp : p.1 < n ∧ p.2 < n
    rw [qint_two ho ho (add_pos (ha _ hp.1) (ha _ hp.2)), ← intervalIntegral.integral_const_mul]
    --> ⊢ ∫ (x : ℝ) in lo..hi, w p.1 * w p.2 * (gd o (a p.1) (c p.1) x * gd o (a p.2) (c p.2) x) = …
    congr 1; ext y; /-> hy : lo ≤ y✝ ∧ y✝ ≤ hi  ⊢ w p.1 * w p.2 * (gd o (a p.1) (c p.1) y * gd o (a p.2) (c p.2) y) = w p.1 * gd o (a p.1) (c p.1) y * (w p.2 * gd o (a p.2) (c p.2) y) -/ ring
  simp only [e 0 (by simp), e 1 (by simp), gd_zero]
  --> ⊢ … ≤ √(((∫ (y : ℝ) in lo..hi, (∑ x ∈ range n, w x * gs (a x) (c x) y) ^ 2) / (hi - lo) + k * ∫ (y : ℝ) in lo..hi, (∑ x ∈ range n, w x * gs (a x) (c x) y) ^ 2) + (∫ (y : ℝ) in lo..hi, (∑ i ∈ range n, w i * gd 1 (a i) (c i) y) ^ 2) / k)
  exact Real.abs_le_sqrt (agmon1 h k0 (u := fun y => ∑ i ∈ range n, w i * gs (a i) (c i) y)
    (fun y => HasDerivAt.fun_sum fun i _ => (gs_deriv ..).const_mul _) (by fun_prop) hy.1 hy.2)

theorem local_bound (hF : Facts) {k p : ℕ} (hk : k < NSL) (hp : p < 2) (h0 : ∀ y, term (sty k) 0 y = 1) {y : P3}
    (hy : ∀ d, LO (sgeo k) d ≤ y d ∧ y d ≤ HI (sgeo k) d) :
    ∑ j ∈ range (nterm (sty k)), lco p (sty k) j * term (sty k) j y ≤ gconst p + ∑ m ∈ range NGT, gco p m * gterm m (place k y) := by
  obtain ⟨-, f1, f2⟩ := hF.matching k hk
  --> f1 : ∀ p < 2, 0 ≤ slack p k
  --> f2 : ∀ m < NGT, gmap k m < nterm (sty k) ∧ ∀ d < 3, ∀ l < flen (ax (sty k) d) (fx (sty k) (gmap k m) d), 0 < fa (ax (sty k) d) (fx (sty k) (gmap k m) d) l
  have fr : ∀ j d y, fac (ax (sty k) d) (fx (sty k) j d) y ≤ fsum (sty k) j d := fun _ _ _ =>
    sum_le_sum fun _ _ => mul_le_of_le_one_right (fw_nonneg ..) (gs_le (fa_nonneg ..) ..)
  have A : ∀ m ∈ range NGT, gco p m * grat k m * term (sty k) (gmap k m) y - |gco p m| * gerr k m ≤ gco p m * gterm m (place k y) := by
    intro m hm
    --> m : ℕ;  hm : m ∈ range NGT
    have ag : ∀ d : Fin 3, |gfac m d (place k y d) - (if (d : ℕ) = 0 then grat k m else 1) * fac (ax (sty k) d) (fx (sty k) (gmap k m) d) (y d)| ≤ agmon k m d := by
      intro d
      --> d : Fin 3
      refine le_trans (le_of_eq (congrArg _ ?_)) (agmon_mix _ _ _ _ (fun i hi => ?_) (blo_lt _ _) (mul_pos two_pos (Real.sqrt_pos.2 (gA_pos m))) (hy d))
      · rw [sum_range_add, sub_eq_add_neg]; congr 1
        · exact sum_congr rfl fun l hl => by simp only [if_pos (mem_range.1 hl), place, gs_place]
        · simp (disch := omega) only [if_neg (Nat.not_lt.2 (Nat.le_add_right _ _)), Nat.add_sub_cancel_left, neg_mul, sum_neg_distrib, fac, mul_sum, mul_assoc]
      --> i : ℕ;  hi : i < famN (gF m) ↑d + flen (ax (sty k) ↑d) (fx (sty k) (gmap k m) ↑d)
      --> ⊢ 0 < if i < famN (gF m) ↑d then gA m else fa (ax (sty k) ↑d) (fx (sty k) (gmap k m) ↑d) (i - famN (gF m) ↑d)
      · beta_reduce; split; /-> h✝ : i < famN (gF m) ↑d  ⊢ 0 < gA m -/ exacts [gA_pos m, (f2 m (mem_range.1 hm)).2 d d.2 _ (by omega)]
    have : |gterm m (place k y) - grat k m * term (sty k) (gmap k m) y| ≤ gerr k m := by
      have a0 := ag 0; have a1 := ag 1; have a2 := ag 2
      --> a0 : |gfac m (↑0) (place k y 0) - (if ↑0 = 0 then grat k m else 1) * fac (ax (sty k) ↑0) (fx (sty k) (gmap k m) ↑0) (y 0)| ≤ agmon k m ↑0
      --> a1 : |gfac m (↑1) (place k y 1) - (if ↑1 = 0 then grat k m else 1) * fac (ax (sty k) ↑1) (fx (sty k) (gmap k m) ↑1) (y 1)| ≤ agmon k m ↑1
      --> a2 : |gfac m (↑2) (place k y 2) - (if ↑2 = 0 then grat k m else 1) * fac (ax (sty k) ↑2) (fx (sty k) (gmap k m) ↑2) (y 2)| ≤ agmon k m ↑2
      rw [term, Fin.prod_univ_three, gterm, gerr]
      --> ⊢ |gfac m 0 (place k y 0) * gfac m 1 (place k y 1) * gfac m 2 (place k y 2) - grat k m * (fac (ax (sty k) ↑0) (fx (sty k) (gmap k m) ↑0) (y 0) * fac (ax (sty k) ↑1) (fx (sty k) (gmap k m) ↑1) (y 1) * fac (ax (sty k) ↑2) (fx (sty k) (gmap k m) ↑2) (y 2))| ≤ agmon k m 0 * famS (gF m) 1 * famS (gF m) 2 + |grat k m| * fsum (sty k) (gmap k m) 0 * (agmon k m 1 * famS (gF m) 2 + fsum (sty k) (gmap k m) 1 * agmon k m 2)
      simp only [Fin.val_zero, Fin.val_one, Fin.val_two, if_true, one_ne_zero, OfNat.ofNat_ne_zero, if_false, one_mul] at a0 a1 a2 ⊢
      --> a0 : |gfac m 0 (place k y 0) - grat k m * fac (ax (sty k) 0) (fx (sty k) (gmap k m) 0) (y 0)| ≤ agmon k m 0
      --> a1 : |gfac m 1 (place k y 1) - fac (ax (sty k) 1) (fx (sty k) (gmap k m) 1) (y 1)| ≤ agmon k m 1
      --> a2 : |gfac m 2 (place k y 2) - fac (ax (sty k) 2) (fx (sty k) (gmap k m) 2) (y 2)| ≤ agmon k m 2
      --> ⊢ |… - grat k m * (fac (ax (sty k) 0) (fx (sty k) (gmap k m) 0) (y 0) * fac (ax (sty k) 1) (fx (sty k) (gmap k m) 1) (y 1) * fac (ax (sty k) 2) (fx (sty k) (gmap k m) 2) (y 2))| ≤ …
      rw [show ∀ a b c A B C r : ℝ, a * b * c - r * (A * B * C) = (a - r * A) * b * c + r * A * ((b - B) * c + B * (c - C)) by intros; /-> a✝ b✝ c✝ A✝ B✝ C✝ r✝ : ℝ  ⊢ a✝ * b✝ * c✝ - r✝ * (A✝ * B✝ * C✝) = (a✝ - r✝ * A✝) * b✝ * c✝ + r✝ * A✝ * ((b✝ - B✝) * c✝ + B✝ * (c✝ - C✝)) -/ ring]
      --> ⊢ |(gfac m 0 (place k y 0) - grat k m * …) * gfac m 1 (place k y 1) * gfac m 2 (place k y 2) + grat k m * fac (ax (sty k) 0) (fx (sty k) (gmap k m) 0) (y 0) * ((gfac m 1 (place k y 1) - …) * gfac m 2 (place k y 2) + fac (ax (sty k) 1) (fx (sty k) (gmap k m) 1) (y 1) * (gfac m 2 (place k y 2) - …))| ≤ …
      have mu : ∀ {a b A B : ℝ}, |a| ≤ A → |b| ≤ B → |a * b| ≤ A * B := fun h1 h2 => by
        --> a✝ b✝ A✝ B✝ : ℝ;  h1 : |a✝| ≤ A✝;  h2 : |b✝| ≤ B✝  ⊢ |a✝ * b✝| ≤ A✝ * B✝
        rw [abs_mul]; /-> ⊢ |a✝| * |b✝| ≤ A✝ * B✝ -/ exact mul_le_mul h1 h2 (abs_nonneg _) ((abs_nonneg _).trans h1)
      have ad : ∀ {a b A B : ℝ}, |a| ≤ A → |b| ≤ B → |a + b| ≤ A + B := fun h1 h2 => (abs_add_le _ _).trans (add_le_add h1 h2)
      have g := fun d y => (abs_of_nonneg (gfac_range m d y).1).le.trans (gfac_range m d y).2
      --> g : ∀ (d : ℕ) (y : ℝ), |gfac m d y| ≤ famS (gF m) d
      have f := fun d y => (abs_of_nonneg (fac_nonneg ..)).le.trans (fr (gmap k m) d y)
      --> f : ∀ (d : ℕ) (y : ℝ), |fac (ax (sty k) d) (fx (sty k) (gmap k m) d) y| ≤ fsum (sty k) (gmap k m) d
      exact ad (mu (mu a0 (g _ _)) (g _ _)) (mu (mu le_rfl (f _ _)) (ad (mu a1 (g _ _)) (mu (f _ _) a2)))
    have := mul_le_mul_of_nonneg_left this (abs_nonneg (gco p m))
    --> this : |gco p m| * |gterm m (place k y) - grat k m * term (sty k) (gmap k m) y| ≤ |gco p m| * gerr k m
    rw [← abs_mul] at this
    --> this : |gco p m * (gterm m (place k y) - grat k m * term (sty k) (gmap k m) y)| ≤ |gco p m| * gerr k m
    linarith [(abs_le.1 this).1]
  have A := sum_le_sum A
  --> A : ∑ i ∈ range NGT, (gco p i * grat k i * term (sty k) (gmap k i) y - |gco p i| * gerr k i) ≤ ∑ i ∈ range NGT, gco p i * gterm i (place k y)
  rw [sum_sub_distrib, ← sum_fiber _ _ _ (fun m hm => (f2 m (mem_range.1 hm)).1) _ fun j => term (sty k) j y] at A
  --> A : ∑ m ∈ range (nterm (sty k)), (∑ k_1 ∈ range NGT, if gmap k k_1 = m then gco p k_1 * grat k k_1 else 0) * term (sty k) m y - ∑ x ∈ range NGT, |gco p x| * gerr k x ≤ …
  have B : ∑ j ∈ range (nterm (sty k)), (if j = 0 then ldiff p k j else min 0 (ldiff p k j) * ∏ d ∈ range 3, fsum (sty k) j d) ≤
      ∑ j ∈ range (nterm (sty k)), ldiff p k j * term (sty k) j y := sum_le_sum fun j _ => by
    --> j : ℕ;  x✝ : j ∈ range (nterm (sty k))
    --> ⊢ (if j = 0 then ldiff p k j else min 0 (ldiff p k j) * ∏ d ∈ range 3, fsum (sty k) j d) ≤ ldiff p k j * term (sty k) j y
    split_ifs with h
    --> h : j = 0  ⊢ ldiff p k j ≤ ldiff p k j * term (sty k) j y
    · rw [h, h0, mul_one]
    --> h : ¬j = 0  ⊢ min 0 (ldiff p k j) * ∏ d ∈ range 3, fsum (sty k) j d ≤ ldiff p k j * term (sty k) j y
    rw [prod_range]
    --> ⊢ min 0 (ldiff p k j) * ∏ i, fsum (sty k) j ↑i ≤ ldiff p k j * term (sty k) j y
    exact (mul_le_mul_of_nonpos_left (prod_le_prod (fun _ _ => fac_nonneg ..) fun (d : Fin 3) _ => fr j d (y d)) (min_le_left _ _)).trans
      (mul_le_mul_of_nonneg_right (min_le_right _ _) (prod_nonneg fun _ _ => fac_nonneg ..))
  conv at B => rhs; simp only [ldiff, sub_mul, sum_sub_distrib]
  --> B : … ≤ ∑ x ∈ range (nterm (sty k)), (∑ m ∈ range NGT, if gmap k m = x then gco p m * grat k m else 0) * term (sty k) x y - ∑ x ∈ range (nterm (sty k)), lco p (sty k) x * term (sty k) x y
  have := f1 p hp
  --> this : 0 ≤ slack p k
  rw [slack] at this
  --> this : 0 ≤ (gconst p + ∑ j ∈ range (nterm (sty k)), if j = 0 then ldiff p k j else min 0 (ldiff p k j) * ∏ d ∈ range 3, fsum (sty k) j d) - ∑ m ∈ range NGT, |gco p m| * gerr k m
  linarith

theorem matched (hF : Facts) {k : ℕ} (hk : k < NSL) (h0 : ∀ y, term (sty k) 0 y = 1) {y : P3}
    (hy : ∀ d, LO (sgeo k) d ≤ y d ∧ y d ≤ HI (sgeo k) d) :
    Vp (sty k) y + Ep (sty k) y ≤ Vone (place k y) - MU ∧ Ebud (place k y) ≤ Ep (sty k) y := by
  have a := (local_bound hF hk two_pos h0 hy).trans (global_bound hF two_pos _)
  --> a : ∑ j ∈ range (nterm (sty k)), lco 0 (sty k) j * term (sty k) j y ≤ if 0 = 0 then Vone (place k y) - MU else -Ebud (place k y)
  have b := (local_bound hF hk one_lt_two h0 hy).trans (global_bound hF one_lt_two _)
  --> b : ∑ j ∈ range (nterm (sty k)), lco 1 (sty k) j * term (sty k) j y ≤ if 1 = 0 then Vone (place k y) - MU else -Ebud (place k y)
  have e : ∑ j ∈ range (nterm (sty k)), (if j < nEterm (sty k) then dE (sty k) j else 0) * term (sty k) j y = Ep (sty k) y := by
    obtain ⟨n, h⟩ := Nat.exists_eq_add_of_le (hF.matching k hk).1
    --> n : ℕ;  h : nterm (sty k) = nEterm (sty k) + n
    rw [h, sum_range_add, sum_eq_zero (s := range n) (by simp), add_zero]
    --> ⊢ ∑ x ∈ range (nEterm (sty k)), (if x < nEterm (sty k) then dE (sty k) x else 0) * term (sty k) x y = Ep (sty k) y
    exact sum_congr rfl fun a ha => by rw [if_pos (mem_range.1 ha)]
  simp only [lco, if_true, one_ne_zero, if_false, add_mul, neg_mul, sum_add_distrib, sum_neg_distrib, e] at a b
  --> a : ∑ x ∈ range (nterm (sty k)), dV (sty k) x * term (sty k) x y + Ep (sty k) y ≤ Vone (place k y) - MU
  --> b : -Ep (sty k) y ≤ -Ebud (place k y)
  exact ⟨a, by linarith⟩

end LB
end

noncomputable section
open MeasureTheory Function Finset MB

/-! ## Wave functions as bounded functions on a probability space -/
namespace LB

def ge3 (p : ℝ) (a x : P3) : ℝ := Real.exp (∑ d, (2 * a d * x d - p * x d ^ 2))
theorem int_ge3 {p : ℝ} (hp : 0 < p) (a : P3) : ∫ x, ge3 p a x = √(Real.pi / p) ^ 3 * Real.exp ((∑ d, a d ^ 2) / p) := by
  have : ∀ b : ℝ, ∫ x, Real.exp (2 * b * x - p * x ^ 2) = √(Real.pi / p) * Real.exp (b ^ 2 / p) := fun b => by
    --> b : ℝ  ⊢ ∫ (x : ℝ), Real.exp (2 * b * x - p * x ^ 2) = √(Real.pi / p) * Real.exp (b ^ 2 / p)
    rw [← integral_gaussian, ← integral_mul_const, ← integral_add_right_eq_self _ (b / p)]
    --> ⊢ ∫ (x : ℝ), Real.exp (2 * b * (x + b / p) - p * (x + b / p) ^ 2) ∂volume = ∫ (a : ℝ), Real.exp (-p * a ^ 2) * Real.exp (b ^ 2 / p)
    congr 1; ext x; rw [← Real.exp_add]; congr 1; field_simp; /-> x : ℝ  ⊢ (x * p + b) * (2 * b - (x * p + b)) = -(x ^ 2 * p ^ 2) + b ^ 2 -/ ring
  simp only [ge3, sum_div, Real.exp_sum]
  --> ⊢ ∫ (x : P3), ∏ x_1, Real.exp (2 * a x_1 * x x_1 - p * x x_1 ^ 2) = √(Real.pi / p) ^ 3 * ∏ x, Real.exp (a x ^ 2 / p)
  rw [integral_fintype_prod_volume_eq_prod fun d (x : ℝ) => Real.exp (2 * a d * x - p * x ^ 2)]
  --> ⊢ ∏ i, ∫ (x : ℝ), Real.exp (2 * a i * x - p * x ^ 2) = √(Real.pi / p) ^ 3 * ∏ x, Real.exp (a x ^ 2 / p)
  simp [this, prod_mul_distrib]

def wt (x : P3) : ℝ := Real.exp (-(0.01 * d2 x 0)) / √(√(Real.pi / 0.02) ^ 3)
theorem wt_pos (x) : 0 < wt x := by unfold wt; /-> ⊢ 0 < Real.exp (-(1e-2 * d2 x 0)) / √(√(Real.pi / 2e-2) ^ 3) -/ positivity
@[fun_prop] theorem wt_cont : Continuous wt := by unfold wt; /-> ⊢ Continuous fun x => Real.exp (-(1e-2 * d2 x 0)) / √(√(Real.pi / 2e-2) ^ 3) -/ fun_prop
theorem int_wt : ∫ x, wt x ^ 2 = 1 := by
  have : ∀ x, wt x ^ 2 = ge3 0.02 0 x / √(Real.pi / 0.02) ^ 3 := fun x => by
    --> x : P3  ⊢ wt x ^ 2 = ge3 2e-2 0 x / √(Real.pi / 2e-2) ^ 3
    rw [wt, div_pow, Real.sq_sqrt (by positivity), ← Real.exp_nat_mul, ge3]; congr 2; simp [d2, Fin.sum_univ_three]; /-> ⊢ -(2 * (1e-2 * (x 0 ^ 2 + x 1 ^ 2 + x 2 ^ 2))) = -(2e-2 * x 2 ^ 2) + (-(2e-2 * x 1 ^ 2) + -(2e-2 * x 0 ^ 2)) -/ ring
  simp only [this]
  --> ⊢ ∫ (x : P3), ge3 2e-2 0 x / √(Real.pi / 2e-2) ^ 3 = 1
  rw [integral_div, int_ge3 (by norm_num), mul_div_cancel_left₀ _ (by positivity)]; /-> ⊢ Real.exp ((∑ d, 0 d ^ 2) / 2e-2) = 1 -/ simp

instance instPS : PS P3 where
  m := volume.withDensity fun x => ENNReal.ofReal (wt x ^ 2)
  prob := ⟨by
    --> ⊢ (volume.withDensity fun x => ENNReal.ofReal (wt x ^ 2)) Set.univ = 1
    rw [withDensity_apply _ MeasurableSet.univ, Measure.restrict_univ, ← ofReal_integral_eq_lintegral_ofReal
      (Integrable.of_integral_ne_zero (by simp [int_wt])) (ae_of_all _ fun _ => sq_nonneg _), int_wt]; /-> ⊢ ENNReal.ofReal 1 = 1 -/ simp⟩

theorem int_PS (f : P3 → ℝ) : ∫ x, f x ∂PS.m = ∫ x, wt x ^ 2 * f x :=
  (integral_withDensity_eq_integral_toReal_smul (by fun_prop) (ae_of_all _ fun _ => ENNReal.ofReal_lt_top) f).trans
    (by simp only [ENNReal.toReal_ofReal (sq_nonneg _), smul_eq_mul])

theorem int_PS_pi {ι : Type} [Fintype ι] [DecidableEq ι] (f : (ι → P3) → ℝ) : ∫ x, f x ∂PS.m = ∫ x, (∏ i, wt (x i) ^ 2) * f x := by
  have iw : Integrable fun x => wt x ^ 2 := Integrable.of_integral_ne_zero (by simp [int_wt])
  have nn : ∀ x : ι → P3, 0 ≤ ∏ i, wt (x i) ^ 2 := fun x => prod_nonneg fun _ _ => sq_nonneg _
  have : (PS.m : Measure (ι → P3)) = volume.withDensity fun x => ENNReal.ofReal (∏ i, wt (x i) ^ 2) := by
    refine Measure.pi_eq fun s hs => ?_
    --> s : ι → Set P3;  hs : ∀ (i : ι), MeasurableSet (s i)
    --> ⊢ (volume.withDensity fun x => ENNReal.ofReal (∏ i, wt (x i) ^ 2)) (Set.univ.pi s) = ∏ i, PS.m (s i)
    rw [withDensity_apply _ (MeasurableSet.univ_pi hs), volume_pi, Measure.restrict_pi_pi,
      ← ofReal_integral_eq_lintegral_ofReal (Integrable.fintype_prod (f := fun _ x => wt x ^ 2) fun _ => iw.restrict) (ae_of_all _ nn),
      integral_fintype_prod_eq_prod fun _ x => wt x ^ 2, ENNReal.ofReal_prod_of_nonneg fun _ _ => integral_nonneg fun _ => sq_nonneg _]
    --> ⊢ ∏ i, ENNReal.ofReal (∫ (x : P3) in s i, wt x ^ 2 ∂volume) = ∏ i, PS.m (s i)
    refine prod_congr rfl fun i _ => ?_
    --> i : ι;  x✝ : i ∈ univ  ⊢ ENNReal.ofReal (∫ (x : P3) in s i, wt x ^ 2 ∂volume) = PS.m (s i)
    rw [ofReal_integral_eq_lintegral_ofReal iw.restrict (ae_of_all _ fun _ => sq_nonneg _)]
    --> ⊢ ∫⁻ (x : P3) in s i, ENNReal.ofReal (wt x ^ 2) = PS.m (s i)
    exact (withDensity_apply _ (hs i)).symm
  rw [this, integral_withDensity_eq_integral_toReal_smul (by fun_prop) (ae_of_all _ fun _ => ENNReal.ofReal_lt_top)]
  --> ⊢ ∫ (x : ι → P3), (ENNReal.ofReal (∏ i, wt (x i) ^ 2)).toReal • f x ∂volume = …
  simp only [ENNReal.toReal_ofReal (nn _), smul_eq_mul]

open Classical in
/-- A function as an element of the algebra, if it is one. -/
def toBM {Z : Type} [MeasurableSpace Z] (f : Z → ℝ) : BM Z := if h : Measurable f ∧ ∃ C, ∀ x, |f x| ≤ C then MB.mk f h.1 h.2 else 0
theorem toBM_ap {Z : Type} [MeasurableSpace Z] {f : Z → ℝ} (h : Measurable f) (C : ℝ) (b : ∀ x, |f x| ≤ C) (x) : toBM f x = f x := by
  rw [toBM, dif_pos ⟨h, C, b⟩]; /-> ⊢ (MB.mk f ⋯ ⋯) x = f x -/ rfl

def HasInt {Z : Type} [MeasurableSpace Z] [PS Z] (f : Z → ℝ) (v : ℝ) : Prop := Integrable f PS.m ∧ ∫ x, f x ∂PS.m = v
section
variable {Z : Type} [MeasurableSpace Z] [PS Z] {f g : Z → ℝ} {u v : ℝ}
theorem HasInt.congr (h : HasInt f u) (e : ∀ x, g x = f x) (e' : v = u) : HasInt g v := by rwa [funext e, e']
theorem HasInt.add (h : HasInt f u) (k : HasInt g v) : HasInt (fun x => f x + g x) (u + v) :=
  ⟨h.1.add k.1, by rw [integral_add h.1 k.1, h.2, k.2]⟩
theorem HasInt.smul (h : HasInt f u) (c : ℝ) : HasInt (fun x => c * f x) (c * u) := ⟨h.1.const_mul c, by rw [integral_const_mul, h.2]⟩
theorem HasInt.sum {κ : Type*} (s : Finset κ) {f : κ → Z → ℝ} {u : κ → ℝ} (h : ∀ k ∈ s, HasInt (f k) (u k)) :
    HasInt (fun x => ∑ k ∈ s, f k x) (∑ k ∈ s, u k) :=
  ⟨integrable_finsetSum _ fun k hk => (h k hk).1, (integral_finsetSum _ fun k hk => (h k hk).1).trans (sum_congr rfl fun k hk => (h k hk).2)⟩
end

theorem hasInt_ge3 {p : ℝ} (hp : 0 < p) (a R : P3) :
    HasInt (fun x => ge3 p a (x - R) / wt x ^ 2) (√(Real.pi / p) ^ 3 * Real.exp ((∑ d, a d ^ 2) / p)) := by
  have : ∫ x, ge3 p a (x - R) / wt x ^ 2 ∂PS.m = √(Real.pi / p) ^ 3 * Real.exp ((∑ d, a d ^ 2) / p) := by
    rw [int_PS, ← int_ge3 hp, ← integral_sub_right_eq_self (ge3 p a) R]
    --> ⊢ ∫ (x : P3), wt x ^ 2 * (ge3 p a (x - R) / wt x ^ 2) = ∫ (x : P3), ge3 p a (x - R) ∂volume
    simp only [mul_div_cancel₀ _ (pow_pos (wt_pos _) 2).ne']
  exact ⟨Integrable.of_integral_ne_zero (by rw [this]; positivity), this⟩

theorem ge3_bound (a R : P3) : ∃ C, ∀ x, ge3 0.1 a (x - R) / wt x ≤ C := by
  refine ⟨Real.exp (∑ d, (20 * a d ^ 2 + R d ^ 2)) * √(√(Real.pi / 0.02) ^ 3), fun x => ?_⟩
  --> x : P3
  --> ⊢ ge3 0.1 a (x - R) / wt x ≤ Real.exp (∑ d, (20 * a d ^ 2 + R d ^ 2)) * √(√(Real.pi / 2e-2) ^ 3)
  rw [wt, div_div_eq_mul_div, mul_div_right_comm, ge3, ← Real.exp_sub, sub_neg_eq_add, d2, mul_sum, ← sum_add_distrib]
  --> ⊢ Real.exp (∑ x_1, (2 * a x_1 * (x - R) x_1 - 0.1 * (x - R) x_1 ^ 2 + 1e-2 * (x x_1 - 0 x_1) ^ 2)) * √(√(Real.pi / 2e-2) ^ 3) ≤ …
  gcongr 3 with d
  --> d : Fin 3;  a✝ : d ∈ univ
  --> ⊢ 2 * a d * (x - R) d - 0.1 * (x - R) d ^ 2 + 1e-2 * (x d - 0 d) ^ 2 ≤ 20 * a d ^ 2 + R d ^ 2
  simp only [Pi.sub_apply, Pi.zero_apply]
  --> ⊢ 2 * a d * (x d - R d) - 0.1 * (x d - R d) ^ 2 + 1e-2 * (x d - 0) ^ 2 ≤ 20 * a d ^ 2 + R d ^ 2
  nlinarith [sq_nonneg (x d - R d - 20 * a d), sq_nonneg (x d - 2 * R d), sq_nonneg (x d - R d), sq_nonneg (R d)]

end LB
end

noncomputable section
open MeasureTheory Function Finset MB Numerics

/-! ## The cores' Gaussian functions and their integrals -/
namespace LB

variable {R : P3} {T U : ℕ → ℝ}

def dot3 (x y : P3) : ℝ := ∑ d, x d * y d
def o1 (R : P3) (T : ℕ → ℝ) : BM P3 := T 4 • toBM fun x => ge3 (T 3) (fun d => T d) (x - R) / wt x
def o2 (R : P3) (T : ℕ → ℝ) : BM (P3 × P3) := T 9 • toBM fun q =>
  ge3 (T 3) (fun d => T d + T 8 * (q.2 d - R d)) (q.1 - R) * ge3 (T 7) (fun d => T (4 + d)) (q.2 - R) / (wt q.1 * wt q.2)
def Dec (T : ℕ → ℝ) : Prop := 0 ≤ T 8 ∧ T 8 + 0.1 ≤ T 3 ∧ T 8 + 0.1 ≤ T 7
theorem ge3_pos (p a x) : 0 < ge3 p a x := Real.exp_pos _

theorem o1_ap (h : 0.1 ≤ T 3) (x) : o1 R T x = T 4 * (ge3 (T 3) (fun d => T d) (x - R) / wt x) := by
  obtain ⟨C, hC⟩ := ge3_bound (fun d => T d) R
  --> C : ℝ;  hC : ∀ (x : P3), ge3 0.1 (fun d => T ↑d) (x - R) / wt x ≤ C
  rw [o1, smul_ap, toBM_ap (by unfold ge3; fun_prop) C fun x => ?_]
  --> ⊢ |ge3 (T 3) (fun d => T ↑d) (x - R) / wt x| ≤ C
  have := wt_pos x
  --> this : 0 < wt x
  rw [abs_of_pos (div_pos (ge3_pos ..) this)]
  --> ⊢ ge3 (T 3) (fun d => T ↑d) (x - R) / wt x ≤ C
  refine le_trans ?_ (hC x)
  --> ⊢ ge3 (T 3) (fun d => T ↑d) (x - R) / wt x ≤ ge3 0.1 (fun d => T ↑d) (x - R) / wt x
  unfold ge3; /-> ⊢ Real.exp (∑ d, (2 * (fun d => T ↑d) d * (x - R) d - T 3 * (x - R) d ^ 2)) / wt x ≤ Real.exp (∑ d, (2 * (fun d => T ↑d) d * (x - R) d - 0.1 * (x - R) d ^ 2)) / wt x -/ gcongr
theorem o2_ap (h : Dec T) (q) : o2 R T q = T 9 *
    (ge3 (T 3) (fun d => T d + T 8 * (q.2 d - R d)) (q.1 - R) * ge3 (T 7) (fun d => T (4 + d)) (q.2 - R) / (wt q.1 * wt q.2)) := by
  obtain ⟨C, hC⟩ := ge3_bound (fun d => T d) R
  --> C : ℝ;  hC : ∀ (x : P3), ge3 0.1 (fun d => T ↑d) (x - R) / wt x ≤ C
  obtain ⟨D, hD⟩ := ge3_bound (fun d => T (4 + d)) R
  --> D : ℝ;  hD : ∀ (x : P3), ge3 0.1 (fun d => T (4 + ↑d)) (x - R) / wt x ≤ D
  rw [o2, smul_ap, toBM_ap (by unfold ge3; fun_prop) (C * D) fun q => ?_]
  --> ⊢ |… / (wt q.1 * wt q.2)| ≤ C * D
  have := mul_pos (wt_pos q.1) (wt_pos q.2)
  --> this : 0 < wt q.1 * wt q.2
  rw [abs_of_pos (div_pos (mul_pos (ge3_pos ..) (ge3_pos ..)) this)]
  --> ⊢ ge3 (T 3) (fun d => T ↑d + T 8 * (q.2 d - R d)) (q.1 - R) * ge3 (T 7) (fun d => T (4 + ↑d)) (q.2 - R) / (wt q.1 * wt q.2) ≤ C * D
  refine le_trans ?_ (mul_le_mul (hC q.1) (hD q.2) (div_pos (ge3_pos ..) (wt_pos _)).le ((div_pos (ge3_pos ..) (wt_pos _)).le.trans (hC 0)))
  --> ⊢ … ≤ ge3 0.1 (fun d => T ↑d) (q.1 - R) / wt q.1 * (ge3 0.1 (fun d => T (4 + ↑d)) (q.2 - R) / wt q.2)
  rw [div_mul_div_comm]
  --> ⊢ … ≤ ge3 0.1 (fun d => T ↑d) (q.1 - R) * … / (wt q.1 * wt q.2)
  refine div_le_div_of_nonneg_right ?_ this.le
  --> ⊢ ge3 (T 3) (fun d => T ↑d + T 8 * (q.2 d - R d)) (q.1 - R) * ge3 (T 7) (fun d => T (4 + ↑d)) (q.2 - R) ≤ ge3 0.1 (fun d => T ↑d) (q.1 - R) * ge3 0.1 (fun d => T (4 + ↑d)) (q.2 - R)
  simp only [ge3, ← Real.exp_add, Real.exp_le_exp, ← sum_add_distrib, Pi.sub_apply]
  --> ⊢ ∑ x, (2 * (T ↑x + T 8 * (q.2 x - R x)) * (q.1 x - R x) - T 3 * (q.1 x - R x) ^ 2 + (2 * T (4 + ↑x) * (q.2 x - R x) - T 7 * (q.2 x - R x) ^ 2)) ≤ ∑ x, (2 * T ↑x * (q.1 x - R x) - 0.1 * (q.1 x - R x) ^ 2 + (2 * T (4 + ↑x) * (q.2 x - R x) - 0.1 * (q.2 x - R x) ^ 2))
  refine sum_le_sum fun d _ => ?_
  --> d : Fin 3;  x✝ : d ∈ univ
  --> ⊢ 2 * (T ↑d + T 8 * (q.2 d - R d)) * (q.1 d - R d) - T 3 * (q.1 d - R d) ^ 2 + (2 * T (4 + ↑d) * (q.2 d - R d) - T 7 * (q.2 d - R d) ^ 2) ≤ 2 * T ↑d * (q.1 d - R d) - 0.1 * (q.1 d - R d) ^ 2 + (2 * T (4 + ↑d) * (q.2 d - R d) - 0.1 * (q.2 d - R d) ^ 2)
  linarith [mul_nonneg h.1 (sq_nonneg (q.1 d - q.2 d)), mul_le_mul_of_nonneg_right h.2.1 (sq_nonneg (q.1 d - R d)),
    mul_le_mul_of_nonneg_right h.2.2 (sq_nonneg (q.2 d - R d))]

theorem ge3_mul (p q a b x) : ge3 (p + q) (fun d => a d + b d) x = ge3 p a x * ge3 q b x := by
  simp only [ge3, ← Real.exp_add, Fin.sum_univ_three]; congr 1; /-> ⊢ 2 * (a 0 + b 0) * x 0 - (p + q) * x 0 ^ 2 + (2 * (a 1 + b 1) * x 1 - (p + q) * x 1 ^ 2) + (2 * (a 2 + b 2) * x 2 - (p + q) * x 2 ^ 2) = 2 * a 0 * x 0 - p * x 0 ^ 2 + (2 * a 1 * x 1 - p * x 1 ^ 2) + (2 * a 2 * x 2 - p * x 2 ^ 2) + (2 * b 0 * x 0 - q * x 0 ^ 2 + (2 * b 1 * x 1 - q * x 1 ^ 2) + (2 * b 2 * x 2 - q * x 2 ^ 2)) -/ ring
theorem Ex_o1 (h : 0.1 ≤ T 3) (k : 0.1 ≤ U 3) :
    Ex (o1 R T * o1 R U) = T 4 * U 4 * gint (T 3 + U 3) (∑ d ∈ range 3, (T d + U d) ^ 2) :=
  (((hasInt_ge3 (p := T 3 + U 3) (by linarith) (fun d => T d + U d) R).smul (T 4 * U 4)).congr
    (fun x => by rw [mul_ap, o1_ap h, o1_ap k, ge3_mul]; ring) (by rw [sum_range, gint])).2

theorem inner_ge3 {p : ℝ} (hp : 0 < p) (q u : ℝ) (a b R y : P3) :
    HasInt (fun x => ge3 q b (y - R) * (ge3 p (fun d => a d + u * (y d - R d)) (x - R) / wt x ^ 2))
      (gint p (∑ d, a d ^ 2) * ge3 (q - u ^ 2 / p) (fun d => b d + u / p * a d) (y - R)) := by
  refine ((hasInt_ge3 hp _ R).smul _).congr (fun _ => rfl) ?_
  --> ⊢ gint p (∑ d, a d ^ 2) * … = ge3 q b (y - R) * (√(Real.pi / p) ^ 3 * Real.exp ((∑ d, (a d + u * (y d - R d)) ^ 2) / p))
  rw [gint, mul_left_comm, mul_assoc]; congr 1
  --> ⊢ Real.exp ((∑ d, a d ^ 2) / p) * … = ge3 q b (y - R) * …
  simp only [ge3, ← Real.exp_add, Fin.sum_univ_three, Pi.sub_apply]; congr 1; ring

theorem pair_ge3 {p q u : ℝ} (hp : 0 < p) (hq : u ^ 2 < p * q) (a b R : P3) :
    HasInt (fun z : P3 × P3 => (wt z.2 ^ 2)⁻¹ * (ge3 q b (z.2 - R) * (ge3 p (fun d => a d + u * (z.2 d - R d)) (z.1 - R) / wt z.1 ^ 2)))
      (gint p (∑ d, a d ^ 2) * gint (q - u ^ 2 / p) (∑ d, (b d + u / p * a d) ^ 2)) := by
  have A := fun y => (inner_ge3 hp q u a b R y).smul (wt y ^ 2)⁻¹
  --> A : ∀ (y : P3), HasInt (fun x => (wt y ^ 2)⁻¹ * (ge3 q b (y - R) * (ge3 p (fun d => a d + u * (y d - R d)) (x - R) / wt x ^ 2))) ((wt y ^ 2)⁻¹ * (gint p (∑ d, a d ^ 2) * ge3 (q - u ^ 2 / p) (fun d => b d + u / p * a d) (y - R)))
  have B := ((hasInt_ge3 (p := q - u ^ 2 / p) (sub_pos.2 ((div_lt_iff₀' hp).2 hq)) (fun d => b d + u / p * a d) R).smul
    (gint p (∑ d, a d ^ 2))).congr (fun y => (A y).2.trans (by ring)) rfl
  --> B : HasInt (fun y => ∫ (x : P3), (fun x => (wt y ^ 2)⁻¹ * (ge3 q b (y - R) * (ge3 p (fun d => a d + u * (y d - R d)) (x - R) / wt x ^ 2))) x ∂PS.m) (gint p (∑ d, a d ^ 2) * (√(Real.pi / (q - u ^ 2 / p)) ^ 3 * Real.exp ((∑ d, (b d + u / p * a d) ^ 2) / (q - u ^ 2 / p))))
  have nn : ∀ x y : P3, 0 ≤ (wt y ^ 2)⁻¹ * (ge3 q b (y - R) * (ge3 p (fun d => a d + u * (y d - R d)) (x - R) / wt x ^ 2)) := by
    intro x y; unfold ge3; /-> x y : P3  ⊢ 0 ≤ (wt y ^ 2)⁻¹ * (Real.exp (∑ d, (2 * b d * (y - R) d - q * (y - R) d ^ 2)) * (Real.exp (∑ d, (2 * (fun d => a d + u * (y d - R d)) d * (x - R) d - p * (x - R) d ^ 2)) / wt x ^ 2)) -/ positivity
  refine (and_iff_left_of_imp fun I => (integral_prod_symm _ I).trans B.2).2 ?_
  --> ⊢ Integrable … (PS.m.prod PS.m)
  refine (integrable_prod_iff' (Measurable.aestronglyMeasurable (by unfold ge3; fun_prop))).2 ⟨ae_of_all _ fun y => (A y).1, ?_⟩
  --> ⊢ Integrable (fun y => ∫ (x : P3), ‖(wt (x, y).2 ^ 2)⁻¹ * (ge3 q b ((x, y).2 - R) * (ge3 p (fun d => a d + u * ((x, y).2 d - R d)) ((x, y).1 - R) / wt (x, y).1 ^ 2))‖ ∂PS.m) PS.m
  simpa only [Real.norm_of_nonneg (nn _ _)] using B.1

theorem cphi_dec (hF : Facts) {m l : ℕ} (hm : m < NCV + 1) (hl : l < ctn m) (s) : Dec (cphi m s l) := by
  obtain ⟨-, a, b, c, -⟩ := hF.cterms.2.2 m hm l hl
  --> a : 0 ≤ ctp m l 8;  b : ctp m l 8 + 0.1 ≤ ctp m l 3;  c : ctp m l 8 + 0.1 ≤ ctp m l 7
  by_cases h : s = 0 <;> simp [Dec, cphi, h, a, b, c]
theorem cxi_dec (hF : Facts) {m l : ℕ} (hm : m < NCV + 1) (hl : l < ctn m) (s) : Dec (cxi m s l) := by
  obtain ⟨a, b, c⟩ := cphi_dec hF hm hl s
  --> a : 0 ≤ cphi m s l 8;  b : cphi m s l 8 + 0.1 ≤ cphi m s l 3;  c : cphi m s l 8 + 0.1 ≤ cphi m s l 7
  have : 0 < ctA m l := eeA_pos _
  refine ⟨?_, ?_, ?_⟩ <;> simp [cxi] <;> linarith

theorem pairov_int {m s l n r k : ℕ} (h : Dec (cphi m s l)) (h' : Dec (cphi n r k)) {t b : ℝ}
    (hp : 0 < cphi m s l 3 + cphi n r k 3 + t - b)
    (hq : (cphi m s l 8 + cphi n r k 8 + t + b) ^ 2 < (cphi m s l 3 + cphi n r k 3 + t - b) * (cphi m s l 7 + cphi n r k 7 + t - b)) :
    HasInt (fun q => o2 R (cphi m s l) q * o2 R (cphi n r k) q * Real.exp (b * d2 (q.1 + q.2) (R + R) - t * d2 q.1 q.2))
      (pairov m s l n r k t b) := by
  refine ((pair_ge3 hp hq (fun d => cphi m s l d + cphi n r k d) (fun d => cphi m s l (4 + d) + cphi n r k (4 + d)) R).smul
    (cphi m s l 9 * cphi n r k 9)).congr (fun q => ?_) (by simp only [pairov, sum_range]; ring)
  --> q : P3 × P3
  --> ⊢ … = cphi m s l 9 * cphi n r k 9 * ((wt q.2 ^ 2)⁻¹ * (ge3 (cphi m s l 7 + cphi n r k 7 + t - b) (fun d => cphi m s l (4 + ↑d) + cphi n r k (4 + ↑d)) (q.2 - R) * (ge3 (cphi m s l 3 + cphi n r k 3 + t - b) (fun d => cphi m s l ↑d + cphi n r k ↑d + (cphi m s l 8 + cphi n r k 8 + t + b) * (q.2 d - R d)) (q.1 - R) / wt q.1 ^ 2)))
  rw [o2_ap h, o2_ap h']
  --> ⊢ cphi m s l 9 * (ge3 (cphi m s l 3) (fun d => cphi m s l ↑d + cphi m s l 8 * (q.2 d - R d)) (q.1 - R) * ge3 (cphi m s l 7) (fun d => cphi m s l (4 + ↑d)) (q.2 - R) / (wt q.1 * wt q.2)) * (cphi n r k 9 * (ge3 (cphi n r k 3) (fun d => cphi n r k ↑d + cphi n r k 8 * (q.2 d - R d)) (q.1 - R) * ge3 (cphi n r k 7) (fun d => cphi n r k (4 + ↑d)) (q.2 - R) / (wt q.1 * wt q.2))) * … = …
  have : ∀ a b A B C D E F G x y : ℝ, A * B * C * D * E = F * G → a * (A * B / (x * y)) * (b * (C * D / (x * y))) * E = a * b * ((y ^ 2)⁻¹ * (F * (G / x ^ 2))) := by
    intro a b A B C D E F G x y h; /-> hp : 0 < cphi m s l 3 + cphi n r k 3 + t - b✝;  hq : (cphi m s l 8 + cphi n r k 8 + t + b✝) ^ 2 < (cphi m s l 3 + cphi n r k 3 + t - b✝) * (cphi m s l 7 + cphi n r k 7 + t - b✝);  a A B C D E F G x y : ℝ;  h : A * B * C * D * E = F * G -/ linear_combination a * b / x ^ 2 / y ^ 2 * h
  apply this
  simp only [ge3, ← Real.exp_add, Fin.sum_univ_three, Pi.sub_apply, Pi.add_apply, d2]; congr 1; ring

def wsh (t : ℕ) : BM (P3 × P3) := eeC (NLONG + NSC + t) • toBM fun q => Real.exp (-(eeA (NLONG + NSC + t) * d2 q.1 q.2))
theorem wsh_ap (t q) : wsh t q = eeC (NLONG + NSC + t) * Real.exp (-(eeA (NLONG + NSC + t) * d2 q.1 q.2)) := by
  rw [wsh, smul_ap, toBM_ap (Continuous.measurable (by fun_prop)) 1 fun q => ?_]
  --> ⊢ |Real.exp (-(eeA (NLONG + NSC + t) * d2 q.1 q.2))| ≤ 1
  simpa using mul_nonneg (eeA_pos _).le (d2_nonneg ..)
theorem o2_cxi (hF : Facts) {m l : ℕ} (hm : m < NCV + 1) (hl : l < ctn m) (s) : o2 R (cxi m s l) = wsh (ctsc m l) * o2 R (cphi m s l) := by
  ext q
  --> q : P3 × P3  ⊢ (o2 R (cxi m s l)) q = (wsh (ctsc m l) * o2 R (cphi m s l)) q
  rw [mul_ap, o2_ap (cxi_dec hF hm hl s), o2_ap (cphi_dec hF hm hl s), wsh_ap, mul_mul_mul_comm, ← mul_div_assoc (Real.exp _)]
  congr 1
  --> ⊢ cxi m s l 9 = eeC (NLONG + NSC + ctsc m l) * cphi m s l 9
  · simp [cxi, ctC, mul_comm]
  --> ⊢ ge3 (cxi m s l 3) (fun d => cxi m s l ↑d + cxi m s l 8 * (q.2 d - R d)) (q.1 - R) * ge3 (cxi m s l 7) (fun d => cxi m s l (4 + ↑d)) (q.2 - R) / (wt q.1 * wt q.2) = Real.exp (-(eeA (NLONG + NSC + ctsc m l) * d2 q.1 q.2)) * (ge3 (cphi m s l 3) (fun d => cphi m s l ↑d + cphi m s l 8 * (q.2 d - R d)) (q.1 - R) * ge3 (cphi m s l 7) (fun d => cphi m s l (4 + ↑d)) (q.2 - R)) / (wt q.1 * wt q.2)
  · congr 1; simp only [ge3, ← Real.exp_add, Fin.sum_univ_three, d2]; congr 1; simp [cxi, ctA]; ring

/-- A combination of the core's one-particle Gaussians. -/
def orb (R : P3) (c : ℕ → ℝ) : BM P3 := ∑ g ∈ range NCG, c g • o1 R (cgT g)
theorem cgP_ge (g) : 1 ≤ cgP g := by unfold cgP; split_ifs with h; /-> h : 1 < cgP0 g  ⊢ 1 ≤ cgP0 g -/ exacts [h.le, le_rfl]
theorem cgT_ge (g) : 0.1 ≤ cgT g 3 := by simp [cgT]; /-> ⊢ 0.1 ≤ cgP g -/ linarith [cgP_ge g]
theorem Ex_orb (a b : ℕ → ℝ) : Ex (orb R a * orb R b) = ∑ g ∈ range NCG, ∑ h ∈ range NCG, a g * b h * cgS g h := by
  simp only [orb, sum_mul_sum, map_sum, smul_mul_smul_comm, map_smul, smul_eq_mul, Ex_o1 (cgT_ge _) (cgT_ge _), cgS]
theorem cu_norm (hF : Facts) : Ex (orb R cu * orb R cu) = 1 := by
  have := hF.cterms.1
  --> this : 0 < CNORM
  simp only [Ex_orb, cu, div_mul_div_comm, Real.mul_self_sqrt this.le]
  --> ⊢ ∑ x ∈ range NCG, ∑ x_1 ∈ range NCG, cuc x * cuc x_1 / CNORM * cgS x x_1 = 1
  simp only [div_mul_eq_mul_div, ← sum_div]
  --> ⊢ (∑ i ∈ range NCG, ∑ i_1 ∈ range NCG, cuc i * cuc i_1 * cgS i i_1) / CNORM = 1
  exact div_self this.ne'
theorem cv_orth (hF : Facts) (m) : Ex (orb R (cv m) * orb R cu) = 0 := by
  have : orb R (cv m) = orb R (cvc m) - Ex (orb R (cvc m) * orb R cu) • orb R cu := by
    rw [Ex_orb]; /-> ⊢ orb R (cv m) = orb R (cvc m) - (∑ g ∈ range NCG, ∑ h ∈ range NCG, cvc m g * cu h * cgS g h) • orb R cu -/ simp only [orb, cv, sub_smul, sum_sub_distrib, smul_sum, smul_smul]
  rw [this, sub_mul, smul_mul_assoc, map_sub, map_smul, cu_norm hF]; /-> ⊢ Ex (orb R (cvc m) * orb R cu) - Ex (orb R (cvc m) * orb R cu) • 1 = 0 -/ simp

def Xi (R : P3) (m s : ℕ) : BM (P3 × P3) := ∑ l ∈ range (ctn m), o2 R (cxi m s l)
def Yc (R : P3) (m s : ℕ) : BM P3 := ∑ l ∈ range (ctn m), ∑ g ∈ range NCU, o1 R (cy m s l g)
theorem cy_ge (hF : Facts) {m l : ℕ} (hm : m < NCV + 1) (hl : l ∈ range (ctn m)) (s g) : 0.1 ≤ cy m s l g 3 := by
  obtain ⟨a, b, c⟩ := cxi_dec hF hm (mem_range.1 hl) s
  --> a : 0 ≤ cxi m s l 8;  b : cxi m s l 8 + 0.1 ≤ cxi m s l 3;  c : cxi m s l 8 + 0.1 ≤ cxi m s l 7
  have := cgT_ge g
  --> this : 0.1 ≤ cgT g 3
  have : cxi m s l 8 ^ 2 / (cgT g 3 + cxi m s l 3) ≤ cxi m s l 8 := by rw [div_le_iff₀ (by linarith)]; /-> ⊢ cxi m s l 8 ^ 2 ≤ cxi m s l 8 * (cgT g 3 + cxi m s l 3) -/ nlinarith
  simp [cy]; /-> ⊢ 0.1 ≤ cxi m s l 7 - cxi m s l 8 ^ 2 / (cgT g 3 + cxi m s l 3) -/ linarith

theorem Xi_con (hF : Facts) {m : ℕ} (hm : m < NCV + 1) (s y) : ∫ x, orb R cu x * Xi R m s (x, y) ∂PS.m = Yc R m s y := by
  have e : orb R cu = ∑ g ∈ range NCU, cu g • o1 R (cgT g) := (sum_subset (range_subset_range.2 hF.cufew.1) fun g hg hn => by
    --> g : ℕ;  hg : g ∈ range NCG;  hn : g ∉ range NCU  ⊢ cu g • o1 R (cgT g) = 0
    simp [cu, (hF.cufew.2 g (mem_range.1 hg)).resolve_left (by simpa using hn)]).symm
  simp only [e, Xi, Yc, sum_ap, mul_sum]; simp only [sum_mul]
  --> ⊢ ∫ (x : P3), ∑ x_1 ∈ range (ctn m), ∑ i ∈ range NCU, (cu i • o1 R (cgT i)) x * (o2 R (cxi m s x_1)) (x, y) ∂PS.m = ∑ x ∈ range (ctn m), ∑ k ∈ range NCU, (o1 R (cy m s x k)) y
  refine (HasInt.sum _ fun l hl => HasInt.sum _ fun g _ => ?_).2
  --> l : ℕ;  hl : l ∈ range (ctn m);  g : ℕ;  x✝ : g ∈ range NCU
  --> ⊢ HasInt (fun x => (cu g • o1 R (cgT g)) x * (o2 R (cxi m s l)) (x, y)) ((o1 R (cy m s l g)) y)
  have D := cxi_dec hF hm (mem_range.1 hl) s
  --> D : Dec (cxi m s l)
  refine ((inner_ge3 (p := cgT g 3 + cxi m s l 3) (by linarith [cgT_ge g, D.1, D.2.1]) (cxi m s l 7) (cxi m s l 8)
    (fun d => cgT g d + cxi m s l d) (fun d => cxi m s l (4 + d)) R y).smul (cu g * cgT g 4 * cxi m s l 9 / wt y)).congr (fun x => ?_) ?_
  --> x : P3
  --> ⊢ … = cu g * cgT g 4 * cxi m s l 9 / wt y * (ge3 (cxi m s l 7) (fun d => cxi m s l (4 + ↑d)) (y - R) * (ge3 (cgT g 3 + cxi m s l 3) (fun d => cgT g ↑d + cxi m s l ↑d + cxi m s l 8 * (y d - R d)) (x - R) / wt x ^ 2))
  · rw [smul_ap, o1_ap (cgT_ge g), o2_ap D]; simp only [add_assoc (cgT g _)]; rw [ge3_mul]; ring
  --> ⊢ (o1 R (cy m s l g)) y = cu g * cgT g 4 * cxi m s l 9 / wt y * (gint (cgT g 3 + cxi m s l 3) (∑ d, (cgT g ↑d + cxi m s l ↑d) ^ 2) * ge3 (cxi m s l 7 - cxi m s l 8 ^ 2 / (cgT g 3 + cxi m s l 3)) (fun d => cxi m s l (4 + ↑d) + cxi m s l 8 / (cgT g 3 + cxi m s l 3) * (cgT g ↑d + cxi m s l ↑d)) (y - R))
  · rw [o1_ap (cy_ge hF hm hl s g)]; simp [cy, sum_range (n := 3)]; /-> ⊢ cu g * cgT g 4 * cxi m s l 9 * gint (cgT g 3 + cxi m s l 3) (∑ i, (cgT g ↑i + cxi m s l ↑i) ^ 2) * (… / wt y) = cu g * cgT g 4 * cxi m s l 9 / wt y * (gint (cgT g 3 + cxi m s l 3) (∑ i, (cgT g ↑i + cxi m s l ↑i) ^ 2) * ge3 (cxi m s l 7 - cxi m s l 8 ^ 2 / (cgT g 3 + cxi m s l 3)) (fun d => cxi m s l (4 + ↑d) + cxi m s l 8 / (cgT g 3 + cxi m s l 3) * (cgT g ↑d + cxi m s l ↑d)) (y - R)) -/ ring

theorem o2_swap (hF : Facts) {m l : ℕ} (hm : m < NCV + 1) (hl : l < ctn m) (x y) : o2 R (cphi m 1 l) (y, x) = o2 R (cphi m 0 l) (x, y) := by
  rw [o2_ap (cphi_dec hF hm hl _), o2_ap (cphi_dec hF hm hl _), mul_comm (wt _)]
  --> ⊢ cphi m 1 l 9 * (ge3 (cphi m 1 l 3) (fun d => cphi m 1 l ↑d + cphi m 1 l 8 * ((y, x).2 d - R d)) ((y, x).1 - R) * ge3 (cphi m 1 l 7) (fun d => cphi m 1 l (4 + ↑d)) ((y, x).2 - R) / (wt (y, x).2 * wt (y, x).1)) = cphi m 0 l 9 * (ge3 (cphi m 0 l 3) (fun d => cphi m 0 l ↑d + cphi m 0 l 8 * ((x, y).2 d - R d)) ((x, y).1 - R) * ge3 (cphi m 0 l 7) (fun d => cphi m 0 l (4 + ↑d)) ((x, y).2 - R) / (wt (x, y).1 * wt (x, y).2))
  refine congrArg₂ (· * ·) (by simp [cphi]) (congrArg (· / _) ?_)
  --> ⊢ ge3 (cphi m 1 l 3) (fun d => cphi m 1 l ↑d + cphi m 1 l 8 * ((y, x).2 d - R d)) ((y, x).1 - R) * ge3 (cphi m 1 l 7) (fun d => cphi m 1 l (4 + ↑d)) ((y, x).2 - R) = ge3 (cphi m 0 l 3) (fun d => cphi m 0 l ↑d + cphi m 0 l 8 * ((x, y).2 d - R d)) ((x, y).1 - R) * ge3 (cphi m 0 l 7) (fun d => cphi m 0 l (4 + ↑d)) ((x, y).2 - R)
  simp only [ge3, ← Real.exp_add, Fin.sum_univ_three]; congr 1; simp [cphi]; ring
theorem Xi_swap (hF : Facts) {m : ℕ} (hm : m < NCV + 1) (x y) : Xi R m 1 (y, x) = Xi R m 0 (x, y) := by
  simp only [Xi, sum_ap]
  --> ⊢ ∑ k ∈ range (ctn m), (o2 R (cxi m 1 k)) (y, x) = ∑ k ∈ range (ctn m), (o2 R (cxi m 0 k)) (x, y)
  refine sum_congr rfl fun l hl => ?_
  --> l : ℕ;  hl : l ∈ range (ctn m)  ⊢ (o2 R (cxi m 1 l)) (y, x) = (o2 R (cxi m 0 l)) (x, y)
  simp only [o2_cxi hF hm (mem_range.1 hl), mul_ap, o2_swap hF hm (mem_range.1 hl), wsh_ap, d2_comm x y]
theorem Xi_anti (hF : Facts) {m : ℕ} (hm : m < NCV) (h : csame m ≠ 0) (x y) : Xi R m 0 (y, x) = -Xi R m 0 (x, y) := by
  obtain ⟨a, b⟩ := (hF.canti.2 m hm).resolve_left h
  --> a : ctn m % 2 = 0
  --> b : ∀ l < ctn m / 2, ctsc m (ctn m / 2 + l) = ctsc m l ∧ ∀ f < 10, cphi m 0 (ctn m / 2 + l) f = (if f = 9 then -1 else 1) * cphi m 1 l f
  have hm' : m < NCV + 1 := by omega
  rw [Xi, show ctn m = ctn m / 2 + ctn m / 2 by omega, sum_range_add, ← sum_add_distrib, sum_ap, sum_ap, ← sum_neg_distrib]
  --> ⊢ ∑ k ∈ range (ctn m / 2), (o2 R (cxi m 0 k) + o2 R (cxi m 0 (ctn m / 2 + k))) (y, x) = ∑ x_1 ∈ range (ctn m / 2), -(o2 R (cxi m 0 x_1) + o2 R (cxi m 0 (ctn m / 2 + x_1))) (x, y)
  refine sum_congr rfl fun l hl => ?_
  --> l : ℕ;  hl : l ∈ range (ctn m / 2)
  --> ⊢ (o2 R (cxi m 0 l) + o2 R (cxi m 0 (ctn m / 2 + l))) (y, x) = -(o2 R (cxi m 0 l) + o2 R (cxi m 0 (ctn m / 2 + l))) (x, y)
  rw [mem_range] at hl
  --> hl : l < ctn m / 2
  obtain ⟨b, c⟩ := b l hl
  --> b : ctsc m (ctn m / 2 + l) = ctsc m l
  --> c : ∀ f < 10, cphi m 0 (ctn m / 2 + l) f = (if f = 9 then -1 else 1) * cphi m 1 l f
  have : o2 R (cphi m 0 (ctn m / 2 + l)) = -o2 R (cphi m 1 l) := by
    simp only [o2, ge3, Fin.sum_univ_three]; simp [c]
  rw [o2_cxi hF hm' (l := l) (by omega), o2_cxi hF hm' (l := ctn m / 2 + l) (by omega), this, b]
  --> ⊢ (wsh (ctsc m l) * o2 R (cphi m 0 l) + wsh (ctsc m l) * -o2 R (cphi m 1 l)) (y, x) = -(wsh (ctsc m l) * o2 R (cphi m 0 l) + wsh (ctsc m l) * -o2 R (cphi m 1 l)) (x, y)
  simp only [add_ap, mul_ap, neg_ap, o2_swap hF hm' (by omega : l < ctn m), wsh_ap, d2_comm x y]; ring

def corePF (hF : Facts) (R : P3) (m : ℕ) : PF (orb R cu) where
  Ξ := Xi R (min m NCV) 0
  y1 := Yc R (min m NCV) 0
  y2 := Yc R (min m NCV) 1
  h1 := Xi_con hF (by omega) 0
  h2 x := by simp only [← Xi_con hF (by omega : min m NCV < NCV + 1), Xi_swap hF (by omega : min m NCV < NCV + 1)]

theorem Ex_yy (hF : Facts) {m : ℕ} (hm : m < NCV + 1) (s) : Ex (Yc R m s * Yc R m s) = cyy m s := by
  simp only [Yc, sum_mul]; simp only [mul_sum, map_sum]
  --> ⊢ ∑ x ∈ range (ctn m), ∑ x_1 ∈ range NCU, ∑ x_2 ∈ range (ctn m), ∑ x_3 ∈ range NCU, Ex (o1 R (cy m s x x_1) * o1 R (cy m s x_2 x_3)) = cyy m s
  refine sum_congr rfl fun l hl => ?_
  --> l : ℕ;  hl : l ∈ range (ctn m)
  --> ⊢ ∑ x ∈ range NCU, ∑ x_1 ∈ range (ctn m), ∑ x_2 ∈ range NCU, Ex (o1 R (cy m s l x) * o1 R (cy m s x_1 x_2)) = cyy1 m s l
  rw [cyy1, if_pos (mem_range.1 hl)]
  --> ⊢ … = ∑ g ∈ range NCU, ∑ k ∈ range (ctn m), ∑ h ∈ range NCU, cy m s l g 4 * cy m s k h 4 * gint (cy m s l g 3 + cy m s k h 3) (∑ d ∈ range 3, (cy m s l g d + cy m s k h d) ^ 2)
  exact sum_congr rfl fun g _ => sum_congr rfl fun k hk => sum_congr rfl fun h _ => Ex_o1 (cy_ge hF hm hl ..) (cy_ge hF hm hk ..)
theorem Ex_oy (hF : Facts) {m : ℕ} (hm : m < NCV + 1) (s c) : Ex (orb R c * Yc R m s) = ∑ h ∈ range NCG, c h * cyg m s h := by
  simp only [orb, sum_mul, map_sum, smul_mul_assoc, map_smul, smul_eq_mul]
  --> ⊢ ∑ x ∈ range NCG, c x * Ex (o1 R (cgT x) * Yc R m s) = ∑ h ∈ range NCG, c h * cyg m s h
  refine sum_congr rfl fun h _ => congrArg _ ?_
  --> h : ℕ;  x✝ : h ∈ range NCG  ⊢ Ex (o1 R (cgT h) * Yc R m s) = cyg m s h
  simp only [Yc, mul_sum, map_sum]
  --> ⊢ ∑ x ∈ range (ctn m), ∑ x_1 ∈ range NCU, Ex (o1 R (cgT h) * o1 R (cy m s x x_1)) = cyg m s h
  exact sum_congr rfl fun l hl => sum_congr rfl fun g _ => Ex_o1 (cgT_ge _) (cy_ge hF hm hl ..)
theorem Ex_XX (hF : Facts) {m : ℕ} (hm : m < NCV + 1) : Ex (Xi R m 0 * Xi R m 0) =
    ∑ l ∈ range (ctn m), ∑ k ∈ range (ctn m), ctC m l * ctC m k * pairov m 0 l m 0 k (ctA m l + ctA m k) 0 := by
  simp only [Xi, sum_mul_sum, map_sum]
  --> ⊢ ∑ x ∈ range (ctn m), ∑ x_1 ∈ range (ctn m), Ex (o2 R (cxi m 0 x) * o2 R (cxi m 0 x_1)) = …
  refine sum_congr rfl fun l hl => sum_congr rfl fun k hk => ?_
  --> l : ℕ;  hl : l ∈ range (ctn m);  k : ℕ;  hk : k ∈ range (ctn m)
  --> ⊢ Ex (o2 R (cxi m 0 l) * o2 R (cxi m 0 k)) = ctC m l * ctC m k * pairov m 0 l m 0 k (ctA m l + ctA m k) 0
  rw [mem_range] at hl hk
  --> hl : l < ctn m;  hk : k < ctn m
  have D := cphi_dec hF hm hl 0; have E := cphi_dec hF hm hk 0
  --> D : Dec (cphi m 0 l);  E : Dec (cphi m 0 k)
  have : 0 < ctA m l + ctA m k := add_pos (eeA_pos _) (eeA_pos _)
  refine (((pairov_int (R := R) D E (by linarith [D.1, E.1, D.2.1, E.2.1]) ?_).smul _).congr (fun q => ?_) rfl).2
  --> ⊢ (cphi m 0 l 8 + cphi m 0 k 8 + (ctA m l + ctA m k) + 0) ^ 2 < (cphi m 0 l 3 + cphi m 0 k 3 + (ctA m l + ctA m k) - 0) * (cphi m 0 l 7 + cphi m 0 k 7 + (ctA m l + ctA m k) - 0)
  · rw [sq]; /-> ⊢ … * (cphi m 0 l 8 + cphi m 0 k 8 + (ctA m l + ctA m k) + 0) < … -/ exact mul_lt_mul'' (by linarith [D.2.1, E.2.1]) (by linarith [D.2.2, E.2.2]) (by linarith [D.1, E.1]) (by linarith [D.1, E.1])
  --> q : P3 × P3
  --> ⊢ … q = ctC m l * ctC m k * ((o2 R (cphi m 0 l)) q * (o2 R (cphi m 0 k)) q * Real.exp (0 * d2 (q.1 + q.2) (R + R) - (ctA m l + ctA m k) * d2 q.1 q.2))
  · simp only [o2_cxi hF hm hl, o2_cxi hF hm hk, mul_ap, wsh_ap, ctC, ctA, zero_mul, zero_sub, add_mul, neg_add, Real.exp_add]; /-> ⊢ eeC (NLONG + NSC + ctsc m l) * Real.exp (-(eeA (NLONG + NSC + ctsc m l) * d2 q.1 q.2)) * (o2 R (cphi m 0 l)) q * (eeC (NLONG + NSC + ctsc m k) * Real.exp (-(eeA (NLONG + NSC + ctsc m k) * d2 q.1 q.2)) * (o2 R (cphi m 0 k)) q) = eeC (NLONG + NSC + ctsc m l) * eeC (NLONG + NSC + ctsc m k) * (… * (Real.exp (-(eeA (NLONG + NSC + ctsc m l) * d2 q.1 q.2)) * Real.exp (-(eeA (NLONG + NSC + ctsc m k) * d2 q.1 q.2)))) -/ ring

variable {ι : Type} [Fintype ι] [DecidableEq ι] {S : Finset ι} {F : BM (ι → P3)}

theorem one_core (hF : Facts) (hS : Anti S F) (hC : Anti Sᶜ F) (R : P3) :
    ∑ i ∈ range (NCV + 3), cwt i * DM univ F (orb R (cvec i)) (orb R (cvec i)) + CCORE * Ex (F * F) ≤
      coreQ S NCV (fun m => Xi R m 0) csame F := by
  have hc := cu_norm (R := R) hF
  --> hc : Ex (orb R cu * orb R cu) = 1
  have vv : ∀ m, Ex (orb R (cv m) * orb R (cv m)) = cvv m := fun m => Ex_orb ..
  have ξ : ∀ m ≤ NCV, (corePF hF R m).ξ = cxx m := fun m h => by
    --> m : ℕ;  h : m ≤ NCV  ⊢ (corePF hF R m).ξ = cxx m
    simp only [PF.ξ, corePF, min_eq_left h]; /-> ⊢ Ex (orb R cu * Yc R m 0) = cxx m -/ exact Ex_oy hF (by omega) ..
  have N : ∀ m ≤ NCV, (corePF hF R m).N = cN m := fun m h => by
    --> m : ℕ;  h : m ≤ NCV  ⊢ (corePF hF R m).N = cN m
    rw [PF.N, ξ m h]; /-> ⊢ Ex ((corePF hF R m).Ξ * (corePF hF R m).Ξ) - Ex ((corePF hF R m).y1 * (corePF hF R m).y1) - Ex ((corePF hF R m).y2 * (corePF hF R m).y2) + cxx m ^ 2 = cN m -/ simp only [corePF, min_eq_left h, Ex_yy hF (Nat.lt_succ_of_le h), Ex_XX hF (Nat.lt_succ_of_le h), cN]
  have δ : ∀ m ≤ NCV, ∀ s (y : BM P3), y = Yc R (min m NCV) s → Ex (orb R cu * y) = (corePF hF R m).ξ → ∀ f u : ℝ,
      Ex ((f • (y - (corePF hF R m).ξ • orb R cu) - u • orb R (cv m)) * (f • (y - (corePF hF R m).ξ • orb R cu) - u • orb R (cv m))) = cdelta m s f u := by
    rintro m h s y rfl e f u
    --> m : ℕ;  h : m ≤ NCV;  s : ℕ;  e : Ex (orb R cu * Yc R (min m NCV) s) = (corePF hF R m).ξ;  f u : ℝ
    --> ⊢ Ex ((f • (Yc R (min m NCV) s - (corePF hF R m).ξ • orb R cu) - u • orb R (cv m)) * (f • (Yc R (min m NCV) s - (corePF hF R m).ξ • orb R cu) - u • orb R (cv m))) = cdelta m s f u
    rw [ξ m h, min_eq_left h] at e ⊢
    --> e : Ex (orb R cu * Yc R m s) = cxx m
    --> ⊢ Ex ((f • (Yc R m s - cxx m • orb R cu) - u • orb R (cv m)) * (f • (Yc R m s - cxx m • orb R cu) - u • orb R (cv m))) = cdelta m s f u
    simp only [sub_mul, mul_sub, smul_mul_assoc, mul_smul_comm, map_sub, map_smul, smul_eq_mul, mul_comm (Yc _ _ _) (orb _ _), e, hc, vv,
      mul_comm (orb R cu) (orb R (cv m)), cv_orth hF, Ex_yy hF (Nat.lt_succ_of_le h), Ex_oy hF (Nat.lt_succ_of_le h) s (cv m), cdelta]
    --> ⊢ f * (f * cyy m s) - f * (f * (cxx m * cxx m)) - f * (u * ∑ h ∈ range NCG, cv m h * cyg m s h) - (f * (cxx m * (f * cxx m)) - f * (cxx m * (f * (cxx m * 1))) - f * (cxx m * (u * 0))) - (u * (f * ∑ h ∈ range NCG, cv m h * cyg m s h) - u * (f * (cxx m * 0)) - u * (u * cvv m)) = f ^ 2 * cyy m s - f ^ 2 * cxx m ^ 2 - 2 * f * u * ∑ h ∈ range NCG, cv m h * cyg m s h + u ^ 2 * cvv m
    ring
  obtain ⟨b1, b2, b3, b4, b5, b6⟩ := hF.cbudget
  --> b1 : ∀ m < NCV, 0 < cpar m 0 ∧ cvv m ≤ cpar m 0 ∧ 0 < cpar m 2 ∧ 0 ≤ ckap m;  b2 : 0 < cpar NCV 0
  --> b3 : CLAM ^ 2 ≤ cpar NCV 0;  b4 : 0 < cpar NCV 2
  --> b5 : CGAIN + CY + (CTT ^ 2 + cvv NCV) + ∑ m ∈ range NCV, cpar m 0 / cf m ≤ CLIFT
  --> b6 : CGAIN + CY + 2 * (CTT ^ 2 + cvv NCV) + cpar NCV 0 ≤ 2 * CLIFT
  have := core_bound hS hC hc NCV (corePF hF R) csame (fun m => orb R (cv m)) cf (cpar · 0) (cpar · 1) (cpar · 2) ckap CLAM CTT CLIFT CGAIN CY
    (CTT ^ 2 + cvv NCV) (fun m => by simp [cf]) (fun m h k => by simpa only [corePF, min_eq_left h.le] using Xi_anti hF h k)
    (fun m h => by rw [N m h.le, ckap]) (fun m h => ⟨cv_orth hF m, by simpa only [vv] using b1 m h⟩) ⟨b2, b3, b4⟩
    (by rw [ξ _ le_rfl, N _ le_rfl, CGAIN]) (by simp only [vv, CY])
    (by simp only [add_mul, mul_add, smul_mul_assoc, mul_smul_comm, map_add, map_smul, smul_eq_mul, hc, vv,
      mul_comm (orb R cu) (orb R (cv _)), cv_orth hF]; ring) b5 b6
  refine le_trans (le_of_eq (congrArg₂ _ ?_ (congrArg (· * _) ?_))) (this.trans (le_of_eq ?_))
  --> ⊢ … = ∑ m ∈ range NCV, ckap m / cf m * DM univ F (orb R (cv m)) (orb R (cv m)) + CLIFT * DM univ F (orb R cu) (orb R cu) + DM univ F (CTT • orb R cu + orb R (cv NCV)) (CTT • orb R cu + orb R (cv NCV)) - DM univ F (CTT • orb R cu - orb R (cv NCV)) (CTT • orb R cu - orb R (cv NCV))
  · have a0 : cvec NCV = cu := by ext g; /-> g : ℕ  ⊢ cvec NCV g = cu g -/ simp [cvec]
    have a1 : orb R (cvec (NCV + 1)) = CTT • orb R cu + orb R (cv NCV) := by simp [orb, cvec, add_smul, sum_add_distrib, smul_sum, smul_smul]
    have a2 : orb R (cvec (NCV + 2)) = CTT • orb R cu - orb R (cv NCV) := by simp [orb, cvec, sub_smul, smul_sum, smul_smul]
    rw [sum_range_succ, sum_range_succ, sum_range_succ, a0, a1, a2, sum_congr rfl (g := fun m => ckap m / cf m * DM univ F (orb R (cv m)) (orb R (cv m)))]
    --> ⊢ … + cwt NCV * DM univ F (orb R cu) (orb R cu) + cwt (NCV + 1) * … + cwt (NCV + 2) * … = ∑ m ∈ range NCV, ckap m / cf m * DM univ F (orb R (cv m)) (orb R (cv m)) + CLIFT * DM univ F (orb R cu) (orb R cu) + DM univ F (CTT • orb R cu + orb R (cv NCV)) (CTT • orb R cu + orb R (cv NCV)) - DM univ F (CTT • orb R cu - orb R (cv NCV)) (CTT • orb R cu - orb R (cv NCV))
    · simp [cwt, sub_eq_add_neg]
    --> ⊢ ∀ x ∈ range NCV, cwt x * DM univ F (orb R (cvec x)) (orb R (cvec x)) = ckap x / cf x * DM univ F (orb R (cv x)) (orb R (cv x))
    · intro m h; /-> m : ℕ;  h : m ∈ range NCV  ⊢ cwt m * DM univ F (orb R (cvec m)) (orb R (cvec m)) = ckap m / cf m * DM univ F (orb R (cv m)) (orb R (cv m)) -/ rw [cwt, if_pos (mem_range.1 h), show cvec m = cv m from funext fun g => if_pos (mem_range.1 h)]
  · rw [δ _ le_rfl 0 (corePF hF R NCV).y1 rfl rfl, δ _ le_rfl 1 (corePF hF R NCV).y2 rfl (PF.ξ2 _), CCORE]
    exact congrArg _ (sum_congr rfl fun m h => by rw [δ m (mem_range.1 h).le 0 (corePF hF R m).y1 rfl rfl])
  --> ⊢ coreQ S NCV (fun m => (corePF hF R m).Ξ) csame F = coreQ S NCV (fun m => Xi R m 0) csame F
  · simp only [coreQ, corePF, min_self]
    --> ⊢ (QF S Sᶜ (Xi R NCV 0) F + ∑ m ∈ range NCV, if csame m = 0 then QF S Sᶜ (Xi R (min m NCV) 0) F + QF Sᶜ S (Xi R (min m NCV) 0) F else (QF S S (Xi R (min m NCV) 0) F + QF Sᶜ Sᶜ (Xi R (min m NCV) 0) F) / 2) = QF S Sᶜ (Xi R NCV 0) F + ∑ x ∈ range NCV, if csame x = 0 then QF S Sᶜ (Xi R x 0) F + QF Sᶜ S (Xi R x 0) F else (QF S S (Xi R x 0) F + QF Sᶜ Sᶜ (Xi R x 0) F) / 2
    exact congrArg _ (sum_congr rfl fun m h => by rw [min_eq_left (mem_range.1 h).le])

def coreP (k : ℕ) : P3 := fun d => coreR k d

theorem leak (hF : Facts) (q : P3) (a : ℕ → ℝ) :
    (∑ k ∈ range 30, a k) * ∑ k ∈ range 30, a k ≤ ∑ k ∈ range 30, a k * a k * (1 + CLEAK * Real.exp (CWIN * d2 q (coreP k + coreP k))) := by
  obtain ⟨M, hM⟩ : ∃ M : ℕ → ℕ → ℝ, ∀ k j, M k j = a k * a k * ((if j = k then 1 else 0) +
    (if j = k then 0 else Real.exp (-(CWIN * d2 (coreP k) (coreP j)))) * Real.exp (CWIN * d2 q (coreP k + coreP k))) := ⟨_, fun _ _ => rfl⟩
  have : ∀ k j, a k * a j ≤ M k j / 2 + M j k / 2 := fun k j => by
    --> k j : ℕ  ⊢ a k * a j ≤ M k j / 2 + M j k / 2
    rw [hM, hM]
    --> ⊢ a k * a j ≤ a k * a k * ((if j = k then 1 else 0) + (if j = k then 0 else Real.exp (-(CWIN * d2 (coreP k) (coreP j)))) * Real.exp (CWIN * d2 q (coreP k + coreP k))) / 2 + a j * a j * ((if k = j then 1 else 0) + (if k = j then 0 else Real.exp (-(CWIN * d2 (coreP j) (coreP k)))) * Real.exp (CWIN * d2 q (coreP j + coreP j))) / 2
    by_cases h : j = k
    --> h : j = k
    · simp [h]
    --> h : ¬j = k
    simp only [h, Ne.symm h, if_false, zero_add, ← Real.exp_add]
    --> ⊢ a k * a j ≤ a k * a k * Real.exp (-(CWIN * d2 (coreP k) (coreP j)) + CWIN * d2 q (coreP k + coreP k)) / 2 + a j * a j * Real.exp (-(CWIN * d2 (coreP j) (coreP k)) + CWIN * d2 q (coreP j + coreP j)) / 2
    have : 0 ≤ (-(CWIN * d2 (coreP k) (coreP j)) + CWIN * d2 q (coreP k + coreP k)) + (-(CWIN * d2 (coreP j) (coreP k)) + CWIN * d2 q (coreP j + coreP j)) := by
      refine (mul_nonneg (mul_nonneg zero_le_two hF.cterms.2.1) (d2_nonneg q (coreP k + coreP j))).trans (le_of_eq ?_)
      --> ⊢ 2 * CWIN * d2 q (coreP k + coreP j) = …
      simp only [d2, Fin.sum_univ_three, Pi.add_apply]; ring
    have b := mul_le_mul_of_nonneg_left (Real.exp_le_exp.2 (neg_le_iff_add_nonneg'.2 this)) (mul_self_nonneg (a j))
    --> b : a j * a j * Real.exp (-(-(CWIN * d2 (coreP k) (coreP j)) + CWIN * d2 q (coreP k + coreP k))) ≤ a j * a j * Real.exp (-(CWIN * d2 (coreP j) (coreP k)) + CWIN * d2 q (coreP j + coreP j))
    have c := amgm (a k) (-a j) (Real.exp_pos (-(CWIN * d2 (coreP k) (coreP j)) + CWIN * d2 q (coreP k + coreP k)))
    --> c : -(Real.exp (-(CWIN * d2 (coreP k) (coreP j)) + CWIN * d2 q (coreP k + coreP k)) * a k ^ 2) - (-a j) ^ 2 / Real.exp (-(CWIN * d2 (coreP k) (coreP j)) + CWIN * d2 q (coreP k + coreP k)) ≤ 2 * (-a j * a k)
    rw [Real.exp_neg] at b; rw [div_eq_mul_inv] at c
    --> b : a j * a j * (Real.exp …)⁻¹ ≤ …;  c : … - (-a j) ^ 2 * (Real.exp …)⁻¹ ≤ 2 * (-a j * a k)
    linarith
  rw [sum_mul_sum]
  --> ⊢ ∑ i ∈ range 30, ∑ j ∈ range 30, a i * a j ≤ …
  refine (sum_le_sum fun k _ => sum_le_sum fun j _ => this k j).trans ?_
  --> ⊢ ∑ i ∈ range 30, ∑ i_1 ∈ range 30, (M i i_1 / 2 + M i_1 i / 2) ≤ …
  simp only [sum_add_distrib]
  --> ⊢ ∑ x ∈ range 30, ∑ x_1 ∈ range 30, M x x_1 / 2 + ∑ x ∈ range 30, ∑ x_1 ∈ range 30, M x_1 x / 2 ≤ …
  rw [sum_comm (f := fun k j => M j k / 2)]
  --> ⊢ … + ∑ y ∈ range 30, ∑ x ∈ range 30, M y x / 2 ≤ …
  simp only [← sum_add_distrib, add_halves]
  --> ⊢ ∑ x ∈ range 30, ∑ x_1 ∈ range 30, M x x_1 ≤ …
  refine sum_le_sum fun k hk => ?_
  --> k : ℕ;  hk : k ∈ range 30
  --> ⊢ ∑ x ∈ range 30, M k x ≤ a k * a k * (1 + CLEAK * Real.exp (CWIN * d2 q (coreP k + coreP k)))
  simp only [hM, ← mul_sum, sum_add_distrib, ← sum_mul, sum_ite_eq', hk, if_true]
  --> ⊢ a k * a k * (1 + (∑ i ∈ range 30, if i = k then 0 else Real.exp (-(CWIN * d2 (coreP k) (coreP i)))) * …) ≤ a k * a k * (1 + CLEAK * Real.exp (CWIN * d2 q (coreP k + coreP k)))
  refine mul_le_mul_of_nonneg_left (add_le_add le_rfl (mul_le_mul_of_nonneg_right ?_ (Real.exp_pos _).le)) (mul_self_nonneg _)
  --> ⊢ (∑ i ∈ range 30, if i = k then 0 else Real.exp (-(CWIN * d2 (coreP k) (coreP i)))) ≤ CLEAK
  simpa only [cleak, sum_range (n := 3), d2, coreP] using hF.cgram.1 k (mem_range.1 hk)

def Ph (R : P3) (m s t : ℕ) : BM (P3 × P3) := ∑ l ∈ range (ctn m), if ctsc m l = t then o2 R (cphi m s l) else 0

theorem cgram_int (hF : Facts) {m n : ℕ} (hm : m < NCV + 1) (hn : n < NCV + 1) (s r) :
    HasInt (fun q => ∑ t ∈ range NSHORT, Ph R m s t q * (Ph R n r t q * wsh t q * (1 + CLEAK * Real.exp (CWIN * d2 (q.1 + q.2) (R + R)))))
      (cgram m s n r) := by
  have ap : ∀ m s t q, Ph R m s t q = ∑ l ∈ range (ctn m), if ctsc m l = t then o2 R (cphi m s l) q else 0 := fun m s t q => by
    --> hm : m✝ < NCV + 1;  t : ℕ;  q : P3 × P3
    --> ⊢ (Ph R m s t) q = ∑ l ∈ range (ctn m), if ctsc m l = t then (o2 R (cphi m s l)) q else 0
    rw [Ph, sum_ap]; /-> ⊢ ∑ k ∈ range (ctn m), (if ctsc m k = t then o2 R (cphi m s k) else 0) q = … -/ exact sum_congr rfl fun _ _ => by split <;> rfl
  simp only [ap, sum_fiber _ _ _ fun l hl => (hF.cterms.2.2 m hm l (mem_range.1 hl)).1]
  --> ⊢ HasInt (fun q => ∑ k ∈ range (ctn m), (o2 R (cphi m s k)) q * ((∑ l ∈ range (ctn n), if ctsc n l = ctsc m k then (o2 R (cphi n r l)) q else 0) * (wsh (ctsc m k)) q * …)) (cgram m s n r)
  simp only [sum_mul, mul_sum]
  --> ⊢ HasInt (fun q => ∑ x ∈ range (ctn m), ∑ i ∈ range (ctn n), (o2 R (cphi m s x)) q * ((if ctsc n i = ctsc m x then (o2 R (cphi n r i)) q else 0) * (wsh (ctsc m x)) q * …)) (cgram m s n r)
  refine HasInt.sum _ fun l hl => HasInt.sum _ fun k hk => ?_
  --> l : ℕ;  hl : l ∈ range (ctn m);  k : ℕ;  hk : k ∈ range (ctn n)
  --> ⊢ HasInt (fun q => (o2 R (cphi m s l)) q * ((if ctsc n k = ctsc m l then (o2 R (cphi n r k)) q else 0) * (wsh (ctsc m l)) q * …)) (if ctsc m l = ctsc n k then ctC m l * (pairov m s l n r k (ctA m l) 0 + CLEAK * pairov m s l n r k (ctA m l) CWIN) else 0)
  rw [mem_range] at hl hk
  --> hl : l < ctn m;  hk : k < ctn n
  by_cases h : ctsc m l = ctsc n k
  swap; /-> h : ¬ctsc m l = ctsc n k -/ simp [h, Ne.symm h, HasInt]
  --> h : ctsc m l = ctsc n k
  have D := cphi_dec hF hm hl s; have E := cphi_dec hF hn hk r
  --> D : Dec (cphi m s l);  E : Dec (cphi n r k)
  have t0 : 0 < ctA m l := eeA_pos _
  have pd : ∀ m < NCV + 1, ∀ l < ctn m, ∀ s, 0 < 2 * cphi m s l 3 + ctA m l - CWIN ∧ ∀ x : ℝ,
      0 < (2 * cphi m s l 3 + ctA m l - CWIN) * x ^ 2 - 2 * (2 * cphi m s l 8 + ctA m l + CWIN) * x + (2 * cphi m s l 7 + ctA m l - CWIN) := by
    intro m hm l hl s
    --> hm✝ : m✝ < NCV + 1;  hl✝ : l✝ < ctn m✝;  h : ctsc m✝ l✝ = ctsc n k;  D : Dec (cphi m✝ s✝ l✝)
    --> t0 : 0 < ctA m✝ l✝
    obtain ⟨-, -, -, -, a, b⟩ := hF.cterms.2.2 m hm l hl
    --> a : 0 < 2 * ctp m l 3 + ctA m l - CWIN
    --> b : (2 * ctp m l 8 + ctA m l + CWIN) ^ 2 < (2 * ctp m l 3 + ctA m l - CWIN) * (2 * ctp m l 7 + ctA m l - CWIN)
    have c := pos_of_mul_pos_right ((sq_nonneg _).trans_lt b) a.le
    --> c : 0 < 2 * ctp m l 7 + ctA m l - CWIN
    have k : ∀ p q u x : ℝ, 0 < p → u ^ 2 < p * q → 0 < p * x ^ 2 - 2 * u * x + q := fun p q u x hp hq =>
      pos_of_mul_pos_right (by nlinarith [sq_nonneg (p * x - u)]) hp.le
    by_cases h : s = 0 <;> simp only [cphi, h, true_or, false_or, if_true, le_refl, Nat.reduceLeDiff, if_false]
    --> h : s = 0
    --> ⊢ 0 < 2 * ctp m l 3 + ctA m l - CWIN ∧ ∀ (x : ℝ), 0 < (2 * ctp m l 3 + ctA m l - CWIN) * x ^ 2 - 2 * (2 * ctp m l 8 + ctA m l + CWIN) * x + (2 * ctp m l 7 + ctA m l - CWIN)
    exacts [⟨a, fun x => k _ _ _ x a b⟩, ⟨c, fun x => k _ _ _ x c (by linarith)⟩]
  obtain ⟨p1, q1⟩ := pd m hm l hl s
  --> p1 : 0 < 2 * cphi m s l 3 + ctA m l - CWIN
  --> q1 : ∀ (x : ℝ), 0 < (2 * cphi m s l 3 + ctA m l - CWIN) * x ^ 2 - 2 * (2 * cphi m s l 8 + ctA m l + CWIN) * x + (2 * cphi m s l 7 + ctA m l - CWIN)
  obtain ⟨p2, q2⟩ := pd n hn k hk r
  --> p2 : 0 < 2 * cphi n r k 3 + ctA n k - CWIN
  --> q2 : ∀ (x : ℝ), 0 < (2 * cphi n r k 3 + ctA n k - CWIN) * x ^ 2 - 2 * (2 * cphi n r k 8 + ctA n k + CWIN) * x + (2 * cphi n r k 7 + ctA n k - CWIN)
  rw [show ctA n k = ctA m l by rw [ctA, ctA, h]] at p2 q2
  --> p2 : 0 < 2 * cphi n r k 3 + ctA m l - CWIN
  --> q2 : ∀ (x : ℝ), 0 < (2 * cphi n r k 3 + ctA m l - CWIN) * x ^ 2 - 2 * (2 * cphi n r k 8 + ctA m l + CWIN) * x + (2 * cphi n r k 7 + ctA m l - CWIN)
  have hp : 0 < cphi m s l 3 + cphi n r k 3 + ctA m l - CWIN := by linarith
  rw [if_pos h]
  --> ⊢ HasInt … (ctC m l * …)
  refine (((pairov_int (R := R) D E (by linarith [D.1, E.1, D.2.1, E.2.1]) ?_).add ((pairov_int (R := R) D E hp ?_).smul _)).smul _).congr (fun q => ?_) rfl
  --> ⊢ (cphi m s l 8 + cphi n r k 8 + ctA m l + 0) ^ 2 < (cphi m s l 3 + cphi n r k 3 + ctA m l - 0) * (cphi m s l 7 + cphi n r k 7 + ctA m l - 0)
  · rw [sq]; /-> ⊢ … * (cphi m s l 8 + cphi n r k 8 + ctA m l + 0) < … -/ exact mul_lt_mul'' (by linarith [D.2.1, E.2.1]) (by linarith [D.2.2, E.2.2]) (by linarith [D.1, E.1]) (by linarith [D.1, E.1])
  --> ⊢ (cphi m s l 8 + cphi n r k 8 + ctA m l + CWIN) ^ 2 < (cphi m s l 3 + cphi n r k 3 + ctA m l - CWIN) * (cphi m s l 7 + cphi n r k 7 + ctA m l - CWIN)
  · obtain ⟨x, hx⟩ : ∃ x, cphi m s l 8 + cphi n r k 8 + ctA m l + CWIN = x * (cphi m s l 3 + cphi n r k 3 + ctA m l - CWIN) := ⟨_, (div_mul_cancel₀ _ hp.ne').symm⟩
    have : x * (cphi m s l 8 + cphi n r k 8 + ctA m l + CWIN) < cphi m s l 7 + cphi n r k 7 + ctA m l - CWIN := by
      linarith [q1 x, q2 x, congrArg (x * ·) hx]
    exact lt_of_eq_of_lt (by rw [hx]; ring) (mul_lt_mul_of_pos_left this hp)
  --> q : P3 × P3
  --> ⊢ … = ctC m l * ((o2 R (cphi m s l)) q * (o2 R (cphi n r k)) q * Real.exp (0 * d2 (q.1 + q.2) (R + R) - ctA m l * d2 q.1 q.2) + CLEAK * ((o2 R (cphi m s l)) q * (o2 R (cphi n r k)) q * Real.exp (CWIN * d2 (q.1 + q.2) (R + R) - ctA m l * d2 q.1 q.2)))
  · simp only [if_pos h.symm, wsh_ap, ctC, ctA, zero_mul, sub_eq_add_neg, Real.exp_add, Real.exp_zero]; /-> ⊢ (o2 R (cphi m s l)) q * ((o2 R (cphi n r k)) q * (eeC (NLONG + NSC + ctsc m l) * Real.exp (-(eeA (NLONG + NSC + ctsc m l) * d2 q.1 q.2))) * …) = eeC (NLONG + NSC + ctsc m l) * (… * (1 * Real.exp (-(eeA (NLONG + NSC + ctsc m l) * d2 q.1 q.2))) + CLEAK * (… * (Real.exp (CWIN * d2 (q.1 + q.2) (R + R)) * Real.exp (-(eeA (NLONG + NSC + ctsc m l) * d2 q.1 q.2))))) -/ ring

def wshort : BM (P3 × P3) := ∑ t ∈ range NSHORT, wsh t

theorem bessel (hF : Facts) {c : ℕ} (hc : c < 2) (f : BM (P3 × P3)) :
    ∑ k ∈ range 30, ∑ i ∈ range ((NCV + 1) * 2), (cact c (i / 2) (i % 2) * Ex (Xi (coreP k) (i / 2) (i % 2) * f)) ^ 2 ≤ Ex (wshort * (f * f)) := by
  obtain ⟨α, hα⟩ : ∃ α : ℕ → ℕ → ℝ, ∀ k i, cact c (i / 2) (i % 2) * Ex (Xi (coreP k) (i / 2) (i % 2) * f) = α k i := ⟨_, fun _ _ => rfl⟩
  obtain ⟨G, hG⟩ : ∃ G : ℕ → ℕ → BM (P3 × P3), ∀ k t,
    G k t = ∑ i ∈ range ((NCV + 1) * 2), (α k i * cact c (i / 2) (i % 2)) • Ph (coreP k) (i / 2) (i % 2) t := ⟨_, fun _ _ => rfl⟩
  have lt : ∀ i ∈ range ((NCV + 1) * 2), i / 2 < NCV + 1 := fun i h => by rw [mem_range] at h; /-> i : ℕ;  h : i < (NCV + 1) * 2  ⊢ i / 2 < NCV + 1 -/ omega
  have w0 : ∀ t q, 0 ≤ wsh t q := fun t q => by rw [wsh_ap]; /-> t : ℕ;  q : P3 × P3  ⊢ 0 ≤ eeC (NLONG + NSC + t) * Real.exp (-(eeA (NLONG + NSC + t) * d2 q.1 q.2)) -/ exact (mul_pos (eeC_pos _) (Real.exp_pos _)).le
  have A : Ex ((∑ t ∈ range NSHORT, wsh t * ∑ k ∈ range 30, G k t) * f) = ∑ k ∈ range 30, ∑ i ∈ range ((NCV + 1) * 2), α k i ^ 2 := by
    simp only [hG, mul_sum]
    --> ⊢ Ex ((∑ x ∈ range NSHORT, ∑ x_1 ∈ range 30, ∑ i ∈ range ((NCV + 1) * 2), wsh x * (α x_1 i * cact c (i / 2) (i % 2)) • Ph (coreP x_1) (i / 2) (i % 2) x) * f) = …
    rw [sum_comm, sum_mul, map_sum]; refine sum_congr rfl fun k _ => ?_
    --> k : ℕ;  x✝ : k ∈ range 30
    --> ⊢ Ex ((∑ x ∈ range NSHORT, ∑ i ∈ range ((NCV + 1) * 2), wsh x * (α k i * cact c (i / 2) (i % 2)) • Ph (coreP k) (i / 2) (i % 2) x) * f) = …
    rw [sum_comm, sum_mul, map_sum]; refine sum_congr rfl fun i hi => ?_
    --> i : ℕ;  hi : i ∈ range ((NCV + 1) * 2)  ⊢ Ex ((∑ x ∈ range NSHORT, …) * f) = α k i ^ 2
    have : ∑ t ∈ range NSHORT, wsh t * Ph (coreP k) (i / 2) (i % 2) t = Xi (coreP k) (i / 2) (i % 2) := by
      simp only [Ph, mul_sum]; rw [sum_comm]
      --> ⊢ (∑ y ∈ range (ctn (i / 2)), ∑ x ∈ range NSHORT, wsh x * if ctsc (i / 2) y = x then o2 (coreP k) (cphi (i / 2) (i % 2) y) else 0) = Xi (coreP k) (i / 2) (i % 2)
      exact sum_congr rfl fun l hl => by simp [(hF.cterms.2.2 _ (lt i hi) l (mem_range.1 hl)).1, o2_cxi hF (lt i hi) (mem_range.1 hl)]
    simp only [mul_smul_comm, ← smul_sum, this, smul_mul_assoc, map_smul, smul_eq_mul, mul_assoc, hα, sq]
  have I := HasInt.sum (range 30) fun k _ => HasInt.sum _ fun i hi => HasInt.sum _ fun j hj =>
    ((cgram_int (R := coreP k) hF (lt i hi) (lt j hj) (i % 2) (j % 2)).smul (cact c (i / 2) (i % 2) * cact c (j / 2) (j % 2))).smul (α k i * α k j)
  have B : Ex (∑ t ∈ range NSHORT, wsh t * ((∑ k ∈ range 30, G k t) * ∑ k ∈ range 30, G k t)) ≤ ∑ k ∈ range 30, ∑ i ∈ range ((NCV + 1) * 2), α k i ^ 2 := by
    refine ((integral_mono (BM.int _ _) I.1 fun q => ?_).trans I.2.le).trans (sum_le_sum fun k _ => ?_)
    --> q : P3 × P3
    --> ⊢ … q ≤ ∑ k ∈ range 30, ∑ k_1 ∈ range ((NCV + 1) * 2), ∑ k_2 ∈ range ((NCV + 1) * 2), α k k_1 * α k k_2 * (cact c (k_1 / 2) (k_1 % 2) * cact c (k_2 / 2) (k_2 % 2) * ∑ t ∈ range NSHORT, (Ph (coreP k) (k_1 / 2) (k_1 % 2) t) q * ((Ph (coreP k) (k_2 / 2) (k_2 % 2) t) q * (wsh t) q * (1 + CLEAK * Real.exp (CWIN * d2 (q.1 + q.2) (coreP k + coreP k)))))
    · simp only [sum_ap, mul_ap]
      --> ⊢ ∑ k ∈ range NSHORT, (wsh k) q * ((∑ k_1 ∈ range 30, (G k_1 k) q) * ∑ k_1 ∈ range 30, (G k_1 k) q) ≤ …
      refine (sum_le_sum fun t _ => mul_le_mul_of_nonneg_left (leak hF (q.1 + q.2) _) (w0 t q)).trans (le_of_eq ?_)
      --> ⊢ ∑ i ∈ range NSHORT, (wsh i) q * ∑ k ∈ range 30, (G k i) q * (G k i) q * … = ∑ k ∈ range 30, ∑ k_1 ∈ range ((NCV + 1) * 2), ∑ k_2 ∈ range ((NCV + 1) * 2), α k k_1 * α k k_2 * (cact c (k_1 / 2) (k_1 % 2) * cact c (k_2 / 2) (k_2 % 2) * ∑ t ∈ range NSHORT, (Ph (coreP k) (k_1 / 2) (k_1 % 2) t) q * ((Ph (coreP k) (k_2 / 2) (k_2 % 2) t) q * (wsh t) q * (1 + CLEAK * Real.exp (CWIN * d2 (q.1 + q.2) (coreP k + coreP k)))))
      simp only [hG, sum_ap, smul_ap, sum_mul_sum]; simp only [sum_mul, mul_sum]
      exact sum_comm.trans (sum_congr rfl fun _ _ => sum_comm.trans (sum_congr rfl fun _ _ => sum_comm.trans
        (sum_congr rfl fun _ _ => sum_congr rfl fun _ _ => by ring)))
    --> k : ℕ;  x✝ : k ∈ range 30
    --> ⊢ ∑ k_1 ∈ range ((NCV + 1) * 2), ∑ k_2 ∈ range ((NCV + 1) * 2), α k k_1 * α k k_2 * (cact c (k_1 / 2) (k_1 % 2) * cact c (k_2 / 2) (k_2 % 2) * cgram (k_1 / 2) (k_1 % 2) (k_2 / 2) (k_2 % 2)) ≤ …
    · have := bil_psd (hF.cgram.2 c hc) (α k)
      --> this : 0 ≤ bil ((NCV + 1) * 2) ((NCV + 1) * 2) (fun i j => ↑(if i = j then 1 else 0) - cact c (i / 2) (i % 2) * cact c (j / 2) (j % 2) * cgram (i / 2) (i % 2) (j / 2) (j % 2)) (α k) (α k)
      simp only [Nat.cast_ite, Nat.cast_one, Nat.cast_zero, bil_sub, bil_diag, one_mul] at this
      --> this : 0 ≤ ∑ x ∈ range ((NCV + 1) * 2), α k x ^ 2 - bil ((NCV + 1) * 2) ((NCV + 1) * 2) (fun i j => …) (α k) (α k)
      exact sub_nonneg.1 this
  have C := Ex_mono (f := (2 : ℝ) • ((∑ t ∈ range NSHORT, wsh t * ∑ k ∈ range 30, G k t) * f))
    (g := wshort * (f * f) + ∑ t ∈ range NSHORT, wsh t * ((∑ k ∈ range 30, G k t) * ∑ k ∈ range 30, G k t)) fun q => by
      --> q : P3 × P3
      --> ⊢ (2 • ((∑ t ∈ range NSHORT, wsh t * ∑ k ∈ range 30, G k t) * f)) q ≤ (wshort * (f * f) + ∑ t ∈ range NSHORT, wsh t * ((∑ k ∈ range 30, G k t) * ∑ k ∈ range 30, G k t)) q
      simp only [wshort, smul_ap, add_ap, mul_ap, sum_ap (range NSHORT)]
      --> ⊢ 2 * ((∑ k ∈ range NSHORT, (wsh k) q * (∑ k_1 ∈ range 30, G k_1 k) q) * f q) ≤ (∑ k ∈ range NSHORT, (wsh k) q) * (f q * f q) + ∑ k ∈ range NSHORT, (wsh k) q * ((∑ k_1 ∈ range 30, G k_1 k) q * (∑ k_1 ∈ range 30, G k_1 k) q)
      simp only [sum_mul, mul_sum, ← sum_add_distrib]
      --> ⊢ ∑ i ∈ range NSHORT, 2 * ((wsh i) q * (∑ k ∈ range 30, G k i) q * f q) ≤ ∑ x ∈ range NSHORT, ((wsh x) q * (f q * f q) + (wsh x) q * ((∑ k ∈ range 30, G k x) q * (∑ k ∈ range 30, G k x) q))
      exact sum_le_sum fun t _ => by linarith [mul_nonneg (w0 t q) (sq_nonneg (f q - (∑ k ∈ range 30, G k t) q))]
  --> C : Ex (2 • ((∑ t ∈ range NSHORT, wsh t * ∑ k ∈ range 30, G k t) * f)) ≤ Ex (wshort * (f * f) + ∑ t ∈ range NSHORT, wsh t * ((∑ k ∈ range 30, G k t) * ∑ k ∈ range 30, G k t))
  rw [map_smul, map_add, A, smul_eq_mul] at C
  --> C : 2 * ∑ k ∈ range 30, ∑ i ∈ range ((NCV + 1) * 2), α k i ^ 2 ≤ Ex (wshort * (f * f)) + Ex (∑ t ∈ range NSHORT, …)
  simp only [hα]; /-> ⊢ ∑ x ∈ range 30, ∑ x_1 ∈ range ((NCV + 1) * 2), α x x_1 ^ 2 ≤ Ex (wshort * (f * f)) -/ linarith

theorem all_cores (hF : Facts) (hS : Anti S F) (hC : Anti Sᶜ F) :
    ∑ k ∈ range 30, ∑ i ∈ range (NCV + 3), cwt i * DM univ F (orb (coreP k) (cvec i)) (orb (coreP k) (cvec i)) + 30 * CCORE * Ex (F * F) ≤
      (∑ p ∈ prs (univ : Finset ι) univ, Ex (at2 p.1 p.2 wshort * (F * F))) / 2 := by
  have A := sum_le_sum (s := range 30) fun k _ => one_core hF hS hC (coreP k)
  --> A : ∑ i ∈ range 30, (∑ i_1 ∈ range (NCV + 3), cwt i_1 * DM univ F (orb (coreP i) (cvec i_1)) (orb (coreP i) (cvec i_1)) + CCORE * Ex (F * F)) ≤ ∑ i ∈ range 30, coreQ S NCV (fun m => Xi (coreP i) m 0) csame F
  rw [sum_add_distrib, sum_const, card_range, nsmul_eq_mul, ← mul_assoc, Nat.cast_ofNat] at A
  --> A : ∑ x ∈ range 30, ∑ i ∈ range (NCV + 3), cwt i * DM univ F (orb (coreP x) (cvec i)) (orb (coreP x) (cvec i)) + 30 * CCORE * Ex (F * F) ≤ …
  have B : ∀ c < 2, ∀ S T : Finset ι, ∑ k ∈ range 30, ∑ m ∈ range (NCV + 1), ∑ s ∈ range 2, cact c m s ^ 2 * QF S T (Xi (coreP k) m s) F ≤
      ∑ p ∈ prs S T, Ex (at2 p.1 p.2 wshort * (F * F)) := by
    intro c hc S T
    --> hS : Anti S✝ F;  hC : Anti S✝ᶜ F
    --> A : … ≤ ∑ i ∈ range 30, coreQ S✝ NCV (fun m => Xi (coreP i) m 0) csame F;  c : ℕ;  hc : c < 2
    --> T : Finset ι
    simp only [← sum_divmod (NCV + 1) 2, QF, mul_sum]
    --> ⊢ ∑ x ∈ range 30, ∑ c_1 ∈ range ((NCV + 1) * 2), ∑ i ∈ prs S T, cact c (c_1 / 2) (c_1 % 2) ^ 2 * Ex (((con i.1 i.2) (Xi (coreP x) (c_1 / 2) (c_1 % 2))) F * ((con i.1 i.2) (Xi (coreP x) (c_1 / 2) (c_1 % 2))) F) ≤ …
    refine (sum_comm.trans (sum_congr rfl fun _ _ => sum_comm)).ge.trans (sum_le_sum fun p hp => ?_)
    --> p : ι × ι;  hp : p ∈ prs S T
    --> ⊢ ∑ y ∈ range 30, ∑ y_1 ∈ range ((NCV + 1) * 2), cact c (y_1 / 2) (y_1 % 2) ^ 2 * Ex (((con p.1 p.2) (Xi (coreP y) (y_1 / 2) (y_1 % 2))) F * ((con p.1 p.2) (Xi (coreP y) (y_1 / 2) (y_1 % 2))) F) ≤ Ex ((at2 p.1 p.2) wshort * (F * F))
    have e := (mem_prs.1 hp).2.2
    --> e : p.1 ≠ p.2
    simp only [← smul_eq_mul (cact _ _ _ ^ 2), ← map_smul, ← map_sum]
    --> ⊢ Ex (∑ x ∈ range 30, ∑ x_1 ∈ range ((NCV + 1) * 2), cact c (x_1 / 2) (x_1 % 2) ^ 2 • (((con p.1 p.2) (Xi (coreP x) (x_1 / 2) (x_1 % 2))) F * ((con p.1 p.2) (Xi (coreP x) (x_1 / 2) (x_1 % 2))) F)) ≤ Ex ((at2 p.1 p.2) wshort * (F * F))
    rw [← Ex_II p.2 (at2 _ _ wshort * _), ← Ex_II p.1 (II p.2 _)]
    --> ⊢ … ≤ Ex ((II p.1) ((II p.2) ((at2 p.1 p.2) wshort * (F * F))))
    refine Ex_mono fun x => ?_
    --> x : ι → P3
    --> ⊢ (∑ x ∈ range 30, ∑ x_1 ∈ range ((NCV + 1) * 2), cact c (x_1 / 2) (x_1 % 2) ^ 2 • (((con p.1 p.2) (Xi (coreP x) (x_1 / 2) (x_1 % 2))) F * ((con p.1 p.2) (Xi (coreP x) (x_1 / 2) (x_1 % 2))) F)) x ≤ ((II p.1) ((II p.2) ((at2 p.1 p.2) wshort * (F * F)))) x
    have : ∀ Ξ, slice2 p.1 p.2 x (at2 p.1 p.2 Ξ) = Ξ := fun Ξ => by ext q; /-> Ξ : BM (P3 × P3);  q : P3 × P3  ⊢ ((slice2 p.1 p.2 x) ((at2 p.1 p.2) Ξ)) q = Ξ q -/ simp [e]
    simp only [sum_ap, smul_ap, mul_ap, con_def, II_II_ap, map_mul (slice2 _ _ _), this]
    --> ⊢ ∑ x_1 ∈ range 30, ∑ k ∈ range ((NCV + 1) * 2), cact c (k / 2) (k % 2) ^ 2 * (Ex (Xi (coreP x_1) (k / 2) (k % 2) * (slice2 p.1 p.2 x) F) * Ex (Xi (coreP x_1) (k / 2) (k % 2) * (slice2 p.1 p.2 x) F)) ≤ Ex (wshort * ((slice2 p.1 p.2 x) F * (slice2 p.1 p.2 x) F))
    simpa only [mul_pow, ← sq] using bessel hF hc (slice2 p.1 p.2 x F)
  have C : ∑ p ∈ prs (univ : Finset ι) univ, Ex (at2 p.1 p.2 wshort * (F * F)) = 2 * ∑ p ∈ prs S Sᶜ, Ex (at2 p.1 p.2 wshort * (F * F)) +
      ∑ p ∈ prs S S, Ex (at2 p.1 p.2 wshort * (F * F)) + ∑ p ∈ prs Sᶜ Sᶜ, Ex (at2 p.1 p.2 wshort * (F * F)) := by
    have s : ∑ p ∈ prs S Sᶜ, Ex (at2 p.1 p.2 wshort * (F * F)) = ∑ p ∈ prs Sᶜ S, Ex (at2 p.1 p.2 wshort * (F * F)) := by
      rw [sum_prs_swap]; refine sum_congr rfl fun p _ => ?_
      --> p : ι × ι;  x✝ : p ∈ prs Sᶜ S
      --> ⊢ Ex ((at2 p.swap.1 p.swap.2) wshort * (F * F)) = Ex ((at2 p.1 p.2) wshort * (F * F))
      congr 2; ext x; /-> x : ι → P3  ⊢ ((at2 p.swap.1 p.swap.2) wshort) x = ((at2 p.1 p.2) wshort) x -/ simp [wshort, wsh_ap, d2_comm]
    simp only [prs, sum_filter, sum_product, ← sum_add_sum_compl S, sum_add_distrib] at s ⊢
    --> s : (∑ x ∈ S, ∑ x_1 ∈ Sᶜ, if x ≠ x_1 then Ex ((at2 x x_1) wshort * (F * F)) else 0) = ∑ x ∈ Sᶜ, ∑ x_1 ∈ S, if x ≠ x_1 then Ex ((at2 x x_1) wshort * (F * F)) else 0
    --> ⊢ (long)
    linarith
  have D : ∀ R, coreQ S NCV (fun m => Xi R m 0) csame F = ∑ m ∈ range (NCV + 1), ∑ s ∈ range 2, (cact 0 m s ^ 2 * QF S Sᶜ (Xi R m s) F +
      (cact 1 m s ^ 2 * QF S S (Xi R m s) F + cact 1 m s ^ 2 * QF Sᶜ Sᶜ (Xi R m s) F) / 2) := fun R => by
    --> R : P3
    --> ⊢ coreQ S NCV (fun m => Xi R m 0) csame F = ∑ m ∈ range (NCV + 1), ∑ s ∈ range 2, (cact 0 m s ^ 2 * QF S Sᶜ (Xi R m s) F + (cact 1 m s ^ 2 * QF S S (Xi R m s) F + cact 1 m s ^ 2 * QF Sᶜ Sᶜ (Xi R m s) F) / 2)
    rw [coreQ, sum_range_succ, add_comm]; congr 1
    --> ⊢ (∑ m ∈ range NCV, if csame m = 0 then QF S Sᶜ (Xi R m 0) F + QF Sᶜ S (Xi R m 0) F else (QF S S (Xi R m 0) F + QF Sᶜ Sᶜ (Xi R m 0) F) / 2) = ∑ x ∈ range NCV, ∑ s ∈ range 2, (cact 0 x s ^ 2 * QF S Sᶜ (Xi R x s) F + (cact 1 x s ^ 2 * QF S S (Xi R x s) F + cact 1 x s ^ 2 * QF Sᶜ Sᶜ (Xi R x s) F) / 2)
    · refine sum_congr rfl fun m hm => ?_
      --> m : ℕ;  hm : m ∈ range NCV
      --> ⊢ (if csame m = 0 then … else …) = ∑ s ∈ range 2, (cact 0 m s ^ 2 * QF S Sᶜ (Xi R m s) F + (cact 1 m s ^ 2 * QF S S (Xi R m s) F + cact 1 m s ^ 2 * QF Sᶜ Sᶜ (Xi R m s) F) / 2)
      rw [mem_range] at hm
      --> hm : m < NCV
      have : QF Sᶜ S (Xi R m 0) F = QF S Sᶜ (Xi R m 1) F := by
        rw [QF, sum_prs_swap]; refine sum_congr rfl fun p _ => ?_
        --> p : ι × ι;  x✝ : p ∈ prs S Sᶜ
        --> ⊢ Ex (((con p.swap.1 p.swap.2) (Xi R m 0)) F * ((con p.swap.1 p.swap.2) (Xi R m 0)) F) = Ex (((con p.1 p.2) (Xi R m 1)) F * ((con p.1 p.2) (Xi R m 1)) F)
        have : at2 p.2 p.1 (Xi R m 0) = at2 p.1 p.2 (Xi R m 1) := BM.ext fun x => (Xi_swap hF (by omega) _ _).symm
        simp only [Prod.fst_swap, Prod.snd_swap, con_def, this, II_comm p.2]
      by_cases h : csame m = 0 <;> simp [sum2, cact, h, hm, this]
    --> ⊢ QF S Sᶜ (Xi R NCV 0) F = ∑ s ∈ range 2, (cact 0 NCV s ^ 2 * QF S Sᶜ (Xi R NCV s) F + (cact 1 NCV s ^ 2 * QF S S (Xi R NCV s) F + cact 1 NCV s ^ 2 * QF Sᶜ Sᶜ (Xi R NCV s) F) / 2)
    · simp [sum2, cact, hF.canti.1]
  simp only [D, sum_add_distrib, ← sum_div] at A
  --> A : … ≤ ∑ x ∈ range 30, ∑ x_1 ∈ range (NCV + 1), ∑ x_2 ∈ range 2, cact 0 x_1 x_2 ^ 2 * QF S Sᶜ (Xi (coreP x) x_1 x_2) F + (∑ x ∈ range 30, ∑ x_1 ∈ range (NCV + 1), ∑ x_2 ∈ range 2, cact 1 x_1 x_2 ^ 2 * QF S S (Xi (coreP x) x_1 x_2) F + ∑ x ∈ range 30, ∑ x_1 ∈ range (NCV + 1), ∑ x_2 ∈ range 2, cact 1 x_1 x_2 ^ 2 * QF Sᶜ Sᶜ (Xi (coreP x) x_1 x_2) F) / 2
  linarith [B 0 two_pos S Sᶜ, B 1 one_lt_two S S, B 1 one_lt_two Sᶜ Sᶜ]

end LB
end

noncomputable section
open MeasureTheory Function Finset Numerics

/-! ## The modes' potentials: their norms, and their integrals in fixed point -/
namespace LB

theorem tofix_spec (k : ℕ) {x : ℝ} (h0 : 0 ≤ x) (h1 : x ≤ 1) : (tofix k x : ℝ) ≤ 2 ^ k * x ∧ 2 ^ k * x ≤ tofix k x + 1 := by
  induction k generalizing x with
  --> ⊢ ↑(tofix 0 x) ≤ 2 ^ 0 * x ∧ 2 ^ 0 * x ≤ ↑(tofix 0 x) + 1
  | zero => rw [tofix]; /-> ⊢ ↑(if 0 = 0 then 0 else if x + x < 1 then tofix (0 - 1) (x + x) else 2 ^ (0 - 1) + tofix (0 - 1) (x + x - 1)) ≤ 2 ^ 0 * x ∧ 2 ^ 0 * x ≤ ↑(if 0 = 0 then 0 else if x + x < 1 then tofix (0 - 1) (x + x) else 2 ^ (0 - 1) + tofix (0 - 1) (x + x - 1)) + 1 -/ simp [h0, h1]
  | succ k ih =>
    --> ih : ∀ {x : ℝ}, 0 ≤ x → x ≤ 1 → ↑(tofix k x) ≤ 2 ^ k * x ∧ 2 ^ k * x ≤ ↑(tofix k x) + 1
    --> ⊢ ↑(tofix (k + 1) x) ≤ 2 ^ (k + 1) * x ∧ 2 ^ (k + 1) * x ≤ ↑(tofix (k + 1) x) + 1
    rw [tofix, if_neg (by simp), pow_succ, Nat.add_sub_cancel]
    --> ⊢ ↑(if x + x < 1 then tofix k (x + x) else 2 ^ k + tofix k (x + x - 1)) ≤ 2 ^ k * 2 * x ∧ 2 ^ k * 2 * x ≤ ↑(if x + x < 1 then tofix k (x + x) else 2 ^ k + tofix k (x + x - 1)) + 1
    split_ifs with h
    --> h : x + x < 1  ⊢ ↑(tofix k (x + x)) ≤ 2 ^ k * 2 * x ∧ 2 ^ k * 2 * x ≤ ↑(tofix k (x + x)) + 1
    · obtain ⟨a, b⟩ := ih (x := x + x) (by linarith) h.le; /-> a : ↑(tofix k (x + x)) ≤ 2 ^ k * (x + x);  b : 2 ^ k * (x + x) ≤ ↑(tofix k (x + x)) + 1 -/ constructor <;> linarith
    --> h : ¬x + x < 1
    --> ⊢ ↑(2 ^ k + tofix k (x + x - 1)) ≤ 2 ^ k * 2 * x ∧ 2 ^ k * 2 * x ≤ ↑(2 ^ k + tofix k (x + x - 1)) + 1
    · obtain ⟨a, b⟩ := ih (x := x + x - 1) (by linarith) (by linarith); push_cast; /-> a : ↑(tofix k (x + x - 1)) ≤ 2 ^ k * (x + x - 1);  b : 2 ^ k * (x + x - 1) ≤ ↑(tofix k (x + x - 1)) + 1  ⊢ 2 ^ k + ↑(tofix k (x + x - 1)) ≤ 2 ^ k * 2 * x ∧ 2 ^ k * 2 * x ≤ 2 ^ k + ↑(tofix k (x + x - 1)) + 1 -/ constructor <;> linarith

theorem mulfix_spec (a b : ℕ) : (mulfix a b : ℝ) * 72057594037927936 ≤ a * b ∧ (a * b : ℝ) ≤ (mulfix a b + 2) * 72057594037927936 := by
  have e : a * b = a / 268435456 * (b / 268435456) * 72057594037927936 +
      (a / 268435456 * (b % 268435456) + a % 268435456 * (b / 268435456)) * 268435456 + a % 268435456 * (b % 268435456) := by
    conv_lhs => rw [← Nat.div_add_mod a 268435456, ← Nat.div_add_mod b 268435456]
    --> ⊢ (268435456 * (a / 268435456) + a % 268435456) * (268435456 * (b / 268435456) + b % 268435456) = …
    ring
  have : a % 268435456 * (b % 268435456) ≤ 268435456 * 268435456 := Nat.mul_le_mul (by omega) (by omega)
  norm_cast; rw [e, mulfix]
  generalize a / 268435456 * (b % 268435456) + _ = X; generalize a % 268435456 * (b % 268435456) = Y at this
  --> X Y : ℕ;  this : Y ≤ 268435456 * 268435456
  --> ⊢ (a / 268435456 * (b / 268435456) + X / 268435456) * 72057594037927936 ≤ a / 268435456 * (b / 268435456) * 72057594037927936 + X * 268435456 + Y ∧ a / 268435456 * (b / 268435456) * 72057594037927936 + X * 268435456 + Y ≤ (a / 268435456 * (b / 268435456) + X / 268435456 + 2) * 72057594037927936
  generalize a / 268435456 * _ = Z
  --> Z : ℕ
  --> ⊢ (Z + X / 268435456) * 72057594037927936 ≤ Z * 72057594037927936 + X * 268435456 + Y ∧ Z * 72057594037927936 + X * 268435456 + Y ≤ (Z + X / 268435456 + 2) * 72057594037927936
  omega

/-- `V` stands for `v ∈ [-1, 1]`, with an error of `e` units. -/
def Apx (V : ℕ) (v e : ℝ) : Prop := |v| ≤ 1 ∧ |V - 72057594037927936 * (1 + v)| ≤ e
def Wts (n : ℕ) (W : ℕ → ℕ) (w : ℕ → ℝ) : Prop :=
  ∑ i ∈ range n, w i ≤ 1 ∧ ∀ i < n, (W i : ℝ) ≤ 72057594037927936 * w i ∧ 72057594037927936 * w i ≤ W i + 1

theorem Apx.stage {n : ℕ} {W V : ℕ → ℕ} {w v : ℕ → ℝ} {e : ℝ} (hw : Wts n W w) (e0 : 0 ≤ e) (h : ∀ i < n, Apx (V i) (v i) e) :
    Apx (72057594037927936 - ∑ i ∈ range n, W i + ∑ i ∈ range n, mulfix (V i) (W i)) (∑ i ∈ range n, w i * v i) (e + 4 * n) := by
  have w0 : ∀ i < n, 0 ≤ w i := fun i hi => by linarith [(hw.2 i hi).1, Nat.cast_nonneg (α := ℝ) (W i)]
  have sW : ∑ i ∈ range n, W i ≤ 72057594037927936 := by
    have := sum_le_sum fun i hi => (hw.2 i (mem_range.1 hi)).1
    --> this : ∑ i ∈ range n, ↑(W i) ≤ ∑ i ∈ range n, 72057594037927936 * w i
    rw [← mul_sum] at this
    --> this : ∑ i ∈ range n, ↑(W i) ≤ 72057594037927936 * ∑ i ∈ range n, w i
    rw [← Nat.cast_le (α := ℝ)]; push_cast; /-> ⊢ ∑ x ∈ range n, ↑(W x) ≤ 72057594037927936 -/ linarith [hw.1]
  constructor
  --> ⊢ |∑ i ∈ range n, w i * v i| ≤ 1
  · refine (abs_sum_le_sum_abs _ _).trans (le_trans (sum_le_sum fun i hi => ?_) hw.1)
    --> i : ℕ;  hi : i ∈ range n  ⊢ |w i * v i| ≤ w i
    rw [mem_range] at hi
    --> hi : i < n
    rw [abs_mul, abs_of_nonneg (w0 i hi)]; /-> ⊢ w i * |v i| ≤ w i -/ exact mul_le_of_le_one_right (w0 i hi) (h i hi).1
  --> ⊢ |↑… - 72057594037927936 * (1 + ∑ i ∈ range n, w i * v i)| ≤ e + 4 * ↑n
  have : |∑ i ∈ range n, ((mulfix (V i) (W i) : ℝ) - W i - 72057594037927936 * (w i * v i))| ≤ ∑ i ∈ range n, (e * w i + 4) := by
    refine (abs_sum_le_sum_abs _ _).trans (sum_le_sum fun i hi => ?_)
    --> i : ℕ;  hi : i ∈ range n
    --> ⊢ |↑(mulfix (V i) (W i)) - ↑(W i) - 72057594037927936 * (w i * v i)| ≤ e * w i + 4
    rw [mem_range] at hi
    --> hi : i < n
    obtain ⟨m1, m2⟩ := mulfix_spec (V i) (W i)
    --> m1 : ↑(mulfix (V i) (W i)) * 72057594037927936 ≤ ↑(V i) * ↑(W i)
    --> m2 : ↑(V i) * ↑(W i) ≤ (↑(mulfix (V i) (W i)) + 2) * 72057594037927936
    obtain ⟨v1, v2⟩ := abs_le.1 (h i hi).1
    --> v1 : -1 ≤ v i;  v2 : v i ≤ 1
    obtain ⟨e1, e2⟩ := abs_le.1 (h i hi).2
    --> e1 : -e ≤ ↑(V i) - 72057594037927936 * (1 + v i);  e2 : ↑(V i) - 72057594037927936 * (1 + v i) ≤ e
    obtain ⟨a1, a2⟩ := hw.2 i hi
    --> a1 : ↑(W i) ≤ 72057594037927936 * w i;  a2 : 72057594037927936 * w i ≤ ↑(W i) + 1
    have W0 := Nat.cast_nonneg (α := ℝ) (W i)
    --> W0 : 0 ≤ ↑(W i)
    have := mul_le_mul_of_nonneg_left e1 W0; have := mul_le_mul_of_nonneg_left e2 W0
    --> this✝ : ↑(W i) * -e ≤ ↑(W i) * (↑(V i) - 72057594037927936 * (1 + v i))
    --> this : ↑(W i) * (↑(V i) - 72057594037927936 * (1 + v i)) ≤ ↑(W i) * e
    have := mul_le_mul_of_nonneg_left v1 (sub_nonneg.2 a1); have := mul_le_mul_of_nonneg_left v2 (sub_nonneg.2 a1)
    --> this✝ : (72057594037927936 * w i - ↑(W i)) * -1 ≤ (72057594037927936 * w i - ↑(W i)) * v i
    --> this : (72057594037927936 * w i - ↑(W i)) * v i ≤ (72057594037927936 * w i - ↑(W i)) * 1
    have := mul_le_mul_of_nonneg_left a1 e0
    --> this : e * ↑(W i) ≤ e * (72057594037927936 * w i)
    rw [abs_le]; /-> ⊢ -(e * w i + 4) ≤ … ∧ ↑(mulfix (V i) (W i)) - ↑(W i) - 72057594037927936 * (w i * v i) ≤ e * w i + 4 -/ constructor <;> linarith
  simp only [sum_sub_distrib, sum_add_distrib, ← mul_sum, sum_const, card_range, nsmul_eq_mul] at this
  --> this : |∑ x ∈ range n, ↑(mulfix (V x) (W x)) - ∑ x ∈ range n, ↑(W x) - 72057594037927936 * ∑ i ∈ range n, w i * v i| ≤ e * ∑ i ∈ range n, w i + ↑n * 4
  have l := mul_le_mul_of_nonneg_left hw.1 e0
  --> l : e * ∑ i ∈ range n, w i ≤ e * 1
  push_cast [sW]
  --> ⊢ |72057594037927936 - ∑ x ∈ range n, ↑(W x) + ∑ x ∈ range n, ↑(mulfix (V x) (W x)) - …| ≤ e + 4 * ↑n
  rw [abs_le] at this ⊢; /-> this : -(e * ∑ i ∈ range n, w i + ↑n * 4) ≤ … ∧ ∑ x ∈ range n, ↑(mulfix (V x) (W x)) - ∑ x ∈ range n, ↑(W x) - 72057594037927936 * ∑ i ∈ range n, w i * v i ≤ e * ∑ i ∈ range n, w i + ↑n * 4  ⊢ -(e + 4 * ↑n) ≤ … ∧ 72057594037927936 - ∑ x ∈ range n, ↑(W x) + ∑ x ∈ range n, ↑(mulfix (V x) (W x)) - 72057594037927936 * (1 + ∑ i ∈ range n, w i * v i) ≤ e + 4 * ↑n -/ constructor <;> linarith [this.1, this.2]

def Fval (t c i j l : ℕ) : ℝ := Fint t c i j l / 8192 - 1
def posn (c d m : ℕ) : ℝ := (m - 100) / 2 * lath c d
def wreal (g c d i j m : ℕ) : ℝ := enrm g d i * enrm g d j / theta2 c d *
  ∫ y in blo g d..bhi g d, e1 g d i y * e1 g d j y * gs (2 * scA c) (posn c d m) y
theorem theta2_pos (c d) : 0 < theta2 c d := theta_pos (mul_pos two_pos (scA_pos c)) (lath_pos ..)

theorem wts_ok (g c d i j n : ℕ) (m : ℕ → ℕ) (h : ∀ y, ∑ l ∈ range n, gs (2 * scA c) (posn c d (m l)) y ≤ theta2 c d) :
    Wts n (fun l => if l < n then Wfix g c d (max i j) (min i j) (m l) else 0) fun l => wreal g c d i j (m l) := by
  have T := theta2_pos c d
  --> T : 0 < theta2 c d
  have S : ∀ i, 0 < eS1 g d i i := fun i => by
    --> ⊢ 0 < eS1 g d i i
    rw [eS1, eov_eq]
    --> ⊢ 0 < ∫ (x : ℝ) in blo g d..bhi g d, e1 g d i x * e1 g d i x
    exact intervalIntegral.intervalIntegral_pos_of_pos (Continuous.intervalIntegrable (by fun_prop) _ _) (fun _ => mul_pos (gs_pos ..) (gs_pos ..)) (blo_lt ..)
  have N : ∀ i, 0 < enrm g d i := fun i => one_div_pos.2 (Real.sqrt_pos.2 (S i))
  have N1 : ∀ i, ∫ y in blo g d..bhi g d, enrm g d i ^ 2 * (e1 g d i y * e1 g d i y) = 1 := fun i => by
    --> ⊢ ∫ (y : ℝ) in blo g d..bhi g d, enrm g d i ^ 2 * (e1 g d i y * e1 g d i y) = 1
    rw [intervalIntegral.integral_const_mul, ← eov_eq, ← eS1, enrm, div_pow, Real.sq_sqrt (S i).le]; /-> ⊢ 1 ^ 2 / eS1 g d i i * eS1 g d i i = 1 -/ field_simp [(S i).ne']
  have w0 : ∀ m, 0 ≤ wreal g c d i j m := fun m => mul_nonneg (div_pos (mul_pos (N i) (N j)) T).le
    (intervalIntegral.integral_nonneg (blo_lt ..).le fun _ _ => (mul_pos (mul_pos (gs_pos ..) (gs_pos ..)) (gs_pos ..)).le)
  have s1 : ∑ l ∈ range n, wreal g c d i j (m l) ≤ 1 := by
    simp only [wreal, ← intervalIntegral.integral_const_mul]
    --> ⊢ ∑ l ∈ range n, ∫ (x : ℝ) in blo g d..bhi g d, enrm g d i * enrm g d j / theta2 c d * (e1 g d i x * e1 g d j x * gs (2 * scA c) (posn c d (m l)) x) ≤ 1
    rw [I_sum _ (by fun_prop)]
    --> ⊢ ∫ (y : ℝ) in blo g d..bhi g d, ∑ i_1 ∈ range n, … * (e1 g d i y * e1 g d j y * gs (2 * scA c) (posn c d (m i_1)) y) ≤ 1
    refine (I_mono (v := fun y => (enrm g d i ^ 2 * (e1 g d i y * e1 g d i y) + enrm g d j ^ 2 * (e1 g d j y * e1 g d j y)) / 2)
      (blo_lt ..).le (by fun_prop) (by fun_prop) fun y => ?_).trans ?_
    --> y : ℝ
    --> ⊢ … ≤ (enrm g d i ^ 2 * (e1 g d i y * e1 g d i y) + enrm g d j ^ 2 * (e1 g d j y * e1 g d j y)) / 2
    · simp only [← mul_sum]
      --> ⊢ … * (e1 g d i y * e1 g d j y * ∑ i ∈ range n, gs (2 * scA c) (posn c d (m i)) y) ≤ …
      refine (mul_le_mul_of_nonneg_left (mul_le_mul_of_nonneg_left (h y) (mul_pos (gs_pos ..) (gs_pos ..)).le) (div_pos (mul_pos (N i) (N j)) T).le).trans ?_
      --> ⊢ … * (gs (ea g d i) (ec g d i) y * gs (ea g d j) (ec g d j) y * theta2 c d) ≤ …
      rw [mul_comm _ (theta2 c d), ← mul_assoc, div_mul_cancel₀ _ T.ne']
      --> ⊢ enrm g d i * enrm g d j * (gs (ea g d i) (ec g d i) y * gs (ea g d j) (ec g d j) y) ≤ …
      unfold e1; /-> ⊢ … ≤ (enrm g d i ^ 2 * (gs (ea g d i) (ec g d i) y * gs (ea g d i) (ec g d i) y) + enrm g d j ^ 2 * (gs (ea g d j) (ec g d j) y * gs (ea g d j) (ec g d j) y)) / 2 -/ linarith [sq_nonneg (enrm g d i * gs (ea g d i) (ec g d i) y - enrm g d j * gs (ea g d j) (ec g d j) y)]
    --> ⊢ ∫ (t : ℝ) in blo g d..bhi g d, (enrm g d i ^ 2 * (e1 g d i t * e1 g d i t) + enrm g d j ^ 2 * (e1 g d j t * e1 g d j t)) / 2 ≤ 1
    · rw [intervalIntegral.integral_div, I_add (by fun_prop) (by fun_prop), N1, N1]; /-> ⊢ (1 + 1) / 2 ≤ 1 -/ norm_num
  refine ⟨s1, fun l hl => ?_⟩
  --> l : ℕ;  hl : l < n
  --> ⊢ ↑(… l) ≤ 72057594037927936 * (fun l => wreal g c d i j (m l)) l ∧ 72057594037927936 * (fun l => wreal g c d i j (m l)) l ≤ ↑((fun l => if l < n then Wfix g c d (max i j) (min i j) (m l) else 0) l) + 1
  have e : ∀ i j m, Wfix g c d i j m = tofix 56 (wreal g c d i j m) := fun i j m => by
    --> h : ∀ (y : ℝ), ∑ l ∈ range n, gs (2 * scA c) (posn c d (m✝ l)) y ≤ theta2 c d
    --> w0 : ∀ (m : ℕ), 0 ≤ wreal g c d i✝ j✝ m;  s1 : ∑ l ∈ range n, wreal g c d i✝ j✝ (m✝ l) ≤ 1;  m : ℕ
    --> ⊢ Wfix g c d i j m = tofix 56 (wreal g c d i j m)
    have : Wfix g c d i j m = Wfix0 g c d i j m := by unfold Wfix Wfix1; /-> ⊢ (if Wuse g c d i j m = 1 then if Wuse g c d i j m = 1 then Wfix0 g c d i j m else 0 else Wfix0 g c d i j m) = Wfix0 g c d i j m -/ split_ifs <;> rfl
    simp only [this, Wfix0, wreal]
    --> ⊢ tofix 56 (enrm g d i * enrm g d j / theta2 c d * qint 0 (ea g d i) (ec g d i) 0 (ea g d j) (ec g d j) (2 * scA c) (2 * scA c * ((↑m - 100) / 2 * lath c d)) (2 * scA c * ((↑m - 100) / 2 * lath c d) ^ 2) (blo g d) (bhi g d)) = tofix 56 (enrm g d i * enrm g d j / theta2 c d * ∫ (y : ℝ) in blo g d..bhi g d, e1 g d i y * e1 g d j y * gs (2 * scA c) (posn c d m) y)
    rw [qint_eq (by simp) (by simp) (by linarith [ea_pos g d i, ea_pos g d j, scA_pos c])]
    --> ⊢ tofix 56 (… * ∫ (x : ℝ) in blo g d..bhi g d, gd 0 (ea g d i) (ec g d i) x * gd 0 (ea g d j) (ec g d j) x * Real.exp (2 * … * x - 2 * scA c * ((↑m - 100) / 2 * lath c d) ^ 2 - 2 * scA c * x ^ 2)) = …
    refine congrArg _ (congrArg _ (intervalIntegral.integral_congr fun y _ => ?_))
    --> y : ℝ;  x✝ : y ∈ Set.uIcc (blo g d) (bhi g d)
    --> ⊢ gd 0 (ea g d i) (ec g d i) y * gd 0 (ea g d j) (ec g d j) y * Real.exp (… * y - … - 2 * scA c * y ^ 2) = …
    simp only [gd_zero, e1]; congr 1; rw [gs, posn]; congr 1; /-> ⊢ … - 2 * scA c * y ^ 2 = -(2 * scA c * (y - (↑m - 100) / 2 * lath c d) ^ 2) -/ ring
  simp only [if_pos hl, e]
  --> ⊢ ↑(tofix 56 (wreal g c d (max i j) (min i j) (m l))) ≤ 72057594037927936 * wreal g c d i j (m l) ∧ 72057594037927936 * wreal g c d i j (m l) ≤ ↑(tofix 56 (wreal g c d (max i j) (min i j) (m l))) + 1
  rw [maxmin (fun i j => wreal g c d i j (m l)) fun i j => by simp only [wreal, mul_comm (enrm g d i), mul_comm (e1 g d i _)]]
  --> ⊢ ↑(tofix 56 (wreal g c d i j (m l))) ≤ … ∧ … ≤ ↑(tofix 56 (wreal g c d i j (m l))) + 1
  have := tofix_spec 56 (w0 (m l)) ((single_le_sum (f := fun l => wreal g c d i j (m l)) (fun _ _ => w0 _) (mem_range.2 hl)).trans s1)
  --> this : ↑(tofix 56 (wreal g c d i j (m l))) ≤ 2 ^ 56 * wreal g c d i j (m l) ∧ 2 ^ 56 * wreal g c d i j (m l) ≤ ↑(tofix 56 (wreal g c d i j (m l))) + 1
  norm_num at this; /-> this : ↑(tofix 56 (wreal g c d i j (m l))) ≤ 72057594037927936 * wreal g c d i j (m l) ∧ 72057594037927936 * wreal g c d i j (m l) ≤ … -/ exact this

def jw (b d i j c n : ℕ) : ℕ := if n < mlen (jtype b) c d then Wfix (jgeo b) c d (max i j) (min i j) (jpos b c d n) else 0
def jrest (b d i j c : ℕ) : ℕ := 72057594037927936 - ∑ n ∈ range (mlen (jtype b) c d), jw b d i j c n
def jfirst (b i j c n1 n2 : ℕ) : ℕ := if j ≤ i ∧ n1 < mlen (jtype b) c 1 ∧ n2 < mlen (jtype b) c 2 then
  jrest b 0 i j c + ∑ n ∈ range (mlen (jtype b) c 0), mulfix (Fint (jtype b) c n n1 n2 * 8796093022208) (jw b 0 i j c n) else 0
def jsecond (b i0 j0 i1 j1 i2 j2 c : ℕ) : ℕ := jrest b 1 i1 j1 c + ∑ n1 ∈ range (mlen (jtype b) c 1),
  mulfix (jrest b 2 i2 j2 c + ∑ n2 ∈ range (mlen (jtype b) c 2), mulfix (jfirst b i0 j0 c n1 n2) (jw b 2 i2 j2 c n2)) (jw b 1 i1 j1 c n1)
def jmat (b j l : ℕ) : ℝ := if l ≤ j then ((∑ c ∈ range NSC, jsecond b (max (eix (jgeo b) j 0) (eix (jgeo b) l 0))
  (min (eix (jgeo b) j 0) (eix (jgeo b) l 0)) (eix (jgeo b) j 1) (eix (jgeo b) l 1) (eix (jgeo b) j 2) (eix (jgeo b) l 2) c : ℕ) : ℝ) /
  72057594037927936 - NSC else 0
def jv (b s j : ℕ) : ℝ := ∑ a ∈ range (nef (jgeo b)), jvec s b a * eCn (jgeo b) a j
def jeps (b : ℕ) : ℝ := ((∑ c ∈ range NSC, 4 * (mlen (jtype b) c 0 + mlen (jtype b) c 2 + mlen (jtype b) c 1) : ℕ) : ℝ) / 72057594037927936
theorem joberr_eq (b : ℕ) : joberr b = ∑ s ∈ range 2, ∑ a ∈ range (nef (jgeo b)),
    (|mamp (jtype b) * ∑ l ∈ range (npr (jgeo b)), GCn (jgeo b) a l * ∑ j ∈ range (npr (jgeo b)), jv b s j * jmat b (max j l) (min j l) - jwit s b a| +
      |mamp (jtype b)| * (GCabs (jgeo b) a * ((∑ j ∈ range (npr (jgeo b)), |jv b s j|) * jeps b))) ^ 2 := by
  simp only [joberr, jmat, jsecond, jfirst, jrest, jw, jv, jeps]

/-- A job's potential, without its amplitude. -/
def jpot (b : ℕ) (y : P3) : ℝ := ∑ c ∈ range NSC, ∑ i ∈ range (mlen (jtype b) c 0), ∑ j ∈ range (mlen (jtype b) c 1), ∑ l ∈ range (mlen (jtype b) c 2),
  Fval (jtype b) c i j l / Theta2 c * ∏ d : Fin 3, gs (2 * scA c) (posn c d (jpos b c d (![i, j, l] d))) (y d)
@[fun_prop] theorem jpot_cont (b) : Continuous (jpot b) := by unfold jpot; /-> ⊢ Continuous fun y => ∑ c ∈ range NSC, ∑ i ∈ range (mlen (jtype b) c 0), ∑ j ∈ range (mlen (jtype b) c 1), ∑ l ∈ range (mlen (jtype b) c 2), Fval (jtype b) c i j l / Theta2 c * ∏ d, gs (2 * scA c) (posn c (↑d) (jpos b c (↑d) (![i, j, l] d))) (y d) -/ fun_prop
def jorb (s b : ℕ) (y : P3) : ℝ := ∑ a ∈ range (nef (jgeo b)), jvec s b a * ef (jgeo b) a y
@[fun_prop] theorem jorb_cont (s b) : Continuous (jorb s b) := by unfold jorb; fun_prop

theorem job_bound (b : ℕ) (h : ∀ c < NSC, ∀ d < 3, ∀ y, ∑ l ∈ range (mlen (jtype b) c d), gs (2 * scA c) (posn c d (jpos b c d l)) y ≤ theta2 c d) :
    ∑ s ∈ range 2, ∑ a ∈ range (nef (jgeo b)),
      (mamp (jtype b) * J (LO (jgeo b)) (HI (jgeo b)) (fun y => testf (jgeo b) a y * jorb s b y * jpot b y) - jwit s b a) ^ 2 ≤ joberr b := by
  obtain ⟨χ, hχ⟩ : ∃ χ : ℕ → P3 → ℝ, ∀ j, χ j = fun y => (∏ d ∈ range 3, enrm (jgeo b) d (eix (jgeo b) j d)) * eprim (jgeo b) j y := ⟨_, fun _ => rfl⟩
  have cχ : ∀ j, Continuous (χ j) := fun j => by rw [hχ]; /-> j : ℕ  ⊢ Continuous fun y => (∏ d ∈ range 3, enrm (jgeo b) d (eix (jgeo b) j d)) * eprim (jgeo b) j y -/ fun_prop
  have M : ∀ j l, l ≤ j → |jmat b j l - J (LO (jgeo b)) (HI (jgeo b)) fun y => χ j y * χ l y * jpot b y| ≤ jeps b := by
    intro j l hl
    --> j l : ℕ;  hl : l ≤ j
    have e : J (LO (jgeo b)) (HI (jgeo b)) (fun y => χ j y * χ l y * jpot b y) = ∑ c ∈ range NSC,
        ∑ n1 ∈ range (mlen (jtype b) c 1), wreal (jgeo b) c 1 (eix (jgeo b) j 1) (eix (jgeo b) l 1) (jpos b c 1 n1) *
        ∑ n2 ∈ range (mlen (jtype b) c 2), wreal (jgeo b) c 2 (eix (jgeo b) j 2) (eix (jgeo b) l 2) (jpos b c 2 n2) *
        ∑ n0 ∈ range (mlen (jtype b) c 0), wreal (jgeo b) c 0 (max (eix (jgeo b) j 0) (eix (jgeo b) l 0))
          (min (eix (jgeo b) j 0) (eix (jgeo b) l 0)) (jpos b c 0 n0) * Fval (jtype b) c n0 n1 n2 := by
      simp only [jpot, mul_sum]; simp (disch := fun_prop) only [J_sum]
      refine sum_congr rfl fun c _ => sum_comm.trans (sum_congr rfl fun n1 _ => sum_comm.trans (sum_congr rfl fun n2 _ => sum_congr rfl fun n0 _ => ?_))
      --> c : ℕ;  x✝³ : c ∈ range NSC;  n1 : ℕ;  x✝² : n1 ∈ range (mlen (jtype b) c 1);  n2 : ℕ
      --> x✝¹ : n2 ∈ range (mlen (jtype b) c 2);  n0 : ℕ;  x✝ : n0 ∈ range (mlen (jtype b) c 0)
      --> ⊢ (J (LO (jgeo b)) (HI (jgeo b)) fun x => χ j x * χ l x * (Fval (jtype b) c n0 n1 n2 / Theta2 c * ∏ d, gs (2 * scA c) (posn c (↑d) (jpos b c (↑d) (![n0, n1, n2] d))) (x d))) = … * (… * (… * Fval (jtype b) c n0 n1 n2))
      rw [maxmin (fun i j => wreal (jgeo b) c 0 i j _) fun i j => by simp only [wreal, mul_comm (enrm _ _ i), mul_comm (e1 _ _ i _)]]
      --> ⊢ … = … * (… * (wreal (jgeo b) c 0 (eix (jgeo b) j 0) (eix (jgeo b) l 0) (jpos b c 0 n0) * Fval (jtype b) c n0 n1 n2))
      have := J_prod (LO_le (jgeo b)) fun d y => enrm (jgeo b) d (eix (jgeo b) j d) * enrm (jgeo b) d (eix (jgeo b) l d) / theta2 c d *
        (e1 (jgeo b) d (eix (jgeo b) j d) y * e1 (jgeo b) d (eix (jgeo b) l d) y * gs (2 * scA c) (posn c d (jpos b c d (![n0, n1, n2] d))) y)
      have := congrArg (Fval (jtype b) c n0 n1 n2 * ·) this
      simp only [← J_smul, intervalIntegral.integral_const_mul] at this
      refine (J_congr fun y => ?_).trans (this.trans ?_)
      --> y : P3
      --> ⊢ χ j y * χ l y * (… * ∏ d, gs (2 * scA c) … (y d)) = Fval (jtype b) c n0 n1 n2 * ∏ d, enrm (jgeo b) (↑d) (eix (jgeo b) j ↑d) * enrm (jgeo b) (↑d) (eix (jgeo b) l ↑d) / theta2 c ↑d * (e1 (jgeo b) (↑d) (eix (jgeo b) j ↑d) (y d) * e1 (jgeo b) (↑d) (eix (jgeo b) l ↑d) (y d) * gs (2 * scA c) (posn c (↑d) (jpos b c (↑d) (![n0, n1, n2] d))) (y d))
      · simp [hχ, eprim, Theta2, prod3, Fin.prod_univ_three]; ring
      --> ⊢ Fval (jtype b) c n0 n1 n2 * ∏ x, enrm (jgeo b) (↑x) (eix (jgeo b) j ↑x) * enrm (jgeo b) (↑x) (eix (jgeo b) l ↑x) / theta2 c ↑x * ∫ (x_1 : ℝ) in LO (jgeo b) x..HI (jgeo b) x, e1 (jgeo b) (↑x) (eix (jgeo b) j ↑x) x_1 * e1 (jgeo b) (↑x) (eix (jgeo b) l ↑x) x_1 * gs (2 * scA c) (posn c (↑x) (jpos b c (↑x) (![n0, n1, n2] x))) x_1 = …
      · simp [wreal, LO, HI, Fin.prod_univ_three]; ring
    rw [e, jmat, if_pos hl, jeps, Nat.cast_sum, Nat.cast_sum, sum_div, sum_div, show (NSC : ℝ) = ∑ c ∈ range NSC, 1 by simp,
      ← sum_sub_distrib, ← sum_sub_distrib]
    refine (abs_sum_le_sum_abs _ _).trans (sum_le_sum fun c hc => ?_)
    --> c : ℕ;  hc : c ∈ range NSC  ⊢ (long)
    have W := fun d (hd : d < 3) i j => wts_ok (jgeo b) c d i j _ _ (h c (mem_range.1 hc) d hd)
    --> W : ∀ d < 3, ∀ (i j : ℕ), Wts (mlen (jtype b) c d) (fun l => if l < mlen (jtype b) c d then Wfix (jgeo b) c d (max i j) (min i j) (jpos b c d l) else 0) fun l => wreal (jgeo b) c d i j (jpos b c d l)
    --> ⊢ (long)
    have : Apx (jsecond b (max (eix (jgeo b) j 0) (eix (jgeo b) l 0)) (min (eix (jgeo b) j 0) (eix (jgeo b) l 0))
        (eix (jgeo b) j 1) (eix (jgeo b) l 1) (eix (jgeo b) j 2) (eix (jgeo b) l 2) c) _ _ :=
      Apx.stage (W := jw b 1 _ _ c) (W 1 (by simp) _ _) (by positivity) fun n1 h1 => Apx.stage (W := jw b 2 _ _ c) (e := 0 + 4 * mlen (jtype b) c 0)
        (v := fun n2 => ∑ n0 ∈ range (mlen (jtype b) c 0), wreal (jgeo b) c 0 (max (eix (jgeo b) j 0) (eix (jgeo b) l 0))
          (min (eix (jgeo b) j 0) (eix (jgeo b) l 0)) (jpos b c 0 n0) * Fval (jtype b) c n0 n1 n2) (W 2 (by simp) _ _) (by positivity) fun n2 h2 => by
        --> n1 : ℕ;  h1 : n1 < mlen (jtype b) c 1;  n2 : ℕ;  h2 : n2 < mlen (jtype b) c 2
        --> ⊢ Apx (jfirst b (max (eix (jgeo b) j 0) (eix (jgeo b) l 0)) (min (eix (jgeo b) j 0) (eix (jgeo b) l 0)) c n1 n2) (∑ n0 ∈ range (mlen (jtype b) c 0), wreal (jgeo b) c 0 (max (eix (jgeo b) j 0) (eix (jgeo b) l 0)) (min (eix (jgeo b) j 0) (eix (jgeo b) l 0)) (jpos b c 0 n0) * Fval (jtype b) c n0 n1 n2) (0 + 4 * ↑(mlen (jtype b) c 0))
        rw [jfirst, if_pos ⟨min_le_max, h1, h2⟩]
        --> ⊢ Apx (jrest b 0 … … c + ∑ n ∈ range (mlen (jtype b) c 0), mulfix (Fint (jtype b) c n n1 n2 * 8796093022208) (jw b 0 … … c n)) (∑ n0 ∈ range (mlen (jtype b) c 0), wreal (jgeo b) c 0 (max (eix (jgeo b) j 0) (eix (jgeo b) l 0)) (min (eix (jgeo b) j 0) (eix (jgeo b) l 0)) (jpos b c 0 n0) * Fval (jtype b) c n0 n1 n2) (0 + 4 * ↑(mlen (jtype b) c 0))
        refine Apx.stage (W := jw b 0 _ _ c) (W 0 (by simp) _ _) le_rfl fun n0 _ => ?_
        --> n0 : ℕ;  x✝ : n0 < mlen (jtype b) c 0
        --> ⊢ Apx (Fint (jtype b) c n0 n1 n2 * 8796093022208) (Fval (jtype b) c n0 n1 n2) 0
        have a : (Fint (jtype b) c n0 n1 n2 : ℝ) ≤ 16384 := by exact_mod_cast min_le_right _ _
        have a0 := Nat.cast_nonneg (α := ℝ) (Fint (jtype b) c n0 n1 n2)
        --> a0 : 0 ≤ ↑(Fint (jtype b) c n0 n1 n2)
        simp only [Apx, Fval, abs_le]; push_cast
        --> ⊢ (-1 ≤ ↑(Fint (jtype b) c n0 n1 n2) / 8192 - 1 ∧ ↑(Fint (jtype b) c n0 n1 n2) / 8192 - 1 ≤ 1) ∧ -0 ≤ ↑(Fint (jtype b) c n0 n1 n2) * 8796093022208 - 72057594037927936 * (1 + (↑(Fint (jtype b) c n0 n1 n2) / 8192 - 1)) ∧ ↑(Fint (jtype b) c n0 n1 n2) * 8796093022208 - 72057594037927936 * (1 + (↑(Fint (jtype b) c n0 n1 n2) / 8192 - 1)) ≤ 0
        refine ⟨⟨?_, ?_⟩, ?_, ?_⟩ <;> linarith
    have := abs_le.1 this.2
    rw [abs_le]; push_cast; constructor <;> linarith [this.1, this.2]
  rw [joberr_eq]
  --> ⊢ … ≤ ∑ s ∈ range 2, ∑ a ∈ range (nef (jgeo b)), (|mamp (jtype b) * ∑ l ∈ range (npr (jgeo b)), GCn (jgeo b) a l * ∑ j ∈ range (npr (jgeo b)), jv b s j * jmat b (max j l) (min j l) - jwit s b a| + |mamp (jtype b)| * (GCabs (jgeo b) a * ((∑ j ∈ range (npr (jgeo b)), |jv b s j|) * jeps b))) ^ 2
  refine sum_le_sum fun s _ => sum_le_sum fun a _ => ?_
  --> s : ℕ;  x✝¹ : s ∈ range 2;  a : ℕ;  x✝ : a ∈ range (nef (jgeo b))
  --> ⊢ ((mamp (jtype b) * J (LO (jgeo b)) (HI (jgeo b)) fun y => testf (jgeo b) a y * jorb s b y * jpot b y) - jwit s b a) ^ 2 ≤ (|mamp (jtype b) * ∑ l ∈ range (npr (jgeo b)), GCn (jgeo b) a l * ∑ j ∈ range (npr (jgeo b)), jv b s j * jmat b (max j l) (min j l) - jwit s b a| + |mamp (jtype b)| * (GCabs (jgeo b) a * ((∑ j ∈ range (npr (jgeo b)), |jv b s j|) * jeps b))) ^ 2
  rw [← sq_abs]; refine pow_le_pow_left₀ (abs_nonneg _) ?_ 2
  --> ⊢ |… - jwit s b a| ≤ … + …
  have e0 : ∀ a y, ef (jgeo b) a y = ∑ j ∈ range (npr (jgeo b)), eCn (jgeo b) a j * χ j y := by simp only [ef, eC, hχ, mul_assoc, implies_true]
  simp only [testf, jorb, e0, lin_comp (nef _)]
  --> ⊢ |(mamp (jtype b) * J (LO (jgeo b)) (HI (jgeo b)) fun y => ((∑ g ∈ range (npr (jgeo b)), (∑ a_1 ∈ range (nef (jgeo b)), Gtest (jgeo b) a_1 a * eCn (jgeo b) a_1 g) * χ g y) * ∑ g ∈ range (npr (jgeo b)), (∑ a ∈ range (nef (jgeo b)), jvec s b a * eCn (jgeo b) a g) * χ g y) * jpot b y) - jwit s b a| ≤ …
  rw [J_bil _ _ _ _ _ _ _ cχ cχ (jpot_cont b), add_comm]
  refine (abs_sub_le _ _ _).trans (add_le_add ?_ le_rfl)
  --> ⊢ |(mamp (jtype b) * ∑ i ∈ range (npr (jgeo b)), ∑ j ∈ range (npr (jgeo b)), ((∑ a_1 ∈ range (nef (jgeo b)), Gtest (jgeo b) a_1 a * eCn (jgeo b) a_1 i) * ∑ a ∈ range (nef (jgeo b)), jvec s b a * eCn (jgeo b) a j) * J (LO (jgeo b)) (HI (jgeo b)) fun x => χ i x * χ j x * jpot b x) - …| ≤ …
  rw [← mul_sub, abs_mul, GCabs, sum_mul, ← sum_sub_distrib]
  --> ⊢ |mamp (jtype b)| * |∑ x ∈ range (npr (jgeo b)), ((∑ j ∈ range (npr (jgeo b)), ((∑ a_1 ∈ range (nef (jgeo b)), Gtest (jgeo b) a_1 a * eCn (jgeo b) a_1 x) * …) * J (LO (jgeo b)) (HI (jgeo b)) fun x_1 => χ x x_1 * χ j x_1 * jpot b x_1) - GCn (jgeo b) a x * ∑ j ∈ range (npr (jgeo b)), jv b s j * jmat b (max j x) (min j x))| ≤ |mamp (jtype b)| * ∑ i ∈ range (npr (jgeo b)), |GCn (jgeo b) a i| * …
  refine mul_le_mul_of_nonneg_left ((abs_sum_le_sum_abs _ _).trans (sum_le_sum fun l _ => ?_)) (abs_nonneg _)
  --> l : ℕ;  x✝ : l ∈ range (npr (jgeo b))
  --> ⊢ |(∑ j ∈ range (npr (jgeo b)), ((∑ a_1 ∈ range (nef (jgeo b)), Gtest (jgeo b) a_1 a * eCn (jgeo b) a_1 l) * …) * J (LO (jgeo b)) (HI (jgeo b)) fun x => χ l x * χ j x * jpot b x) - GCn (jgeo b) a l * ∑ j ∈ range (npr (jgeo b)), jv b s j * jmat b (max j l) (min j l)| ≤ |GCn (jgeo b) a l| * …
  rw [sum_mul, mul_sum, mul_sum, ← sum_sub_distrib]
  --> ⊢ |∑ x ∈ range (npr (jgeo b)), (((… * ∑ a ∈ range (nef (jgeo b)), jvec s b a * eCn (jgeo b) a x) * J (LO (jgeo b)) (HI (jgeo b)) fun x_1 => χ l x_1 * χ x x_1 * jpot b x_1) - GCn (jgeo b) a l * (jv b s x * jmat b (max x l) (min x l)))| ≤ ∑ i ∈ range (npr (jgeo b)), |GCn (jgeo b) a l| * (|jv b s i| * jeps b)
  refine (abs_sum_le_sum_abs _ _).trans (sum_le_sum fun j _ => ?_)
  --> j : ℕ;  x✝ : j ∈ range (npr (jgeo b))
  --> ⊢ |((… * ∑ a ∈ range (nef (jgeo b)), jvec s b a * eCn (jgeo b) a j) * J (LO (jgeo b)) (HI (jgeo b)) fun x => χ l x * χ j x * jpot b x) - GCn (jgeo b) a l * (jv b s j * jmat b (max j l) (min j l))| ≤ |GCn (jgeo b) a l| * (|jv b s j| * jeps b)
  rw [← GCn, ← jv, mul_assoc, ← mul_sub, ← mul_sub, abs_mul, abs_mul, abs_sub_comm]
  --> ⊢ |GCn (jgeo b) a l| * (|jv b s j| * |jmat b (max j l) (min j l) - …|) ≤ …
  gcongr
  --> ⊢ |jmat b (max j l) (min j l) - J (LO (jgeo b)) (HI (jgeo b)) fun x => χ l x * χ j x * jpot b x| ≤ jeps b
  have := M (max l j) (min l j) min_le_max
  --> this : |jmat b (max l j) (min l j) - J (LO (jgeo b)) (HI (jgeo b)) fun y => χ (max l j) y * χ (min l j) y * jpot b y| ≤ jeps b
  rwa [maxmin (fun j l => J _ _ fun y => χ j y * χ l y * jpot b y) fun i j => by simp only [mul_comm (χ i _)], max_comm, min_comm] at this

/-- Mode `x`'s source on the lattice, and its potential. -/
def src (x : ℕ) (z : Site) : ℝ :=
  if minv x z.1 0 z.2.1 < mlen (mtype x) z.1 0 then if minv x z.1 1 z.2.2.1 < mlen (mtype x) z.1 1 then if minv x z.1 2 z.2.2.2 < mlen (mtype x) z.1 2 then
    mamp (mtype x) * (Fval (mtype x) z.1 (minv x z.1 0 z.2.1) (minv x z.1 1 z.2.2.1) (minv x z.1 2 z.2.2.2) / Theta2 z.1) else 0 else 0 else 0
def mpot (x : ℕ) (y : P3) : ℝ := ∑ z ∈ sites, src x z * gz z y
@[fun_prop] theorem mpot_cont (x) : Continuous (mpot x) := by unfold mpot; /-> ⊢ Continuous fun y => ∑ z ∈ sites, src x z * gz z y -/ fun_prop

theorem sum_src (hF : Facts) {x : ℕ} (hx : x < NMODE) (G : Site → ℝ) : ∑ z ∈ sites, src x z * G z =
    ∑ c ∈ range NSC, ∑ i ∈ range (mlen (mtype x) c 0), ∑ j ∈ range (mlen (mtype x) c 1), ∑ l ∈ range (mlen (mtype x) c 2),
      mamp (mtype x) * (Fval (mtype x) c i j l / Theta2 c) * G ⟨c, msite x c 0 i, msite x c 1 j, msite x c 2 l⟩ := by
  rw [sum_sites]; refine sum_congr rfl fun c hc => ?_
  --> c : ℕ;  hc : c ∈ range NSC
  --> ⊢ ∑ i ∈ range (latn c 0), ∑ j ∈ range (latn c 1), ∑ l ∈ range (latn c 2), src x ⟨c, (i, j, l)⟩ * G ⟨c, (i, j, l)⟩ = …
  have S := fun d (hd : d < 3) => scatter (hF.sites x hx c (mem_range.1 hc) d hd).1 (hF.sites x hx c (mem_range.1 hc) d hd).2
  --> S : ∀ d < 3, ∀ (f : ℕ → ℕ → ℝ), (∑ i ∈ range (latn c d), if minv x c d i < mlen (mtype x) c d then f i (minv x c d i) else 0) = ∑ a ∈ range (mlen (mtype x) c d), f (msite x c d a) a
  refine Eq.trans (sum_congr rfl fun zi _ => ?_) (S 0 (by simp) fun zi i => ∑ j ∈ range (mlen (mtype x) c 1), ∑ l ∈ range (mlen (mtype x) c 2),
    mamp (mtype x) * (Fval (mtype x) c i j l / Theta2 c) * G ⟨c, zi, msite x c 1 j, msite x c 2 l⟩)
  --> zi : ℕ;  x✝ : zi ∈ range (latn c 0)
  --> ⊢ ∑ j ∈ range (latn c 1), ∑ l ∈ range (latn c 2), src x ⟨c, (zi, j, l)⟩ * G ⟨c, (zi, j, l)⟩ = if minv x c 0 zi < mlen (mtype x) c 0 then ∑ j ∈ range (mlen (mtype x) c 1), ∑ l ∈ range (mlen (mtype x) c 2), mamp (mtype x) * (Fval (mtype x) c (minv x c 0 zi) j l / Theta2 c) * G ⟨c, (zi, msite x c 1 j, msite x c 2 l)⟩ else 0
  split_ifs with a; swap; /-> a : ¬minv x c 0 zi < mlen (mtype x) c 0  ⊢ ∑ j ∈ range (latn c 1), ∑ l ∈ range (latn c 2), src x ⟨c, (zi, j, l)⟩ * G ⟨c, (zi, j, l)⟩ = 0 -/ simp [src, a]
  --> a : minv x c 0 zi < mlen (mtype x) c 0
  --> ⊢ ∑ j ∈ range (latn c 1), ∑ l ∈ range (latn c 2), src x ⟨c, (zi, j, l)⟩ * G ⟨c, (zi, j, l)⟩ = ∑ j ∈ range (mlen (mtype x) c 1), ∑ l ∈ range (mlen (mtype x) c 2), mamp (mtype x) * (Fval (mtype x) c (minv x c 0 zi) j l / Theta2 c) * G ⟨c, (zi, msite x c 1 j, msite x c 2 l)⟩
  refine Eq.trans (sum_congr rfl fun zj _ => ?_) (S 1 (by simp) fun zj j => ∑ l ∈ range (mlen (mtype x) c 2),
    mamp (mtype x) * (Fval (mtype x) c _ j l / Theta2 c) * G ⟨c, zi, zj, msite x c 2 l⟩)
  --> zj : ℕ;  x✝ : zj ∈ range (latn c 1)
  --> ⊢ ∑ l ∈ range (latn c 2), src x ⟨c, (zi, zj, l)⟩ * G ⟨c, (zi, zj, l)⟩ = if minv x c 1 zj < mlen (mtype x) c 1 then ∑ l ∈ range (mlen (mtype x) c 2), mamp (mtype x) * (Fval (mtype x) c (minv x c 0 zi) (minv x c 1 zj) l / Theta2 c) * G ⟨c, (zi, zj, msite x c 2 l)⟩ else 0
  split_ifs with b; swap; /-> b : ¬minv x c 1 zj < mlen (mtype x) c 1  ⊢ ∑ l ∈ range (latn c 2), src x ⟨c, (zi, zj, l)⟩ * G ⟨c, (zi, zj, l)⟩ = 0 -/ simp [src, b]
  --> b : minv x c 1 zj < mlen (mtype x) c 1
  --> ⊢ ∑ l ∈ range (latn c 2), src x ⟨c, (zi, zj, l)⟩ * G ⟨c, (zi, zj, l)⟩ = ∑ l ∈ range (mlen (mtype x) c 2), mamp (mtype x) * (Fval (mtype x) c (minv x c 0 zi) (minv x c 1 zj) l / Theta2 c) * G ⟨c, (zi, zj, msite x c 2 l)⟩
  refine Eq.trans (sum_congr rfl fun zl _ => ?_) (S 2 (by simp) fun zl l => mamp (mtype x) * (Fval (mtype x) c _ _ l / Theta2 c) * G ⟨c, zi, zj, zl⟩)
  --> zl : ℕ;  x✝ : zl ∈ range (latn c 2)
  --> ⊢ src x ⟨c, (zi, zj, zl)⟩ * G ⟨c, (zi, zj, zl)⟩ = if minv x c 2 zl < mlen (mtype x) c 2 then mamp (mtype x) * (Fval (mtype x) c (minv x c 0 zi) (minv x c 1 zj) (minv x c 2 zl) / Theta2 c) * G ⟨c, (zi, zj, zl)⟩ else 0
  simp [src, a, b]

theorem witness (hF : Facts) {x k s : ℕ} (hx : x < NMODE) (hk : k < NSL) (hb : job x k < NJOB) (hs : s < 2) :
    ∑ a ∈ range (nef (sgeo k)), (J (LO (sgeo k)) (HI (sgeo k))
      (fun y => testf (sgeo k) a y * (jorb s (job x k) y * mpot x (place k y))) - jwit s (job x k) a) ^ 2 ≤ 0.0000001 ^ 2 := by
  obtain ⟨p1, p2, p3⟩ := (hF.placed x hx k hk).resolve_left (not_le.2 hb)
  --> p1 : jtype (job x k) = mtype x;  p2 : jgeo (job x k) = sgeo k
  --> p3 : ∀ c < NSC, ∀ d < 3, ∀ n < mlen (mtype x) c d, ↑(jpos (job x k) c d n) - 100 = sgn k d * (2 * (↑(msite x c d n) - lato c d) - shift k d * pos (latq c d))
  generalize job x k = b at *
  --> b : ℕ;  hb : b < NJOB;  p1 : jtype b = mtype x;  p2 : jgeo b = sgeo k
  --> p3 : ∀ c < NSC, ∀ d < 3, ∀ n < mlen (mtype x) c d, ↑(jpos b c d n) - 100 = …
  --> ⊢ ∑ a ∈ range (nef (sgeo k)), ((J (LO (sgeo k)) (HI (sgeo k)) fun y => testf (sgeo k) a y * (jorb s b y * mpot x (place k y))) - jwit s b a) ^ 2 ≤ 1e-7 ^ 2
  have P : ∀ c < NSC, ∀ d < 3, ∀ n ∈ range (mlen (mtype x) c d), ∀ y,
      gs (2 * scA c) (posn c d (jpos b c d n)) y = gs (2 * scA c) (site c d (msite x c d n)) (shift k d * ELL + sgn k d * y) := by
    intro c hc d hd n hn y
    --> c : ℕ;  hc : c < NSC;  d : ℕ;  hd : d < 3;  n : ℕ;  hn : n ∈ range (mlen (mtype x) c d);  y : ℝ
    have := (pos_pos (latq c d)).ne'
    --> this : pos (latq c d) ≠ 0
    rw [gs_place, posn, p3 c hc d hd n (mem_range.1 hn), site, lath]; congr 1; /-> ⊢ sgn k d * (2 * (↑(msite x c d n) - lato c d) - shift k d * pos (latq c d)) / 2 * (2 * ELL / pos (latq c d)) = sgn k d * ((↑(msite x c d n) - lato c d) * (2 * ELL / pos (latq c d)) - shift k d * ELL) -/ field_simp
  have e : ∀ y, mpot x (place k y) = mamp (jtype b) * jpot b y := fun y => by
    --> y : P3  ⊢ mpot x (place k y) = mamp (jtype b) * jpot b y
    rw [mpot, sum_src hF hx]; simp only [jpot, p1, mul_sum]
    refine sum_congr rfl fun c hc => sum_congr rfl fun i hi => sum_congr rfl fun j hj => sum_congr rfl fun l hl => ?_
    --> c : ℕ;  hc : c ∈ range NSC;  i : ℕ;  hi : i ∈ range (mlen (mtype x) c 0);  j : ℕ
    --> hj : j ∈ range (mlen (mtype x) c 1);  l : ℕ;  hl : l ∈ range (mlen (mtype x) c 2)
    --> ⊢ mamp (mtype x) * (Fval (mtype x) c i j l / Theta2 c) * gz ⟨c, (msite x c 0 i, msite x c 1 j, msite x c 2 l)⟩ (place k y) = mamp (mtype x) * (Fval (mtype x) c i j l / Theta2 c * ∏ d, gs (2 * scA c) (posn c (↑d) (jpos b c (↑d) (![i, j, l] d))) (y d))
    rw [mem_range] at hc
    --> hc : c < NSC
    simp [Fin.prod_univ_three, P c hc 0 _ i hi, P c hc 1 _ j hj, P c hc 2 _ l hl, gz, g3, place]; ring
  refine le_trans (le_of_eq ?_) ((single_le_sum (fun _ _ => sum_nonneg fun _ _ => sq_nonneg _) (mem_range.2 hs)).trans
    ((job_bound b fun c hc d hd y => ?_).trans (hF.jobs b hb)))
  --> ⊢ … = ∑ i ∈ range (nef (jgeo b)), ((mamp (jtype b) * J (LO (jgeo b)) (HI (jgeo b)) fun y => testf (jgeo b) i y * jorb s b y * jpot b y) - jwit s b i) ^ 2
  · simp only [p2, e, ← J_smul]
    --> ⊢ ∑ x ∈ range (nef (sgeo k)), ((J (LO (sgeo k)) (HI (sgeo k)) fun y => testf (sgeo k) x y * (jorb s b y * (mamp (jtype b) * jpot b y))) - jwit s b x) ^ 2 = ∑ x ∈ range (nef (sgeo k)), ((J (LO (sgeo k)) (HI (sgeo k)) fun x_1 => mamp (jtype b) * (testf (sgeo k) x x_1 * jorb s b x_1 * jpot b x_1)) - jwit s b x) ^ 2
    exact sum_congr rfl fun a _ => by congr 2; /-> a : ℕ;  x✝ : a ∈ range (nef (sgeo k))  ⊢ (J (LO (sgeo k)) (HI (sgeo k)) fun y => testf (sgeo k) a y * …) = J (LO (sgeo k)) (HI (sgeo k)) fun x => mamp (jtype b) * (testf (sgeo k) a x * jorb s b x * jpot b x) -/ exact J_congr fun y => by ring
  --> c : ℕ;  hc : c < NSC;  d : ℕ;  hd : d < 3;  y : ℝ
  --> ⊢ ∑ l ∈ range (mlen (jtype b) c d), gs (2 * scA c) (posn c d (jpos b c d l)) y ≤ theta2 c d
  · rw [p1, sum_congr rfl fun n hn => P c hc d hd n hn y,
      ← scatter (hF.sites x hx c hc d hd).1 (hF.sites x hx c hc d hd).2 fun z _ => gs (2 * scA c) (site c d z) (shift k d * ELL + sgn k d * y)]
    --> ⊢ (∑ i ∈ range (latn c d), if minv x c d i < mlen (mtype x) c d then gs (2 * scA c) (site c d i) (shift k d * ELL + sgn k d * y) else 0) ≤ theta2 c d
    refine le_trans (sum_le_sum fun n _ => ?_) (sum_theta (mul_pos two_pos (scA_pos c)) (lath_pos c d) (shift k d * ELL + sgn k d * y) (lato c d) _)
    --> n : ℕ;  x✝ : n ∈ range (latn c d)
    --> ⊢ (if minv x c d n < mlen (mtype x) c d then gs (2 * scA c) (site c d n) (shift k d * ELL + sgn k d * y) else 0) ≤ gs (2 * scA c) (shift k d * ELL + sgn k d * y) ((↑n - lato c d) * lath c d)
    split; /-> h✝ : minv x c d n < mlen (mtype x) c d  ⊢ gs (2 * scA c) (site c d n) (shift k d * ELL + sgn k d * y) ≤ gs (2 * scA c) (shift k d * ELL + sgn k d * y) ((↑n - lato c d) * lath c d) -/ exacts [(gs_comm ..).le, (gs_pos ..).le]

theorem src_norm (hF : Facts) {p : ℕ} (hp : p < 2) (K : ℕ → ℝ) :
    ∑ z ∈ sites, (∑ x ∈ range NMODE, K x * src x z) ^ 2 / fz (2 * p) z ≤ bil NMODE NMODE (Wmat p) K K := by
  obtain ⟨w, hw⟩ : ∃ w : Site → ℝ, ∀ z, w z = Theta2 z.1 ^ 2 * (wscale p z.1 * wint p z.1 z.2.1 z.2.2.1 z.2.2.2) := ⟨_, fun _ => rfl⟩
  have e : ∀ x < NMODE, ∀ y ≤ x, Wmat1 p x y = ∑ z ∈ sites, w z * (src x z * src y z) := by
    intro x hx y hy
    --> x : ℕ;  hx : x < NMODE;  y : ℕ;  hy : y ≤ x
    simp only [mul_left_comm (w _)]
    --> ⊢ Wmat1 p x y = ∑ x_1 ∈ sites, src x x_1 * (w x_1 * src y x_1)
    rw [sum_src hF hx, Wmat1, if_pos hy, mul_sum]
    refine sum_congr rfl fun c _ => ?_
    --> c : ℕ;  x✝ : c ∈ range NSC
    --> ⊢ mamp (mtype x) * mamp (mtype y) / 67108864 * (wscale p c * (↑(Wsum p 0 c x y (mtype x) (mtype y)) - ↑(Wsum p 1 c x y (mtype x) (mtype y)))) = ∑ i ∈ range (mlen (mtype x) c 0), ∑ j ∈ range (mlen (mtype x) c 1), ∑ l ∈ range (mlen (mtype x) c 2), mamp (mtype x) * (Fval (mtype x) c i j l / Theta2 c) * (w ⟨c, (msite x c 0 i, msite x c 1 j, msite x c 2 l)⟩ * src y ⟨c, (msite x c 0 i, msite x c 1 j, msite x c 2 l)⟩)
    have T : Theta2 c ≠ 0 := (prod_pos fun d _ => theta2_pos c d).ne'
    simp only [Wsum]; push_cast
    simp only [← sum_sub_distrib, mul_sum]
    refine sum_congr rfl fun i _ => ?_
    --> i : ℕ;  x✝ : i ∈ range (mlen (mtype x) c 0)  ⊢ (long)
    by_cases a : minv y c 0 (msite x c 0 i) < mlen (mtype y) c 0
    swap; /-> a : ¬minv y c 0 (msite x c 0 i) < mlen (mtype y) c 0  ⊢ (long) -/ simp [src, a]
    --> a : minv y c 0 (msite x c 0 i) < mlen (mtype y) c 0  ⊢ (long)
    simp only [if_pos a, ← sum_sub_distrib, mul_sum]
    refine sum_congr rfl fun j _ => ?_
    --> j : ℕ;  x✝ : j ∈ range (mlen (mtype x) c 1)  ⊢ (long)
    by_cases b : minv y c 1 (msite x c 1 j) < mlen (mtype y) c 1
    swap; /-> b : ¬minv y c 1 (msite x c 1 j) < mlen (mtype y) c 1  ⊢ (long) -/ simp [src, b]
    --> b : minv y c 1 (msite x c 1 j) < mlen (mtype y) c 1  ⊢ (long)
    simp only [if_pos b, ← sum_sub_distrib, mul_sum]
    refine sum_congr rfl fun l _ => ?_
    --> l : ℕ;  x✝ : l ∈ range (mlen (mtype x) c 2)  ⊢ (long)
    by_cases d : minv y c 2 (msite x c 2 l) < mlen (mtype y) c 2
    swap; /-> d : ¬minv y c 2 (msite x c 2 l) < mlen (mtype y) c 2  ⊢ (long) -/ simp [src, d]
    --> d : minv y c 2 (msite x c 2 l) < mlen (mtype y) c 2  ⊢ (long)
    by_cases z : Fint (mtype x) c i j l = 8192
    --> z : Fint (mtype x) c i j l = 8192  ⊢ (long)
    · simp [z, Fval]
    --> z : ¬Fint (mtype x) c i j l = 8192  ⊢ (long)
    simp [src, a, b, d, z, hw, Wterm, Fval]; field_simp; ring
  rw [bil_congr (M := Wmat p) (M' := fun x y => ∑ z ∈ sites, w z * (src x z * src y z)) _ _ fun x hx y hy => (e _ (max_lt hx hy) _ min_le_max).trans
    (maxmin (fun x y => ∑ z ∈ sites, w z * (src x z * src y z)) (fun i j => by simp only [mul_comm (src i _)]) x y)]
  --> ⊢ … ≤ bil NMODE NMODE (fun x y => ∑ z ∈ sites, w z * (src x z * src y z)) K K
  simp only [bil_sum, bil_smul, bil_mul, ← sq]
  --> ⊢ … ≤ ∑ x ∈ sites, w x * (∑ i ∈ range NMODE, K i * src i x) ^ 2
  refine sum_le_sum fun z hz => ?_
  --> z : Site;  hz : z ∈ sites
  --> ⊢ (∑ x ∈ range NMODE, K x * src x z) ^ 2 / fz (2 * p) z ≤ w z * (∑ i ∈ range NMODE, K i * src i z) ^ 2
  have f0 : 0 < fz (2 * p) z := by interval_cases p; /-> hp : 0 < 2;  hw : ∀ (z : Site), w z = Theta2 z.fst ^ 2 * (wscale 0 z.fst * ↑(wint 0 z.fst z.snd.1 z.snd.2.1 z.snd.2.2));  e : ∀ x < NMODE, ∀ y ≤ x, Wmat1 0 x y = ∑ z ∈ sites, w z * (src x z * src y z)  ⊢ 0 < fz (2 * 0) z -/ exacts [(fz_pos hF hz).1, (fz_pos hF hz).2]
  simp only [sites, mem_sigma, mem_product, mem_range] at hz
  --> hz : z.fst < NSC ∧ z.snd.1 < latn z.fst 0 ∧ z.snd.2.1 < latn z.fst 1 ∧ z.snd.2.2 < latn z.fst 2
  rw [div_le_iff₀ f0]
  --> ⊢ (∑ x ∈ range NMODE, K x * src x z) ^ 2 ≤ w z * (∑ i ∈ range NMODE, K i * src i z) ^ 2 * fz (2 * p) z
  refine (le_mul_of_one_le_left (sq_nonneg _) (hF.weights p hp _ hz.1 _ hz.2.1 _ hz.2.2.1 _ hz.2.2.2)).trans (le_of_eq ?_)
  --> ⊢ field0 z.fst (2 * p) z.snd.1 z.snd.2.1 z.snd.2.2 * Theta2 z.fst ^ 2 * (wscale p z.fst * ↑(wint p z.fst z.snd.1 z.snd.2.1 z.snd.2.2)) * … = …
  rw [hw, fz]; /-> ⊢ … = Theta2 z.fst ^ 2 * (wscale p z.fst * ↑(wint p z.fst z.snd.1 z.snd.2.1 z.snd.2.2)) * … * field0 z.fst (2 * p) z.snd.1 z.snd.2.1 z.snd.2.2 -/ ring

end LB
end

noncomputable section
open MeasureTheory Function Finset MB Numerics

/-! ## Putting the slabs side by side -/
namespace LB

variable {k : ℕ}
def SB (k : ℕ) : Set P3 := Set.univ.pi fun d => Set.Ioc (slo k d * ELL) (shi k d * ELL)
def unplace (k : ℕ) (x : P3) : P3 := fun d => sgn k d * (x d - shift k d * ELL)
@[simp] theorem unplace_place (k y) : unplace k (place k y) = y := by ext d; /-> d : Fin 3  ⊢ unplace k (place k y) d = y d -/ rcases sgn_sq k d with h | h <;> simp [place, unplace, h]
@[simp] theorem place_unplace (k y) : place k (unplace k y) = y := by ext d; /-> d : Fin 3  ⊢ place k (unplace k y) d = y d -/ rcases sgn_sq k d with h | h <;> simp [place, unplace, h]
@[fun_prop] theorem place_cont (k) : Continuous (place k) := by unfold place; /-> ⊢ Continuous fun y d => shift k ↑d * ELL + sgn k ↑d * y d -/ fun_prop
@[fun_prop] theorem unplace_cont (k) : Continuous (unplace k) := by unfold unplace; /-> ⊢ Continuous fun x d => sgn k ↑d * (x d - shift k ↑d * ELL) -/ fun_prop

theorem slab_box (hF : Facts) (hk : k < NSL) (d : Fin 3) :
    sgn k d = 1 ∧ slo k d * ELL = shift k d * ELL + LO (sgeo k) d ∧ shi k d * ELL = shift k d * ELL + HI (sgeo k) d ∨
    sgn k d = -1 ∧ slo k d * ELL = shift k d * ELL - HI (sgeo k) d ∧ shi k d * ELL = shift k d * ELL - LO (sgeo k) d := by
  obtain ⟨a, b⟩ := (hF.slabs k hk).2 d d.2
  --> a : slo k ↑d = shift k ↑d + if Numerics.flip k ↑d = 0 then ulo (sgeo k) ↑d else -(ulo (sgeo k) ↑d + pos (ulen (sgeo k) ↑d))
  --> b : shi k ↑d = slo k ↑d + pos (ulen (sgeo k) ↑d)
  simp only [b, a, sgn, LO, HI, blo, bhi]
  split_ifs; /-> h✝ : Numerics.flip k ↑d = 0  ⊢ (long) -/ exacts [.inl ⟨rfl, by ring, by ring⟩, .inr ⟨rfl, by ring, by ring⟩]

theorem SB_unique (hF : Facts) {j : ℕ} (hj : j < NSL) (hk : k < NSL) {x} (a : x ∈ SB j) (b : x ∈ SB k) : j = k := by
  wlog h : j < k generalizing j k
  --> this : ∀ {k j : ℕ}, j < NSL → k < NSL → x ∈ SB j → x ∈ SB k → j < k → j = k;  h : ¬j < k
  · rcases (not_lt.1 h).eq_or_lt with h | h; /-> h : k = j -/ exacts [h.symm, (this hk hj b a h).symm]
  --> h : j < k
  have : bnd (j + 1) ≤ bnd k := by
    clear b
    induction k, h using Nat.le_induction with
    --> hk : j.succ < NSL  ⊢ bnd (j + 1) ≤ bnd j.succ
    | base => rfl
    | succ n _ ih =>
      --> n : ℕ;  hmn✝ : j.succ ≤ n;  ih : n < NSL → bnd (j + 1) ≤ bnd n;  hk : n + 1 < NSL
      --> ⊢ bnd (j + 1) ≤ bnd (n + 1)
      have := ((hF.slabs n (by omega)).2 0 (by simp)).2
      --> this : shi n 0 = slo n 0 + pos (ulen (sgeo n) 0)
      simp only [shi, slo, if_true] at this
      --> this : bnd (n + 1) = bnd n + pos (ulen (sgeo n) 0)
      linarith [ih (by omega), pos_pos (ulen (sgeo n) 0)]
  have a := (a 0 trivial).2; have b := (b 0 trivial).1
  --> a : x 0 ≤ shi j ↑0 * ELL;  b : slo k ↑0 * ELL < x 0
  simp [shi, slo] at a b
  --> a : x 0 ≤ bnd (j + 1) * ELL;  b : bnd k * ELL < x 0
  nlinarith [ELL_pos]

def glue (F : ℕ → P3 → ℝ) (x : P3) : ℝ := ∑ k ∈ range NSL, (SB k).indicator (fun x => F k (unplace k x)) x
theorem glue_in (hF : Facts) (hk : k < NSL) (F) {x} (h : x ∈ SB k) : glue F x = F k (unplace k x) := by
  rw [glue, sum_eq_single_of_mem k (mem_range.2 hk) fun j hj e => Set.indicator_of_notMem (fun a => e (SB_unique hF (mem_range.1 hj) hk a h)) _,
    Set.indicator_of_mem h]
theorem glue_out (F) {x} (h : ¬∃ k < NSL, x ∈ SB k) : glue F x = 0 :=
  sum_eq_zero fun k hk => Set.indicator_of_notMem (fun a => h ⟨k, mem_range.1 hk, a⟩) _
theorem SB_meas (k) : MeasurableSet (SB k) := MeasurableSet.univ_pi fun _ => measurableSet_Ioc
theorem int_glue (hF : Facts) {F : ℕ → P3 → ℝ} (c : ∀ k, Continuous (F k)) :
    Integrable (glue F) ∧ ∫ x, glue F x = ∑ k ∈ range NSL, J (LO (sgeo k)) (HI (sgeo k)) (F k) := by
  have I : ∀ k, Integrable ((SB k).indicator fun x => F k (unplace k x)) := fun k => by
    --> k : ℕ  ⊢ Integrable ((SB k).indicator fun x => F k (unplace k x)) volume
    rw [integrable_indicator_iff (SB_meas k), IntegrableOn, SB, volume_pi, Measure.restrict_pi_pi]; /-> ⊢ Integrable (fun x => F k (unplace k x)) (Measure.pi fun i => volume.restrict (Set.Ioc (slo k ↑i * ELL) (shi k ↑i * ELL))) -/ exact J_int (by fun_prop)
  refine ⟨integrable_finsetSum _ fun k _ => I k, (integral_finsetSum _ fun k _ => I k).trans (sum_congr rfl fun k hk => ?_)⟩
  --> k : ℕ;  hk : k ∈ range NSL
  --> ⊢ ∫ (a : P3), (SB k).indicator (fun x => F k (unplace k x)) a ∂volume = J (LO (sgeo k)) (HI (sgeo k)) (F k)
  rw [integral_indicator (SB_meas k), SB, ← J_set, J_affine _ _ _ _ _ _ (slab_box hF (mem_range.1 hk)) (by fun_prop)]
  --> ⊢ (J (LO (sgeo k)) (HI (sgeo k)) fun y => F k (unplace k fun d => shift k ↑d * ELL + sgn k ↑d * y d)) = J (LO (sgeo k)) (HI (sgeo k)) (F k)
  exact J_congr fun y => congrArg _ (unplace_place k y)

def loc (c : ℕ → ℝ) (k : ℕ) (y : P3) : ℝ := ∑ a ∈ range (vne k), c (vidx k a) * ef (sgeo k) a y
@[fun_prop] theorem loc_cont (c k) : Continuous (loc c k) := by unfold loc; fun_prop
/-- The orbital with the given coefficients on the slab functions. -/
def DG (c : ℕ → ℝ) : BM P3 := toBM fun x => glue (loc c) x / wt x
theorem DG_ap (c x) : DG c x = glue (loc c) x / wt x := by
  have B : ∀ k, ∃ C, ∀ x, |(SB k).indicator (fun x => loc c k (unplace k x)) x / wt x| ≤ C := fun k => by
    --> k : ℕ  ⊢ ∃ C, ∀ (x : P3), |(SB k).indicator (fun x => loc c k (unplace k x)) x / wt x| ≤ C
    obtain ⟨C, h⟩ := (isCompact_univ_pi fun d : Fin 3 => isCompact_Icc (a := slo k d * ELL) (b := shi k d * ELL)).exists_bound_of_continuousOn
      ((Continuous.div (f := fun x => loc c k (unplace k x)) (by fun_prop) wt_cont fun x => (wt_pos x).ne').continuousOn)
    --> C : ℝ
    --> h : ∀ x ∈ Set.univ.pi fun d => Set.Icc (slo k ↑d * ELL) (shi k ↑d * ELL), ‖((fun x => loc c k (unplace k x)) / wt) x‖ ≤ C
    refine ⟨|C|, fun x => ?_⟩
    --> ⊢ |(SB k).indicator (fun x => loc c k (unplace k x)) x / wt x| ≤ |C|
    by_cases hx : x ∈ SB k
    --> hx : x ∈ SB k
    · rw [Set.indicator_of_mem hx]; /-> ⊢ |loc c k (unplace k x) / wt x| ≤ |C| -/ exact (h x fun d _ => Set.Ioc_subset_Icc_self (hx d trivial)).trans (le_abs_self _)
    --> hx : x ∉ SB k
    · simp [hx]
  choose C hC using B
  --> C : ℕ → ℝ
  --> hC : ∀ (k : ℕ) (x : P3), |(SB k).indicator (fun x => loc c k (unplace k x)) x / wt x| ≤ C k
  refine toBM_ap ((Finset.measurable_sum _ fun k _ => (Continuous.measurable (by fun_prop)).indicator (SB_meas k)).div wt_cont.measurable)
    (∑ k ∈ range NSL, C k) (fun x => ?_) x
  --> ⊢ |((fun a => ∑ i ∈ range NSL, (SB i).indicator (fun x => loc c i (unplace i x)) a) / wt) x| ≤ ∑ k ∈ range NSL, C k
  change |glue _ x / _| ≤ _
  --> ⊢ |glue (loc c) x / wt x| ≤ ∑ k ∈ range NSL, C k
  rw [glue, sum_div]; /-> ⊢ |∑ i ∈ range NSL, (SB i).indicator (fun x => loc c i (unplace i x)) x / wt x| ≤ ∑ k ∈ range NSL, C k -/ exact (abs_sum_le_sum_abs _ _).trans (sum_le_sum fun k _ => hC k x)

theorem Ex_DG (hF : Facts) (c : ℕ → ℝ) (a : BM P3) (A : ℕ → P3 → ℝ) (cA : ∀ k, Continuous (A k))
    (h : ∀ k < NSL, ∀ x ∈ SB k, wt x * a x = A k (unplace k x)) :
    Ex (DG c * a) = ∑ k ∈ range NSL, J (LO (sgeo k)) (HI (sgeo k)) fun y => loc c k y * A k y := by
  rw [← (int_glue hF (by fun_prop)).2, Ex_def, int_PS]; congr 1; ext x
  --> x : P3  ⊢ wt x ^ 2 * (DG c * a) x = glue (fun k y => loc c k y * A k y) x
  rw [mul_ap, DG_ap]
  --> ⊢ wt x ^ 2 * (glue (loc c) x / wt x * a x) = glue (fun k y => loc c k y * A k y) x
  by_cases H : ∃ k < NSL, x ∈ SB k
  --> H : ∃ k < NSL, x ∈ SB k
  · obtain ⟨k, hk, hx⟩ := H
    --> k : ℕ;  hk : k < NSL;  hx : x ∈ SB k
    have := (wt_pos x).ne'
    --> this : wt x ≠ 0
    rw [glue_in hF hk _ hx, glue_in hF hk _ hx, ← h k hk x hx]; /-> ⊢ wt x ^ 2 * (loc c k (unplace k x) / wt x * a x) = loc c k (unplace k x) * (wt x * a x) -/ field_simp
  --> H : ¬∃ k < NSL, x ∈ SB k
  · simp [glue_out _ H]
theorem Ex_DG2 (hF : Facts) (c c' : ℕ → ℝ) :
    Ex (DG c * DG c') = ∑ k ∈ range NSL, J (LO (sgeo k)) (HI (sgeo k)) fun y => loc c k y * loc c' k y :=
  Ex_DG hF _ _ _ (loc_cont c') fun k hk x hx => by rw [DG_ap, mul_div_cancel₀ _ (wt_pos x).ne', glue_in hF hk _ hx]
theorem J_loc2 (c c' k) : J (LO (sgeo k)) (HI (sgeo k)) (fun y => loc c k y * loc c' k y) =
    ∑ a ∈ range (vne k), c (vidx k a) * ∑ b ∈ range (vne k), eG (sgeo k) a b * c' (vidx k b) := by
  simp only [loc, J_bil1 _ _ _ _ _ _ (ef_cont _) (ef_cont _), ← eG_eq]
  --> ⊢ ∑ x ∈ range (vne k), ∑ x_1 ∈ range (vne k), c (vidx k x) * c' (vidx k x_1) * eG (sgeo k) x x_1 = …
  simp only [mul_sum, mul_assoc, mul_comm (eG _ _ _)]

theorem vol_var (hF : Facts) (hk : k < NSL) {a : ℕ} (ha : a < vne k) :
    vidx k a < NVAR ∧ vslab (vidx k a) = k ∧ vloc (vidx k a) = a ∧ isvol (vidx k a) = 1 := by
  obtain ⟨p, -, q⟩ := hF.vars k hk a (ha.trans_le (hF.axes _ (hF.slabs k hk).1).2.2)
  --> p : vidx k a < NVAR
  --> q : vslab (vidx k a) = k ∧ vloc (vidx k a) = a ∨ vne k ≤ a ∧ vne (vslab (vidx k a)) ≤ vloc (vidx k a) ∧ fplane k (a - vne k) = fplane (vslab (vidx k a)) (vloc (vidx k a) - vne (vslab (vidx k a))) ∧ ∀ d < 3, d = 0 ∨ fexp k (a - vne k) d = fexp (vslab (vidx k a)) (vloc (vidx k a) - vne (vslab (vidx k a))) d ∧ fcen k (a - vne k) d = fcen (vslab (vidx k a)) (vloc (vidx k a) - vne (vslab (vidx k a))) d
  obtain ⟨q, r⟩ := q.resolve_right fun h => not_le.2 ha h.1
  --> q : vslab (vidx k a) = k;  r : vloc (vidx k a) = a
  exact ⟨p, q, r, by simp [isvol, q, r, ha]⟩
theorem sum_vol (hF : Facts) (f : ℕ → ℝ) (h : ∀ i, isvol i ≠ 1 → f i = 0) :
    ∑ i ∈ range NVAR, f i = ∑ k ∈ range NSL, ∑ a ∈ range (vne k), f (vidx k a) := by
  rw [sum_sigma', ← sum_filter_of_ne (p := fun i => isvol i = 1) fun i _ => not_imp_comm.1 (h i)]
  --> ⊢ ∑ x ∈ range NVAR with isvol x = 1, f x = ∑ x ∈ (range NSL).sigma fun k => range (vne k), f (vidx x.fst x.snd)
  refine sum_nbij' (fun i => ⟨vslab i, vloc i⟩) (fun p => vidx p.1 p.2) ?_ ?_ ?_ ?_ ?_ <;> simp only [mem_filter, mem_sigma, mem_range]
  --> ⊢ ∀ (a : ℕ), a < NVAR ∧ isvol a = 1 → vslab a < NSL ∧ vloc a < vne (vslab a)
  · exact fun i h => ⟨(hF.varinv i h.1).1, by simpa [isvol] using h.2⟩
  --> ⊢ ∀ (a : (_ : ℕ) × ℕ), a.fst < NSL ∧ a.snd < vne a.fst → vidx a.fst a.snd < NVAR ∧ isvol (vidx a.fst a.snd) = 1
  · intro p h; /-> p : (_ : ℕ) × ℕ;  h : p.fst < NSL ∧ p.snd < vne p.fst  ⊢ vidx p.fst p.snd < NVAR ∧ isvol (vidx p.fst p.snd) = 1 -/ simp [vol_var hF h.1 h.2]
  --> ⊢ ∀ (a : ℕ), a < NVAR ∧ isvol a = 1 → vidx (vslab a) (vloc a) = a
  · exact fun i h => (hF.varinv i h.1).2.2.1
  --> ⊢ ∀ (a : (_ : ℕ) × ℕ), a.fst < NSL ∧ a.snd < vne a.fst → ⟨vslab (vidx a.fst a.snd), vloc (vidx a.fst a.snd)⟩ = a
  · intro p h; /-> p : (_ : ℕ) × ℕ;  h : p.fst < NSL ∧ p.snd < vne p.fst  ⊢ ⟨vslab (vidx p.fst p.snd), vloc (vidx p.fst p.snd)⟩ = p -/ simp [vol_var hF h.1 h.2]
  --> ⊢ ∀ (a : ℕ), a < NVAR ∧ isvol a = 1 → f a = f (vidx (vslab a) (vloc a))
  · intro i h; /-> i : ℕ;  h : i < NVAR ∧ isvol i = 1  ⊢ f i = f (vidx (vslab i) (vloc i)) -/ rw [(hF.varinv i h.1).2.2.1]

/-- The variables of a wave function. -/
def gvar (φ : P3 → ℝ) (i : ℕ) : ℝ := svar (sty (vslab i)) (fun y => φ (place (vslab i) y)) (vloc i)

theorem gvar_eq (hF : Facts) (hk : k < NSL) {φ : P3 → ℝ} (c : Continuous φ) {a : ℕ} (ha : a < nvar (sty k)) :
    gvar φ (vidx k a) = svar (sty k) (fun y => φ (place k y)) a := by
  have face : ∀ k < NSL, ∀ a, vne k ≤ a → svar (sty k) (fun y => φ (place k y)) a =
      J (fun d => if d = 0 then 0 else -60 * ELL) (fun d => if d = 0 then 1 else 60 * ELL) fun x =>
        gs (fexp k (a - vne k) 1) (fcen k (a - vne k) 1) (x 1) * gs (fexp k (a - vne k) 2) (fcen k (a - vne k) 2) (x 2) *
          φ (update x 0 (fplane k (a - vne k) * ELL)) := by
    intro k hk a ha
    --> hk✝ : k✝ < NSL;  ha✝ : a✝ < nvar (sty k✝);  ha : vne k ≤ a
    rw [svar, if_neg (show ¬a < nef (geo (sty k)) from not_lt.2 ha), JF]
    --> ⊢ (J (update (LO (geo (sty k))) 0 0) (update (HI (geo (sty k))) 0 1) fun x => tf (sty k) 0 (fprim (sty k) (a - nef (geo (sty k)))) (update x 0 (fpos (sty k) 0 (fside (sty k) (a - nef (geo (sty k))) % 2))) * φ (place k (update x 0 (fpos (sty k) 0 (fside (sty k) (a - nef (geo (sty k))) % 2))))) = …
    refine Eq.trans (J_congr fun y => ?_) (J_affine _ _ _ _ (fun d => if d = 0 then 0 else shift k d * ELL) (fun d => if d = 0 then 1 else sgn k d)
      (fun d => ?_) (by fun_prop)).symm
    --> y : P3  ⊢ (long)
    · have g : ∀ d a c y, gs a (shift k d * ELL + sgn k d * c) (shift k d * ELL + sgn k d * y) = gs a c y := fun d a c y => by
        --> ha✝ : a✝¹ < nvar (sty k✝);  ha : vne k ≤ a✝;  d : ℕ;  a c y : ℝ
        --> ⊢ gs a (shift k d * ELL + sgn k d * c) (shift k d * ELL + sgn k d * y) = gs a c y
        rw [gs_place]; /-> ⊢ gs a (sgn k d * (shift k d * ELL + sgn k d * c - shift k d * ELL)) y = gs a c y -/ rcases sgn_sq k d with h | h <;> simp [h]
      congr 1
      --> ⊢ tf (sty k) 0 … (update y 0 …) = gs (fexp k (a - vne k) 1) (fcen k (a - vne k) 1) ((fun d => (if d = 0 then 0 else shift k ↑d * ELL) + (if d = 0 then 1 else sgn k ↑d) * y d) 1) * gs (fexp k (a - vne k) 2) (fcen k (a - vne k) 2) ((fun d => (if d = 0 then 0 else shift k ↑d * ELL) + (if d = 0 then 1 else sgn k ↑d) * y d) 2)
      · simp [tf, Fin.prod_univ_three, fcen, fexp, g, vne, sgeo]
      --> ⊢ φ (place k (update y 0 …)) = φ (update (fun d => (if d = 0 then 0 else shift k ↑d * ELL) + (if d = 0 then 1 else sgn k ↑d) * y d) 0 (fplane k (a - vne k) * ELL))
      · congr 1; ext d; by_cases h : d = 0
        --> d : Fin 3;  h : d = 0  ⊢ place k … d = update … 0 (fplane k (a - vne k) * ELL) d
        · subst h; simp only [place, update_self, fplane, fpos, vne, sgeo, blo, bhi, Fin.val_zero]
          --> ⊢ (shift k 0 * ELL + sgn k 0 * if … % 2 = 0 then ulo (geo (sty k)) 0 * ELL else (ulo (geo (sty k)) 0 + pos (ulen (geo (sty k)) 0)) * ELL) = (shift k 0 + sgn k 0 * (ulo (geo (sty k)) 0 + if fside (sty k) (a - nef (geo (sty k))) % 2 = 0 then 0 else pos (ulen (geo (sty k)) 0))) * ELL
          by_cases q : fside (sty k) (a - nef (geo (sty k))) % 2 = 0 <;> simp only [q, if_true, if_false] <;> ring
        --> d : Fin 3;  h : ¬d = 0  ⊢ place k … d = update … 0 (fplane k (a - vne k) * ELL) d
        · simp [place, h]
    --> d : Fin 3  ⊢ (long)
    · by_cases h : d = 0
      --> h : d = 0  ⊢ (long)
      · simp [h]
      --> h : ¬d = 0  ⊢ (long)
      · simpa [h, slo, shi, sgeo] using slab_box hF hk d
  obtain ⟨p, -, ⟨q, r⟩ | ⟨q, r, s, t⟩⟩ := hF.vars k hk a ha
  --> p : vidx k a < NVAR;  q : vslab (vidx k a) = k;  r : vloc (vidx k a) = a
  · rw [gvar, q, r]
  --> p : vidx k a < NVAR;  q : vne k ≤ a;  r : vne (vslab (vidx k a)) ≤ vloc (vidx k a)
  --> s : fplane k (a - vne k) = fplane (vslab (vidx k a)) (vloc (vidx k a) - vne (vslab (vidx k a)))
  --> t : ∀ d < 3, d = 0 ∨ fexp k (a - vne k) d = fexp (vslab (vidx k a)) (vloc (vidx k a) - vne (vslab (vidx k a))) d ∧ fcen k (a - vne k) d = fcen (vslab (vidx k a)) (vloc (vidx k a) - vne (vslab (vidx k a))) d
  obtain ⟨t1, u1⟩ := (t 1 (by simp)).resolve_left (by simp)
  --> t1 : fexp k (a - vne k) 1 = fexp (vslab (vidx k a)) (vloc (vidx k a) - vne (vslab (vidx k a))) 1
  --> u1 : fcen k (a - vne k) 1 = fcen (vslab (vidx k a)) (vloc (vidx k a) - vne (vslab (vidx k a))) 1
  obtain ⟨t2, u2⟩ := (t 2 (by simp)).resolve_left (by simp)
  --> t2 : fexp k (a - vne k) 2 = fexp (vslab (vidx k a)) (vloc (vidx k a) - vne (vslab (vidx k a))) 2
  --> u2 : fcen k (a - vne k) 2 = fcen (vslab (vidx k a)) (vloc (vidx k a) - vne (vslab (vidx k a))) 2
  rw [gvar, face k hk a q, face _ (hF.varinv _ p).1 _ r, s, t1, t2, u1, u2]

theorem Hglobal_eq (hF : Facts) (T : ℕ → ℝ) : bil NVAR NVAR Hglobal T T =
    ∑ k ∈ range NSL, bil (nvar (sty k)) (nvar (sty k)) (Hslab (sty k)) (fun a => T (vidx k a)) fun a => T (vidx k a) := by
  rw [bil_congr (M := Hglobal) (M' := fun i j => ∑ k ∈ range NSL,
    if vinv k i < nvar (sty k) ∧ vinv k j < nvar (sty k) then Hslab (sty k) (vinv k i) (vinv k j) else 0), bil_sum]
  --> ⊢ ∑ k ∈ range NSL, bil NVAR NVAR (fun i j => if vinv k i < nvar (sty k) ∧ vinv k j < nvar (sty k) then Hslab (sty k) (vinv k i) (vinv k j) else 0) T T = …
  · refine sum_congr rfl fun k hk => ?_
    --> k : ℕ;  hk : k ∈ range NSL
    --> ⊢ bil NVAR NVAR (fun i j => if vinv k i < nvar (sty k) ∧ vinv k j < nvar (sty k) then Hslab (sty k) (vinv k i) (vinv k j) else 0) T T = bil (nvar (sty k)) (nvar (sty k)) (Hslab (sty k)) (fun a => T (vidx k a)) fun a => T (vidx k a)
    rw [mem_range] at hk
    --> hk : k < NSL
    have S := scatter (fun a ha => ⟨(hF.vars k hk a ha).1, (hF.vars k hk a ha).2.1⟩) fun i hi => ((hF.varinv i hi).2.2.2 k hk).imp_right (·.1)
    --> S : ∀ (f : ℕ → ℕ → ℝ), (∑ i ∈ range NVAR, if vinv k i < nvar (sty k) then f i (vinv k i) else 0) = ∑ a ∈ range (nvar (sty k)), f (vidx k a) a
    refine Eq.trans (sum_congr rfl fun i _ => ?_) (S fun i a => ∑ b ∈ range (nvar (sty k)), T i * T (vidx k b) * Hslab (sty k) a b)
    --> i : ℕ;  x✝ : i ∈ range NVAR
    --> ⊢ ∑ j ∈ range NVAR, T i * T j * … i j = if vinv k i < nvar (sty k) then ∑ b ∈ range (nvar (sty k)), T i * T (vidx k b) * Hslab (sty k) (vinv k i) b else 0
    split_ifs with h
    --> h : vinv k i < nvar (sty k)
    --> ⊢ ∑ j ∈ range NVAR, T i * T j * (fun i j => if vinv k i < nvar (sty k) ∧ vinv k j < nvar (sty k) then Hslab (sty k) (vinv k i) (vinv k j) else 0) i j = ∑ b ∈ range (nvar (sty k)), T i * T (vidx k b) * Hslab (sty k) (vinv k i) b
    · rw [← S fun j b => T i * T j * Hslab (sty k) (vinv k i) b]; /-> ⊢ … = ∑ i_1 ∈ range NVAR, if vinv k i_1 < nvar (sty k) then T i * T i_1 * Hslab (sty k) (vinv k i) (vinv k i_1) else 0 -/ simp [h]
    --> h : ¬vinv k i < nvar (sty k)
    --> ⊢ ∑ j ∈ range NVAR, T i * T j * (fun i j => if vinv k i < nvar (sty k) ∧ vinv k j < nvar (sty k) then Hslab (sty k) (vinv k i) (vinv k j) else 0) i j = 0
    · simp [h]
  --> ⊢ ∀ i < NVAR, ∀ j < NVAR, Hglobal i j = ∑ k ∈ range NSL, if vinv k i < nvar (sty k) ∧ vinv k j < nvar (sty k) then Hslab (sty k) (vinv k i) (vinv k j) else 0
  intro i hi j hj
  --> i : ℕ;  hi : i < NVAR;  j : ℕ;  hj : j < NVAR
  refine band_sum (fun k => if vinv k i < nvar (sty k) ∧ vinv k j < nvar (sty k) then Hslab (sty k) (vinv k i) (vinv k j) else 0)
    (hF.lowends i hi).1 fun k hk => ?_
  --> k : ℕ;  hk : k < NSL
  --> ⊢ (rlo 7 i ≤ k ∧ k < rhi 7 i) ∧ rlo 7 j ≤ k ∧ k < rhi 7 j ∨ (if … then Hslab (sty k) (vinv k i) (vinv k j) else 0) = 0
  split_ifs with h
  --> h : vinv k i < nvar (sty k) ∧ vinv k j < nvar (sty k)
  --> ⊢ (rlo 7 i ≤ k ∧ k < rhi 7 i) ∧ rlo 7 j ≤ k ∧ k < rhi 7 j ∨ Hslab (sty k) (vinv k i) (vinv k j) = 0
  · exact .inl ⟨(((hF.varinv i hi).2.2.2 k hk).resolve_left (not_le.2 h.1)).2, (((hF.varinv j hj).2.2.2 k hk).resolve_left (not_le.2 h.2)).2⟩
  --> h : ¬(vinv k i < nvar (sty k) ∧ vinv k j < nvar (sty k))
  --> ⊢ (rlo 7 i ≤ k ∧ k < rhi 7 i) ∧ rlo 7 j ≤ k ∧ k < rhi 7 j ∨ 0 = 0
  · exact .inr rfl

theorem band_or {p q : Prop} {a b : ℝ} (h : p ∨ a = 0) (k : q ∨ b = 0) : p ∧ q ∨ a * b = 0 := by
  rcases h with h | h <;> rcases k with k | k <;> simp [*]

theorem mband_eq {s i l k : ℕ} (h : rlo s i ≤ l) (h' : l + k < rhi s i) : mband s i (l - rlo s i + k) = mvec s (l + k) i := by
  rw [mband, show rlo s i + (l - rlo s i + k) = l + k by omega, if_pos h']
theorem NV_eq (w s x i) : NV w s x i = ∑ k ∈ range (min (rhi 2 x) (rhi s i) - max (rlo 2 x) (rlo s i)),
    Nmat w x (max (rlo 2 x) (rlo s i) + k) * mvec s (max (rlo 2 x) (rlo s i) + k) i := by
  simp only [NV]
  --> ⊢ ∑ k ∈ …, … * mband s i (max (rlo 2 x) (rlo s i) - rlo s i + k) = ∑ k ∈ range (min (rhi 2 x) (rhi s i) - max (rlo 2 x) (rlo s i)), Nmat w x (max (rlo 2 x) (rlo s i) + k) * …
  exact sum_congr rfl fun k hk => by rw [mem_range] at hk; /-> k : ℕ;  hk : k < min (rhi 2 x) (rhi s i) - max (rlo 2 x) (rlo s i)  ⊢ Nmat w x (max (rlo 2 x) (rlo s i) + k) * mband s i (max (rlo 2 x) (rlo s i) - rlo s i + k) = Nmat w x (max (rlo 2 x) (rlo s i) + k) * mvec s (max (rlo 2 x) (rlo s i) + k) i -/ rw [mband_eq (by omega) (by omega)]
theorem VY_eq (s i j) : VY s i j = ∑ k ∈ range (min (rhi s i) (rhi 3 j) - max (rlo s i) (rlo 3 j)),
    mvec s (max (rlo s i) (rlo 3 j) + k) i * Yvec s j (max (rlo s i) (rlo 3 j) + k) := by
  simp only [VY]
  --> ⊢ ∑ k ∈ …, mband s i (max (rlo s i) (rlo 3 j) - rlo s i + k) * Yvec1 s j (max (rlo s i) (rlo 3 j) - rlo 3 j + k) = ∑ k ∈ range (min (rhi s i) (rhi 3 j) - max (rlo s i) (rlo 3 j)), …
  exact sum_congr rfl fun k hk => by
    --> k : ℕ;  hk : k ∈ range (min (rhi s i) (rhi 3 j) - max (rlo s i) (rlo 3 j))
    --> ⊢ mband s i (max (rlo s i) (rlo 3 j) - rlo s i + k) * Yvec1 s j (max (rlo s i) (rlo 3 j) - rlo 3 j + k) = mvec s (max (rlo s i) (rlo 3 j) + k) i * Yvec s j (max (rlo s i) (rlo 3 j) + k)
    rw [mem_range] at hk; rw [mband_eq (by omega) (by omega), Yvec, if_pos (by omega)]; congr 2; /-> hk : k < min (rhi s i) (rhi 3 j) - max (rlo s i) (rlo 3 j)  ⊢ max (rlo s i) (rlo 3 j) - rlo 3 j + k = max (rlo s i) (rlo 3 j) + k - rlo 3 j -/ omega

def dotT (T c : ℕ → ℝ) : ℝ := ∑ i ∈ range NVAR, T i * c i

theorem final_eq (hF : Facts) (T : ℕ → ℝ) : bil NVAR NVAR final T T = bil NVAR NVAR Hglobal T T +
    (2 * ∑ x ∈ range NMODE, (dotT T (mvec 1 x) * dotT T (mwit 0 x) - dotT T (mvec 0 x) * dotT T (mwit 1 x)) -
      bil NMODE NMODE (Nmat 0) (fun x => dotT T (mvec 1 x)) (fun x => dotT T (mvec 1 x)) -
      bil NMODE NMODE (Nmat 1) (fun x => dotT T (mvec 0 x)) (fun x => dotT T (mvec 1 x)) -
      bil NMODE NMODE (Nmat 2) (fun x => dotT T (mvec 0 x)) (fun x => dotT T (mvec 0 x)) +
      ∑ v ∈ range NLOW, lwt v * (dotT T (lvec v) * dotT T (lvec v))) -
    ∑ k ∈ range NSL, werr k * ∑ a ∈ range (vne k), T (vidx k a) ^ 2 := by
  unfold final
  --> ⊢ bil NVAR NVAR (fun i j => Hglobal i j + ∑ s ∈ range 2, (VY s i j + lowrank s i j) - if i = j ∧ isvol i = 1 then werr (vslab i) else 0) T T = …
  rw [bil_sub, bil_add, bil_sum]
  --> ⊢ bil NVAR NVAR Hglobal T T + ∑ k ∈ range 2, bil NVAR NVAR (fun i j => VY k i j + lowrank k i j) T T - bil NVAR NVAR (fun i j => …) T T = …
  refine congrArg₂ _ (congrArg _ ?_) ?_
  swap
  --> ⊢ bil NVAR NVAR (fun i j => if i = j ∧ isvol i = 1 then werr (vslab i) else 0) T T = ∑ k ∈ range NSL, werr k * ∑ a ∈ range (vne k), T (vidx k a) ^ 2
  · simp only [ite_and, bil_diag]
    --> ⊢ ∑ i ∈ range NVAR, (if isvol i = 1 then werr (vslab i) else 0) * T i ^ 2 = …
    rw [sum_vol hF _ fun i h => by simp [h]]
    --> ⊢ ∑ k ∈ range NSL, ∑ a ∈ range (vne k), (if isvol (vidx k a) = 1 then werr (vslab (vidx k a)) else 0) * T (vidx k a) ^ 2 = …
    refine sum_congr rfl fun k hk => ?_
    --> k : ℕ;  hk : k ∈ range NSL
    --> ⊢ ∑ a ∈ range (vne k), (if isvol (vidx k a) = 1 then werr (vslab (vidx k a)) else 0) * T (vidx k a) ^ 2 = werr k * ∑ a ∈ range (vne k), T (vidx k a) ^ 2
    rw [mul_sum]; /-> ⊢ … = ∑ i ∈ range (vne k), werr k * T (vidx k i) ^ 2 -/ exact sum_congr rfl fun a ha => by simp [vol_var hF (mem_range.1 hk) (mem_range.1 ha)]
  have L : ∀ s < 2, bil NVAR NVAR (lowrank s) T T = ∑ v ∈ range NLOW, lwt v * (dotT T (lpart s · v) * dotT T (lpart s · v)) := fun s hs => by
    --> s : ℕ;  hs : s < 2
    --> ⊢ bil NVAR NVAR (lowrank s) T T = ∑ v ∈ range NLOW, lwt v * ((dotT T fun x => lpart s x v) * dotT T fun x => lpart s x v)
    rw [bil_congr (M := lowrank s) _ _ fun i hi j hj => band_sum (fun v => lwt v * lpart s i v * lpart s j v) ((hF.lowends i hi).2 s hs) fun v hv =>
      band_or ((hF.lowbands s hs i hi v hv).imp_right fun h => by simp [h]) (hF.lowbands s hs j hj v hv)]
    --> ⊢ bil NVAR NVAR (fun i j => ∑ k ∈ range NLOW, lwt k * lpart s i k * lpart s j k) T T = …
    simp only [bil_sum, mul_assoc, bil_smul, bil_mul, dotT]
  have L2 : ∑ v ∈ range NLOW, lwt v * (dotT T (lvec v) * dotT T (lvec v)) = bil NVAR NVAR (lowrank 0) T T + bil NVAR NVAR (lowrank 1) T T := by
    rw [L 0 two_pos, L 1 one_lt_two, ← sum_add_distrib]
    --> ⊢ … = ∑ x ∈ range NLOW, (lwt x * ((dotT T fun x_1 => lpart 0 x_1 x) * dotT T fun x_1 => lpart 0 x_1 x) + lwt x * ((dotT T fun x_1 => lpart 1 x_1 x) * dotT T fun x_1 => lpart 1 x_1 x))
    exact sum_congr rfl fun v _ => by by_cases h : v < NPEN <;> simp [lpart, dotT, h]
  have Y : ∀ s i x, Yvec s i x = Yvec0 s i x := fun s i x => by
    --> s i x : ℕ  ⊢ Yvec s i x = Yvec0 s i x
    unfold Yvec Yvec1; split
    --> h✝ : rlo 3 i ≤ x ∧ x < rhi 3 i
    --> ⊢ (if rlo 3 i + (x - rlo 3 i) < rhi 3 i then Yvec0 s i (rlo 3 i + (x - rlo 3 i)) else 0) = Yvec0 s i x
    · rename_i h; /-> h : rlo 3 i ≤ x ∧ x < rhi 3 i -/ rw [Nat.add_sub_cancel' h.1, if_pos h.2]
    --> h✝ : ¬(rlo 3 i ≤ x ∧ x < rhi 3 i)  ⊢ Yvec0 s i x = Yvec0 s i x
    · rfl
  have V : ∀ s < 2, bil NVAR NVAR (VY s) T T = ∑ x ∈ range NMODE, dotT T (mvec s x) * dotT T (Yvec0 s · x) := fun s hs => by
    --> s : ℕ;  hs : s < 2
    --> ⊢ bil NVAR NVAR (VY s) T T = ∑ x ∈ range NMODE, dotT T (mvec s x) * dotT T fun x_1 => Yvec0 s x_1 x
    rw [bil_congr (M := VY s) _ _ fun i hi j hj => (VY_eq s i j).trans <| band_sum (fun x => mvec s x i * Yvec s j x) (hF.bandends.1 s hs i hi) fun x hx =>
      band_or (hF.bands.1 s hs i hi x hx).1 (hF.bands.1 s hs j hj x hx).2]
    --> ⊢ bil NVAR NVAR (fun i j => ∑ k ∈ range NMODE, mvec s k i * Yvec s j k) T T = …
    simp only [bil_sum, bil_mul, dotT, Y]
  have N : ∀ w < 3, ∀ s < 2, ∀ a : ℕ → ℝ, bil NMODE NMODE (Nmat w) a (fun x => dotT T (mvec s x)) = ∑ x ∈ range NMODE, a x * dotT T (NV w s x) := by
    intro w hw s hs a
    --> w : ℕ;  hw : w < 3;  s : ℕ;  hs : s < 2;  a : ℕ → ℝ
    refine sum_congr rfl fun x hx => ?_
    --> x : ℕ;  hx : x ∈ range NMODE
    --> ⊢ ∑ j ∈ range NMODE, a x * (fun x => dotT T (mvec s x)) j * Nmat w x j = a x * dotT T (NV w s x)
    rw [mem_range] at hx
    --> hx : x < NMODE
    have : ∀ i ∈ range NVAR, NV w s x i = _ := fun i hi => (NV_eq w s x i).trans <| band_sum (fun y => Nmat w x y * mvec s y i) (hF.bandends.2 x hx).1 fun y hy =>
      band_or ((hF.bands.2 x hx y hy).2 w hw) (hF.bands.1 s hs i (mem_range.1 hi) y hy).1
    --> this : ∀ i ∈ range NVAR, NV w s x i = ∑ k ∈ range NMODE, Nmat w x k * mvec s k i
    simp +contextual only [dotT, this, mul_sum, sum_mul]
    --> ⊢ ∑ x_1 ∈ range NMODE, ∑ i ∈ range NVAR, a x * (T i * mvec s x_1 i) * Nmat w x x_1 = ∑ x_1 ∈ range NVAR, ∑ i ∈ range NMODE, a x * (T x_1 * (Nmat w x i * mvec s i x_1))
    exact sum_comm.trans (sum_congr rfl fun _ _ => sum_congr rfl fun _ _ => by ring)
  rw [sum2, bil_add, bil_add, L2, add_add_add_comm]; congr 1
  --> ⊢ bil NVAR NVAR (VY 0) T T + bil NVAR NVAR (VY 1) T T = … - …
  rw [V 0 two_pos, V 1 one_lt_two, N 0 (by simp) 1 (by simp), N 1 (by simp) 1 (by simp), N 2 (by simp) 0 (by simp)]
  --> ⊢ ((∑ x ∈ range NMODE, dotT T (mvec 0 x) * dotT T fun x_1 => Yvec0 0 x_1 x) + ∑ x ∈ range NMODE, dotT T (mvec 1 x) * dotT T fun x_1 => Yvec0 1 x_1 x) = … - ∑ x ∈ range NMODE, dotT T (mvec 1 x) * dotT T (NV 0 1 x) - ∑ x ∈ range NMODE, dotT T (mvec 0 x) * dotT T (NV 1 1 x) - ∑ x ∈ range NMODE, dotT T (mvec 0 x) * dotT T (NV 2 0 x)
  simp only [mul_sum (range NMODE), ← sum_add_distrib, ← sum_sub_distrib]
  --> ⊢ ∑ x ∈ range NMODE, ((dotT T (mvec 0 x) * dotT T fun x_1 => Yvec0 0 x_1 x) + …) = ∑ x ∈ range NMODE, (2 * … - … - … - …)
  refine sum_congr rfl fun x _ => ?_
  --> x : ℕ;  x✝ : x ∈ range NMODE
  --> ⊢ ((dotT T (mvec 0 x) * dotT T fun x_1 => Yvec0 0 x_1 x) + dotT T (mvec 1 x) * dotT T fun x_1 => Yvec0 1 x_1 x) = 2 * (dotT T (mvec 1 x) * dotT T (mwit 0 x) - dotT T (mvec 0 x) * dotT T (mwit 1 x)) - dotT T (mvec 1 x) * dotT T (NV 0 1 x) - dotT T (mvec 0 x) * dotT T (NV 1 1 x) - dotT T (mvec 0 x) * dotT T (NV 2 0 x)
  simp only [dotT, Yvec0, if_true, one_ne_zero, if_false, mul_sub, sum_sub_distrib, mul_left_comm (T _), ← mul_sum]; ring

theorem sym_psd {n q : ℕ} {M : ℕ → ℕ → ℝ} {sg : ℕ → ℕ → ℝ} {e : ℕ → ℕ → ℕ} {m : ℕ → ℕ} {A : ℕ → ℕ → ℕ → ℝ} {δ ε : ℝ}
    (h1 : ∀ s < q, ∀ i < n, e s i < m s) (h2 : ∀ s < q, psd (m s) (A s)) (h3 : n * ε ≤ δ)
    (h4 : ∀ i < n, ∀ j < n, |M i j - (if i = j then δ else 0) - ∑ s ∈ range q, sg s i * sg s j * A s (e s i) (e s j)| ≤ ε) (x : ℕ → ℝ) :
    0 ≤ bil n n M x x := by
  have a := bil_small h4 x x
  --> a : -(ε / 2 * (↑n * ∑ i ∈ range n, x i ^ 2 + ↑n * ∑ j ∈ range n, x j ^ 2)) ≤ bil n n (fun i j => (M i j - if i = j then δ else 0) - ∑ s ∈ range q, sg s i * sg s j * A s (e s i) (e s j)) x x
  simp only [bil_sub, bil_sum, bil_diag, ← mul_sum] at a
  --> a : -(ε / 2 * (↑n * ∑ i ∈ range n, x i ^ 2 + ↑n * ∑ i ∈ range n, x i ^ 2)) ≤ bil n n M x x - δ * ∑ i ∈ range n, x i ^ 2 - ∑ k ∈ range q, bil n n (fun i j => sg k i * sg k j * A k (e k i) (e k j)) x x
  have b := sum_nonneg (s := range q) fun s hs => (bil_psd (h2 s (mem_range.1 hs)) _).trans (bil_fiber (h1 s (mem_range.1 hs)) (sg s) x (A s)).ge
  --> b : 0 ≤ ∑ i ∈ range q, bil n n (fun i_1 j => sg i i_1 * sg i j * A i (e i i_1) (e i j)) x x
  linarith [mul_le_mul_of_nonneg_right h3 (sum_nonneg (s := range n) fun i _ => sq_nonneg (x i))]

theorem final_psd (hF : Facts) (T : ℕ → ℝ) : 0 ≤ bil NVAR NVAR final T T := by
  obtain ⟨a, b⟩ := hF.finalsym
  --> a : NVAR ≤ 20000
  --> b : ∀ i < NVAR, (∀ s < 4, vhalf s i < nhalf s) ∧ ∀ j < NVAR, |(final i j - if i = j then 1e-8 else 0) - ∑ s ∈ range 4, if vsgn s i * vsgn s j = 0 then 0 else vsgn s i * vsgn s j * fsym s (vhalf s i) (vhalf s j)| ≤ 5e-13
  have a : (NVAR : ℝ) ≤ 20000 := by exact_mod_cast a
  have e : ∀ u v : ℝ, (if u = 0 then 0 else u * v) = u * v := fun u v => by split_ifs with h <;> simp [h]
  simp only [e] at b
  --> b : ∀ i < NVAR, (∀ s < 4, vhalf s i < nhalf s) ∧ ∀ j < NVAR, |… - ∑ x ∈ range 4, vsgn x i * vsgn x j * fsym x (vhalf x i) (vhalf x j)| ≤ 5e-13
  exact sym_psd (fun s hs i hi => (b i hi).1 s hs) hF.finalpsd (by linarith) (fun i hi => (b i hi).2) T

theorem zmat_symm (x y) : zmat x y = zmat y x := by rw [zmat, zmat, max_comm, min_comm]
theorem Wmat_symm (p x y) : Wmat p x y = Wmat p y x := by rw [Wmat, Wmat, max_comm, min_comm]
theorem z_psd (hF : Facts) (K : ℕ → ℝ) :
    bil NMODE NMODE (Wmat 0) K K ≤ bil NMODE NMODE (fun x y => zmat x y - ∑ m ∈ range NMODE, zmat x m * zmat y m) K K := by
  obtain ⟨a, b, c⟩ := hF.zcond
  --> a : NMODE ≤ 100000
  --> b : ∀ x < NMODE, zhalf x < NMODE / 2 ∧ ∀ y < NMODE, |(zcond x y - if x = y then 1e-9 else 0) - ∑ s ∈ range 2, zsgn s x * zsgn s y * zsym s (zhalf x) (zhalf y)| ≤ 1e-15
  --> c : ∀ s < 2, psd (NMODE / 2) fun i j => zsym s i j
  have a : (NMODE : ℝ) ≤ 100000 := by exact_mod_cast a
  rw [← sub_nonneg, ← bil_sub]
  --> ⊢ 0 ≤ bil NMODE NMODE (fun i j => zmat i j - ∑ m ∈ range NMODE, zmat i m * zmat j m - Wmat 0 i j) K K
  refine (sym_psd (e := fun _ => zhalf) (m := fun _ => NMODE / 2) (fun s hs i hi => (b i hi).1) c (by linarith) (fun i hi => (b i hi).2) K).trans
    (bil_congr _ _ fun x hx y hy => ?_).le
  --> x : ℕ;  hx : x < NMODE;  y : ℕ;  hy : y < NMODE
  --> ⊢ zcond x y = zmat x y - ∑ m ∈ range NMODE, zmat x m * zmat y m - Wmat 0 x y
  rw [← maxmin (fun x y => zmat x y - ∑ m ∈ range NMODE, zmat x m * zmat y m - Wmat 0 x y) fun i j => by
    --> i j : ℕ
    --> ⊢ zmat i j - ∑ m ∈ range NMODE, zmat i m * zmat j m - Wmat 0 i j = zmat j i - ∑ m ∈ range NMODE, zmat j m * zmat i m - Wmat 0 j i
    simp only [zmat_symm i j, Wmat_symm 0 i j, mul_comm], zcond, zcond1, if_pos min_le_max]
  --> ⊢ zmat (max x y) (min x y) - zsq (max x y) (min x y) - Wmat 0 (max x y) (min x y) = zmat (max x y) (min x y) - ∑ m ∈ range NMODE, zmat (max x y) m * zmat (min x y) m - Wmat 0 (max x y) (min x y)
  congr 2
  --> ⊢ zsq (max x y) (min x y) = ∑ m ∈ range NMODE, zmat (max x y) m * zmat (min x y) m
  exact band_sum (fun m => zmat _ m * zmat _ m) (hF.bandends.2 _ (max_lt hx hy)).2 fun m hm =>
    band_or (hF.bands.2 _ (max_lt hx hy) m hm).1 (hF.bands.2 _ (by omega) m hm).1

end LB
end

noncomputable section
open MeasureTheory Function Finset MB Numerics

/-! ## The one-body inequality, and the many-body inequality that it complements -/
namespace LB

def gB (z : Site) : BM P3 := toBM (gz z)
@[simp] theorem gB_ap (z x) : gB z x = gz z x :=
  toBM_ap (gz_cont z).measurable 1 (fun x => by rw [abs_of_pos (gz_pos ..)]; exact gz_le ..) x
def fB (x : ℕ) : BM P3 := ∑ z ∈ sites, src x z • gB z
def mo (s x : ℕ) : BM P3 := DG (mvec s x)

/-- The nonlocal part of the one-body operator, as a function of the density matrix. -/
def Form {M : Type} [AddCommGroup M] [Module ℝ M] (D : BM P3 → BM P3 → M) : M :=
  (2 : ℝ) • ∑ x ∈ range NMODE, (D (mo 1 x) (fB x * mo 0 x) - D (mo 0 x) (fB x * mo 1 x)) -
  ∑ x ∈ range NMODE, (2 * Ex (mo 1 x * mo 1 x)) • D (mo 0 x) (mo 0 x) -
  ∑ x ∈ range NMODE, ∑ y ∈ range NMODE, zmat x y • (Ex (mo 0 x * mo 0 y) • D (mo 1 x) (mo 1 y) - Ex (mo 1 x * mo 1 y) • D (mo 0 x) (mo 0 y)) +
  ∑ v ∈ range NLOW, lwt v • D (DG (lvec v)) (DG (lvec v))
theorem map_Form {M : Type} [AddCommGroup M] [Module ℝ M] (l : M →ₗ[ℝ] ℝ) (D : BM P3 → BM P3 → M) :
    l (Form D) = Form fun a b => l (D a b) := by simp only [Form, l.map_add, l.map_sub, map_sum l, l.map_smul]

theorem mvec_at (hF : Facts) {k a : ℕ} (hk : k < NSL) (ha : a ∈ range (vne k)) (s x) :
    mvec s x (vidx k a) = (if job x k < NJOB then jvec s (job x k) a else 0) ∧
    mwit s x (vidx k a) = (if job x k < NJOB then jwit s (job x k) a else 0) := by
  simp [mvec, mwit, vol_var hF hk (mem_range.1 ha)]

theorem mgram_eq (hF : Facts) {x y s r : ℕ} (hx : x < NMODE) (hy : y < NMODE) (h : s ≤ r) : mgram s x r y = Ex (mo s x * mo r y) := by
  rw [mo, mo, Ex_DG2 hF]
  --> ⊢ mgram s x r y = ∑ k ∈ range NSL, J (LO (sgeo k)) (HI (sgeo k)) fun y_1 => loc (mvec s x) k y_1 * loc (mvec r y) k y_1
  refine sum_congr rfl fun k hk => ?_
  --> k : ℕ;  hk : k ∈ range NSL
  --> ⊢ (if job x k < NJOB ∧ job y k < NJOB then jgram1 s (job x k) r (job y k) else 0) = …
  rw [mem_range] at hk
  --> hk : k < NSL
  rw [J_loc2]; simp +contextual only [mvec_at hF hk]
  --> ⊢ … = ∑ x_1 ∈ range (vne k), (if job x k < NJOB then jvec s (job x k) x_1 else 0) * ∑ x ∈ range (vne k), eG (sgeo k) x_1 x * if job y k < NJOB then jvec r (job y k) x else 0
  by_cases a : job x k < NJOB
  swap; /-> a : ¬job x k < NJOB -/ simp [a]
  --> a : job x k < NJOB
  by_cases b : job y k < NJOB
  swap; /-> b : ¬job y k < NJOB -/ simp [b]
  --> b : job y k < NJOB
  simp [a, b, jgram1, h, ((hF.placed x hx k hk).resolve_left (not_le.2 a)).2.1, ((hF.placed y hy k hk).resolve_left (not_le.2 b)).2.1, jgram0, jvecG, vne]

theorem slab_modes (hF : Facts) {k : ℕ} (hk : k < NSL) {φ φ'} (hφ : C1 φ φ') (co : ℕ → ℕ → ℝ) :
    bil (nvar (sty k)) (nvar (sty k)) (Hslab (sty k)) (fun a => gvar φ (vidx k a)) (fun a => gvar φ (vidx k a)) +
      ∑ x ∈ range NMODE, ∑ s ∈ range 2, (2 * co s x * ∑ a ∈ range (vne k), gvar φ (vidx k a) * mwit s x (vidx k a) - 0.0000001 * co s x ^ 2) -
      werr k * ∑ a ∈ range (vne k), gvar φ (vidx k a) ^ 2 -
      ∑ x ∈ range NMODE, ∑ y ∈ range NMODE, ∑ s ∈ range 2, ∑ r ∈ range 2,
        Wmat 1 x y * co s x * co r y * J (LO (sgeo k)) (HI (sgeo k)) (fun p => loc (mvec s x) k p * loc (mvec r y) k p) ≤
    J (LO (sgeo k)) (HI (sgeo k)) (fun p => TAU * ∑ d, φ' d (place k p) ^ 2 + (Vone (place k p) - MU) * φ (place k p) ^ 2) +
      ∑ x ∈ range NMODE, ∑ s ∈ range 2, 2 * co s x * J (LO (sgeo k)) (HI (sgeo k)) fun p => loc (mvec s x) k p * (mpot x (place k p) * φ (place k p)) := by
  obtain ⟨c, c', pd⟩ := hφ
  --> c : Continuous φ;  c' : ∀ (d : Fin 3), Continuous (φ' d);  pd : ∀ (d : Fin 3), PD d φ (φ' d)
  have ht := (hF.slabs k hk).1
  --> ht : sty k < NTY
  have A := slab_bound hF ht (ψ := fun y => φ (place k y)) (ψ' := fun d y => φ' d (place k y) * sgn k d) ⟨by fun_prop, by fun_prop, fun d x t => by
    --> d : Fin 3;  x : Fin 3 → ℝ;  t : ℝ
    --> ⊢ HasDerivAt (fun t => φ (place k (update x d t))) (φ' d (place k (update x d t)) * sgn k ↑d) t
    have e : ∀ t, place k (update x d t) = update (place k x) d (shift k d * ELL + sgn k d * t) := fun t => by
      --> ⊢ place k (update x d t) = update (place k x) d (shift k ↑d * ELL + sgn k ↑d * t)
      ext e; /-> e : Fin 3  ⊢ place k (update x d t) e = update (place k x) d (shift k ↑d * ELL + sgn k ↑d * t) e -/ by_cases h : e = d <;> simp [place, h]
    simp only [e]
    --> ⊢ HasDerivAt (fun t => φ (update (place k x) d (shift k ↑d * ELL + sgn k ↑d * t))) (φ' d (update (place k x) d (shift k ↑d * ELL + sgn k ↑d * t)) * sgn k ↑d) t
    exact (pd d (place k x) _).comp t (by simpa using ((hasDerivAt_id' t).const_mul (sgn k d)).const_add (shift k d * ELL))⟩
  --> A : bil (nvar (sty k)) (nvar (sty k)) (Hslab (sty k)) (svar (sty k) fun y => φ (place k y)) (svar (sty k) fun y => φ (place k y)) ≤ J (LO (geo (sty k))) (HI (geo (sty k))) fun x => TAU * ∑ d, (φ' d (place k x) * sgn k ↑d) ^ 2 + (Vp (sty k) x + Ep (sty k) x) * φ (place k x) ^ 2 - Ep (sty k) x * (φ (place k x) - ∑ a ∈ range (nef (geo (sty k))), svar (sty k) (fun y => φ (place k y)) a * testf (geo (sty k)) a x) ^ 2
  have g : ∀ a ∈ range (nvar (sty k)), svar (sty k) (fun y => φ (place k y)) a = gvar φ (vidx k a) := fun a h => (gvar_eq hF hk c (mem_range.1 h)).symm
  have g' : ∀ a ∈ range (nef (geo (sty k))), _ := fun a h => g a (range_subset_range.2 (hF.axes _ ht).2.2 h)
  --> g' : ∀ a ∈ range (nef (geo (sty k))), svar (sty k) (fun y => φ (place k y)) a = gvar φ (vidx k a)
  simp +contextual only [bil, g, g'] at A
  --> A : ∑ x ∈ range (nvar (sty k)), ∑ x_1 ∈ range (nvar (sty k)), gvar φ (vidx k x) * gvar φ (vidx k x_1) * Hslab (sty k) x x_1 ≤ J (LO (geo (sty k))) (HI (geo (sty k))) fun x => … - Ep (sty k) x * (φ (place k x) - ∑ x_1 ∈ range (nef (geo (sty k))), gvar φ (vidx k x_1) * testf (geo (sty k)) x_1 x) ^ 2
  rw [← sgeo, ← vne] at A
  --> A : … ≤ J (LO (sgeo k)) (HI (sgeo k)) fun x => … - Ep (sty k) x * (φ (place k x) - ∑ x_1 ∈ range (vne k), gvar φ (vidx k x_1) * testf (sgeo k) x_1 x) ^ 2
  obtain ⟨Φ, hΦ⟩ : ∃ Φ : P3 → ℝ, ∀ p, ∑ a ∈ range (vne k), gvar φ (vidx k a) * testf (sgeo k) a p = Φ p := ⟨_, fun _ => rfl⟩
  have cΦ : Continuous Φ := by rw [← funext hΦ]; /-> ⊢ Continuous fun x => ∑ a ∈ range (vne k), gvar φ (vidx k a) * testf (sgeo k) a x -/ fun_prop
  simp only [hΦ] at A
  --> A : … ≤ J (LO (sgeo k)) (HI (sgeo k)) fun x => … - Ep (sty k) x * (φ (place k x) - Φ x) ^ 2
  have B : ∑ x ∈ range NMODE, ∑ s ∈ range 2, (2 * co s x * ∑ a ∈ range (vne k), gvar φ (vidx k a) * mwit s x (vidx k a) - 0.0000001 * co s x ^ 2) -
      werr k * ∑ a ∈ range (vne k), gvar φ (vidx k a) ^ 2 ≤
      ∑ x ∈ range NMODE, ∑ s ∈ range 2, 2 * co s x * J (LO (sgeo k)) (HI (sgeo k)) fun p => Φ p * (loc (mvec s x) k p * mpot x (place k p)) := by
    have : werr k = ∑ x ∈ range NMODE, ∑ s ∈ range 2, if job x k < NJOB then 0.0000001 else 0 :=
      sum_congr rfl fun x _ => by split_ifs <;> norm_num
    simp only [this, sum_mul, ← sum_sub_distrib]
    --> ⊢ ∑ x ∈ range NMODE, ∑ x_1 ∈ range 2, (2 * co x_1 x * ∑ a ∈ range (vne k), gvar φ (vidx k a) * mwit x_1 x (vidx k a) - 1e-7 * co x_1 x ^ 2 - (if job x k < NJOB then 1e-7 else 0) * …) ≤ …
    refine sum_le_sum fun x hx => sum_le_sum fun s hs => ?_
    --> x : ℕ;  hx : x ∈ range NMODE;  s : ℕ;  hs : s ∈ range 2
    --> ⊢ 2 * co s x * ∑ a ∈ range (vne k), gvar φ (vidx k a) * mwit s x (vidx k a) - 1e-7 * co s x ^ 2 - … ≤ …
    by_cases b : job x k < NJOB
    swap
    --> b : ¬job x k < NJOB
    · simp +contextual only [loc, mvec_at hF hk, b, if_false]; simp; /-> ⊢ 0 ≤ 1e-7 * co s x ^ 2 -/ positivity
    --> b : job x k < NJOB
    have e : loc (mvec s x) k = jorb s (job x k) := by
      ext p; simp +contextual only [loc, mvec_at hF hk, b, if_true]
      --> p : P3  ⊢ ∑ x_1 ∈ range (vne k), jvec s (job x k) x_1 * ef (sgeo k) x_1 p = jorb s (job x k) p
      rw [jorb, ((hF.placed x (mem_range.1 hx) k hk).resolve_left (not_le.2 b)).2.1, vne]
    have W := mul_le_mul_of_nonneg_left (witness hF (mem_range.1 hx) hk b (mem_range.1 hs)) (sq_nonneg (co s x))
    --> W : co s x ^ 2 * ∑ a ∈ range (nef (sgeo k)), ((J (LO (sgeo k)) (HI (sgeo k)) fun y => testf (sgeo k) a y * (jorb s (job x k) y * mpot x (place k y))) - jwit s (job x k) a) ^ 2 ≤ co s x ^ 2 * 1e-7 ^ 2
    simp +contextual only [mvec_at hF hk, b, if_true, e, ← hΦ, sum_mul, mul_assoc (gvar _ _)]; jlin
    --> ⊢ 2 * co s x * ∑ x_1 ∈ range (vne k), gvar φ (vidx k x_1) * jwit s (job x k) x_1 - 1e-7 * co s x ^ 2 - 1e-7 * … ≤ 2 * co s x * ∑ x_1 ∈ range (vne k), gvar φ (vidx k x_1) * J (LO (sgeo k)) (HI (sgeo k)) fun x_2 => testf (sgeo k) x_1 x_2 * (jorb s (job x k) x_2 * mpot x (place k x_2))
    have := sum_le_sum (s := range (vne k)) fun a _ => amgm (gvar φ (vidx k a)) (co s x * (J (LO (sgeo k)) (HI (sgeo k))
      (fun y => testf (sgeo k) a y * (jorb s (job x k) y * mpot x (place k y))) - jwit s (job x k) a)) (t := 0.0000001) (by norm_num)
    --> this : ∑ i ∈ range (vne k), (-(1e-7 * gvar φ (vidx k i) ^ 2) - (co s x * ((J (LO (sgeo k)) (HI (sgeo k)) fun y => testf (sgeo k) i y * (jorb s (job x k) y * mpot x (place k y))) - jwit s (job x k) i)) ^ 2 / 1e-7) ≤ ∑ i ∈ range (vne k), 2 * (co s x * ((J (LO (sgeo k)) (HI (sgeo k)) fun y => testf (sgeo k) i y * (jorb s (job x k) y * mpot x (place k y))) - jwit s (job x k) i) * gvar φ (vidx k i))
    simp only [sum_sub_distrib, sum_neg_distrib, mul_pow, ← sum_div, mul_assoc (co s x), ← mul_sum, sub_mul _ _ (gvar _ _), mul_comm _ (gvar _ _), mul_sub (gvar _ _)] at this
    --> this : -(1e-7 * ∑ i ∈ range (vne k), gvar φ (vidx k i) ^ 2) - (co s x ^ 2 * ∑ i ∈ range (vne k), … ^ 2) / 1e-7 ≤ 2 * (co s x * ((∑ x_1 ∈ range (vne k), gvar φ (vidx k x_1) * J (LO (sgeo k)) (HI (sgeo k)) fun y => testf (sgeo k) x_1 y * …) - ∑ x_1 ∈ range (vne k), gvar φ (vidx k x_1) * jwit s (job x k) x_1))
    rw [← vne] at W
    --> W : co s x ^ 2 * ∑ a ∈ range (vne k), … ≤ co s x ^ 2 * 1e-7 ^ 2
    norm_num at this W ⊢
    --> this : -(1 / 10000000 * …) ≤ … + (co s x ^ 2 * ∑ i ∈ range (vne k), ((J (LO (sgeo k)) (HI (sgeo k)) fun y => testf (sgeo k) i y * (jorb s (job x k) y * mpot x (place k y))) - jwit s (job x k) i) ^ 2) / (1 / 10000000)
    --> W : … ≤ co s x ^ 2 * (1 / 100000000000000)
    --> ⊢ … ≤ (2 * co s x * …) + 1 / 10000000 * ∑ a ∈ range (vne k), gvar φ (vidx k a) ^ 2 + 1 / 10000000 * co s x ^ 2
    linarith
  have C : J (LO (sgeo k)) (HI (sgeo k)) (fun x => TAU * ∑ d, (φ' d (place k x) * sgn k d) ^ 2 + (Vp (sty k) x + Ep (sty k) x) * φ (place k x) ^ 2 -
      Ep (sty k) x * (φ (place k x) - Φ x) ^ 2) +
      ∑ x ∈ range NMODE, ∑ s ∈ range 2, 2 * co s x * J (LO (sgeo k)) (HI (sgeo k)) (fun p => Φ p * (loc (mvec s x) k p * mpot x (place k p))) -
      ∑ x ∈ range NMODE, ∑ y ∈ range NMODE, ∑ s ∈ range 2, ∑ r ∈ range 2,
        Wmat 1 x y * co s x * co r y * J (LO (sgeo k)) (HI (sgeo k)) (fun p => loc (mvec s x) k p * loc (mvec r y) k p) ≤
      J (LO (sgeo k)) (HI (sgeo k)) (fun p => TAU * ∑ d, φ' d (place k p) ^ 2 + (Vone (place k p) - MU) * φ (place k p) ^ 2) +
      ∑ x ∈ range NMODE, ∑ s ∈ range 2, 2 * co s x * J (LO (sgeo k)) (HI (sgeo k)) fun p => loc (mvec s x) k p * (mpot x (place k p) * φ (place k p)) := by
    simp (disch := fun_prop) only [← J_smul, ← J_sum, ← J_add, ← J_sub]
    refine J_mono (by fun_prop) (by fun_prop) fun p hp => ?_
    --> p : P3;  hp : ∀ (d : Fin 3), LO (sgeo k) d ≤ p d ∧ p d ≤ HI (sgeo k) d  ⊢ (long)
    obtain ⟨m1, m2⟩ := matched hF hk (term_zero hF ht) hp
    --> m1 : Vp (sty k) p + Ep (sty k) p ≤ Vone (place k p) - MU;  m2 : Ebud (place k p) ≤ Ep (sty k) p
    --> ⊢ (long)
    have m1 := mul_le_mul_of_nonneg_right m1 (sq_nonneg (φ (place k p)))
    --> m1 : (Vp (sty k) p + Ep (sty k) p) * φ (place k p) ^ 2 ≤ (Vone (place k p) - MU) * φ (place k p) ^ 2
    --> ⊢ (long)
    have m2 := mul_le_mul_of_nonneg_right m2 (sq_nonneg (φ (place k p) - Φ p))
    --> m2 : Ebud (place k p) * (φ (place k p) - Φ p) ^ 2 ≤ Ep (sty k) p * (φ (place k p) - Φ p) ^ 2
    --> ⊢ (long)
    have sq : ∀ (d : ℕ) (a : ℝ), (a * sgn k d) ^ 2 = a ^ 2 := fun d a => by rcases sgn_sq k d with h | h <;> simp [h]
    obtain ⟨κ, hκ⟩ : ∃ κ : ℕ → ℝ, ∀ x, κ x = ∑ s ∈ range 2, co s x * loc (mvec s x) k p := ⟨_, fun _ => rfl⟩
    have n := src_norm hF one_lt_two κ
    --> n : ∑ z ∈ sites, (∑ x ∈ range NMODE, κ x * src x z) ^ 2 / fz (2 * 1) z ≤ bil NMODE NMODE (Wmat 1) κ κ
    --> ⊢ (long)
    have e1 : bil NMODE NMODE (Wmat 1) κ κ = ∑ x ∈ range NMODE, ∑ y ∈ range NMODE, ∑ s ∈ range 2, ∑ r ∈ range 2,
        Wmat 1 x y * co s x * co r y * (loc (mvec s x) k p * loc (mvec r y) k p) :=
      sum_congr rfl fun x _ => sum_congr rfl fun y _ => by simp only [hκ, sum2]; /-> x : ℕ;  x✝¹ : x ∈ range NMODE;  y : ℕ;  x✝ : y ∈ range NMODE  ⊢ (long) -/ ring
    have a := sum_le_sum (s := sites) fun z hz => amgm (gz z (place k p) * (φ (place k p) - Φ p)) (∑ x ∈ range NMODE, κ x * src x z) (fz_pos hF hz).2
    --> a : ∑ i ∈ sites, (-(fz 2 i * (gz i (place k p) * (φ (place k p) - Φ p)) ^ 2) - (∑ x ∈ range NMODE, κ x * src x i) ^ 2 / fz 2 i) ≤ ∑ i ∈ sites, 2 * ((∑ x ∈ range NMODE, κ x * src x i) * (gz i (place k p) * (φ (place k p) - Φ p)))
    --> ⊢ (long)
    have e2 : ∑ z ∈ sites, 2 * ((∑ x ∈ range NMODE, κ x * src x z) * (gz z (place k p) * (φ (place k p) - Φ p))) =
        ∑ x ∈ range NMODE, ∑ s ∈ range 2, 2 * co s x * (loc (mvec s x) k p * (mpot x (place k p) * φ (place k p))) -
        ∑ x ∈ range NMODE, ∑ s ∈ range 2, 2 * co s x * (Φ p * (loc (mvec s x) k p * mpot x (place k p))) := by
      rw [← sum_sub_distrib]; simp only [sum_mul, mul_sum]; rw [sum_comm]
      --> ⊢ ∑ y ∈ range NMODE, ∑ x ∈ sites, 2 * (κ y * src y x * (gz x (place k p) * (φ (place k p) - Φ p))) = ∑ x ∈ range NMODE, (… - …)
      refine sum_congr rfl fun x _ => Eq.trans (b := 2 * κ x * (φ (place k p) - Φ p) * mpot x (place k p)) ?_ (by simp only [hκ, sum2]; /-> x : ℕ;  x✝ : x ∈ range NMODE  ⊢ 2 * (co 0 x * loc (mvec 0 x) k p + co 1 x * loc (mvec 1 x) k p) * (φ (place k p) - Φ p) * mpot x (place k p) = 2 * co 0 x * (loc (mvec 0 x) k p * …) + 2 * co 1 x * (loc (mvec 1 x) k p * (mpot x (place k p) * φ (place k p))) - (2 * co 0 x * (Φ p * (loc (mvec 0 x) k p * mpot x (place k p))) + 2 * co 1 x * (Φ p * (loc (mvec 1 x) k p * mpot x (place k p)))) -/ ring)
      --> x : ℕ;  x✝ : x ∈ range NMODE
      --> ⊢ ∑ x_1 ∈ sites, 2 * (κ x * src x x_1 * (gz x_1 (place k p) * (φ (place k p) - Φ p))) = 2 * κ x * (φ (place k p) - Φ p) * mpot x (place k p)
      rw [mpot, mul_sum]; /-> ⊢ … = ∑ i ∈ sites, 2 * κ x * (φ (place k p) - Φ p) * (src x i * gz i (place k p)) -/ exact sum_congr rfl fun _ _ => by ring
    rw [e2, sum_sub_distrib, sum_neg_distrib] at a
    --> a : -∑ x ∈ sites, fz 2 x * (gz x (place k p) * (φ (place k p) - Φ p)) ^ 2 - ∑ x ∈ sites, (∑ x_1 ∈ range NMODE, κ x_1 * src x_1 x) ^ 2 / fz 2 x ≤ ∑ x ∈ range NMODE, ∑ s ∈ range 2, 2 * co s x * (loc (mvec s x) k p * (mpot x (place k p) * φ (place k p))) - ∑ x ∈ range NMODE, ∑ s ∈ range 2, 2 * co s x * (Φ p * (loc (mvec s x) k p * mpot x (place k p)))
    --> ⊢ (long)
    simp only [mul_pow, ← mul_assoc (fz 2 _), ← sum_mul] at a
    --> a : -((∑ i ∈ sites, fz 2 i * gz i (place k p) ^ 2) * (φ (place k p) - Φ p) ^ 2) - … ≤ …  ⊢ (long)
    rw [Ebud] at m2; rw [mul_one] at n
    --> m2 : (∑ z ∈ sites, fz 2 z * gz z (place k p) ^ 2) * (φ (place k p) - Φ p) ^ 2 ≤ …
    --> n : ∑ z ∈ sites, (∑ x ∈ range NMODE, κ x * src x z) ^ 2 / fz 2 z ≤ bil NMODE NMODE (Wmat 1) κ κ
    --> ⊢ (long)
    simp only [sq]; linarith
  rw [bil]; /-> ⊢ (∑ i ∈ range (nvar (sty k)), ∑ j ∈ range (nvar (sty k)), gvar φ (vidx k i) * gvar φ (vidx k j) * Hslab (sty k) i j + … - … - …) ≤ … -/ linarith

theorem one_body (hF : Facts) {φ φ'} (hφ : C1 φ φ') (a : BM P3) (ha : ∀ x, wt x * a x = φ x)
    (I : Integrable fun x => TAU * ∑ d, φ' d x ^ 2 + (Vone x - MU) * φ x ^ 2) :
    0 ≤ (∫ x, TAU * ∑ d, φ' d x ^ 2 + (Vone x - MU) * φ x ^ 2) + Form fun u v => Ex (u * a) * Ex (v * a) := by
  have c := hφ.c; have c' := hφ.c'
  --> c : Continuous φ;  c' : ∀ (d : Fin 3), Continuous (φ' d)
  have E : ∑ k ∈ range NSL, J (LO (sgeo k)) (HI (sgeo k)) (fun p => TAU * ∑ d, φ' d (place k p) ^ 2 + (Vone (place k p) - MU) * φ (place k p) ^ 2) ≤
      ∫ x, TAU * ∑ d, φ' d x ^ 2 + (Vone x - MU) * φ x ^ 2 := by
    rw [← (int_glue hF (by fun_prop)).2]
    --> ⊢ ∫ (x : P3), glue (fun k p => …) x ≤ …
    refine integral_mono (int_glue hF (by fun_prop)).1 I fun x => ?_
    --> x : P3
    --> ⊢ glue (fun k p => TAU * ∑ d, φ' d (place k p) ^ 2 + (Vone (place k p) - MU) * φ (place k p) ^ 2) x ≤ TAU * ∑ d, φ' d x ^ 2 + (Vone x - MU) * φ x ^ 2
    by_cases H : ∃ k < NSL, x ∈ SB k
    --> H : ∃ k < NSL, x ∈ SB k
    · obtain ⟨k, hk, hx⟩ := H; /-> k : ℕ;  hk : k < NSL;  hx : x ∈ SB k -/ rw [glue_in hF hk _ hx, place_unplace]
    --> H : ¬∃ k < NSL, x ∈ SB k
    rw [glue_out _ H]
    --> ⊢ 0 ≤ TAU * ∑ d, φ' d x ^ 2 + (Vone x - MU) * φ x ^ 2
    refine add_nonneg (mul_nonneg hF.tau (sum_nonneg fun _ _ => sq_nonneg _)) (mul_nonneg (sub_nonneg.2 ?_) (sq_nonneg _))
    --> ⊢ MU ≤ Vone x
    by_contra n
    --> n : ¬MU ≤ Vone x  ⊢ False
    have o := fun d => not_or.1 (mt (outside hF (x := x) d) n)
    --> o : ∀ (d : Fin 3), ¬x d ≤ slo 0 ↑d * ELL ∧ ¬(if ↑d = 0 then bnd NSL else 60) * ELL ≤ x d
    simp only [not_le] at o
    --> o : ∀ (d : Fin 3), slo 0 ↑d * ELL < x d ∧ x d < (if ↑d = 0 then bnd NSL else 60) * ELL
    have : ∀ N, x 0 ≤ bnd N * ELL → ∃ k < N, bnd k * ELL < x 0 ∧ x 0 ≤ bnd (k + 1) * ELL := fun N => by
      --> N : ℕ  ⊢ x 0 ≤ bnd N * ELL → ∃ k < N, bnd k * ELL < x 0 ∧ x 0 ≤ bnd (k + 1) * ELL
      induction N with
      --> ⊢ x 0 ≤ bnd 0 * ELL → ∃ k < 0, bnd k * ELL < x 0 ∧ x 0 ≤ bnd (k + 1) * ELL
      | zero => exact fun h => absurd h (not_le.2 (o 0).1)
      --> ih : x 0 ≤ bnd N * ELL → ∃ k < N, bnd k * ELL < x 0 ∧ x 0 ≤ bnd (k + 1) * ELL
      --> ⊢ x 0 ≤ bnd (N + 1) * ELL → ∃ k < N + 1, bnd k * ELL < x 0 ∧ x 0 ≤ bnd (k + 1) * ELL
      | succ N ih => exact fun h => (le_or_gt (x 0) (bnd N * ELL)).elim (fun h => (ih h).imp fun k h => ⟨by omega, h.2⟩) fun h' => ⟨N, by omega, h', h⟩
    obtain ⟨k, hk, h⟩ := this NSL (o 0).2.le
    --> k : ℕ;  hk : k < NSL;  h : bnd k * ELL < x 0 ∧ x 0 ≤ bnd (k + 1) * ELL
    refine H ⟨k, hk, fun d _ => ?_⟩
    --> d : Fin 3;  x✝ : d ∈ Set.univ  ⊢ x d ∈ (fun d => Set.Ioc (slo k ↑d * ELL) (shi k ↑d * ELL)) d
    fin_cases d; /-> x✝ : (fun i => i) ⟨0, ⋯⟩ ∈ Set.univ  ⊢ x ((fun i => i) ⟨0, ⋯⟩) ∈ (fun d => Set.Ioc (slo k ↑d * ELL) (shi k ↑d * ELL)) ((fun i => i) ⟨0, ⋯⟩) -/ exacts [h, ⟨(o 1).1, (o 1).2.le⟩, ⟨(o 2).1, (o 2).2.le⟩]
  have D : ∀ f : ℕ → ℝ, (∀ i, isvol i ≠ 1 → f i = 0) → dotT (gvar φ) f = Ex (DG f * a) := fun f h => by
    --> f : ℕ → ℝ;  h : ∀ (i : ℕ), isvol i ≠ 1 → f i = 0  ⊢ dotT (gvar φ) f = Ex (DG f * a)
    rw [dotT, sum_vol hF _ fun i k => by simp [h i k], Ex_DG hF f a (fun k y => φ (place k y)) (by fun_prop) (by simp [ha])]
    --> ⊢ ∑ k ∈ range NSL, ∑ a ∈ range (vne k), gvar φ (vidx k a) * f (vidx k a) = ∑ k ∈ range NSL, J (LO (sgeo k)) (HI (sgeo k)) fun y => loc f k y * φ (place k y)
    refine sum_congr rfl fun k hk => ?_
    --> k : ℕ;  hk : k ∈ range NSL
    --> ⊢ ∑ a ∈ range (vne k), gvar φ (vidx k a) * f (vidx k a) = J (LO (sgeo k)) (HI (sgeo k)) fun y => loc f k y * φ (place k y)
    simp only [loc, sum_mul, mul_assoc]; jlin
    --> ⊢ … = ∑ x ∈ range (vne k), f (vidx k x) * J (LO (sgeo k)) (HI (sgeo k)) fun x_1 => ef (sgeo k) x x_1 * φ (place k x_1)
    refine sum_congr rfl fun b hb => ?_
    --> b : ℕ;  hb : b ∈ range (vne k)
    --> ⊢ gvar φ (vidx k b) * f (vidx k b) = f (vidx k b) * J (LO (sgeo k)) (HI (sgeo k)) fun x => ef (sgeo k) b x * φ (place k x)
    rw [mem_range] at hk hb
    --> hk : k < NSL;  hb : b < vne k
    simp only [gvar, vol_var hF hk hb]
    --> ⊢ svar (sty k) (fun y => φ (place k y)) b * f (vidx k b) = …
    rw [svar, if_pos (show b < nef (geo (sty k)) from hb), mul_comm, sgeo]
  obtain ⟨co, h0, h1⟩ : ∃ co : ℕ → ℕ → ℝ, (∀ x, co 0 x = Ex (mo 1 x * a)) ∧ ∀ x, co 1 x = -Ex (mo 0 x * a) :=
    ⟨fun s x => if s = 0 then Ex (mo 1 x * a) else -Ex (mo 0 x * a), by simp, by simp⟩
  have S := sum_le_sum (s := range NSL) fun k hk => slab_modes hF (mem_range.1 hk) hφ co
  have P := final_psd hF (gvar φ)
  --> P : 0 ≤ bil NVAR NVAR final (gvar φ) (gvar φ)
  rw [final_eq hF, Hglobal_eq hF] at P
  have d1 : ∀ s x, dotT (gvar φ) (mvec s x) = Ex (mo s x * a) := fun s x => D _ fun i h => by simp [mvec, h]
  have d2 : ∀ v, dotT (gvar φ) (lvec v) = Ex (DG (lvec v) * a) := fun v => D _ fun i h => by simp [lvec, h]
  have d3 : ∀ s x, ∑ k ∈ range NSL, ∑ a ∈ range (vne k), gvar φ (vidx k a) * mwit s x (vidx k a) = dotT (gvar φ) (mwit s x) :=
    fun s x => (sum_vol hF (fun i => gvar φ i * mwit s x i) fun i h => by simp [mwit, h]).symm
  have d4 : ∀ s x, ∑ k ∈ range NSL, J (LO (sgeo k)) (HI (sgeo k)) (fun p => loc (mvec s x) k p * (mpot x (place k p) * φ (place k p))) = Ex (fB x * mo s x * a) :=
    fun s x => by
      --> s x : ℕ
      --> ⊢ (∑ k ∈ range NSL, J (LO (sgeo k)) (HI (sgeo k)) fun p => loc (mvec s x) k p * (mpot x (place k p) * φ (place k p))) = Ex (fB x * mo s x * a)
      rw [mul_comm (fB x), mul_assoc, mo, Ex_DG hF _ _ (fun k p => mpot x (place k p) * φ (place k p)) (by fun_prop)]
      --> ⊢ ∀ k < NSL, ∀ x_1 ∈ SB k, wt x_1 * (fB x * a) x_1 = mpot x (place k (unplace k x_1)) * φ (place k (unplace k x_1))
      intro k _ y _; /-> k : ℕ;  a✝¹ : k < NSL;  y : P3;  a✝ : y ∈ SB k  ⊢ wt y * (fB x * a) y = mpot x (place k (unplace k y)) * φ (place k (unplace k y)) -/ simp [← ha, fB, mpot, mul_left_comm]
  have cm : ∀ (t : Finset ℕ) (f : ℕ → ℕ → ℝ), (∑ k ∈ range NSL, ∑ x ∈ t, f k x) = ∑ x ∈ t, id (∑ k ∈ range NSL, f k x) := fun _ _ => sum_comm
  simp only [sum_add_distrib (s := range NSL), sum_sub_distrib (s := range NSL), cm (range NMODE), cm (range 2), id, ← mul_sum (range NSL), d3, d4,
    ← Ex_DG2 hF, sum_const (s := range NSL), card_range, nsmul_eq_mul] at S
  simp only [d1, d2] at P
  have N : bil NMODE NMODE (Nmat 0) (fun x => Ex (mo 1 x * a)) (fun x => Ex (mo 1 x * a)) +
      bil NMODE NMODE (Nmat 1) (fun x => Ex (mo 0 x * a)) (fun x => Ex (mo 1 x * a)) +
      bil NMODE NMODE (Nmat 2) (fun x => Ex (mo 0 x * a)) (fun x => Ex (mo 0 x * a)) =
      ∑ x ∈ range NMODE, ∑ y ∈ range NMODE, ((∑ s ∈ range 2, ∑ r ∈ range 2, Wmat 1 x y * co s x * co r y * Ex (DG (mvec s x) * DG (mvec r y))) +
        zmat x y * (Ex (mo 0 x * mo 0 y) * (Ex (mo 1 x * a) * Ex (mo 1 y * a)) - Ex (mo 1 x * mo 1 y) * (Ex (mo 0 x * a) * Ex (mo 0 y * a))) +
        (if x = y then 2 * Ex (mo 1 x * mo 1 x) * (Ex (mo 0 x * a) * Ex (mo 0 x * a)) + ∑ s ∈ range 2, 0.0000001 * (NSL * co s x ^ 2) else 0) +
        (Wmat 1 x y * co 1 x * co 0 y * Ex (mo 1 x * mo 0 y) - Wmat 1 y x * co 1 y * co 0 x * Ex (mo 1 y * mo 0 x))) := by
    simp only [bil, ← sum_add_distrib]
    --> ⊢ ∑ x ∈ range NMODE, ∑ x_1 ∈ range NMODE, (Ex (mo 1 x * a) * Ex (mo 1 x_1 * a) * Nmat 0 x x_1 + Ex (mo 0 x * a) * Ex (mo 1 x_1 * a) * Nmat 1 x x_1 + Ex (mo 0 x * a) * Ex (mo 0 x_1 * a) * Nmat 2 x x_1) = …
    refine sum_congr rfl fun x hx => sum_congr rfl fun y hy => ?_
    --> x : ℕ;  hx : x ∈ range NMODE;  y : ℕ;  hy : y ∈ range NMODE
    --> ⊢ Ex (mo 1 x * a) * Ex (mo 1 y * a) * Nmat 0 x y + Ex (mo 0 x * a) * Ex (mo 1 y * a) * Nmat 1 x y + Ex (mo 0 x * a) * Ex (mo 0 y * a) * Nmat 2 x y = … + …
    rw [mem_range] at hx hy
    --> hx : x < NMODE;  hy : y < NMODE
    simp only [Nmat, sum2, h0, h1, if_true, one_ne_zero, OfNat.ofNat_ne_zero, OfNat.ofNat_ne_one, if_false, mgram_eq hF hx hy le_rfl,
      mgram_eq hF hy hx zero_le_one, Wmat_symm 1 y x, mul_comm (mo 1 y) (mo 0 x), mul_comm (mo 0 y) (mo 1 x)]
    unfold mo; split_ifs with h
    --> h : x = y  ⊢ (long)
    · subst h; push_cast; /-> hy : x < NMODE  ⊢ (long) -/ ring
    --> h : ¬x = y  ⊢ (long)
    · push_cast; ring
  simp +contextual only [sum_add_distrib (s := range NMODE), sum_sub_distrib (s := range NMODE), sum_ite_eq, if_true] at N
  rw [sum_comm (f := fun x y => Wmat 1 y x * co 1 y * co 0 x * Ex (mo 1 y * mo 0 x))] at N
  simp only [sum_sub_distrib] at S
  have q : ∀ f : ℕ → ℕ → ℝ, ∑ x ∈ range NMODE, ∑ s ∈ range 2, 2 * co s x * f s x = 2 * ∑ x ∈ range NMODE, (Ex (mo 1 x * a) * f 0 x - Ex (mo 0 x * a) * f 1 x) :=
    fun f => by rw [mul_sum]; /-> f : ℕ → ℕ → ℝ  ⊢ ∑ x ∈ range NMODE, ∑ s ∈ range 2, 2 * co s x * f s x = ∑ i ∈ range NMODE, 2 * (Ex (mo 1 i * a) * f 0 i - Ex (mo 0 i * a) * f 1 i) -/ exact sum_congr rfl fun x _ => by rw [sum2, h0, h1]; /-> x : ℕ;  x✝ : x ∈ range NMODE  ⊢ 2 * Ex (mo 1 x * a) * f 0 x + 2 * -Ex (mo 0 x * a) * f 1 x = 2 * (Ex (mo 1 x * a) * f 0 x - Ex (mo 0 x * a) * f 1 x) -/ ring
  rw [q, q] at S
  simp only [Form, smul_eq_mul]
  linarith

end LB
end

noncomputable section
open MeasureTheory Function Finset MB Numerics

namespace LB

theorem lnorm_eq (hF : Facts) (v) : lnorm v = Ex (DG (lvec v) * DG (lvec v)) := by
  have e : ∀ u v : ℝ, (if u = 0 then 0 else u * v) = u * v := fun u v => by split_ifs with h <;> simp [h]
  simp only [Ex_DG2 hF, J_loc2, lnorm, e]

theorem coreres_eq (hF : Facts) (n i) : coreres n i =
    Ex ((orb (coreP n) (cvec i) - DG (lvec (NPEN + (n * (NCV + 3) + i)))) * (orb (coreP n) (cvec i) - DG (lvec (NPEN + (n * (NCV + 3) + i))))) := by
  have : Ex (DG (lvec (NPEN + (n * (NCV + 3) + i))) * orb (coreP n) (cvec i)) =
      ∑ k ∈ range NSL, if rlo 8 (NPEN + (n * (NCV + 3) + i)) ≤ k ∧ k < rhi 8 (NPEN + (n * (NCV + 3) + i)) then coreov n i k else 0 := by
    rw [Ex_DG hF _ _ (fun k y => ∑ h ∈ range NCG, cvec i h * ∏ d : Fin 3, gs (cgP h) (sgn k d * (coreR n d + cgR h d - shift k d * ELL)) (y d)) (by fun_prop)]
    --> ⊢ (∑ k ∈ range NSL, J (LO (sgeo k)) (HI (sgeo k)) fun y => loc (lvec (NPEN + (n * (NCV + 3) + i))) k y * ∑ h ∈ range NCG, cvec i h * ∏ d, gs (cgP h) (sgn k ↑d * (coreR n ↑d + cgR h ↑d - shift k ↑d * ELL)) (y d)) = …
    · refine sum_congr rfl fun k hk => ?_
      --> k : ℕ;  hk : k ∈ range NSL  ⊢ (J (LO (sgeo k)) (HI (sgeo k)) …) = …
      split_ifs with H
      swap
      --> H : ¬(rlo 8 (NPEN + (n * (NCV + 3) + i)) ≤ k ∧ k < rhi 8 (NPEN + (n * (NCV + 3) + i)))
      --> ⊢ (J (LO (sgeo k)) (HI (sgeo k)) fun y => loc (lvec (NPEN + (n * (NCV + 3) + i))) k y * ∑ h ∈ range NCG, cvec i h * ∏ d, gs (cgP h) (sgn k ↑d * (coreR n ↑d + cgR h ↑d - shift k ↑d * ELL)) (y d)) = 0
      · have : ∀ y, loc (lvec (NPEN + (n * (NCV + 3) + i))) k y = 0 := fun y => sum_eq_zero fun a ha => by
          --> y : P3;  a : ℕ;  ha : a ∈ range (vne k)
          --> ⊢ lvec (NPEN + (n * (NCV + 3) + i)) (vidx k a) * ef (sgeo k) a y = 0
          simp [lvec, vol_var hF (mem_range.1 hk) (mem_range.1 ha), H]
        simp only [this, zero_mul, J_zero]
      --> H : rlo 8 (NPEN + (n * (NCV + 3) + i)) ≤ k ∧ k < rhi 8 (NPEN + (n * (NCV + 3) + i))
      --> ⊢ … = coreov n i k
      simp only [loc, sum_mul, mul_assoc]; simp only [ef, sum_mul, mul_assoc]
      --> ⊢ (J (LO (sgeo k)) (HI (sgeo k)) fun y => ∑ x ∈ range (vne k), lvec (NPEN + (n * (NCV + 3) + i)) (vidx k x) * ∑ x_1 ∈ range (npr (sgeo k)), eC (sgeo k) x x_1 * (eprim (sgeo k) x_1 y * …)) = coreov n i k
      have : ∀ j y (f : ℕ → ℝ), eprim (sgeo k) j y * ∑ h ∈ range NCG, cvec i h * f h = ∑ h ∈ range NCG, cvec i h * (eprim (sgeo k) j y * f h) := by
        intros; /-> y✝ : P3;  f✝ : ℕ → ℝ  ⊢ eprim (sgeo k) j✝ y✝ * ∑ h ∈ range NCG, cvec i h * f✝ h = ∑ h ∈ range NCG, cvec i h * (eprim (sgeo k) j✝ y✝ * f✝ h) -/ simp only [mul_sum, mul_left_comm]
      simp only [this]; jlin
      --> ⊢ (∑ x ∈ range (vne k), … * ∑ x_1 ∈ range (npr (sgeo k)), eC (sgeo k) x x_1 * ∑ x ∈ range NCG, cvec i x * J (LO (sgeo k)) (HI (sgeo k)) fun x_2 => eprim (sgeo k) x_1 x_2 * ∏ d, gs (cgP x) (sgn k ↑d * (coreR n ↑d + cgR x ↑d - shift k ↑d * ELL)) (x_2 d)) = coreov n i k
      refine sum_congr rfl fun a _ => congrArg _ (sum_congr rfl fun j _ => congrArg _ (sum_congr rfl fun h _ => congrArg _ ?_))
      --> a : ℕ;  x✝² : a ∈ range (vne k);  j : ℕ;  x✝¹ : j ∈ range (npr (sgeo k));  h : ℕ;  x✝ : h ∈ range NCG
      --> ⊢ (J (LO (sgeo k)) (HI (sgeo k)) fun x => eprim (sgeo k) j x * ∏ d, gs (cgP h) (sgn k ↑d * (coreR n ↑d + cgR h ↑d - shift k ↑d * ELL)) (x d)) = ∏ d ∈ range 3, (fun h d j => qint 0 (cgP h) (sgn k d * (coreR n d + cgR h d - shift k d * ELL)) 0 (ea (sgeo k) d j) (ec (sgeo k) d j) 0 0 0 (blo (sgeo k) d) (bhi (sgeo k) d)) h d (eix (sgeo k) j d)
      simp only [prod_range (n := 3), qint_two (Nat.zero_le 2) (Nat.zero_le 2) (add_pos (one_pos.trans_le (cgP_ge h)) (ea_pos ..)), gd_zero]
      --> ⊢ … = ∏ i, ∫ (x : ℝ) in blo (sgeo k) ↑i..bhi (sgeo k) ↑i, gs (cgP h) (sgn k ↑i * (coreR n ↑i + cgR h ↑i - shift k ↑i * ELL)) x * gs (ea (sgeo k) (↑i) (eix (sgeo k) j ↑i)) (ec (sgeo k) (↑i) (eix (sgeo k) j ↑i)) x
      refine Eq.trans (J_congr fun y => ?_) (J_prod (LO_le _) _)
      --> y : P3
      --> ⊢ eprim (sgeo k) j y * ∏ d, gs (cgP h) … (y d) = ∏ d, gs (cgP h) (sgn k ↑d * (coreR n ↑d + cgR h ↑d - shift k ↑d * ELL)) (y d) * gs (ea (sgeo k) (↑d) (eix (sgeo k) j ↑d)) (ec (sgeo k) (↑d) (eix (sgeo k) j ↑d)) (y d)
      simp only [eprim, e1, prod_mul_distrib, mul_comm]
    --> ⊢ ∀ k < NSL, ∀ x ∈ SB k, wt x * (orb (coreP n) (cvec i)) x = ∑ h ∈ range NCG, cvec i h * ∏ d, gs (cgP h) (sgn k ↑d * (coreR n ↑d + cgR h ↑d - shift k ↑d * ELL)) (unplace k x d)
    · intro k _ x _
      --> k : ℕ;  a✝¹ : k < NSL;  x : P3;  a✝ : x ∈ SB k
      simp only [orb, sum_ap, smul_ap, mul_sum, o1_ap (cgT_ge _), ← gs_place]
      --> ⊢ ∑ i_1 ∈ range NCG, wt x * (cvec i i_1 * (cgT i_1 4 * (ge3 (cgT i_1 3) (fun d => cgT i_1 ↑d) (x - coreP n) / wt x))) = ∑ x_1 ∈ range NCG, cvec i x_1 * ∏ x_2, gs (cgP x_1) (coreR n ↑x_2 + cgR x_1 ↑x_2) (shift k ↑x_2 * ELL + sgn k ↑x_2 * unplace k x x_2)
      refine sum_congr rfl fun h _ => ?_
      --> h : ℕ;  x✝ : h ∈ range NCG
      --> ⊢ wt x * (cvec i h * (cgT h 4 * (ge3 (cgT h 3) (fun d => cgT h ↑d) (x - coreP n) / wt x))) = cvec i h * ∏ x_1, gs (cgP h) (coreR n ↑x_1 + cgR h ↑x_1) (shift k ↑x_1 * ELL + sgn k ↑x_1 * unplace k x x_1)
      have := (wt_pos x).ne'
      --> this : wt x ≠ 0
      have e : ∀ d : Fin 3, shift k d * ELL + sgn k d * unplace k x d = x d := congrFun (place_unplace k x)
      simp only [e]
      --> ⊢ … = cvec i h * ∏ x_1, gs (cgP h) (coreR n ↑x_1 + cgR h ↑x_1) (x x_1)
      rw [mul_left_comm, mul_left_comm (wt x), mul_div_cancel₀ _ this]; congr 1
      --> ⊢ cgT h 4 * … = …
      simp [cgT, ge3, gs, ← Real.exp_add, Fin.prod_univ_three, Fin.sum_univ_three, sum3, coreP]; ring
  simp only [coreres, ← this, lnorm_eq hF, ← Ex_orb (R := coreP n), sub_mul, mul_sub, map_sub, mul_comm (orb _ _) (DG _)]; ring

variable {ι : Type} [Fintype ι] [DecidableEq ι] {S : Finset ι} {F : BM (ι → P3)}

def Wop (ι : Type) [Fintype ι] [DecidableEq ι] : BM (ι → P3) :=
  (1 / 2 : ℝ) • ∑ p ∈ prs (univ : Finset ι) univ, at2 p.1 p.2 wshort +
    ∑ z ∈ sites, (fz 0 z • ((∑ i, at1 i (gB z)) * ∑ i, at1 i (gB z)) - (2 * fz 1 z) • ∑ i, at1 i (gB z))

theorem DM_approx (u y : BM P3) (s : ℝ) {e : ℝ} (e0 : 0 < e) :
    (s - |s| * e) * DM univ F u u ≤ s * DM univ F y y + |s| * (1 + 1 / e) * DM univ F (y - u) (y - u) := by
  simp only [DM, mul_sum, ← sum_add_distrib]
  --> ⊢ ∑ i, (s - |s| * e) * Ex (((an i) u) F * ((an i) u) F) ≤ ∑ x, (s * Ex (((an x) y) F * ((an x) y) F) + |s| * (1 + 1 / e) * Ex (((an x) (y - u)) F * ((an x) (y - u)) F))
  refine sum_le_sum fun j _ => ?_
  --> j : ι;  x✝ : j ∈ univ
  --> ⊢ (s - |s| * e) * Ex (((an j) u) F * ((an j) u) F) ≤ s * Ex (((an j) y) F * ((an j) y) F) + |s| * (1 + 1 / e) * Ex (((an j) (y - u)) F * ((an j) (y - u)) F)
  rw [(an j).map_sub, LinearMap.sub_apply]
  --> ⊢ … ≤ … + |s| * (1 + 1 / e) * Ex ((((an j) y) F - ((an j) u) F) * (((an j) y) F - ((an j) u) F))
  obtain ⟨p, hp⟩ : ∃ p, an j u F = p := ⟨_, rfl⟩
  obtain ⟨q, hq⟩ : ∃ p, an j y F = p := ⟨_, rfl⟩
  have := Ex_mono (f := (s - |s| * e) • (p * p)) (g := s • (q * q) + (|s| * (1 + 1 / e)) • ((q - p) * (q - p))) fun x => by
    --> x : ι → P3
    --> ⊢ ((s - |s| * e) • (p * p)) x ≤ (s • (q * q) + (|s| * (1 + 1 / e)) • ((q - p) * (q - p))) x
    simp only [smul_ap, add_ap, mul_ap, sub_ap]
    --> ⊢ (s - |s| * e) * (p x * p x) ≤ s * (q x * q x) + |s| * (1 + 1 / e) * ((q x - p x) * (q x - p x))
    have a := amgm (p x) (q x - p x) e0; have b := amgm (p x) (p x - q x) e0
    --> a : -(e * p x ^ 2) - (q x - p x) ^ 2 / e ≤ 2 * ((q x - p x) * p x)
    --> b : -(e * p x ^ 2) - (p x - q x) ^ 2 / e ≤ 2 * ((p x - q x) * p x)
    rw [div_eq_mul_one_div] at a b
    --> a : -(e * p x ^ 2) - (q x - p x) ^ 2 * (1 / e) ≤ 2 * ((q x - p x) * p x)
    --> b : -(e * p x ^ 2) - (p x - q x) ^ 2 * (1 / e) ≤ 2 * ((p x - q x) * p x)
    rcases abs_cases s with ⟨h, s⟩ | ⟨h, s⟩ <;> rw [h]
    --> h : |s✝| = s✝;  s : 0 ≤ s✝
    --> ⊢ (s✝ - s✝ * e) * (p x * p x) ≤ s✝ * (q x * q x) + s✝ * (1 + 1 / e) * ((q x - p x) * (q x - p x))
    · linarith [mul_le_mul_of_nonneg_left a s, mul_nonneg s (sq_nonneg (q x - p x))]
    --> h : |s✝| = -s✝;  s : s✝ < 0
    --> ⊢ (s✝ - -s✝ * e) * (p x * p x) ≤ s✝ * (q x * q x) + -s✝ * (1 + 1 / e) * ((q x - p x) * (q x - p x))
    · linarith [mul_le_mul_of_nonpos_left b s.le]
  --> this : Ex ((s - |s| * e) • (p * p)) ≤ Ex (s • (q * q) + (|s| * (1 + 1 / e)) • ((q - p) * (q - p)))
  simpa only [hp, hq, Ex.map_add, Ex.map_smul, smul_eq_mul] using this

theorem low_rank (hF : Facts) (pauli : ∀ u, DM univ F u u ≤ 2 * Ex (u * u) * Ex (F * F)) :
    ∑ v ∈ range NLOW, lwt v * DM univ F (DG (lvec v)) (DG (lvec v)) ≤ (2 * ∑ v ∈ range NPEN, lnorm v) * Ex (F * F) +
      (∑ k ∈ range 30, ∑ i ∈ range (NCV + 3), cwt i * DM univ F (orb (coreP k) (cvec i)) (orb (coreP k) (cvec i)) + CFIT * Ex (F * F)) := by
  delta NLOW; rw [sum_range_add, sum_mul_range 30, mul_sum (range NPEN), sum_mul (range NPEN)]
  --> ⊢ ∑ x ∈ range NPEN, lwt x * DM univ F (DG (lvec x)) (DG (lvec x)) + ∑ i ∈ range 30, ∑ j ∈ range (NCV + 3), lwt (NPEN + (i * (NCV + 3) + j)) * DM univ F (DG (lvec (NPEN + (i * (NCV + 3) + j)))) (DG (lvec (NPEN + (i * (NCV + 3) + j)))) ≤ ∑ i ∈ range NPEN, 2 * lnorm i * Ex (F * F) + …
  refine add_le_add (sum_le_sum fun v hv => by delta lwt; rw [if_pos (mem_range.1 hv), one_mul, lnorm_eq hF]; exact pauli _) ?_
  --> ⊢ … ≤ … + CFIT * Ex (F * F)
  delta CFIT; rw [sum_mul, ← sum_add_distrib]
  --> ⊢ … ≤ ∑ x ∈ range 30, (∑ i ∈ range (NCV + 3), cwt i * DM univ F (orb (coreP x) (cvec i)) (orb (coreP x) (cvec i)) + (∑ i ∈ range (NCV + 3), 2 * (|cwt i| * (1 + 1 / pos (ceps x i))) * coreres x i) * Ex (F * F))
  refine sum_le_sum fun n _ => ?_
  --> n : ℕ;  x✝ : n ∈ range 30
  --> ⊢ ∑ j ∈ range (NCV + 3), lwt (NPEN + (n * (NCV + 3) + j)) * DM univ F (DG (lvec (NPEN + (n * (NCV + 3) + j)))) (DG (lvec (NPEN + (n * (NCV + 3) + j)))) ≤ ∑ i ∈ range (NCV + 3), cwt i * DM univ F (orb (coreP n) (cvec i)) (orb (coreP n) (cvec i)) + (∑ i ∈ range (NCV + 3), 2 * (|cwt i| * (1 + 1 / pos (ceps n i))) * coreres n i) * Ex (F * F)
  rw [sum_mul, ← sum_add_distrib]
  --> ⊢ … ≤ ∑ x ∈ range (NCV + 3), (cwt x * DM univ F (orb (coreP n) (cvec x)) (orb (coreP n) (cvec x)) + 2 * (|cwt x| * (1 + 1 / pos (ceps n x))) * coreres n x * Ex (F * F))
  refine sum_le_sum fun i hi => ?_
  --> i : ℕ;  hi : i ∈ range (NCV + 3)
  --> ⊢ lwt (NPEN + (n * (NCV + 3) + i)) * DM univ F (DG (lvec (NPEN + (n * (NCV + 3) + i)))) (DG (lvec (NPEN + (n * (NCV + 3) + i)))) ≤ cwt i * DM univ F (orb (coreP n) (cvec i)) (orb (coreP n) (cvec i)) + 2 * (|cwt i| * (1 + 1 / pos (ceps n i))) * coreres n i * Ex (F * F)
  rw [mem_range] at hi
  --> hi : i < NCV + 3
  have e : lwt (NPEN + (n * (NCV + 3) + i)) = cwt i - |cwt i| * pos (ceps n i) := by
    delta lwt; rw [if_neg (by omega), Nat.add_sub_cancel_left, add_comm, Nat.add_mul_div_right _ _ (by omega), Nat.add_mul_mod_self_right,
      Nat.div_eq_of_lt hi, Nat.mod_eq_of_lt hi, zero_add]
  rw [e, coreres_eq hF]
  --> ⊢ (cwt i - |cwt i| * pos (ceps n i)) * … ≤ … + … * Ex ((orb (coreP n) (cvec i) - DG (lvec (NPEN + (n * (NCV + 3) + i)))) * (orb (coreP n) (cvec i) - DG (lvec (NPEN + (n * (NCV + 3) + i))))) * Ex (F * F)
  have e0 := pos_pos (ceps n i)
  --> e0 : 0 < pos (ceps n i)
  refine (DM_approx _ (orb (coreP n) (cvec i)) _ e0).trans (add_le_add le_rfl ?_)
  --> ⊢ |cwt i| * (1 + 1 / pos (ceps n i)) * DM univ F … … ≤ 2 * (|cwt i| * (1 + 1 / pos (ceps n i))) * Ex ((orb (coreP n) (cvec i) - DG (lvec (NPEN + (n * (NCV + 3) + i)))) * (orb (coreP n) (cvec i) - DG (lvec (NPEN + (n * (NCV + 3) + i))))) * Ex (F * F)
  refine (mul_le_mul_of_nonneg_left (pauli _) (by positivity : 0 ≤ |cwt i| * (1 + 1 / pos (ceps n i)))).trans (le_of_eq ?_)
  --> ⊢ |cwt i| * (1 + 1 / pos (ceps n i)) * (2 * … * Ex (F * F)) = 2 * (|cwt i| * (1 + 1 / pos (ceps n i))) * Ex ((orb (coreP n) (cvec i) - DG (lvec (NPEN + (n * (NCV + 3) + i)))) * (orb (coreP n) (cvec i) - DG (lvec (NPEN + (n * (NCV + 3) + i))))) * Ex (F * F)
  ring

/-- Stated for arbitrary tables, so that no kernel is tempted to unfold them. -/
theorem many_body' {Site V : Type} (NMODE NLOW : ℕ) (sites : Finset Site) (src fz : ℕ → Site → ℝ) (gz : Site → P3 → ℝ) (gB : Site → BM P3)
    (fB : ℕ → BM P3) (mo : ℕ → ℕ → BM P3) (zmat Wm : ℕ → ℕ → ℝ) (lwt : ℕ → ℝ) (DG : V → BM P3) (lvec : ℕ → V) (wshort : BM (P3 × P3)) (W : BM (ι → P3))
    (Form : ∀ {M : Type} [AddCommGroup M] [Module ℝ M], (BM P3 → BM P3 → M) → M) {CCORE CFIT CMEAN PEN ORB : ℝ}
    (hForm : ∀ {M : Type} [AddCommGroup M] [Module ℝ M] (D : BM P3 → BM P3 → M), Form D =
      (2 : ℝ) • ∑ x ∈ range NMODE, (D (mo 1 x) (fB x * mo 0 x) - D (mo 0 x) (fB x * mo 1 x)) -
      ∑ x ∈ range NMODE, (2 * Ex (mo 1 x * mo 1 x)) • D (mo 0 x) (mo 0 x) -
      ∑ x ∈ range NMODE, ∑ y ∈ range NMODE, zmat x y • (Ex (mo 0 x * mo 0 y) • D (mo 1 x) (mo 1 y) - Ex (mo 1 x * mo 1 y) • D (mo 0 x) (mo 0 y)) +
      ∑ v ∈ range NLOW, lwt v • D (DG (lvec v)) (DG (lvec v)))
    (hW : W = (1 / 2 : ℝ) • ∑ p ∈ prs (univ : Finset ι) univ, at2 p.1 p.2 wshort +
      ∑ z ∈ sites, (fz 0 z • ((∑ i, at1 i (gB z)) * ∑ i, at1 i (gB z)) - (2 * fz 1 z) • ∑ i, at1 i (gB z)))
    (hfB : ∀ x, fB x = ∑ z ∈ sites, src x z • gB z) (gB_ap : ∀ z x, gB z x = gz z x) (zmat_symm : ∀ x y, zmat x y = zmat y x)
    (fz_pos : ∀ z ∈ sites, 0 < fz 0 z) (cm : ∑ z ∈ sites, fz 1 z ^ 2 / fz 0 z = CMEAN)
    (src_norm : ∀ K : ℕ → ℝ, ∑ z ∈ sites, (∑ x ∈ range NMODE, K x * src x z) ^ 2 / fz (2 * 0) z ≤ bil NMODE NMODE Wm K K)
    (z_psd : ∀ K : ℕ → ℝ, bil NMODE NMODE Wm K K ≤ bil NMODE NMODE (fun x y => zmat x y - ∑ m ∈ range NMODE, zmat x m * zmat y m) K K)
    (hS : Anti S F) (hC : Anti Sᶜ F)
    (A : ORB + 30 * CCORE * Ex (F * F) ≤ (∑ p ∈ prs (univ : Finset ι) univ, Ex (at2 p.1 p.2 wshort * (F * F))) / 2)
    (B : ∑ v ∈ range NLOW, lwt v * DM univ F (DG (lvec v)) (DG (lvec v)) ≤ (2 * PEN) * Ex (F * F) + (ORB + CFIT * Ex (F * F))) :
    Form (DM univ F) + (30 * CCORE - CFIT - CMEAN - 2 * PEN) * Ex (F * F) ≤ Ex (W * (F * F)) := by
  have C := boson hS hC (range NMODE) (mo 1) (mo 0) zmat zmat_symm
  have M := fun x => mult_comm (fB x) (mo 0 x) (mo 1 x) F
  --> M : ∀ (x : ℕ), Ex ((Op univ (mo 0 x) (mo 1 x) F - Op univ (mo 1 x) (mo 0 x) F) * ((∑ i, (at1 i) (fB x)) * F)) = DM univ F (mo 1 x) (fB x * mo 0 x) - DM univ F (mo 0 x) (fB x * mo 1 x)
  have Z : ∀ x, Ex ((Op univ (mo 0 x) (mo 1 x) F - Op univ (mo 1 x) (mo 0 x) F) * F) = 0 := fun x => by
    --> x : ℕ  ⊢ Ex ((Op univ (mo 0 x) (mo 1 x) F - Op univ (mo 1 x) (mo 0 x) F) * F) = 0
    rw [sub_mul, map_sub, Ex_Op, Ex_Op]; /-> ⊢ ∑ i, Ex (((an i) (mo 1 x)) F * ((an i) (mo 0 x)) F) - ∑ i, Ex (((an i) (mo 0 x)) F * ((an i) (mo 1 x)) F) = 0 -/ exact sub_eq_zero.2 (DM_symm ..)
  obtain ⟨K, hK⟩ : ∃ K : ℕ → BM (ι → P3), ∀ x, Op univ (mo 0 x) (mo 1 x) F - Op univ (mo 1 x) (mo 0 x) F = K x := ⟨_, fun _ => rfl⟩
  simp only [hK] at C M Z
  --> C : ∑ x ∈ range NMODE, ∑ x_1 ∈ range NMODE, (zmat x x_1 - ∑ m ∈ range NMODE, zmat x m * zmat x_1 m) * Ex (K x * K x_1) ≤ ∑ x ∈ range NMODE, 2 * Ex (mo 1 x * mo 1 x) * DM univ F (mo 0 x) (mo 0 x) + ∑ x ∈ range NMODE, ∑ y ∈ range NMODE, zmat x y * (Ex (mo 0 x * mo 0 y) * DM univ F (mo 1 x) (mo 1 y) - Ex (mo 1 x * mo 1 y) * DM univ F (mo 0 x) (mo 0 y))
  --> M : ∀ (x : ℕ), Ex (K x * ((∑ i, (at1 i) (fB x)) * F)) = …;  Z : ∀ (x : ℕ), Ex (K x * F) = 0
  have G := Ex_mono (f := (2 : ℝ) • ∑ x ∈ range NMODE, K x * ((∑ i, at1 i (fB x)) * F) - CMEAN • (F * F) -
      ∑ x ∈ range NMODE, (∑ z ∈ sites, src x z * (2 * fz 1 z / fz 0 z)) • (K x * F) +
      (1 / 2 : ℝ) • ∑ p ∈ prs (univ : Finset ι) univ, at2 p.1 p.2 wshort * (F * F))
    (g := W * (F * F) + ∑ x ∈ range NMODE, ∑ y ∈ range NMODE, (zmat x y - ∑ m ∈ range NMODE, zmat x m * zmat y m) • (K x * K y)) fun q => by
      --> q : ι → P3
      --> ⊢ (2 • ∑ x ∈ range NMODE, K x * ((∑ i, (at1 i) (fB x)) * F) - CMEAN • (F * F) - ∑ x ∈ range NMODE, (∑ z ∈ sites, src x z * (2 * fz 1 z / fz 0 z)) • (K x * F) + (1 / 2) • ∑ p ∈ prs univ univ, (at2 p.1 p.2) wshort * (F * F)) q ≤ (W * (F * F) + ∑ x ∈ range NMODE, ∑ y ∈ range NMODE, (zmat x y - ∑ m ∈ range NMODE, zmat x m * zmat y m) • (K x * K y)) q
      have n := (src_norm fun x => K x q).trans (z_psd _)
      --> n : ∑ z ∈ sites, (∑ x ∈ range NMODE, (K x) q * src x z) ^ 2 / fz (2 * 0) z ≤ bil NMODE NMODE (fun x y => zmat x y - ∑ m ∈ range NMODE, zmat x m * zmat y m) (fun x => (K x) q) fun x => (K x) q
      have a : ∑ z ∈ sites, (2 * F q * ((∑ x ∈ range NMODE, K x q * src x z) * ∑ i, gz z (q i)) - fz 1 z ^ 2 / fz 0 z * (F q * F q) -
          F q * ((∑ x ∈ range NMODE, K x q * src x z) * (2 * fz 1 z / fz 0 z))) ≤
          ∑ z ∈ sites, ((fz 0 z * ((∑ i, gz z (q i)) * ∑ i, gz z (q i)) - 2 * fz 1 z * ∑ i, gz z (q i)) * (F q * F q) +
          (∑ x ∈ range NMODE, K x q * src x z) ^ 2 / fz 0 z) := sum_le_sum fun z hz => by
        --> z : Site;  hz : z ∈ sites
        --> ⊢ 2 * F q * ((∑ x ∈ range NMODE, (K x) q * src x z) * ∑ i, gz z (q i)) - fz 1 z ^ 2 / fz 0 z * (F q * F q) - F q * ((∑ x ∈ range NMODE, (K x) q * src x z) * (2 * fz 1 z / fz 0 z)) ≤ (fz 0 z * ((∑ i, gz z (q i)) * ∑ i, gz z (q i)) - 2 * fz 1 z * ∑ i, gz z (q i)) * (F q * F q) + (∑ x ∈ range NMODE, (K x) q * src x z) ^ 2 / fz 0 z
        have := amgm (-((∑ i, gz z (q i)) * F q)) (∑ x ∈ range NMODE, K x q * src x z + fz 1 z * F q) (fz_pos z hz)
        --> this : -(fz 0 z * (-((∑ i, gz z (q i)) * F q)) ^ 2) - (∑ x ∈ range NMODE, (K x) q * src x z + fz 1 z * F q) ^ 2 / fz 0 z ≤ 2 * ((∑ x ∈ range NMODE, (K x) q * src x z + fz 1 z * F q) * -((∑ i, gz z (q i)) * F q))
        simp only [div_eq_mul_inv] at this ⊢; /-> this : … - … * (fz 0 z)⁻¹ ≤ …  ⊢ … - fz 1 z ^ 2 * (fz 0 z)⁻¹ * (F q * F q) - F q * (… * (2 * fz 1 z * (fz 0 z)⁻¹)) ≤ … + … * (fz 0 z)⁻¹ -/ linarith
      have l : ∀ f : Site → ℝ, ∑ z ∈ sites, (∑ x ∈ range NMODE, K x q * src x z) * f z = ∑ x ∈ range NMODE, K x q * ∑ z ∈ sites, src x z * f z := fun f => by
        --> f : Site → ℝ
        --> ⊢ ∑ z ∈ sites, (∑ x ∈ range NMODE, (K x) q * src x z) * f z = ∑ x ∈ range NMODE, (K x) q * ∑ z ∈ sites, src x z * f z
        simp only [mul_sum, sum_mul, mul_assoc]; /-> ⊢ ∑ x ∈ sites, ∑ x_1 ∈ range NMODE, (K x_1) q * (src x_1 x * f x) = ∑ x ∈ range NMODE, ∑ i ∈ sites, (K x) q * (src x i * f i) -/ exact sum_comm
      rw [sum_sub_distrib, sum_sub_distrib, sum_add_distrib, ← mul_sum, ← mul_sum, ← sum_mul, ← sum_mul, l, l, cm] at a
      --> a : 2 * F q * ∑ x ∈ range NMODE, (K x) q * ∑ z ∈ sites, src x z * ∑ i, gz z (q i) - CMEAN * (F q * F q) - F q * ∑ x ∈ range NMODE, (K x) q * ∑ z ∈ sites, src x z * (2 * fz 1 z / fz 0 z) ≤ (∑ i ∈ sites, (fz 0 i * ((∑ i_1, gz i (q i_1)) * ∑ i_1, gz i (q i_1)) - 2 * fz 1 i * ∑ i_1, gz i (q i_1))) * (F q * F q) + ∑ x ∈ sites, (∑ x_1 ∈ range NMODE, (K x_1) q * src x_1 x) ^ 2 / fz 0 x
      simp only [hW, add_ap, sub_ap, smul_ap, mul_ap, sum_ap, at1_ap, gB_ap, hfB, ← sum_mul _ _ (F q * F q)]
      have e1 : ∑ x ∈ range NMODE, K x q * ((∑ i, ∑ z ∈ sites, src x z * gz z (q i)) * F q) =
          F q * ∑ x ∈ range NMODE, K x q * ∑ z ∈ sites, src x z * ∑ i, gz z (q i) := by
        rw [mul_sum]; /-> ⊢ … = ∑ i ∈ range NMODE, F q * ((K i) q * ∑ z ∈ sites, src i z * ∑ i, gz z (q i)) -/ exact sum_congr rfl fun x _ => by rw [sum_comm]; simp only [← mul_sum]; /-> x : ℕ;  x✝ : x ∈ range NMODE  ⊢ (K x) q * ((∑ x_1 ∈ sites, src x x_1 * ∑ i, gz x_1 (q i)) * F q) = F q * ((K x) q * ∑ z ∈ sites, src x z * ∑ i, gz z (q i)) -/ ring
      have e2 : ∑ x ∈ range NMODE, (∑ z ∈ sites, src x z * (2 * fz 1 z / fz 0 z)) * (K x q * F q) =
          F q * ∑ x ∈ range NMODE, K x q * ∑ z ∈ sites, src x z * (2 * fz 1 z / fz 0 z) := by
        rw [mul_sum]; /-> ⊢ … = ∑ i ∈ range NMODE, F q * ((K i) q * ∑ z ∈ sites, src i z * (2 * fz 1 z / fz 0 z)) -/ exact sum_congr rfl fun x _ => by ring
      simp only [bil, mul_zero, mul_comm (K _ q * K _ q)] at n
      --> n : ∑ x ∈ sites, (∑ x_1 ∈ range NMODE, (K x_1) q * src x_1 x) ^ 2 / fz 0 x ≤ ∑ x ∈ range NMODE, ∑ x_1 ∈ range NMODE, (zmat x x_1 - ∑ m ∈ range NMODE, zmat x m * zmat x_1 m) * ((K x) q * (K x_1) q)
      --> ⊢ (long)
      rw [e1, e2]; linarith
  --> G : Ex (2 • ∑ x ∈ range NMODE, K x * ((∑ i, (at1 i) (fB x)) * F) - CMEAN • (F * F) - ∑ x ∈ range NMODE, (∑ z ∈ sites, src x z * (2 * fz 1 z / fz 0 z)) • (K x * F) + (1 / 2) • ∑ p ∈ prs univ univ, (at2 p.1 p.2) wshort * (F * F)) ≤ Ex (W * (F * F) + ∑ x ∈ range NMODE, ∑ y ∈ range NMODE, (zmat x y - ∑ m ∈ range NMODE, zmat x m * zmat y m) • (K x * K y))
  simp only [map_add, map_sub, map_smul, map_sum Ex, smul_eq_mul, M, Z, mul_zero, sum_const_zero] at G
  --> G : 2 * ∑ x ∈ range NMODE, (DM univ F (mo 1 x) (fB x * mo 0 x) - DM univ F (mo 0 x) (fB x * mo 1 x)) - CMEAN * Ex (F * F) - 0 + 1 / 2 * ∑ x ∈ prs univ univ, Ex ((at2 x.1 x.2) wshort * (F * F)) ≤ Ex (W * (F * F)) + ∑ x ∈ range NMODE, ∑ x_1 ∈ range NMODE, (zmat x x_1 - ∑ m ∈ range NMODE, zmat x m * zmat x_1 m) * Ex (K x * K x_1)
  simp only [hForm, smul_eq_mul]
  linarith

theorem CMEAN_eq : ∑ z ∈ sites, fz 1 z ^ 2 / fz 0 z = CMEAN := by
  have e : ∀ k c i j l, fz k ⟨c, i, j, l⟩ = field0 c k i j l := fun _ _ _ _ _ => rfl
  delta CMEAN; rw [sum_sites]; /-> ⊢ ∑ c ∈ range NSC, ∑ i ∈ range (latn c 0), ∑ j ∈ range (latn c 1), ∑ l ∈ range (latn c 2), fz 1 ⟨c, (i, j, l)⟩ ^ 2 / fz 0 ⟨c, (i, j, l)⟩ = ∑ c ∈ range NSC, ∑ i ∈ range (latn c 0), ∑ j ∈ range (latn c 1), ∑ l ∈ range (latn c 2), field0 c 1 i j l ^ 2 / field0 c 0 i j l -/ simp only [e]

theorem pauli_two (hS : Anti S F) (hC : Anti Sᶜ F) (u) : DM univ F u u ≤ 2 * Ex (u * u) * Ex (F * F) := by
  rw [DM_compl S]; /-> ⊢ DM S F u u + DM Sᶜ F u u ≤ 2 * Ex (u * u) * Ex (F * F) -/ linarith [hS.DM_le u, hC.DM_le u]

theorem many_body (hF : Facts) (hS : Anti S F) (hC : Anti Sᶜ F) :
    Form (DM univ F) + (30 * CCORE - CFIT - CMEAN - 2 * ∑ v ∈ range NPEN, lnorm v) * Ex (F * F) ≤ Ex (Wop ι * (F * F)) :=
  many_body' NMODE NLOW sites src fz gz gB fB mo zmat (Wmat 0) lwt DG lvec wshort (Wop ι) @Form (fun _ => rfl) rfl (fun _ => rfl) gB_ap zmat_symm
    (fun _ h => (fz_pos hF h).1) CMEAN_eq (src_norm hF two_pos) (z_psd hF) hS hC (all_cores hF hS hC) (low_rank hF (pauli_two hS hC))

end LB
end

noncomputable section
open MeasureTheory Function Finset MB Numerics

/-! ## The chain's own axes, Hardy's inequality, and fibres of configuration space -/
namespace LB

theorem sqrt2_sq : (√2 : ℝ) ^ 2 = 2 := Real.sq_sqrt zero_le_two
def turn : Space →ₗᵢ[ℝ] Space where
  toFun y := !₂[(y 0 + y 1) * (√2 / 2), (y 0 - y 1) * (√2 / 2), y 2]
  map_add' x y := by ext d; /-> d : Fin 3  ⊢ !₂[((x + y).ofLp 0 + (x + y).ofLp 1) * (√2 / 2), ((x + y).ofLp 0 - (x + y).ofLp 1) * (√2 / 2), (x + y).ofLp 2].ofLp d = (!₂[(x.ofLp 0 + x.ofLp 1) * (√2 / 2), (x.ofLp 0 - x.ofLp 1) * (√2 / 2), x.ofLp 2] + !₂[(y.ofLp 0 + y.ofLp 1) * (√2 / 2), (y.ofLp 0 - y.ofLp 1) * (√2 / 2), y.ofLp 2]).ofLp d -/ fin_cases d <;> simp <;> ring
  map_smul' c x := by ext d; /-> d : Fin 3  ⊢ !₂[((c • x).ofLp 0 + (c • x).ofLp 1) * (√2 / 2), ((c • x).ofLp 0 - (c • x).ofLp 1) * (√2 / 2), (c • x).ofLp 2].ofLp d = ((RingHom.id ℝ) c • !₂[(x.ofLp 0 + x.ofLp 1) * (√2 / 2), (x.ofLp 0 - x.ofLp 1) * (√2 / 2), x.ofLp 2]).ofLp d -/ fin_cases d <;> simp <;> ring
  norm_map' y := by
    --> ⊢ ‖{ toFun := fun y => !₂[(y.ofLp 0 + y.ofLp 1) * (√2 / 2), (y.ofLp 0 - y.ofLp 1) * (√2 / 2), y.ofLp 2], map_add' := ⋯, map_smul' := ⋯ } y‖ = ‖y‖
    simp only [EuclideanSpace.norm_eq, Real.norm_eq_abs, sq_abs]; congr 1
    --> ⊢ ∑ x, (… y).ofLp x ^ 2 = ∑ x, y.ofLp x ^ 2
    simp [Fin.sum_univ_three]; /-> ⊢ ((y.ofLp 0 + y.ofLp 1) * (√2 / 2)) ^ 2 + ((y.ofLp 0 - y.ofLp 1) * (√2 / 2)) ^ 2 = y.ofLp 0 ^ 2 + y.ofLp 1 ^ 2 -/ linear_combination (y 0 ^ 2 + y 1 ^ 2) / 2 * sqrt2_sq
def rot : P3 ≃L[ℝ] Space := (EuclideanSpace.equiv (Fin 3) ℝ).symm.trans (turn.toLinearIsometryEquiv rfl).toContinuousLinearEquiv
theorem rot_ap (y : P3) : rot y = !₂[(y 0 + y 1) * (√2 / 2), (y 0 - y 1) * (√2 / 2), y 2] := rfl
theorem rot_mp : MeasurePreserving rot := (turn.toLinearIsometryEquiv rfl).measurePreserving.comp (PiLp.volume_preserving_toLp _)
theorem rot_norm (x y : P3) : ‖rot x - rot y‖ = √(d2 x y) := by
  rw [← map_sub]; refine (turn.norm_map _).trans ?_
  --> ⊢ ‖↑↑(EuclideanSpace.equiv (Fin 3) ℝ).symm (x - y)‖ = √(d2 x y)
  simp [EuclideanSpace.norm_eq, d2]

theorem sum_alkane (f : ℝ × Space → ℝ) : ((alkane 30).map f).sum = ∑ A ∈ nucs, f (nucZ A.1, rot (nP A)) := by
  have fm : ∀ (n : ℕ) (g : ℕ → List (ℝ × Space)), (((List.range n).flatMap g).map f).sum = ∑ k ∈ range n, ((g k).map f).sum := by
    intro n g; induction n with
    --> g : ℕ → List (ℝ × Space)
    --> ⊢ (List.map f (List.flatMap g (List.range 0))).sum = ∑ k ∈ range 0, (List.map f (g k)).sum
    | zero => simp
    --> g : ℕ → List (ℝ × Space);  n : ℕ
    --> ih : (List.map f (List.flatMap g (List.range n))).sum = ∑ k ∈ range n, (List.map f (g k)).sum
    --> ⊢ (List.map f (List.flatMap g (List.range (n + 1)))).sum = ∑ k ∈ range (n + 1), (List.map f (g k)).sum
    | succ n ih => simp only [List.range_succ, List.flatMap_append, List.map_append, List.sum_append, ih, sum_range_succ]; /-> ⊢ ∑ k ∈ range n, (List.map f (g k)).sum + (List.map f (List.flatMap g [n])).sum = ∑ k ∈ range n, (List.map f (g k)).sum + (List.map f (g n)).sum -/ simp
  have R : ∀ (a b z : ℝ) (v : Space) (p : P3), p 0 = a * √2 → p 1 = b * √2 → v 0 = a + b → v 1 = a - b → v 2 = p 2 → rot p = v := by
    intro a b z v p h0 h1 k0 k1 k2
    --> a b z : ℝ;  v : Space;  p : P3;  h0 : p 0 = a * √2;  h1 : p 1 = b * √2;  k0 : v.ofLp 0 = a + b
    --> k1 : v.ofLp 1 = a - b;  k2 : v.ofLp 2 = p 2
    rw [rot_ap]; ext d; fin_cases d <;> simp [h0, h1, k0, k1, k2]
    --> ⊢ (a * √2 + b * √2) * (√2 / 2) = a + b
    · linear_combination (a + b) / 2 * sqrt2_sq
    --> ⊢ (a * √2 - b * √2) * (√2 / 2) = a - b
    · linear_combination (a - b) / 2 * sqrt2_sq
  have C : ∀ s < 2, ∀ i, rot (nP ⟨s, i, 0⟩) = carbon (i * 2 + s) := fun s h i => by
    --> s : ℕ;  h : s < 2;  i : ℕ  ⊢ rot (nP ⟨s, (i, 0)⟩) = carbon (i * 2 + s)
    interval_cases s
    --> h : 0 < 2  ⊢ rot (nP ⟨0, (i, 0)⟩) = carbon (i * 2 + 0)
    · apply R (1.67 * (2 * i)) 0 0 <;> simp [nP, nucP, nucR, carbon] <;> ring_nf <;> simp
    --> h : 1 < 2  ⊢ rot (nP ⟨1, (i, 0)⟩) = carbon (i * 2 + 1)
    · apply R (1.67 * (2 * i + 1)) 0 0 <;> simp [nP, nucP, nucR, carbon, pow_succ] <;> ring_nf <;> simp
  have H : ∀ s < 2, ∀ i j : ℕ, rot (nP ⟨2 + s, i, j⟩) = carbon (i * 2 + s) + (1.1848 : ℝ) • !₂[1 - 2 * (j : ℝ), 2 * (j : ℝ) - 1, -(-1) ^ (i * 2 + s)] := fun s h i j => by
    --> s : ℕ;  h : s < 2;  i j : ℕ
    --> ⊢ rot (nP ⟨2 + s, (i, j)⟩) = carbon (i * 2 + s) + 1.1848 • !₂[1 - 2 * ↑j, 2 * ↑j - 1, -(-1) ^ (i * 2 + s)]
    interval_cases s
    --> h : 0 < 2
    --> ⊢ rot (nP ⟨2 + 0, (i, j)⟩) = carbon (i * 2 + 0) + 1.1848 • !₂[1 - 2 * ↑j, 2 * ↑j - 1, -(-1) ^ (i * 2 + 0)]
    · apply R (1.67 * (2 * i)) (1.1848 * (1 - 2 * j)) 0 <;> simp [nP, nucP, nucR, carbon] <;> ring_nf <;> simp
    --> h : 1 < 2
    --> ⊢ rot (nP ⟨2 + 1, (i, j)⟩) = carbon (i * 2 + 1) + 1.1848 • !₂[1 - 2 * ↑j, 2 * ↑j - 1, -(-1) ^ (i * 2 + 1)]
    · apply R (1.67 * (2 * i + 1)) (1.1848 * (1 - 2 * j)) 0 <;> simp [nP, nucP, nucR, carbon, pow_succ] <;> ring_nf <;> simp
  have E0 : rot (nP ⟨4, 0, 0⟩) = (hydrogen 0 !₂[-1, -1, 1]).2 := by
    apply R (-1.1848) 0 0 <;> simp [nP, nucP, nucR, carbon, hydrogen] <;> norm_num
  have E1 : rot (nP ⟨5, 0, 0⟩) = (hydrogen (30 - 1) !₂[1, 1, (-1) ^ (30 - 1)]).2 := by
    apply R (1.67 * 29 + 1.1848) 0 0 <;> simp [nP, nucP, nucR, carbon, hydrogen] <;> norm_num
  have H2 := H 0 two_pos; have H3 := H 1 one_lt_two
  --> H2 : ∀ (i j : ℕ), rot (nP ⟨2 + 0, (i, j)⟩) = carbon (i * 2 + 0) + 1.1848 • !₂[1 - 2 * ↑j, 2 * ↑j - 1, -(-1) ^ (i * 2 + 0)]
  --> H3 : ∀ (i j : ℕ), rot (nP ⟨2 + 1, (i, j)⟩) = carbon (i * 2 + 1) + 1.1848 • !₂[1 - 2 * ↑j, 2 * ↑j - 1, -(-1) ^ (i * 2 + 1)]
  rw [alkane, List.map_append, List.sum_append, fm, sum_mul_range 15 2, sum_nucs, sum_range_succ _ 5, sum_range_succ _ 4, sum_range_succ _ 3, sum3]
  norm_num [nucN, nucZ, sum2, C, H2, H3, E0, E1, hydrogen, sum_add_distrib]
  ring

theorem repulsion_eq (l : List (ℝ × Space)) : nuclearRepulsion l = (l.map fun n => (l.map fun m => n.1 * m.1 / ‖n.2 - m.2‖).sum).sum / 2 := by
  induction l with
  --> ⊢ nuclearRepulsion [] = (List.map (fun n => (List.map (fun m => n.1 * m.1 / ‖n.2 - m.2‖) []).sum) []).sum / 2
  | nil => simp [nuclearRepulsion]
  | cons a l ih =>
    --> a : ℝ × Space
    --> ih : nuclearRepulsion l = (List.map (fun n => (List.map (fun m => n.1 * m.1 / ‖n.2 - m.2‖) l).sum) l).sum / 2
    --> ⊢ nuclearRepulsion (a :: l) = (List.map (fun n => (List.map (fun m => n.1 * m.1 / ‖n.2 - m.2‖) (a :: l)).sum) (a :: l)).sum / 2
    simp only [nuclearRepulsion, ih, List.map_cons, List.sum_cons, List.sum_map_add, norm_sub_rev _ a.2, mul_comm _ a.1]
    --> ⊢ (List.map (fun m => a.1 * m.1 / ‖a.2 - m.2‖) l).sum + (List.map (fun n => (List.map (fun m => n.1 * m.1 / ‖n.2 - m.2‖) l).sum) l).sum / 2 = (a.1 * a.1 / ‖a.2 - a.2‖ + (List.map (fun m => a.1 * m.1 / ‖a.2 - m.2‖) l).sum + ((List.map (fun i => a.1 * i.1 / ‖a.2 - i.2‖) l).sum + (List.map (fun n => (List.map (fun m => n.1 * m.1 / ‖n.2 - m.2‖) l).sum) l).sum)) / 2
    simp; /-> ⊢ (List.map (fun m => a.1 * m.1 / ‖a.2 - m.2‖) l).sum + (List.map (fun n => (List.map (fun m => n.1 * m.1 / ‖n.2 - m.2‖) l).sum) l).sum / 2 = ((List.map (fun m => a.1 * m.1 / ‖a.2 - m.2‖) l).sum + ((List.map (fun i => a.1 * i.1 / ‖a.2 - i.2‖) l).sum + (List.map (fun n => (List.map (fun m => n.1 * m.1 / ‖n.2 - m.2‖) l).sum) l).sum)) / 2 -/ ring

def hardyV (x : P3) : ℝ := ∑ A ∈ nucs, nucZ A.1 * pos R0 * (1 / (4 * d2 x (nP A)))
theorem inv_d2_loc (R : P3) : LocallyIntegrable fun x : P3 => 1 / (4 * d2 x R) := by
  have : LocallyIntegrable fun x : P3 => 1 / (4 * d2 x 0) := by
    refine locallyIntegrable_of_norm_le_rpow (by simp) (C := 1) (α := 2) (by simp; norm_num) (ae_of_all _ fun x => ?_)
      (Measurable.aestronglyMeasurable (by unfold d2; /-> ⊢ Measurable fun x => 1 / (4 * ∑ d, (x d - 0 d) ^ 2) -/ fun_prop))
    --> x : P3  ⊢ ‖1 / (4 * d2 x 0)‖ ≤ 1 * ‖x‖ ^ (-2)
    have h0 := d2_nonneg x 0
    --> h0 : 0 ≤ d2 x 0
    by_cases h : x = 0
    --> h : x = 0
    · simp [h, d2]
    --> h : ¬x = 0
    have : ‖x‖ ^ 2 ≤ d2 x 0 := (Real.le_sqrt (norm_nonneg _) h0).1 ((pi_norm_le_iff_of_nonneg (Real.sqrt_nonneg _)).2 fun d =>
      Real.abs_le_sqrt (by simpa using le_d2 x 0 d))
    rw [Real.norm_of_nonneg (by positivity), one_mul, Real.rpow_neg (norm_nonneg _), Real.rpow_two, one_div]
    --> ⊢ (4 * d2 x 0)⁻¹ ≤ (‖x‖ ^ 2)⁻¹
    exact inv_anti₀ (pow_pos (norm_pos_iff.2 h) 2) (by linarith)
  have := (locallyIntegrable_map_homeomorph (Homeomorph.subRight R) (μ := volume)).1
    (by rwa [show Measure.map (Homeomorph.subRight R) volume = volume from (measurePreserving_sub_right volume R).map_eq])
  --> this : LocallyIntegrable ((fun x => 1 / (4 * d2 x 0)) ∘ ⇑(Homeomorph.subRight R)) volume
  simpa [Function.comp_def, d2] using this

theorem hardy {φ φ'} (hφ : C1 φ φ') (s : HasCompactSupport φ) (I : Integrable fun x => ∑ d, φ' d x ^ 2) (R : P3) :
    Integrable (fun x => 1 / (4 * d2 x R) * φ x ^ 2) ∧ ∫ x, 1 / (4 * d2 x R) * φ x ^ 2 ≤ ∫ x, ∑ d, φ' d x ^ 2 := by
  have c := hφ.c
  --> c : Continuous φ
  have I2 : Integrable fun x => 1 / (4 * d2 x R) * φ x ^ 2 :=
    (inv_d2_loc R).integrable_smul_right_of_hasCompactSupport (g := fun x => φ x ^ 2) (by fun_prop) (s.comp_left (g := fun y : ℝ => y ^ 2) (by simp))
  obtain ⟨B, B0, hB⟩ := s.exists_pos_le_norm
  --> B : ℝ;  B0 : 0 < B;  hB : ∀ (x : P3), B ≤ ‖x‖ → φ x = 0
  have z : ∀ (x : P3) d, x d ≤ -B ∨ B ≤ x d → φ x = 0 := fun x d h =>
    hB x (le_trans (le_abs.2 (h.symm.imp_right le_neg.1)) (norm_le_pi_norm x d))
  have key : ∀ ε : ℝ, 0 < ε → ∫ x, 1 / (4 * (d2 x R + ε)) * φ x ^ 2 ≤ ∫ x, ∑ d, φ' d x ^ 2 := fun ε e => by
    --> ε : ℝ;  e : 0 < ε  ⊢ ∫ (x : P3), 1 / (4 * (d2 x R + ε)) * φ x ^ 2 ≤ ∫ (x : P3), ∑ d, φ' d x ^ 2
    have p : ∀ x, 0 < d2 x R + ε := fun x => add_pos_of_nonneg_of_pos (d2_nonneg ..) e
    have := radial_field (lo := fun _ => -B) (hi := fun _ => B) (fun _ => by simp [B0.le]) hφ R (u := fun s => (s + ε)⁻¹ / 2)
      (u' := fun s => -1 / (s + ε) ^ 2 / 2) (fun s h => (((hasDerivAt_id' s).add_const ε).fun_inv (by positivity)).div_const 2)
      ((continuous_const.div (by fun_prop) fun x => (pow_pos (p x) 2).ne').div_const 2)
      (fun d x h => by simp [z x d (h.imp le_of_eq ge_of_eq)]) (V := fun x => 1 / (4 * (d2 x R + ε))) (K := fun _ => 1)
      (continuous_const.div (by fun_prop) fun x => (mul_pos four_pos (p x)).ne') continuous_const fun x =>
        ⟨_, zero_le_one, (one_mul _).symm, by have := p x; field_simp; /-> x : P3;  this : 0 < d2 x R + ε  ⊢ (d2 x R + ε) * 2 ^ 2 ≤ 4 * (2 * ((d2 x R + ε) * 3 + -(d2 x R * 2)) - d2 x R) -/ linarith⟩
    --> this : (J (fun x => -B) (fun x => B) fun x => 1 / (4 * (d2 x R + ε)) * φ x ^ 2) ≤ J (fun x => -B) (fun x => B) fun x => 1 * ∑ d, φ' d x ^ 2
    rw [J_set, J_set, setIntegral_eq_integral_of_forall_compl_eq_zero fun x hx => ?_] at this
    --> this : ∫ (x : Fin 3 → ℝ), 1 / (4 * (d2 x R + ε)) * φ x ^ 2 ≤ ∫ (x : Fin 3 → ℝ) in Set.univ.pi fun d => Set.Ioc (-B) B, 1 * ∑ d, φ' d x ^ 2
    · simp only [one_mul] at this
      --> this : … ≤ ∫ (x : Fin 3 → ℝ) in Set.univ.pi fun d => Set.Ioc (-B) B, ∑ d, φ' d x ^ 2
      exact this.trans (setIntegral_le_integral I (ae_of_all _ fun x => sum_nonneg fun _ _ => sq_nonneg _))
    --> this : ∫ (x : Fin 3 → ℝ) in Set.univ.pi fun d => Set.Ioc (-B) B, 1 / (4 * (d2 x R + ε)) * φ x ^ 2 ≤ ∫ (x : Fin 3 → ℝ) in Set.univ.pi fun d => Set.Ioc (-B) B, 1 * ∑ d, φ' d x ^ 2
    --> x : Fin 3 → ℝ;  hx : x ∉ Set.univ.pi fun d => Set.Ioc (-B) B  ⊢ 1 / (4 * (d2 x R + ε)) * φ x ^ 2 = 0
    · obtain ⟨d, h⟩ := not_forall.1 (mt Set.mem_univ_pi.2 hx)
      --> d : Fin 3;  h : x d ∉ Set.Ioc (-B) B
      simp [z x d (by by_contra! k; /-> k : -B < x d ∧ x d < B  ⊢ False -/ exact h ⟨k.1, k.2.le⟩)]
  refine ⟨I2, le_of_tendsto (tendsto_integral_filter_of_dominated_convergence (l := nhdsWithin (0 : ℝ) (Set.Ioi 0)) _
    (.of_forall fun ε => Measurable.aestronglyMeasurable (by have := c.measurable; unfold d2; fun_prop)) (eventually_nhdsWithin_of_forall fun ε e => ?_) I2 ?_)
    (eventually_nhdsWithin_of_forall key)⟩
  --> ε : ℝ;  e : ε ∈ Set.Ioi 0
  --> ⊢ ∀ᵐ (a : P3), ‖1 / (4 * (d2 a R + ε)) * φ a ^ 2‖ ≤ 1 / (4 * d2 a R) * φ a ^ 2
  all_goals
    filter_upwards [Measure.ae_ne volume R] with x hx
    obtain ⟨d, h⟩ := Function.ne_iff.1 hx
    have : 0 < d2 x R := (sq_pos_of_ne_zero (sub_ne_zero.2 h)).trans_le (le_d2 x R d)
  --> x : P3;  hx : x ≠ R;  d : Fin 3;  h : x d ≠ R d;  this : 0 < d2 x R
  --> ⊢ ‖1 / (4 * (d2 x R + ε)) * φ x ^ 2‖ ≤ 1 / (4 * d2 x R) * φ x ^ 2
  · have e : 0 < ε := e
    rw [Real.norm_of_nonneg (by positivity)]; gcongr; /-> ⊢ d2 x R ≤ d2 x R + ε -/ linarith
  --> x : P3;  hx : x ≠ R;  d : Fin 3;  h : x d ≠ R d;  this : 0 < d2 x R
  --> ⊢ Filter.Tendsto (fun n => 1 / (4 * (d2 x R + n)) * φ x ^ 2) (nhdsWithin 0 (Set.Ioi 0)) (nhds (1 / (4 * d2 x R) * φ x ^ 2))
  · have : ContinuousAt (fun ε : ℝ => 1 / (4 * (d2 x R + ε)) * φ x ^ 2) 0 := by fun_prop (disch := positivity)
    simpa only [add_zero] using this.tendsto.mono_left nhdsWithin_le_nhds

variable {ι : Type} [Fintype ι] [DecidableEq ι]

theorem fibre_mp (i : ι) : ∃ μ : Measure (ι → P3), SigmaFinite μ ∧
    MeasurePreserving (fun p : (ι → P3) × P3 => update p.1 i p.2) (μ.prod volume) volume := by
  have : ∀ j, SigmaFinite (if j = i then (PS.m : Measure P3) else volume) := fun j => by split <;> infer_instance
  exact ⟨_, inferInstance, mp_update (fun j => if j = i then PS.m else volume) (fun _ => volume) i (by simp) fun j h => if_neg h⟩
theorem fibre_nonneg (i : ι) {G : (ι → P3) → ℝ} (I : Integrable G) (h : ∀ y, 0 ≤ ∫ p, G (update y i p)) : 0 ≤ ∫ y, G y := by
  obtain ⟨μ, _, m⟩ := fibre_mp i
  --> μ : Measure (ι → P3);  left✝ : SigmaFinite μ
  --> m : MeasurePreserving (fun p => update p.1 i p.2) (μ.prod volume) volume
  rw [← m.map_eq, integral_map m.measurable.aemeasurable (m.map_eq.symm ▸ I.1)]
  --> ⊢ 0 ≤ ∫ (x : (ι → P3) × P3), G (update x.1 i x.2) ∂μ.prod volume
  exact (integral_nonneg h).trans (integral_prod _ ((m.integrable_comp I.1).2 I)).ge
theorem ae_distinct : ∀ᵐ y : ι → P3, ∀ i j, i ≠ j → y i ≠ y j := by
  simp only [ae_all_iff, Filter.eventually_imp_distrib_left]
  --> ⊢ ∀ (i i_1 : ι), i ≠ i_1 → ∀ᵐ (x : ι → P3), x i ≠ x i_1
  intro i j e
  --> i j : ι;  e : i ≠ j  ⊢ ∀ᵐ (x : ι → P3), x i ≠ x j
  obtain ⟨μ, _, m⟩ := fibre_mp i
  --> μ : Measure (ι → P3);  left✝ : SigmaFinite μ
  --> m : MeasurePreserving (fun p => update p.1 i p.2) (μ.prod volume) volume
  have ms : MeasurableSet {y : ι → P3 | y i ≠ y j} := (measurableSet_eq_fun (by fun_prop) (by fun_prop)).compl
  rw [← m.map_eq, ae_map_iff m.measurable.aemeasurable ms]
  --> ⊢ ∀ᵐ (x : (ι → P3) × P3) ∂μ.prod volume, update x.1 i x.2 i ≠ update x.1 i x.2 j
  refine (Measure.ae_prod_iff_ae_ae (m.measurable ms)).2 (ae_of_all _ fun y => ?_)
  --> y : ι → P3  ⊢ ∀ᵐ (y_1 : P3), (fun p => update p.1 i p.2) (y, y_1) ∈ {y | y i ≠ y j}
  simpa [e.symm] using Measure.ae_ne volume (y j)
theorem int_singular (i : ι) {h : P3 → ℝ} (l : LocallyIntegrable h) {G : (ι → P3) → ℝ} (c : Continuous G) (s : HasCompactSupport G) :
    Integrable fun y : ι → P3 => h (y i) * G y := by
  obtain ⟨B, B0, hB⟩ := s.exists_pos_le_norm
  --> B : ℝ;  B0 : 0 < B;  hB : ∀ (x : ι → P3), B ≤ ‖x‖ → G x = 0
  have K := isCompact_closedBall (0 : P3) B
  --> K : IsCompact (Metric.closedBall 0 B)
  have : IntegrableOn (fun y : ι → P3 => h (y i)) (Set.univ.pi fun _ => Metric.closedBall 0 B) := by
    rw [IntegrableOn, volume_pi, Measure.restrict_pi_pi]
    --> ⊢ Integrable (fun y => h (y i)) (Measure.pi fun i => volume.restrict (Metric.closedBall 0 B))
    simpa using Integrable.fintype_prod (μ := fun _ : ι => volume.restrict (Metric.closedBall (0 : P3) B)) (f := fun j x => if j = i then h x else 1) fun j => by
      --> j : ι  ⊢ Integrable (fun x => if j = i then h x else 1) (volume.restrict (Metric.closedBall 0 B))
      split; /-> h✝ : j = i  ⊢ Integrable (fun x => h x) (volume.restrict (Metric.closedBall 0 B)) -/ exacts [l.integrableOn_isCompact K, continuous_const.continuousOn.integrableOn_compact K]
  --> this : IntegrableOn (fun y => h (y i)) (Set.univ.pi fun x => Metric.closedBall 0 B) volume
  refine (this.mul_continuousOn c.continuousOn (isCompact_univ_pi fun _ => K)).integrable_of_forall_notMem_eq_zero fun y hy => ?_
  --> y : ι → P3;  hy : y ∉ Set.univ.pi fun x => Metric.closedBall 0 B  ⊢ h (y i) * G y = 0
  obtain ⟨j, k⟩ := not_forall.1 (mt Set.mem_univ_pi.2 hy)
  --> j : ι;  k : y j ∉ Metric.closedBall 0 B
  rw [hB y (le_trans (le_of_lt (by simpa using k)) (norm_le_pi_norm y j)), mul_zero]

end LB
end

noncomputable section
open MeasureTheory Function Finset MB Numerics

/-! ## The bound -/
namespace LB

variable {ι : Type} [Fintype ι] [DecidableEq ι]

theorem sum_prs_univ (f : ι → ι → ℝ) : ∑ p ∈ prs (univ : Finset ι) univ, f p.1 p.2 = ∑ i, ∑ j, f i j - ∑ i, f i i := by
  rw [sum_prs, sum_comm (f := f), ← sum_sub_distrib]; /-> ⊢ ∑ k, ∑ i ∈ univ.erase k, f (i, k).1 (i, k).2 = ∑ x, (∑ x_1, f x_1 x - f x x) -/ simp

theorem classical (hF : Facts) (N : Fintype.card ι = 242) (y : ι → P3) (hy : ∀ i j, i ≠ j → y i ≠ y j) :
    Wop ι y + ∑ i, (Vone (y i) - hardyV (y i)) + (CNUC - 121 * ∑ i ∈ range NLONG, eeC i - 87725 * EPSC) - nuclearRepulsion (alkane 30) ≤
      (∑ p ∈ prs (univ : Finset ι) univ, 1 / √(d2 (y p.1) (y p.2))) / 2 - ∑ i, ∑ A ∈ nucs, nucZ A.1 / √(d2 (y i) (nP A)) := by
  have nn : CNUC ≤ nuclearRepulsion (alkane 30) - pos ETA ^ 2 * (∑ A ∈ nucs, nucZ A.1 * ∑ B ∈ nucs, nucZ B.1 * Llong (d2 (nP A) (nP B))) / 2 := by
    refine CNUC_le.trans (le_of_eq ?_)
    --> ⊢ (∑ A ∈ nucs, nucZ A.fst * ∑ B ∈ nucs, nucZ B.fst * (1 / √(d2 (nP A) (nP B)) - pos ETA ^ 2 * Llong (d2 (nP A) (nP B)))) / 2 = …
    simp only [repulsion_eq, sum_alkane, rot_norm, mul_sum, ← sub_div, ← sum_sub_distrib]
    --> ⊢ (∑ x ∈ nucs, ∑ i ∈ nucs, nucZ x.fst * (nucZ i.fst * (1 / √(d2 (nP x) (nP i)) - pos ETA ^ 2 * Llong (d2 (nP x) (nP i))))) / 2 = (∑ x ∈ nucs, ∑ x_1 ∈ nucs, (nucZ x.fst * nucZ x_1.fst / √(d2 (nP x) (nP x_1)) - pos ETA ^ 2 * (nucZ x.fst * (nucZ x_1.fst * Llong (d2 (nP x) (nP x_1)))))) / 2
    exact congrArg (· / 2) (sum_congr rfl fun _ _ => sum_congr rfl fun _ _ => by ring)
  have ee : ∑ p ∈ prs (univ : Finset ι) univ, (Llong (d2 (y p.1) (y p.2)) - EPSC + ∑ z ∈ sites, 2 * fz 0 z * (gz z (y p.1) * gz z (y p.2)) + wshort (y p.1, y p.2)) ≤
      ∑ p ∈ prs (univ : Finset ι) univ, 1 / √(d2 (y p.1) (y p.2)) := sum_le_sum fun p hp => by
    --> p : ι × ι;  hp : p ∈ prs univ univ
    --> ⊢ Llong (d2 (y p.1) (y p.2)) - EPSC + ∑ z ∈ sites, 2 * fz 0 z * (gz z (y p.1) * gz z (y p.2)) + wshort (y p.1, y p.2) ≤ 1 / √(d2 (y p.1) (y p.2))
    obtain ⟨d, h⟩ := Function.ne_iff.1 (hy _ _ (mem_prs.1 hp).2.2)
    --> d : Fin 3;  h : y p.1 d ≠ y p.2 d
    have := ee_bound hF (Real.sqrt_pos.2 ((sq_pos_of_ne_zero (sub_ne_zero.2 h)).trans_le (le_d2 (y p.1) (y p.2) d)))
    --> this : eeS (√(d2 (y p.1) (y p.2)) ^ 2) ≤ 1 / √(d2 (y p.1) (y p.2)) + EPSC
    rw [Real.sq_sqrt (d2_nonneg ..), eeS, NEE, sum_range_add, sum_range_add] at this
    --> this : ∑ x ∈ range NLONG, eeC x * Real.exp (-(eeA x * d2 (y p.1) (y p.2))) + ∑ x ∈ range NSC, eeC (NLONG + x) * Real.exp (-(eeA (NLONG + x) * d2 (y p.1) (y p.2))) + ∑ x ∈ range NSHORT, eeC (NLONG + NSC + x) * Real.exp (-(eeA (NLONG + NSC + x) * d2 (y p.1) (y p.2))) ≤ 1 / √(d2 (y p.1) (y p.2)) + EPSC
    simp only [wshort, sum_ap, wsh_ap, Llong]
    --> ⊢ ∑ i ∈ range NLONG, eeC i * Real.exp (-(eeA i * d2 (y p.1) (y p.2))) - EPSC + … + ∑ x ∈ range NSHORT, eeC (NLONG + NSC + x) * Real.exp (-(eeA (NLONG + NSC + x) * d2 (y p.1) (y p.2))) ≤ 1 / √(d2 (y p.1) (y p.2))
    linarith [kernel_le hF (y p.1) (y p.2)]
  have ne : ∑ i, ∑ A ∈ nucs, nucZ A.1 / √(d2 (y i) (nP A)) ≤ ∑ i, (pos ETA * ∑ A ∈ nucs, nucZ A.1 * Llong (d2 (y i) (nP A)) +
      ∑ A ∈ nucs, nucZ A.1 * Nshort (min (A.1 / 2) 1) (d2 (y i) (nP A)) + (∑ A ∈ nucs, nucZ A.1) * EPSC + hardyV (y i)) := sum_le_sum fun i _ => by
    --> i : ι;  x✝ : i ∈ univ
    --> ⊢ … ≤ pos ETA * ∑ A ∈ nucs, nucZ A.fst * Llong (d2 (y i) (nP A)) + ∑ A ∈ nucs, nucZ A.fst * Nshort (min (A.fst / 2) 1) (d2 (y i) (nP A)) + (∑ A ∈ nucs, nucZ A.fst) * EPSC + hardyV (y i)
    simp only [hardyV, mul_sum, sum_mul, ← sum_add_distrib]
    --> ⊢ … ≤ ∑ x ∈ nucs, (pos ETA * (nucZ x.fst * Llong (d2 (y i) (nP x))) + nucZ x.fst * Nshort (min (x.fst / 2) 1) (d2 (y i) (nP x)) + nucZ x.fst * EPSC + nucZ x.fst * pos R0 * (1 / (4 * d2 (y i) (nP x))))
    refine sum_le_sum fun A _ => ?_
    --> A : (_ : ℕ) × ℕ × ℕ;  x✝ : A ∈ nucs
    --> ⊢ nucZ A.fst / √(d2 (y i) (nP A)) ≤ pos ETA * (nucZ A.fst * Llong (d2 (y i) (nP A))) + nucZ A.fst * Nshort (min (A.fst / 2) 1) (d2 (y i) (nP A)) + nucZ A.fst * EPSC + nucZ A.fst * pos R0 * (1 / (4 * d2 (y i) (nP A)))
    have := mul_le_mul_of_nonneg_left (ne_bound hF (z := min (A.1 / 2) 1) (by omega) (Real.sqrt_nonneg (d2 (y i) (nP A)))) (nucZ_pos A.1).le
    --> this : nucZ A.fst * (1 / √(d2 (y i) (nP A))) ≤ nucZ A.fst * (pos ETA * Llong (√(d2 (y i) (nP A)) ^ 2) + Nshort (min (A.fst / 2) 1) (√(d2 (y i) (nP A)) ^ 2) + EPSC + pos R0 / (4 * √(d2 (y i) (nP A)) ^ 2))
    rw [Real.sq_sqrt (d2_nonneg ..)] at this
    --> this : … ≤ nucZ A.fst * (pos ETA * Llong (d2 (y i) (nP A)) + Nshort (min (A.fst / 2) 1) (d2 (y i) (nP A)) + EPSC + pos R0 / (4 * d2 (y i) (nP A)))
    simp only [div_eq_mul_inv] at this ⊢; /-> this : nucZ A.fst * (1 * (√(d2 (y i) (nP A)))⁻¹) ≤ nucZ A.fst * (… + pos R0 * (4 * d2 (y i) (nP A))⁻¹)  ⊢ nucZ A.fst * (√(d2 (y i) (nP A)))⁻¹ ≤ … + nucZ A.fst * pos R0 * (1 * (4 * d2 (y i) (nP A))⁻¹) -/ linarith
  have L0 : ∀ x, Llong (d2 x x) = ∑ i ∈ range NLONG, eeC i := by simp [Llong, d2]
  rw [sum_add_distrib, sum_add_distrib, sum_comm, sum_prs_univ fun i j => Llong (d2 (y i) (y j)) - EPSC] at ee
  --> ee : ∑ i, ∑ j, (Llong (d2 (y i) (y j)) - EPSC) - ∑ i, (Llong (d2 (y i) (y i)) - EPSC) + ∑ y_1 ∈ sites, ∑ x ∈ prs univ univ, 2 * fz 0 y_1 * (gz y_1 (y x.1) * gz y_1 (y x.2)) + ∑ x ∈ prs univ univ, wshort (y x.1, y x.2) ≤ …
  have lat : ∑ z ∈ sites, ∑ p ∈ prs (univ : Finset ι) univ, 2 * fz 0 z * (gz z (y p.1) * gz z (y p.2)) =
      2 * (∑ z ∈ sites, (fz 0 z * ((∑ i, gz z (y i)) * ∑ i, gz z (y i)) - 2 * fz 1 z * ∑ i, gz z (y i)) +
        ∑ i, ∑ z ∈ sites, (2 * fz 1 z * gz z (y i) - fz 0 z * gz z (y i) ^ 2)) := by
    rw [sum_comm (s := univ), ← sum_add_distrib, mul_sum]
    --> ⊢ … = ∑ i ∈ sites, 2 * (fz 0 i * ((∑ i_1, gz i (y i_1)) * ∑ i_1, gz i (y i_1)) - 2 * fz 1 i * ∑ i_1, gz i (y i_1) + ∑ x, (2 * fz 1 i * gz i (y x) - fz 0 i * gz i (y x) ^ 2))
    refine sum_congr rfl fun z _ => ?_
    --> z : Site;  x✝ : z ∈ sites
    --> ⊢ … = 2 * (fz 0 z * ((∑ i, gz z (y i)) * ∑ i, gz z (y i)) - 2 * fz 1 z * ∑ i, gz z (y i) + ∑ x, (2 * fz 1 z * gz z (y x) - fz 0 z * gz z (y x) ^ 2))
    rw [← mul_sum, sum_prs_univ fun i j => gz z (y i) * gz z (y j), ← sum_mul_sum, sum_sub_distrib, ← mul_sum, ← mul_sum]
    --> ⊢ 2 * fz 0 z * ((∑ i, gz z (y i)) * ∑ j, gz z (y j) - ∑ i, gz z (y i) * gz z (y i)) = 2 * (… + (2 * fz 1 z * ∑ i, gz z (y i) - fz 0 z * ∑ i, gz z (y i) ^ 2))
    simp only [sq]; /-> ⊢ 2 * fz 0 z * ((∑ i, gz z (y i)) * ∑ i, gz z (y i) - ∑ i, gz z (y i) * gz z (y i)) = 2 * (… + (2 * fz 1 z * ∑ i, gz z (y i) - fz 0 z * ∑ x, gz z (y x) * gz z (y x))) -/ ring
  have lp := long_psd y
  --> lp : 0 ≤ ∑ i, ∑ j, Llong (d2 (y i) (y j)) - 2 * pos ETA * ∑ i, ∑ A ∈ nucs, nucZ A.fst * Llong (d2 (y i) (nP A)) + pos ETA ^ 2 * ∑ A ∈ nucs, nucZ A.fst * ∑ B ∈ nucs, nucZ B.fst * Llong (d2 (nP A) (nP B))
  simp only [Wop, add_ap, smul_ap, sum_ap, sub_ap, mul_ap, at1_ap, at2_ap, gB_ap, Vone]
  --> ⊢ 1 / 2 * ∑ k ∈ prs univ univ, wshort (y k.1, y k.2) + ∑ k ∈ sites, (fz 0 k * ((∑ k_1, gz k (y k_1)) * ∑ k_1, gz k (y k_1)) - 2 * fz 1 k * ∑ k_1, gz k (y k_1)) + ∑ i, (∑ z ∈ sites, (2 * fz 1 z * gz z (y i) - fz 0 z * gz z (y i) ^ 2) - ∑ A ∈ nucs, nucZ A.fst * Nshort (min (A.fst / 2) 1) (d2 (y i) (nP A)) - hardyV (y i)) + … - nuclearRepulsion (alkane 30) ≤ …
  simp only [L0, sum_nucZ, sum_add_distrib (s := univ), sum_sub_distrib (s := univ), sum_const (s := univ), card_univ, N, nsmul_eq_mul,
    Nat.cast_ofNat, ← mul_sum univ _ (pos ETA)] at ee ne ⊢
  --> ee : ∑ x, ∑ x_1, Llong (d2 (y x) (y x_1)) - 242 * (242 * EPSC) - (242 * ∑ i ∈ range NLONG, eeC i - 242 * EPSC) + … + … ≤ …
  --> ne : … ≤ pos ETA * ∑ i, … + ∑ x, ∑ A ∈ nucs, nucZ A.fst * Nshort (min (A.fst / 2) 1) (d2 (y x) (nP A)) + 242 * (242 * EPSC) + ∑ x, hardyV (y x)
  --> ⊢ … + (∑ x, ∑ z ∈ sites, (2 * fz 1 z * gz z (y x) - fz 0 z * gz z (y x) ^ 2) - ∑ x, ∑ A ∈ nucs, nucZ A.fst * Nshort (min (A.fst / 2) 1) (d2 (y x) (nP A)) - ∑ x, hardyV (y x)) + … - nuclearRepulsion (alkane 30) ≤ …
  linarith

theorem eval_lin (c : ℝ) (y : ι → P3) : ∃ l : BM (ι → P3) →ₗ[ℝ] ℝ, ∀ G, l G = c * G y :=
  ⟨⟨⟨fun G => c * G y, fun _ _ => by rw [add_ap, mul_add]⟩, fun a G => by
    --> ⊢ { toFun := fun G => c * G y, map_add' := ⋯ }.toFun (a • G) = (RingHom.id ℝ) a • { toFun := fun G => c * G y, map_add' := ⋯ }.toFun G
    change c * (a • G) y = a * (c * G y); rw [smul_ap, mul_left_comm]⟩, fun _ => rfl⟩

theorem Form_lin (F : BM (ι → P3)) : ∃ Q : ι → BM (ι → P3), ∑ i, Ex (Q i) = Form (DM univ F) ∧
    ∀ i (r : ℝ) y p, r ^ 2 * Q i (update y i p) = Form fun u v => Ex (u * r • slice i y F) * Ex (v * r • slice i y F) := by
  obtain ⟨Q, hQ⟩ : ∃ Q : ι → BM (ι → P3), ∀ i, Q i = Form fun a b => an i a F * an i b F := ⟨_, fun _ => rfl⟩
  have EQ : ∑ i, Ex (Q i) = Form (DM univ F) := by
    have := map_Form (∑ i : ι, LinearMap.proj (R := ℝ) (φ := fun _ : ι => ℝ) i) fun a b i => Ex (an i a F * an i b F)
    --> this : (∑ i, LinearMap.proj i) (Form fun a b i => Ex (((an i) a) F * ((an i) b) F)) = Form fun a b => (∑ i, LinearMap.proj i) fun i => Ex (((an i) a) F * ((an i) b) F)
    rw [LinearMap.sum_apply] at this
    --> this : ∑ d, (LinearMap.proj d) … = …
    simp only [hQ, map_Form] at this ⊢
    --> this : (∑ x, Form fun a b => (LinearMap.proj x) …) = Form fun a b => (∑ i, LinearMap.proj i) fun i => Ex (((an i) a) F * ((an i) b) F)
    --> ⊢ (∑ x, Form fun a b => Ex (((an x) a) F * ((an x) b) F)) = Form (DM univ F)
    unfold DM; /-> ⊢ … = Form fun a b => ∑ i, Ex (((an i) a) F * ((an i) b) F) -/ simpa using this
  refine ⟨Q, EQ, fun i r y p => ?_⟩
  --> i : ι;  r : ℝ;  y : ι → P3;  p : P3
  obtain ⟨l, hl⟩ := eval_lin (r ^ 2) (update y i p)
  --> l : BM (ι → P3) →ₗ[ℝ] ℝ;  hl : ∀ (G : BM (ι → P3)), l G = r ^ 2 * G (update y i p)
  have : ∀ u, Ex (u * r • slice i y F) = r * an i u F (update y i p) := fun u => by
    --> u : BM P3  ⊢ Ex (u * r • (MB.slice i y) F) = r * (((an i) u) F) (update y i p)
    rw [mul_smul_comm, map_smul]; /-> ⊢ r • Ex (u * (MB.slice i y) F) = r * (((an i) u) F) (update y i p) -/ simp [an_def, II_ap, Ex_def]
  rw [← hl, hQ, map_Form]
  --> ⊢ (Form fun a b => l (((an i) a) F * ((an i) b) F)) = …
  refine congrArg _ (funext fun u => funext fun v => ?_)
  --> u v : BM P3
  --> ⊢ l (((an i) u) F * ((an i) v) F) = Ex (u * r • (MB.slice i y) F) * Ex (v * r • (MB.slice i y) F)
  rw [this, this, hl, mul_ap]; /-> ⊢ r ^ 2 * ((((an i) u) F) (update y i p) * (((an i) v) F) (update y i p)) = r * (((an i) u) F) (update y i p) * (r * (((an i) v) F) (update y i p)) -/ ring

theorem quantum' {κ : Type} (nucs : Finset κ) (nZ : κ → ℝ) (nP : κ → P3) (TAU MU K : ℝ) (W : BM (ι → P3)) (Vone hardyV : P3 → ℝ)
    (Form : (BM P3 → BM P3 → ℝ) → ℝ) (cV : Continuous Vone) (Z0 : ∀ A, 0 ≤ nZ A) (hT : TAU = 1 / 2 - ∑ A ∈ nucs, nZ A)
    (hH : ∀ x, hardyV x = ∑ A ∈ nucs, nZ A * (1 / (4 * d2 x (nP A))))
    (lin : ∀ F : BM (ι → P3), ∃ Q : ι → BM (ι → P3), ∑ i, Ex (Q i) = Form (DM univ F) ∧
      ∀ i (r : ℝ) y p, r ^ 2 * Q i (update y i p) = Form fun u v => Ex (u * r • slice i y F) * Ex (v * r • slice i y F))
    (one : ∀ {φ φ'}, C1 φ φ' → ∀ a : BM P3, (∀ x, wt x * a x = φ x) → (Integrable fun x => TAU * ∑ d, φ' d x ^ 2 + (Vone x - MU) * φ x ^ 2) →
      0 ≤ (∫ x, TAU * ∑ d, φ' d x ^ 2 + (Vone x - MU) * φ x ^ 2) + Form fun u v => Ex (u * a) * Ex (v * a))
    (many : ∀ (S : Finset ι) (F : BM (ι → P3)), Anti S F → Anti Sᶜ F → Form (DM univ F) + K * Ex (F * F) ≤ Ex (W * (F * F)))
    (N : Fintype.card ι = 242) (S : Finset ι) {ψ : (ι → P3) → ℝ} {D : ι → Fin 3 → (ι → P3) → ℝ}
    (c : Continuous ψ) (s : HasCompactSupport ψ) (cD : ∀ i d, Continuous (D i d)) (sD : ∀ i d, ∀ y ∉ tsupport ψ, D i d y = 0)
    (pd : ∀ i d y, PD d (fun p => ψ (update y i p)) fun p => D i d (update y i p))
    (anti : ∀ i j, i ≠ j → (i ∈ S ↔ j ∈ S) → ∀ y, ψ (y ∘ Equiv.swap i j) = -ψ y) (C : ℝ) :
    Integrable (fun y => (∑ i, ∑ d, D i d y ^ 2) / 2 + (W y + ∑ i, (Vone (y i) - hardyV (y i)) + C) * ψ y ^ 2) ∧
    (K + 242 * MU + C) * ∫ y, ψ y ^ 2 ≤
      ∫ y, (∑ i, ∑ d, D i d y ^ 2) / 2 + (W y + ∑ i, (Vone (y i) - hardyV (y i)) + C) * ψ y ^ 2 := by
  have w0 : ∀ y : ι → P3, ∏ i, wt (y i) ≠ 0 := fun y => (prod_pos fun _ _ => wt_pos _).ne'
  have z : ∀ y ∉ tsupport ψ, ψ y = 0 := fun y => image_eq_zero_of_notMem_tsupport
  obtain ⟨F, hψ⟩ : ∃ F : BM (ι → P3), ∀ y, ψ y = (∏ i, wt (y i)) * F y := by
    have c' : Continuous fun y => ψ y / ∏ i, wt (y i) := c.div (by fun_prop) w0
    obtain ⟨C, h⟩ := c'.bounded_above_of_compact_support (.intro s fun y h => by simp [z y h])
    --> h : ∀ (x : ι → P3), ‖ψ x / ∏ i, wt (x i)‖ ≤ C
    exact ⟨MB.mk _ c'.measurable ⟨C, h⟩, fun y => (mul_div_cancel₀ _ (w0 y)).symm⟩
  have A : ∀ i j, i ≠ j → (i ∈ S ↔ j ∈ S) → sw i j F = -F := fun i j e h => BM.ext fun y => mul_left_cancel₀ (w0 y) <| by
    --> i j : ι;  e : i ≠ j;  h : i ∈ S ↔ j ∈ S;  y : ι → P3
    --> ⊢ (∏ i, wt (y i)) * ((sw i j) F) y = (∏ i, wt (y i)) * (-F) y
    have := anti i j e h y
    --> this : ψ (y ∘ ⇑(Equiv.swap i j)) = -ψ y
    simp only [hψ, Function.comp_apply, Equiv.prod_comp (Equiv.swap i j) fun i => wt (y i)] at this
    --> this : (∏ i, wt (y i)) * F (y ∘ ⇑(Equiv.swap i j)) = -((∏ i, wt (y i)) * F y)
    simpa using this
  have mb := many S F (fun i a j b e => A i j e (by simp [a, b])) fun i a j b e => A i j e (by simp_all)
  --> mb : Form (DM univ F) + K * Ex (F * F) ≤ Ex (W * (F * F))
  have EI : ∀ G : BM (ι → P3), Integrable (fun y => (∏ i, wt (y i)) ^ 2 * G y) ∧ ∫ y, (∏ i, wt (y i)) ^ 2 * G y = Ex G := fun G => by
    --> G : BM (ι → P3)
    --> ⊢ Integrable (fun y => (∏ i, wt (y i)) ^ 2 * G y) volume ∧ ∫ (y : ι → P3), (∏ i, wt (y i)) ^ 2 * G y = Ex G
    simp only [← prod_pow]
    --> ⊢ Integrable (fun y => (∏ x, wt (y x) ^ 2) * G y) volume ∧ ∫ (y : ι → P3), (∏ x, wt (y x) ^ 2) * G y = Ex G
    obtain ⟨C, h⟩ := G.bdd
    --> h : ∀ (x : ι → P3), |G x| ≤ C
    exact ⟨(Integrable.fintype_prod (μ := fun _ : ι => volume) (f := fun _ x => wt x ^ 2) fun _ =>
      Integrable.of_integral_ne_zero (by simp [int_wt])).mul_bdd G.meas.aestronglyMeasurable (ae_of_all _ h), (int_PS_pi G).symm⟩
  obtain ⟨Q, EQ, hQ⟩ := lin F
  --> Q : ι → BM (ι → P3);  EQ : ∑ i, Ex (Q i) = Form (DM univ F)
  --> hQ : ∀ (i : ι) (r : ℝ) (y : ι → P3) (p : P3), r ^ 2 * (Q i) (update y i p) = Form fun u v => Ex (u * r • (MB.slice i y) F) * Ex (v * r • (MB.slice i y) F)
  obtain ⟨Λ, hΛ⟩ : ∃ Λ : ι → (ι → P3) → ℝ, ∀ i, Λ i = fun y => (TAU * ∑ d, D i d y ^ 2 + (Vone (y i) - MU) * ψ y ^ 2) + (∏ i, wt (y i)) ^ 2 * Q i y +
    ∑ A ∈ nucs, nZ A * (∑ d, D i d y ^ 2 - 1 / (4 * d2 (y i) (nP A)) * ψ y ^ 2) := ⟨_, fun _ => rfl⟩
  have s1 : ∀ i, HasCompactSupport fun y => TAU * ∑ d, D i d y ^ 2 + (Vone (y i) - MU) * ψ y ^ 2 := fun i => .intro s fun y h => by simp [z y h, sD _ _ y h]
  have s2 : ∀ i, HasCompactSupport fun y => ∑ d, D i d y ^ 2 := fun i => .intro s fun y h => by simp [sD _ _ y h]
  have IΛ : ∀ i, Integrable (Λ i) := fun i => hΛ i ▸ ((Continuous.integrable_of_hasCompactSupport (by fun_prop) (s1 i)).fun_add (EI _).1).fun_add
    (integrable_finsetSum _ fun A _ => ((Continuous.integrable_of_hasCompactSupport (by fun_prop) (s2 i)).sub'
      (int_singular i (inv_d2_loc _) (G := fun y => ψ y ^ 2) (by fun_prop) (.intro s fun y h => by simp [z y h]))).const_mul _)
  have PΛ : ∀ i, 0 ≤ ∫ y, Λ i y := fun i => fibre_nonneg i (IΛ i) fun y => by
    --> i : ι;  y : ι → P3  ⊢ 0 ≤ ∫ (p : P3), Λ i (update y i p)
    have emb := isClosedEmbedding_update y i
    --> emb : Topology.IsClosedEmbedding (update y i)
    have cu : Continuous fun p => update y i p := emb.continuous
    have hφ : C1 (fun p => ψ (update y i p)) fun d p => D i d (update y i p) := ⟨c.comp cu, fun d => (cD i d).comp cu, fun d => pd i d y⟩
    have I1 := (Continuous.comp (by fun_prop) cu).integrable_of_hasCompactSupport (μ := volume) ((s1 i).comp_isClosedEmbedding emb)
    --> I1 : Integrable ((fun y => TAU * ∑ d, D i d y ^ 2 + (Vone (y i) - MU) * ψ y ^ 2) ∘ fun p => update y i p) volume
    have I2 := (Continuous.comp (by fun_prop) cu).integrable_of_hasCompactSupport (μ := volume) ((s2 i).comp_isClosedEmbedding emb)
    --> I2 : Integrable ((fun y => ∑ d, D i d y ^ 2) ∘ fun p => update y i p) volume
    simp only [Function.comp_def, update_self] at I1 I2
    --> I2 : Integrable (fun x => ∑ d, D i d (update y i x) ^ 2) volume
    --> I1 : Integrable (fun x => TAU * ∑ d, D i d (update y i x) ^ 2 + (Vone x - MU) * ψ (update y i x) ^ 2) volume
    have H := hardy hφ (s.comp_isClosedEmbedding emb) I2
    --> H : ∀ (R : P3), Integrable (fun x => 1 / (4 * d2 x R) * ψ (update y i x) ^ 2) volume ∧ ∫ (x : P3), 1 / (4 * d2 x R) * ψ (update y i x) ^ 2 ≤ ∫ (x : P3), ∑ d, D i d (update y i x) ^ 2
    obtain ⟨r, hr⟩ : ∃ r, ∀ p, ∏ j, wt (update y i p j) = wt p * r := ⟨∏ j ∈ univ.erase i, wt (y j), fun p => by
      --> p : P3  ⊢ ∏ j, wt (update y i p j) = wt p * ∏ j ∈ univ.erase i, wt (y j)
      rw [← mul_prod_erase _ _ (mem_univ i), update_self]; /-> ⊢ wt p * ∏ x ∈ univ.erase i, wt (update y i p x) = wt p * ∏ j ∈ univ.erase i, wt (y j) -/ exact congrArg _ (prod_congr rfl fun j h => by rw [update_of_ne (ne_of_mem_erase h)])⟩
    have ob := one hφ (r • slice i y F) (fun p => by simp [hψ, hr, mul_assoc]) I1
    --> ob : 0 ≤ (∫ (x : P3), TAU * ∑ d, D i d (update y i x) ^ 2 + (Vone x - MU) * ψ (update y i x) ^ 2) + Form fun u v => Ex (u * r • (MB.slice i y) F) * Ex (v * r • (MB.slice i y) F)
    have e : ∀ p, (∏ j, wt (update y i p j)) ^ 2 * Q i (update y i p) =
        wt p ^ 2 * Form fun u v => Ex (u * r • slice i y F) * Ex (v * r • slice i y F) := fun p => by
      --> p : P3
      --> ⊢ (∏ j, wt (update y i p j)) ^ 2 * (Q i) (update y i p) = wt p ^ 2 * Form fun u v => Ex (u * r • (MB.slice i y) F) * Ex (v * r • (MB.slice i y) F)
      rw [hr, mul_pow, mul_assoc, hQ]
    simp only [hΛ, e, update_self]
    --> ⊢ 0 ≤ ∫ (p : P3), (TAU * ∑ d, D i d (update y i p) ^ 2 + (Vone p - MU) * ψ (update y i p) ^ 2 + wt p ^ 2 * Form fun u v => Ex (u * r • (MB.slice i y) F) * Ex (v * r • (MB.slice i y) F)) + ∑ x ∈ nucs, nZ x * (∑ d, D i d (update y i p) ^ 2 - 1 / (4 * d2 p (nP x)) * ψ (update y i p) ^ 2)
    have iw : Integrable fun x => wt x ^ 2 := Integrable.of_integral_ne_zero (by simp [int_wt])
    have I3 := fun A (_ : A ∈ nucs) => (I2.sub' (H (nP A)).1).const_mul (nZ A)
    --> I3 : ∀ A ∈ nucs, Integrable (fun x => nZ A * (∑ d, D i d (update y i x) ^ 2 - 1 / (4 * d2 x (nP A)) * ψ (update y i x) ^ 2)) volume
    refine le_trans (add_nonneg (ob.trans (le_of_eq ?_)) ?_) (integral_add (I1.fun_add (iw.mul_const _)) (integrable_finsetSum _ I3)).ge
    --> ⊢ ((∫ (x : P3), TAU * ∑ d, D i d (update y i x) ^ 2 + (Vone x - MU) * ψ (update y i x) ^ 2) + …) = ∫ (a : P3), TAU * ∑ d, D i d (update y i a) ^ 2 + (Vone a - MU) * ψ (update y i a) ^ 2 + wt a ^ 2 * Form fun u v => Ex (u * r • (MB.slice i y) F) * Ex (v * r • (MB.slice i y) F)
    · refine Eq.trans ?_ (integral_add I1 (iw.mul_const _)).symm
      --> ⊢ … = (∫ (a : P3), …) + ∫ (a : P3), …
      rw [integral_mul_const, int_wt, one_mul]
    --> ⊢ 0 ≤ ∫ (a : P3), ∑ i_1 ∈ nucs, nZ i_1 * (∑ d, D i d (update y i a) ^ 2 - 1 / (4 * d2 a (nP i_1)) * ψ (update y i a) ^ 2)
    · rw [integral_finsetSum _ I3]
      --> ⊢ 0 ≤ ∑ i_1 ∈ nucs, ∫ (a : P3), …
      refine sum_nonneg fun A _ => ?_
      --> A : κ;  x✝ : A ∈ nucs
      --> ⊢ 0 ≤ ∫ (a : P3), nZ A * (∑ d, D i d (update y i a) ^ 2 - 1 / (4 * d2 a (nP A)) * ψ (update y i a) ^ 2)
      rw [integral_const_mul]
      --> ⊢ 0 ≤ nZ A * ∫ (a : P3), ∑ d, D i d (update y i a) ^ 2 - 1 / (4 * d2 a (nP A)) * ψ (update y i a) ^ 2
      exact mul_nonneg (Z0 _) ((sub_nonneg.2 (H _).2).trans (integral_sub I2 (H _).1).ge)
  have e : ∀ y, (∑ i, ∑ d, D i d y ^ 2) / 2 + (W y + ∑ i, (Vone (y i) - hardyV (y i)) + C) * ψ y ^ 2 =
      ∑ i, Λ i y + (∏ i, wt (y i)) ^ 2 * (W * (F * F) + (242 * MU + C) • (F * F) - ∑ i, Q i) y := fun y => by
    --> y : ι → P3
    --> ⊢ … = ∑ i, Λ i y + (∏ i, wt (y i)) ^ 2 * (W * (F * F) + (242 * MU + C) • (F * F) - ∑ i, Q i) y
    have : ∀ i, Λ i y = (∑ d, D i d y ^ 2) / 2 + (Vone (y i) - hardyV (y i)) * ψ y ^ 2 + (∏ i, wt (y i)) ^ 2 * Q i y + -(MU * ψ y ^ 2) := fun i => by
      --> i : ι
      --> ⊢ Λ i y = (∑ d, D i d y ^ 2) / 2 + (Vone (y i) - hardyV (y i)) * ψ y ^ 2 + (∏ i, wt (y i)) ^ 2 * (Q i) y + -(MU * ψ y ^ 2)
      simp only [hΛ, hH, mul_sub, sum_sub_distrib, ← mul_assoc, ← sum_mul, hT]; /-> ⊢ (1 / 2 - ∑ A ∈ nucs, nZ A) * ∑ d, D i d y ^ 2 + (Vone (y i) - MU) * ψ y ^ 2 + (∏ i, wt (y i)) ^ 2 * (Q i) y + ((∑ A ∈ nucs, nZ A) * ∑ d, D i d y ^ 2 - (∑ i_1 ∈ nucs, nZ i_1 * (1 / (4 * d2 (y i) (nP i_1)))) * ψ y ^ 2) = (∑ d, D i d y ^ 2) / 2 + (Vone (y i) - ∑ A ∈ nucs, nZ A * (1 / (4 * d2 (y i) (nP A)))) * ψ y ^ 2 + (∏ i, wt (y i)) ^ 2 * (Q i) y + -(MU * ψ y ^ 2) -/ ring
    simp only [this, sum_add_distrib, ← sum_div, ← sum_mul, ← mul_sum, sum_const, card_univ, N, nsmul_eq_mul, add_ap, sub_ap, mul_ap, smul_ap, sum_ap]
    --> ⊢ … = (∑ i, ∑ d, D i d y ^ 2) / 2 + (∑ i, (Vone (y i) - hardyV (y i))) * ψ y ^ 2 + (∏ i, wt (y i)) ^ 2 * ∑ i, (Q i) y + ↑242 * -(MU * ψ y ^ 2) + (∏ i, wt (y i)) ^ 2 * (W y * (F y * F y) + (242 * MU + C) * (F y * F y) - ∑ i, (Q i) y)
    rw [hψ]; push_cast; /-> ⊢ (∑ i, ∑ d, D i d y ^ 2) / 2 + … * ((∏ i, wt (y i)) * F y) ^ 2 = (∑ i, ∑ d, D i d y ^ 2) / 2 + (∑ i, (Vone (y i) - hardyV (y i))) * ((∏ i, wt (y i)) * F y) ^ 2 + (∏ i, wt (y i)) ^ 2 * ∑ i, (Q i) y + 242 * -(MU * ((∏ i, wt (y i)) * F y) ^ 2) + … -/ ring
  have IS := integrable_finsetSum univ fun i _ => IΛ i
  --> IS : Integrable (fun a => ∑ i, Λ i a) volume
  simp only [e]
  --> ⊢ Integrable (fun y => ∑ i, Λ i y + (∏ i, wt (y i)) ^ 2 * (W * (F * F) + (242 * MU + C) • (F * F) - ∑ i, Q i) y) volume ∧ … ≤ ∫ (y : ι → P3), ∑ i, Λ i y + (∏ i, wt (y i)) ^ 2 * (W * (F * F) + (242 * MU + C) • (F * F) - ∑ i, Q i) y
  refine ⟨IS.fun_add (EI _).1, ?_⟩
  --> ⊢ (K + 242 * MU + C) * ∫ (y : ι → P3), ψ y ^ 2 ≤ ∫ (y : ι → P3), ∑ i, Λ i y + (∏ i, wt (y i)) ^ 2 * (W * (F * F) + (242 * MU + C) • (F * F) - ∑ i, Q i) y
  have n : ∫ y, ψ y ^ 2 = Ex (F * F) := by rw [← (EI _).2]; /-> ⊢ ∫ (y : ι → P3), ψ y ^ 2 = ∫ (y : ι → P3), (∏ i, wt (y i)) ^ 2 * (F * F) y -/ simp only [hψ, mul_ap, mul_pow, sq (F _)]
  rw [integral_add IS (EI _).1, integral_finsetSum _ fun i _ => IΛ i, (EI _).2, n, map_sub, map_add, map_smul, map_sum, EQ, smul_eq_mul]
  --> ⊢ (K + 242 * MU + C) * Ex (F * F) ≤ ∑ i, ∫ (a : ι → P3), Λ i a ∂volume + (Ex (W * (F * F)) + (242 * MU + C) * Ex (F * F) - Form (DM univ F))
  linarith [sum_nonneg (s := univ) fun i _ => PΛ i]

theorem quantum (hF : Facts) (N : Fintype.card ι = 242) (S : Finset ι) {ψ : (ι → P3) → ℝ} {D : ι → Fin 3 → (ι → P3) → ℝ}
    (c : Continuous ψ) (s : HasCompactSupport ψ) (cD : ∀ i d, Continuous (D i d)) (sD : ∀ i d, ∀ y ∉ tsupport ψ, D i d y = 0)
    (pd : ∀ i d y, PD d (fun p => ψ (update y i p)) fun p => D i d (update y i p))
    (anti : ∀ i j, i ≠ j → (i ∈ S ↔ j ∈ S) → ∀ y, ψ (y ∘ Equiv.swap i j) = -ψ y) (C : ℝ) :
    Integrable (fun y => (∑ i, ∑ d, D i d y ^ 2) / 2 + (Wop ι y + ∑ i, (Vone (y i) - hardyV (y i)) + C) * ψ y ^ 2) ∧
    (30 * CCORE - CFIT - CMEAN - 2 * ∑ v ∈ range NPEN, lnorm v + 242 * MU + C) * ∫ y, ψ y ^ 2 ≤
      ∫ y, (∑ i, ∑ d, D i d y ^ 2) / 2 + (Wop ι y + ∑ i, (Vone (y i) - hardyV (y i)) + C) * ψ y ^ 2 := by
  refine quantum' nucs (fun A => nucZ A.1 * pos R0) nP TAU MU _ (Wop ι) Vone hardyV Form Vone_cont (fun A => (mul_pos (nucZ_pos _) (pos_pos _)).le) ?_
    (fun _ => rfl) Form_lin (one_body hF) (fun _ _ => many_body hF) N S c s cD sD pd anti C
  --> ⊢ TAU = 1 / 2 - ∑ A ∈ nucs, nucZ A.fst * pos R0
  rw [← sum_mul, sum_nucZ, TAU]; /-> ⊢ 0.5 - 242 * pos R0 = 1 / 2 - 242 * pos R0 -/ norm_num

theorem bound (hF : Facts) {n : ℕ} (N : n = 242) {b : ℝ} (hb : b ≤ TOTAL) (b0 : b ≤ 0) : TotalEnergyAtLeast n 121 (alkane 30) b := by
  intro ψ smooth supp anti
  --> ψ : (Fin n → Space) → ℝ;  smooth : ContDiff ℝ (↑⊤) ψ;  supp : HasCompactSupport ψ
  --> anti : ∀ (i j : Fin n), i ≠ j → (↑i < 121 ↔ ↑j < 121) → ∀ (x : Fin n → Space), ψ (x ∘ ⇑(Equiv.swap i j)) = -ψ x
  --> ⊢ (b - nuclearRepulsion (alkane 30)) * ∫ (x : Fin n → Space), ψ x ^ 2 ≤ ∫ (x : Fin n → Space), kinetic ψ x + potential (alkane 30) x * ψ x ^ 2
  have N : Fintype.card (Fin n) = 242 := by simp [N]
  have n0 : 0 ≤ ∫ x, ψ x ^ 2 := integral_nonneg fun _ => sq_nonneg _
  by_cases I : Integrable fun x => kinetic ψ x + potential (alkane 30) x * ψ x ^ 2
  swap
  --> I : ¬Integrable (fun x => kinetic ψ x + potential (alkane 30) x * ψ x ^ 2) volume
  · rw [integral_undef I]
    --> ⊢ (b - nuclearRepulsion (alkane 30)) * ∫ (x : Fin n → Space), ψ x ^ 2 ≤ 0
    refine mul_nonpos_of_nonpos_of_nonneg (sub_nonpos.2 (b0.trans ?_)) n0
    --> ⊢ 0 ≤ nuclearRepulsion (alkane 30)
    simp only [repulsion_eq, sum_alkane]
    --> ⊢ 0 ≤ (∑ x ∈ nucs, ∑ x_1 ∈ nucs, nucZ x.fst * nucZ x_1.fst / ‖rot (nP x) - rot (nP x_1)‖) / 2
    exact div_nonneg (sum_nonneg fun _ _ => sum_nonneg fun _ _ => div_nonneg (mul_pos (nucZ_pos _) (nucZ_pos _)).le (norm_nonneg _)) zero_le_two
  --> I : Integrable (fun x => kinetic ψ x + potential (alkane 30) x * ψ x ^ 2) volume
  let U : (Fin n → P3) ≃ₜ (Fin n → Space) := Homeomorph.piCongrRight fun _ => rot.toHomeomorph
  have hU : ∀ y i, U y i = rot (y i) := fun _ _ => rfl
  have m : MeasurePreserving U := volume_preserving_pi fun _ => rot_mp
  have cf := smooth.continuous_fderiv (by simp)
  --> cf : Continuous (fderiv ℝ ψ)
  obtain ⟨Q1, Q2⟩ := quantum hF N (univ.filter fun i => i.val < 121) (ψ := ψ ∘ U)
    (D := fun i d y => fderiv ℝ ψ (U y) (Pi.single i (rot (Pi.single d 1)))) (smooth.continuous.comp U.continuous) (supp.comp_homeomorph U)
    (fun i d => (cf.comp U.continuous).clm_apply continuous_const)
    (fun i d y h => by
      --> i : Fin n;  d : Fin 3;  y : Fin n → P3;  h : y ∉ tsupport (ψ ∘ ⇑U)
      --> ⊢ (fderiv ℝ ψ (U y)) (Pi.single i (rot (Pi.single d 1))) = 0
      rw [fderiv_of_notMem_tsupport ℝ (f := ψ) (by rwa [tsupport, support_comp_eq_preimage, ← U.preimage_closure] at h)]; /-> ⊢ 0 (Pi.single i (rot (Pi.single d 1))) = 0 -/ rfl)
    (fun i d y p t => by
      --> i : Fin n;  d : Fin 3;  y : Fin n → P3;  p : Fin 3 → ℝ;  t : ℝ
      --> ⊢ HasDerivAt (fun t => (fun p => (ψ ∘ ⇑U) (update y i p)) (update p d t)) ((fun p => (fderiv ℝ ψ (U (update y i p))) (Pi.single i (rot (Pi.single d 1)))) (update p d t)) t
      refine (smooth.differentiable (by simp) _).hasFDerivAt.comp_hasDerivAt t (f := fun t => U (update y i (update p d t))) (hasDerivAt_pi.2 fun j => ?_)
      --> j : Fin n
      --> ⊢ HasDerivAt (fun x => U (update y i (update p d x)) j) (Pi.single i (rot (Pi.single d 1)) j) t
      by_cases h : j = i
      --> h : j = i
      · subst h; simp only [hU, update_self, Pi.single_eq_same]
        --> ⊢ HasDerivAt (fun x => rot (update p d x)) (rot (Pi.single d 1)) t
        exact rot.hasFDerivAt.comp_hasDerivAt t (hasDerivAt_update p d t)
      --> h : ¬j = i
      · simpa [hU, h] using hasDerivAt_const t (rot (y j)))
    (fun i j e h y => anti i j e (by simpa using h) (U y))
    (CNUC - 121 * ∑ i ∈ range NLONG, eeC i - 87725 * EPSC - nuclearRepulsion (alkane 30))
  --> Q1 : Integrable (fun y => (∑ i, ∑ d, (fderiv ℝ ψ (U y)) (Pi.single i (rot (Pi.single d 1))) ^ 2) / 2 + ((Wop (Fin n)) y + ∑ i, (Vone (y i) - hardyV (y i)) + (CNUC - 121 * ∑ i ∈ range NLONG, eeC i - 87725 * EPSC - nuclearRepulsion (alkane 30))) * (ψ ∘ ⇑U) y ^ 2) volume
  refine le_trans ?_ (Q2.trans ?_)
  --> ⊢ … ≤ (30 * CCORE - CFIT - CMEAN - 2 * ∑ v ∈ range NPEN, lnorm v + 242 * MU + (CNUC - 121 * ∑ i ∈ range NLONG, eeC i - 87725 * EPSC - nuclearRepulsion (alkane 30))) * ∫ (y : Fin n → P3), (ψ ∘ ⇑U) y ^ 2
  · rw [show ∫ y, (ψ ∘ U) y ^ 2 = _ from m.integral_comp U.measurableEmbedding fun x => ψ x ^ 2]
    --> ⊢ … ≤ … * ∫ (y : Fin n → Space), ψ y ^ 2 ∂volume
    exact mul_le_mul_of_nonneg_right (by delta TOTAL at hb; linarith) n0
  --> ⊢ ∫ (y : Fin n → P3), (∑ i, ∑ d, (fderiv ℝ ψ (U y)) (Pi.single i (rot (Pi.single d 1))) ^ 2) / 2 + ((Wop (Fin n)) y + ∑ i, (Vone (y i) - hardyV (y i)) + (CNUC - 121 * ∑ i ∈ range NLONG, eeC i - 87725 * EPSC - nuclearRepulsion (alkane 30))) * (ψ ∘ ⇑U) y ^ 2 ≤ …
  rw [← m.integral_comp U.measurableEmbedding]
  --> ⊢ … ≤ ∫ (x : Fin n → P3), kinetic ψ (U x) + potential (alkane 30) (U x) * ψ (U x) ^ 2 ∂volume
  refine integral_mono_ae Q1 ((m.integrable_comp I.1).2 I) ?_
  --> ⊢ (fun y => …) ≤ᵐ[volume] fun x => …
  filter_upwards [ae_distinct] with y hy
  --> y : Fin n → P3;  hy : ∀ (i j : Fin n), i ≠ j → y i ≠ y j
  --> ⊢ … ≤ kinetic ψ (U y) + potential (alkane 30) (U y) * ψ (U y) ^ 2
  refine add_le_add (le_of_eq ?_) (mul_le_mul_of_nonneg_right (le_trans (by linarith) ((classical hF N y hy).trans (le_of_eq ?_))) (sq_nonneg _))
  --> ⊢ (∑ i, ∑ d, (fderiv ℝ ψ (U y)) (Pi.single i (rot (Pi.single d 1))) ^ 2) / 2 = kinetic ψ (U y)
  · rw [kinetic, sum_div]; refine sum_congr rfl fun i _ => ?_
    --> i : Fin n;  x✝ : i ∈ univ
    --> ⊢ (∑ d, …) / 2 = ∑ k, (fderiv ℝ ψ (U y)) (Pi.single i (EuclideanSpace.single k 1)) ^ 2 / 2
    have : ∀ v : Space, fderiv ℝ ψ (U y) (Pi.single i v) = ∑ k, v k * fderiv ℝ ψ (U y) (Pi.single i (EuclideanSpace.single k 1)) := fun v => by
      --> v : Space  ⊢ (fderiv ℝ ψ (U y)) (Pi.single i v) = ∑ k, v.ofLp k * …
      simp only [← smul_eq_mul, ← map_smul, ← map_sum]; congr 1
      --> ⊢ Pi.single i v = ∑ x, v.ofLp x • Pi.single i (EuclideanSpace.single x 1)
      ext j d; by_cases h : j = i
      --> j : Fin n;  d : Fin 3;  h : j = i
      --> ⊢ (Pi.single i v j).ofLp d = ((∑ x, v.ofLp x • Pi.single i (EuclideanSpace.single x 1)) j).ofLp d
      · subst h; /-> x✝ : j ∈ univ  ⊢ (Pi.single j v j).ofLp d = ((∑ x, v.ofLp x • Pi.single j (EuclideanSpace.single x 1)) j).ofLp d -/ fin_cases d <;> simp [Fin.sum_univ_three]
      --> j : Fin n;  d : Fin 3;  h : ¬j = i
      --> ⊢ (Pi.single i v j).ofLp d = ((∑ x, v.ofLp x • Pi.single i (EuclideanSpace.single x 1)) j).ofLp d
      · simp [h]
    simp only [this (rot _)]; simp [rot_ap, Fin.sum_univ_three]
    linear_combination (fderiv ℝ ψ (U y) (Pi.single i (EuclideanSpace.single 0 1)) ^ 2 + fderiv ℝ ψ (U y) (Pi.single i (EuclideanSpace.single 1 1)) ^ 2) / 4 * sqrt2_sq
  --> ⊢ (∑ p ∈ prs univ univ, 1 / √(d2 (y p.1) (y p.2))) / 2 - ∑ i, ∑ A ∈ nucs, nucZ A.fst / √(d2 (y i) (nP A)) = potential (alkane 30) (U y)
  · simp only [potential, sum_alkane, hU, rot_norm, sum_sub_distrib]; congr 1
    --> ⊢ (∑ p ∈ prs univ univ, 1 / √(d2 (y p.1) (y p.2))) / 2 = ∑ x, ∑ x_1 < x, 1 / √(d2 (y x) (y x_1))
    simp only [← filter_gt_eq_Iio, prs, sum_filter, sum_product]
    --> ⊢ (∑ x, ∑ x_1, if x ≠ x_1 then 1 / √(d2 (y x) (y x_1)) else 0) / 2 = ∑ x, ∑ a, if a < x then 1 / √(d2 (y x) (y a)) else 0
    rw [div_eq_iff two_ne_zero, mul_two]
    --> ⊢ … = (∑ x, …) + ∑ x, ∑ a, if a < x then 1 / √(d2 (y x) (y a)) else 0
    conv_rhs => arg 1; rw [sum_comm]
    --> ⊢ … = (∑ y_1, ∑ x, if y_1 < x then 1 / √(d2 (y x) (y y_1)) else 0) + …
    simp only [← sum_add_distrib]
    --> ⊢ … = ∑ x, ∑ x_1, ((if x < x_1 then 1 / √(d2 (y x_1) (y x)) else 0) + if x_1 < x then 1 / √(d2 (y x) (y x_1)) else 0)
    refine sum_congr rfl fun i _ => sum_congr rfl fun j _ => ?_
    --> i : Fin n;  x✝¹ : i ∈ univ;  j : Fin n;  x✝ : j ∈ univ
    --> ⊢ (if i ≠ j then 1 / √(d2 (y i) (y j)) else 0) = (if i < j then 1 / √(d2 (y j) (y i)) else 0) + if j < i then 1 / √(d2 (y i) (y j)) else 0
    rw [d2_comm (y j)]; /-> ⊢ … = (if i < j then 1 / √(d2 (y i) (y j)) else 0) + … -/ split_ifs <;> first | omega | simp

end LB
end

theorem main : Facts → Claim (-1225.84) :=
  fun h => LB.bound h rfl h.total (by norm_num)
```
